# A thousand gravitating fermions: bounds proved in Lean

## Problem

I want a rigorous lower bound on the ground-state energy of 1,000 nonrelativistic fermions of spin 1/2 that are held together only by their own gravity, a degenerate star in miniature. In units in which ħ, their mass and Newton's constant are 1, the Hamiltonian is H = −Σᵢ Δᵢ/2 − Σ 1/|xᵢ − xⱼ|, summed over the pairs. Half of the fermions have each spin. The known value, an estimate from my own self-consistent calculation with local exchange, is -934000.

Please follow Lieb and Thirring, and use the exclusion principle only through their kinetic inequality, or any refinement of it that you can prove. I want the tightest bound that this approach can give.

## Result

The exact value is between -996024.56 and -933686.94. The bounds differ by 6.3% of the size of the lower one. The proof may go beyond the method asked for, which alone could give a much weaker bound.

## The claim in Lean 4

```lean
import Mathlib

open MeasureTheory

abbrev Space := EuclideanSpace ℝ (Fin 3)

/-- The number of fermions. -/
abbrev fermions : ℕ := 1000

/-- The number of spin states of a fermion. -/
abbrev spins : ℕ := 2

/-- `ψ` is a normalised state of `N` fermions, of which number `i` has the spin state `i % spins`. -/
def IsState (N : ℕ) (ψ : (Fin N → Space) → ℝ) : Prop :=
  ContDiff ℝ (⊤ : ℕ∞) ψ ∧ HasCompactSupport ψ ∧
    (∀ i j : Fin N, i ≠ j → i.val % spins = j.val % spins →
      ∀ x, ψ (x ∘ Equiv.swap i j) = -ψ x) ∧
    ∫ x, ψ x ^ 2 = 1

noncomputable def kinetic {N : ℕ} (ψ : (Fin N → Space) → ℝ) : ℝ :=
  1 / 2 * ∫ x, ∑ i, ∑ k, fderiv ℝ ψ x (Pi.single i (EuclideanSpace.single k 1)) ^ 2

/-- The mean energy of `ψ`, if particles at `x` have the potential energy `V x`. -/
noncomputable def energy {N : ℕ} (V ψ : (Fin N → Space) → ℝ) : ℝ :=
  kinetic ψ + ∫ x, V x * ψ x ^ 2

/-- The gravitational energy of particles at `x`, in units of Newton's constant times the square of
their mass. -/
noncomputable def gravity {N : ℕ} (x : Fin N → Space) : ℝ :=
  -∑ i, ∑ j ∈ Finset.Iio i, 1 / ‖x i - x j‖

/-- Every state has energy at least `bound`. -/
def Claim (bound : ℝ) : Prop :=
  ∀ ψ, IsState fermions ψ → bound ≤ energy gravity ψ
```

## Numerical facts

These assertions were checked in ball arithmetic. The proof assumes them, as the proposition `Facts` about exact real numbers, with their definitions in the namespace `Numerics`. A body of `...` stands for an array in the certificate.

```python
# The lower bound. W numbers the windows of the crowding Z. The names are those of Solution.lean.
N = 1000
spin_states = 2
def windows_() -> Nat: ...
windows = windows_()
def az_() -> Real: ...
az = az_()
def eta_() -> Real: ...
eta = eta_()
def env_n_() -> Nat: ...
env_n = env_n_()
def f_n_() -> Nat: ...
f_n = f_n_()
def h_n_() -> Nat: ...
h_n = h_n_()
def w_n_() -> Nat: ...
w_n = w_n_()
def s_n_() -> Nat: ...
s_n = s_n_()
def t_n_() -> Nat: ...
t_n = t_n_()
def b_n_() -> Nat: ...
b_n = b_n_()
def y_n_() -> Nat: ...
y_n = y_n_()
def S_n_() -> Nat: ...
S_n = S_n_()
def kf_n_() -> Nat: ...
kf_n = kf_n_()
def Hs_n_() -> Nat: ...
Hs_n = Hs_n_()
def q(W: Nat) -> Real: ...
def k(W: Nat) -> Real: ...
def hs(W: Nat) -> Real: ...
def c(W: Nat) -> Real: ...
def c1(W: Nat) -> Real: ...
def Xg(W: Nat) -> Real: ...
def X0(W: Nat) -> Real: ...
def X2(W: Nat) -> Real: ...
def X3(W: Nat) -> Real: ...
def Xb(W: Nat) -> Real: ...
def sig(W: Nat) -> Real: ...
def a2(W: Nat) -> Real: ...
def gG(W: Nat) -> Real: ...
def nu1(W: Nat) -> Real: ...
def nu2(W: Nat) -> Real: ...
def Vmax(W: Nat) -> Real: ...
def gmax(W: Nat) -> Real: ...
def dmax(W: Nat) -> Real: ...
def pmax(W: Nat) -> Real: ...
def ng(W: Nat) -> Real: ...
def an(W: Nat) -> Real: ...
def sg(W: Nat) -> Real: ...
def sd(W: Nat) -> Real: ...
def J(W: Nat) -> Real: ...
def l(W: Nat) -> Real: ...
def Cmf(W: Nat) -> Real: ...
def Bx(W: Nat) -> Real: ...
def eps(W: Nat) -> Real: ...
def a3(W: Nat) -> Real: ...
def slope(W: Nat) -> Real: ...
def j(W: Nat) -> Real: ...
def H0(W: Nat) -> Real: ...
def wmax(W: Nat) -> Real: ...
def y0(W: Nat) -> Real: ...
def A(W: Nat) -> Real: ...
def eA(W: Nat) -> Real: ...
def x1(W: Nat) -> Real: ...
def x2(W: Nat) -> Real: ...
def bx(W: Nat) -> Real: ...
def fl(W: Nat) -> Real: ...
def fl2(W: Nat) -> Real: ...
def lam(W: Nat) -> Real: ...
def lo(W: Nat) -> Real: ...
def hi(W: Nat) -> Real: ...
def wk(W: Nat) -> Real: ...
def we(W: Nat) -> Real: ...
def budget(W: Nat) -> Real: ...
def shape_m(W: Nat, i: Nat) -> Real: ...
def shape_a(W: Nat, i: Nat) -> Real: ...
def shape_w(W: Nat, i: Nat) -> Real: ...
def f_c(W: Nat, i: Nat) -> Real: ...
def f_a(W: Nat, i: Nat) -> Real: ...
def h_c(W: Nat, i: Nat) -> Real: ...
def h_a(W: Nat, i: Nat) -> Real: ...
def w_c(W: Nat, i: Nat) -> Real: ...
def w_a(W: Nat, i: Nat) -> Real: ...
def s_c(W: Nat, i: Nat) -> Real: ...
def s_a(W: Nat, i: Nat) -> Real: ...
def t_c(W: Nat, i: Nat) -> Real: ...
def t_a(W: Nat, i: Nat) -> Real: ...
def b_c(W: Nat, i: Nat) -> Real: ...
def b_a(W: Nat, i: Nat) -> Real: ...
def y_c(W: Nat, i: Nat) -> Real: ...
def y_a(W: Nat, i: Nat) -> Real: ...
def S_c(W: Nat, i: Nat) -> Real: ...
def S_a(W: Nat, i: Nat) -> Real: ...
def kf_c(W: Nat, i: Nat) -> Real: ...
def kf_a(W: Nat, i: Nat) -> Real: ...
def Hs_c(W: Nat, i: Nat) -> Real: ...
def Hs_a(W: Nat, i: Nat) -> Real: ...
def off(W: Nat, i: Nat) -> Real: ...
def Kc(W: Nat, i: Nat) -> Real: ...
def gp(W: Nat, i: Nat) -> Real: ...
def gc(W: Nat, i: Nat) -> Real: ...
def gm(W: Nat, i: Nat) -> Real: ...
def steps(W: Nat, i: Nat) -> Real: ...
def env_c(W: Nat, m: Nat, i: Nat) -> Real: ...
def env_a(W: Nat, m: Nat, i: Nat) -> Real: ...
def gp_n(W: Nat) -> Nat: ...
def gc_n(W: Nat) -> Nat: ...
def ge_n(W: Nat) -> Nat: ...
def gv_n(W: Nat) -> Nat: ...
def gm_n(W: Nat) -> Nat: ...
def shape_n(W: Nat) -> Nat: ...
LL = sqrt(2) / (32 * pi)
def pp(x: Real) -> Real:
    return max(x, 0)
def ge(W: Nat, i: Nat) -> Real:
    return steps(W, 0) * i
def gv(W: Nat, i: Nat) -> Real:
    return steps(W, 1) + steps(W, 2) * i * (1 + (steps(W, 3) * i) ** 4)
def sp(W: Nat, m: Nat, v: Real) -> Real:
    return sum(S_c(W, i) * pp(v - S_a(W, i)) ** m for i in range(S_n))
def rt(W: Nat, e: Real) -> Real:
    return sum(S_c(W, i) * sqrt(e - S_a(W, i)) ** 3 for i in range(S_n))
def cl(W: Nat, v: Real) -> Real:
    return sum(kf_c(W, i) * min(pp(v - kf_a(W, i)), pp(kf_a(W, i + 1) - kf_a(W, i))) for i in range(kf_n))
def G1(e: Real) -> Real:
    return sqrt(e) ** 5 / 5 if e < 1 else sqrt(e) ** 3 - e + 1 / 5
def cher(s: Real, z: Real, a: Real) -> Real:
    return (3 / z) ** 3 * exp(s ** 2 * z ** 2 / 2 - z * a - 3)
def vc(W: Nat) -> Real:
    return Vmax(W) - nu2(W)
def C(W: Nat) -> Real:
    return LL / k(W)
def kg(W: Nat) -> Real:
    return q(W) * LL * (1 + 1 / c(W)) * (0.01504 / (k(W) ** 3 * c1(W)))
def XD(W: Nat) -> Real:
    return C(W) * (3 * vc(W) + 6 * sig(W) + 3 * dmax(W))
def Xr(W: Nat) -> Real:
    return q(W) * XD(W) + q(W) * LL * c(W) * (3 * sp(W, 1, vc(W)) + c(W) * pmax(W) / k(W))
def XG(W: Nat) -> Real:
    return kg(W) * c1(W) ** 2 * (Xg(W) + 3 * vc(W) + c1(W) * gmax(W))
def kap(W: Nat) -> Real:
    return 1 / q(W) if spin_states == 1 else 2 / (q(W) + 1)
def GG(W: Nat, e: Real) -> Real:
    return k(W) ** 2 * G1(e / k(W) ** 2)
def H(W: Nat, w: Real) -> Real:
    return H0(W) + sum(Hs_c(W, i) * pp(w - Hs_a(W, i)) ** 1 for i in range(Hs_n))
def conj(W: Nat, p: Real) -> Real:
    return wmax(W) * pp(p - sum(min(Hs_c(W, i), pp(p - Kc(W, i))) for i in range(Hs_n))) + sum(min(Hs_c(W, i), pp(p - Kc(W, i))) * Hs_a(W, i) for i in range(Hs_n)) - H0(W)
def nuf(W: Nat, M: Real) -> Real:
    return nu1(W) + (nu2(W) - nu1(W)) * M / N
def Fup(W: Nat, x: Real, y: Real) -> Real:
    return q(W) * C(W) * (pp(y) ** 3 + 3 * sig(W) ** 2 * pp(y)) + q(W) * LL * (1 / c(W) * sp(W, 3, y) - (1 + 1 / c(W)) * sp(W, 3, x - 22 * hs(W))) + kg(W) * (pp(y) ** 3 + 9 * pp(y) ** 4 / (4 * (Xg(W) + 3 * pp(vc(W) - pp(y))))) + (3 * q(W) * LL * (pp(y) ** 2 / k(W) - sp(W, 2, x))) ** 2 / (4 * X0(W))
def loc(W: Nat, x: Real, y: Real) -> Real:
    p = cl(W, y + a2(W))
    z = x - j(W) * pp(y) ** 2 - p ** 3 / (4 * X2(W)) - conj(W, p)
    return min(cl(W, x + a2(W)) ** 3 * z, p ** 3 * z) + slope(W) * pp(x + a3(W)) - Fup(W, x, y) - q(W) * C(W) * (1.25 * cher(sig(W), (pp(-y) + sqrt(pp(-y) ** 2 + 12 * sig(W) ** 2)) / (2 * sig(W) ** 2), pp(-y)))
def steep(W: Nat, x: Real, y: Real) -> Real:
    d = 6 * q(W) * LL * (pp(y) / k(W) - sp(W, 1, x))
    return min(d ** 2 - 4 * Xb(W) * gG(W) * pp(x), d * (6 * q(W) * LL / k(W)) - 4 * Xb(W) * gG(W))
def top(W: Nat, m: Nat) -> Real:
    return N * off(W, m) + sqrt(sum(env_c(W, m, i // env_n) * env_c(W, m, i % env_n) * sqrt(pi / (env_a(W, m, i // env_n) + env_a(W, m, i % env_n))) ** 3 * exp(-(env_a(W, m, i // env_n) * env_a(W, m, i % env_n) / (env_a(W, m, i // env_n) + env_a(W, m, i % env_n))) * 0) for i in range(env_n * env_n)) * (sqrt(pi / (4 * az)) ** 3 * hi(W)))
def value(W: Nat, mu: Real) -> Real:
    return mu ** 3 * sum((shape_m(W, i + 1) - shape_m(W, i)) * H(W, mu ** 2 * shape_w(W, i)) for i in range(shape_n(W))) + mu ** 6 * shape_a(W, 0) * y0(W)
n_1 = h_n * f_n
@table(windows + 1, n_1)
def c_1(W: Nat, i: Nat) -> Real:
    return h_c(W, i // f_n) * f_c(W, i % f_n) * sqrt(pi / (h_a(W, i // f_n) + f_a(W, i % f_n))) ** 3
@table(windows + 1, n_1)
def a_1(W: Nat, i: Nat) -> Real:
    return h_a(W, i // f_n) * f_a(W, i % f_n) / (h_a(W, i // f_n) + f_a(W, i % f_n))
n_2 = n_1 + w_n
@table(windows + 1, n_2)
def c_2(W: Nat, i: Nat) -> Real:
    return c_1(W, i) if i < n_1 else w_c(W, i - n_1)
@table(windows + 1, n_2)
def a_2(W: Nat, i: Nat) -> Real:
    return a_1(W, i) if i < n_1 else w_a(W, i - n_1)
n_3 = s_n + w_n
@table(windows + 1, n_3)
def c_3(W: Nat, i: Nat) -> Real:
    return ((1 - 1 / q(W)) * s_c(W, i)) if i < s_n else ((-1) * w_c(W, i - s_n))
@table(windows + 1, n_3)
def a_3(W: Nat, i: Nat) -> Real:
    return s_a(W, i) if i < s_n else w_a(W, i - s_n)
n_4 = b_n
@table(windows + 1, n_4)
def c_4(W: Nat, i: Nat) -> Real:
    return b_c(W, i) * b_a(W, i) * (6 - 4 / (-(-sg(W)) if b_c(W, i) < 0 else -sg(W)))
@table(windows + 1, n_4)
def a_4(W: Nat, i: Nat) -> Real:
    return b_a(W, i)
n_5 = b_n
@table(windows + 1, n_5)
def c_5(W: Nat, i: Nat) -> Real:
    return b_c(W, i) * b_a(W, i) * (4 / (-(-sg(W)) if b_c(W, i) < 0 else -sg(W)))
@table(windows + 1, n_5)
def a_5(W: Nat, i: Nat) -> Real:
    return b_a(W, i) * (1 + (-(-sg(W)) if b_c(W, i) < 0 else -sg(W)))
n_6 = n_4 + n_5
@table(windows + 1, n_6)
def c_6(W: Nat, i: Nat) -> Real:
    return c_4(W, i) if i < n_4 else c_5(W, i - n_4)
@table(windows + 1, n_6)
def a_6(W: Nat, i: Nat) -> Real:
    return a_4(W, i) if i < n_4 else a_5(W, i - n_4)
n_7 = n_3 + n_6
@table(windows + 1, n_7)
def c_7(W: Nat, i: Nat) -> Real:
    return c_3(W, i) if i < n_3 else ((-1) * c_6(W, i - n_3))
@table(windows + 1, n_7)
def a_7(W: Nat, i: Nat) -> Real:
    return a_3(W, i) if i < n_3 else a_6(W, i - n_3)
n_8 = n_2
@table(windows + 1, n_8)
def c_8(W: Nat, i: Nat) -> Real:
    return c_2(W, i) * a_2(W, i) * (6 - 4 / (-(sg(W)) if c_2(W, i) < 0 else sg(W)))
@table(windows + 1, n_8)
def a_8(W: Nat, i: Nat) -> Real:
    return a_2(W, i)
n_9 = n_2
@table(windows + 1, n_9)
def c_9(W: Nat, i: Nat) -> Real:
    return c_2(W, i) * a_2(W, i) * (4 / (-(sg(W)) if c_2(W, i) < 0 else sg(W)))
@table(windows + 1, n_9)
def a_9(W: Nat, i: Nat) -> Real:
    return a_2(W, i) * (1 + (-(sg(W)) if c_2(W, i) < 0 else sg(W)))
n_10 = n_8 + n_9
@table(windows + 1, n_10)
def c_10(W: Nat, i: Nat) -> Real:
    return c_8(W, i) if i < n_8 else c_9(W, i - n_8)
@table(windows + 1, n_10)
def a_10(W: Nat, i: Nat) -> Real:
    return a_8(W, i) if i < n_8 else a_9(W, i - n_8)
n_11 = n_2 + y_n
@table(windows + 1, n_11)
def c_11(W: Nat, i: Nat) -> Real:
    return c_2(W, i) if i < n_2 else ((-1) * y_c(W, i - n_2))
@table(windows + 1, n_11)
def a_11(W: Nat, i: Nat) -> Real:
    return a_2(W, i) if i < n_2 else y_a(W, i - n_2)
n_12 = n_11
@table(windows + 1, n_12)
def c_12(W: Nat, i: Nat) -> Real:
    return c_11(W, i) * a_11(W, i) * (6 - 4 / (-(sd(W)) if c_11(W, i) < 0 else sd(W)))
@table(windows + 1, n_12)
def a_12(W: Nat, i: Nat) -> Real:
    return a_11(W, i)
n_13 = n_11
@table(windows + 1, n_13)
def c_13(W: Nat, i: Nat) -> Real:
    return c_11(W, i) * a_11(W, i) * (4 / (-(sd(W)) if c_11(W, i) < 0 else sd(W)))
@table(windows + 1, n_13)
def a_13(W: Nat, i: Nat) -> Real:
    return a_11(W, i) * (1 + (-(sd(W)) if c_11(W, i) < 0 else sd(W)))
n_14 = n_12 + n_13
@table(windows + 1, n_14)
def c_14(W: Nat, i: Nat) -> Real:
    return c_12(W, i) if i < n_12 else c_13(W, i - n_12)
@table(windows + 1, n_14)
def a_14(W: Nat, i: Nat) -> Real:
    return a_12(W, i) if i < n_12 else a_13(W, i - n_12)
n_15 = n_11 * n_14
@table(windows + 1, n_15)
def c_15(W: Nat, i: Nat) -> Real:
    return max(c_11(W, i // n_14), 0) * c_14(W, i % n_14) * sqrt(pi / (a_11(W, i // n_14) + a_14(W, i % n_14))) ** 3
@table(windows + 1, n_15)
def a_15(W: Nat, i: Nat) -> Real:
    return a_11(W, i // n_14) * a_14(W, i % n_14) / (a_11(W, i // n_14) + a_14(W, i % n_14))
n_16 = n_11
@table(windows + 1, n_16)
def c_16(W: Nat, i: Nat) -> Real:
    return c_11(W, i) * a_11(W, i) * (6 - 4 / (-(-sd(W)) if c_11(W, i) < 0 else -sd(W)))
@table(windows + 1, n_16)
def a_16(W: Nat, i: Nat) -> Real:
    return a_11(W, i)
n_17 = n_11
@table(windows + 1, n_17)
def c_17(W: Nat, i: Nat) -> Real:
    return c_11(W, i) * a_11(W, i) * (4 / (-(-sd(W)) if c_11(W, i) < 0 else -sd(W)))
@table(windows + 1, n_17)
def a_17(W: Nat, i: Nat) -> Real:
    return a_11(W, i) * (1 + (-(-sd(W)) if c_11(W, i) < 0 else -sd(W)))
n_18 = n_16 + n_17
@table(windows + 1, n_18)
def c_18(W: Nat, i: Nat) -> Real:
    return c_16(W, i) if i < n_16 else c_17(W, i - n_16)
@table(windows + 1, n_18)
def a_18(W: Nat, i: Nat) -> Real:
    return a_16(W, i) if i < n_16 else a_17(W, i - n_16)
n_19 = n_11 * n_18
@table(windows + 1, n_19)
def c_19(W: Nat, i: Nat) -> Real:
    return max(((-1) * c_11(W, i // n_18)), 0) * c_18(W, i % n_18) * sqrt(pi / (a_11(W, i // n_18) + a_18(W, i % n_18))) ** 3
@table(windows + 1, n_19)
def a_19(W: Nat, i: Nat) -> Real:
    return a_11(W, i // n_18) * a_18(W, i % n_18) / (a_11(W, i // n_18) + a_18(W, i % n_18))
n_20 = n_15 + n_19
@table(windows + 1, n_20)
def c_20(W: Nat, i: Nat) -> Real:
    return c_15(W, i) if i < n_15 else ((-1) * c_19(W, i - n_15))
@table(windows + 1, n_20)
def a_20(W: Nat, i: Nat) -> Real:
    return a_15(W, i) if i < n_15 else a_19(W, i - n_15)
n_21 = b_n
@table(windows + 1, n_21)
def c_21(W: Nat, i: Nat) -> Real:
    return b_c(W, i) * b_a(W, i) * (6 - 4 / (-(sg(W)) if b_c(W, i) < 0 else sg(W)))
@table(windows + 1, n_21)
def a_21(W: Nat, i: Nat) -> Real:
    return b_a(W, i)
n_22 = b_n
@table(windows + 1, n_22)
def c_22(W: Nat, i: Nat) -> Real:
    return b_c(W, i) * b_a(W, i) * (4 / (-(sg(W)) if b_c(W, i) < 0 else sg(W)))
@table(windows + 1, n_22)
def a_22(W: Nat, i: Nat) -> Real:
    return b_a(W, i) * (1 + (-(sg(W)) if b_c(W, i) < 0 else sg(W)))
n_23 = n_21 + n_22
@table(windows + 1, n_23)
def c_23(W: Nat, i: Nat) -> Real:
    return c_21(W, i) if i < n_21 else c_22(W, i - n_21)
@table(windows + 1, n_23)
def a_23(W: Nat, i: Nat) -> Real:
    return a_21(W, i) if i < n_21 else a_22(W, i - n_21)
n_24 = b_n * n_23
@table(windows + 1, n_24)
def c_24(W: Nat, i: Nat) -> Real:
    return max(b_c(W, i // n_23), 0) * c_23(W, i % n_23) * sqrt(pi / (b_a(W, i // n_23) + a_23(W, i % n_23))) ** 3
@table(windows + 1, n_24)
def a_24(W: Nat, i: Nat) -> Real:
    return b_a(W, i // n_23) * a_23(W, i % n_23) / (b_a(W, i // n_23) + a_23(W, i % n_23))
n_25 = b_n
@table(windows + 1, n_25)
def c_25(W: Nat, i: Nat) -> Real:
    return b_c(W, i) * b_a(W, i) * (6 - 4 / (-(-sg(W)) if b_c(W, i) < 0 else -sg(W)))
@table(windows + 1, n_25)
def a_25(W: Nat, i: Nat) -> Real:
    return b_a(W, i)
n_26 = b_n
@table(windows + 1, n_26)
def c_26(W: Nat, i: Nat) -> Real:
    return b_c(W, i) * b_a(W, i) * (4 / (-(-sg(W)) if b_c(W, i) < 0 else -sg(W)))
@table(windows + 1, n_26)
def a_26(W: Nat, i: Nat) -> Real:
    return b_a(W, i) * (1 + (-(-sg(W)) if b_c(W, i) < 0 else -sg(W)))
n_27 = n_25 + n_26
@table(windows + 1, n_27)
def c_27(W: Nat, i: Nat) -> Real:
    return c_25(W, i) if i < n_25 else c_26(W, i - n_25)
@table(windows + 1, n_27)
def a_27(W: Nat, i: Nat) -> Real:
    return a_25(W, i) if i < n_25 else a_26(W, i - n_25)
n_28 = b_n * n_27
@table(windows + 1, n_28)
def c_28(W: Nat, i: Nat) -> Real:
    return max(((-1) * b_c(W, i // n_27)), 0) * c_27(W, i % n_27) * sqrt(pi / (b_a(W, i // n_27) + a_27(W, i % n_27))) ** 3
@table(windows + 1, n_28)
def a_28(W: Nat, i: Nat) -> Real:
    return b_a(W, i // n_27) * a_27(W, i % n_27) / (b_a(W, i // n_27) + a_27(W, i % n_27))
n_29 = n_24 + n_28
@table(windows + 1, n_29)
def c_29(W: Nat, i: Nat) -> Real:
    return c_24(W, i) if i < n_24 else ((-1) * c_28(W, i - n_24))
@table(windows + 1, n_29)
def a_29(W: Nat, i: Nat) -> Real:
    return a_24(W, i) if i < n_24 else a_28(W, i - n_24)
n_30 = h_n
@table(windows + 1, n_30)
def c_30(W: Nat, i: Nat) -> Real:
    return h_c(W, i) * h_a(W, i) * (6 - 4 / (-(sd(W)) if h_c(W, i) < 0 else sd(W)))
@table(windows + 1, n_30)
def a_30(W: Nat, i: Nat) -> Real:
    return h_a(W, i)
n_31 = h_n
@table(windows + 1, n_31)
def c_31(W: Nat, i: Nat) -> Real:
    return h_c(W, i) * h_a(W, i) * (4 / (-(sd(W)) if h_c(W, i) < 0 else sd(W)))
@table(windows + 1, n_31)
def a_31(W: Nat, i: Nat) -> Real:
    return h_a(W, i) * (1 + (-(sd(W)) if h_c(W, i) < 0 else sd(W)))
n_32 = n_30 + n_31
@table(windows + 1, n_32)
def c_32(W: Nat, i: Nat) -> Real:
    return c_30(W, i) if i < n_30 else c_31(W, i - n_30)
@table(windows + 1, n_32)
def a_32(W: Nat, i: Nat) -> Real:
    return a_30(W, i) if i < n_30 else a_31(W, i - n_30)
n_33 = h_n * n_32
@table(windows + 1, n_33)
def c_33(W: Nat, i: Nat) -> Real:
    return max(h_c(W, i // n_32), 0) * c_32(W, i % n_32) * sqrt(pi / (h_a(W, i // n_32) + a_32(W, i % n_32))) ** 3
@table(windows + 1, n_33)
def a_33(W: Nat, i: Nat) -> Real:
    return h_a(W, i // n_32) * a_32(W, i % n_32) / (h_a(W, i // n_32) + a_32(W, i % n_32))
n_34 = h_n
@table(windows + 1, n_34)
def c_34(W: Nat, i: Nat) -> Real:
    return h_c(W, i) * h_a(W, i) * (6 - 4 / (-(-sd(W)) if h_c(W, i) < 0 else -sd(W)))
@table(windows + 1, n_34)
def a_34(W: Nat, i: Nat) -> Real:
    return h_a(W, i)
n_35 = h_n
@table(windows + 1, n_35)
def c_35(W: Nat, i: Nat) -> Real:
    return h_c(W, i) * h_a(W, i) * (4 / (-(-sd(W)) if h_c(W, i) < 0 else -sd(W)))
@table(windows + 1, n_35)
def a_35(W: Nat, i: Nat) -> Real:
    return h_a(W, i) * (1 + (-(-sd(W)) if h_c(W, i) < 0 else -sd(W)))
n_36 = n_34 + n_35
@table(windows + 1, n_36)
def c_36(W: Nat, i: Nat) -> Real:
    return c_34(W, i) if i < n_34 else c_35(W, i - n_34)
@table(windows + 1, n_36)
def a_36(W: Nat, i: Nat) -> Real:
    return a_34(W, i) if i < n_34 else a_35(W, i - n_34)
n_37 = h_n * n_36
@table(windows + 1, n_37)
def c_37(W: Nat, i: Nat) -> Real:
    return max(((-1) * h_c(W, i // n_36)), 0) * c_36(W, i % n_36) * sqrt(pi / (h_a(W, i // n_36) + a_36(W, i % n_36))) ** 3
@table(windows + 1, n_37)
def a_37(W: Nat, i: Nat) -> Real:
    return h_a(W, i // n_36) * a_36(W, i % n_36) / (h_a(W, i // n_36) + a_36(W, i % n_36))
n_38 = n_33 + n_37
@table(windows + 1, n_38)
def c_38(W: Nat, i: Nat) -> Real:
    return c_33(W, i) if i < n_33 else ((-1) * c_37(W, i - n_33))
@table(windows + 1, n_38)
def a_38(W: Nat, i: Nat) -> Real:
    return a_33(W, i) if i < n_33 else a_37(W, i - n_33)
n_39 = y_n
@table(windows + 1, n_39)
def c_39(W: Nat, i: Nat) -> Real:
    return y_c(W, i) * y_a(W, i) * (6 - 4 / (-(sg(W)) if y_c(W, i) < 0 else sg(W)))
@table(windows + 1, n_39)
def a_39(W: Nat, i: Nat) -> Real:
    return y_a(W, i)
n_40 = y_n
@table(windows + 1, n_40)
def c_40(W: Nat, i: Nat) -> Real:
    return y_c(W, i) * y_a(W, i) * (4 / (-(sg(W)) if y_c(W, i) < 0 else sg(W)))
@table(windows + 1, n_40)
def a_40(W: Nat, i: Nat) -> Real:
    return y_a(W, i) * (1 + (-(sg(W)) if y_c(W, i) < 0 else sg(W)))
n_41 = n_39 + n_40
@table(windows + 1, n_41)
def c_41(W: Nat, i: Nat) -> Real:
    return c_39(W, i) if i < n_39 else c_40(W, i - n_39)
@table(windows + 1, n_41)
def a_41(W: Nat, i: Nat) -> Real:
    return a_39(W, i) if i < n_39 else a_40(W, i - n_39)
n_42 = y_n * n_41
@table(windows + 1, n_42)
def c_42(W: Nat, i: Nat) -> Real:
    return max(y_c(W, i // n_41), 0) * c_41(W, i % n_41) * sqrt(pi / (y_a(W, i // n_41) + a_41(W, i % n_41))) ** 3
@table(windows + 1, n_42)
def a_42(W: Nat, i: Nat) -> Real:
    return y_a(W, i // n_41) * a_41(W, i % n_41) / (y_a(W, i // n_41) + a_41(W, i % n_41))
n_43 = y_n
@table(windows + 1, n_43)
def c_43(W: Nat, i: Nat) -> Real:
    return y_c(W, i) * y_a(W, i) * (6 - 4 / (-(-sg(W)) if y_c(W, i) < 0 else -sg(W)))
@table(windows + 1, n_43)
def a_43(W: Nat, i: Nat) -> Real:
    return y_a(W, i)
n_44 = y_n
@table(windows + 1, n_44)
def c_44(W: Nat, i: Nat) -> Real:
    return y_c(W, i) * y_a(W, i) * (4 / (-(-sg(W)) if y_c(W, i) < 0 else -sg(W)))
@table(windows + 1, n_44)
def a_44(W: Nat, i: Nat) -> Real:
    return y_a(W, i) * (1 + (-(-sg(W)) if y_c(W, i) < 0 else -sg(W)))
n_45 = n_43 + n_44
@table(windows + 1, n_45)
def c_45(W: Nat, i: Nat) -> Real:
    return c_43(W, i) if i < n_43 else c_44(W, i - n_43)
@table(windows + 1, n_45)
def a_45(W: Nat, i: Nat) -> Real:
    return a_43(W, i) if i < n_43 else a_44(W, i - n_43)
n_46 = y_n * n_45
@table(windows + 1, n_46)
def c_46(W: Nat, i: Nat) -> Real:
    return max(((-1) * y_c(W, i // n_45)), 0) * c_45(W, i % n_45) * sqrt(pi / (y_a(W, i // n_45) + a_45(W, i % n_45))) ** 3
@table(windows + 1, n_46)
def a_46(W: Nat, i: Nat) -> Real:
    return y_a(W, i // n_45) * a_45(W, i % n_45) / (y_a(W, i // n_45) + a_45(W, i % n_45))
n_47 = n_42 + n_46
@table(windows + 1, n_47)
def c_47(W: Nat, i: Nat) -> Real:
    return c_42(W, i) if i < n_42 else ((-1) * c_46(W, i - n_42))
@table(windows + 1, n_47)
def a_47(W: Nat, i: Nat) -> Real:
    return a_42(W, i) if i < n_42 else a_46(W, i - n_42)
n_48 = n_3 * n_3
@table(windows + 1, n_48)
def c_48(W: Nat, i: Nat) -> Real:
    return c_3(W, i // n_3) * c_3(W, i % n_3) * sqrt(pi / (a_3(W, i // n_3) + a_3(W, i % n_3))) ** 3
@table(windows + 1, n_48)
def a_48(W: Nat, i: Nat) -> Real:
    return a_3(W, i // n_3) * a_3(W, i % n_3) / (a_3(W, i // n_3) + a_3(W, i % n_3))
n_49 = n_10 * n_10
@table(windows + 1, n_49)
def c_49(W: Nat, i: Nat) -> Real:
    return c_10(W, i // n_10) * c_10(W, i % n_10) * sqrt(pi / (a_10(W, i // n_10) + a_10(W, i % n_10))) ** 3
@table(windows + 1, n_49)
def a_49(W: Nat, i: Nat) -> Real:
    return a_10(W, i // n_10) * a_10(W, i % n_10) / (a_10(W, i // n_10) + a_10(W, i % n_10))
n_50 = s_n * s_n
@table(windows + 1, n_50)
def c_50(W: Nat, i: Nat) -> Real:
    return s_c(W, i // s_n) * s_c(W, i % s_n) * sqrt(pi / (s_a(W, i // s_n) + s_a(W, i % s_n))) ** 3
@table(windows + 1, n_50)
def a_50(W: Nat, i: Nat) -> Real:
    return s_a(W, i // s_n) * s_a(W, i % s_n) / (s_a(W, i // s_n) + s_a(W, i % s_n))
n_51 = f_n * f_n
@table(windows + 1, n_51)
def c_51(W: Nat, i: Nat) -> Real:
    return f_c(W, i // f_n) * f_c(W, i % f_n) * sqrt(pi / (f_a(W, i // f_n) + f_a(W, i % f_n))) ** 3
@table(windows + 1, n_51)
def a_51(W: Nat, i: Nat) -> Real:
    return f_a(W, i // f_n) * f_a(W, i % f_n) / (f_a(W, i // f_n) + f_a(W, i % f_n))
n_52 = n_7 * n_7
@table(windows + 1, n_52)
def c_52(W: Nat, i: Nat) -> Real:
    return c_7(W, i // n_7) * c_7(W, i % n_7) * sqrt(pi / (a_7(W, i // n_7) + a_7(W, i % n_7))) ** 3
@table(windows + 1, n_52)
def a_52(W: Nat, i: Nat) -> Real:
    return a_7(W, i // n_7) * a_7(W, i % n_7) / (a_7(W, i // n_7) + a_7(W, i % n_7))
n_53 = t_n * t_n
@table(windows + 1, n_53)
def c_53(W: Nat, i: Nat) -> Real:
    return t_c(W, i // t_n) * t_c(W, i % t_n)
@table(windows + 1, n_53)
def a_53(W: Nat, i: Nat) -> Real:
    return t_a(W, i // t_n) + t_a(W, i % t_n) - an(W)
n_54 = n_53 * t_n
@table(windows + 1, n_54)
def c_54(W: Nat, i: Nat) -> Real:
    return c_53(W, i // t_n) * t_c(W, i % t_n) * sqrt(pi / (a_53(W, i // t_n) + t_a(W, i % t_n))) ** 3
@table(windows + 1, n_54)
def a_54(W: Nat, i: Nat) -> Real:
    return a_53(W, i // t_n) * t_a(W, i % t_n) / (a_53(W, i // t_n) + t_a(W, i % t_n))
n_55 = s_n + t_n
@table(windows + 1, n_55)
def c_55(W: Nat, i: Nat) -> Real:
    return s_c(W, i) if i < s_n else ((-1) * t_c(W, i - s_n))
@table(windows + 1, n_55)
def a_55(W: Nat, i: Nat) -> Real:
    return s_a(W, i) if i < s_n else t_a(W, i - s_n)
n_56 = n_55 + w_n
@table(windows + 1, n_56)
def c_56(W: Nat, i: Nat) -> Real:
    return c_55(W, i) if i < n_55 else ((-1) * w_c(W, i - n_55))
@table(windows + 1, n_56)
def a_56(W: Nat, i: Nat) -> Real:
    return a_55(W, i) if i < n_55 else w_a(W, i - n_55)
n_57 = y_n * y_n
@table(windows + 1, n_57)
def c_57(W: Nat, i: Nat) -> Real:
    return y_c(W, i // y_n) * y_c(W, i % y_n) * sqrt(pi / (y_a(W, i // y_n) + y_a(W, i % y_n))) ** 3
@table(windows + 1, n_57)
def a_57(W: Nat, i: Nat) -> Real:
    return y_a(W, i // y_n) * y_a(W, i % y_n) / (y_a(W, i // y_n) + y_a(W, i % y_n))
n_58 = n_57 + n_47
@table(windows + 1, n_58)
def c_58(W: Nat, i: Nat) -> Real:
    return ((X2(W)) * c_57(W, i)) if i < n_57 else ((X3(W)) * c_47(W, i - n_57))
@table(windows + 1, n_58)
def a_58(W: Nat, i: Nat) -> Real:
    return a_57(W, i) if i < n_57 else a_47(W, i - n_57)
n_59 = n_58 + n_20
@table(windows + 1, n_59)
def c_59(W: Nat, i: Nat) -> Real:
    return c_58(W, i) if i < n_58 else ((1 / (8 * pi)) * c_20(W, i - n_58))
@table(windows + 1, n_59)
def a_59(W: Nat, i: Nat) -> Real:
    return a_58(W, i) if i < n_58 else a_20(W, i - n_58)
n_60 = n_59 + n_29
@table(windows + 1, n_60)
def c_60(W: Nat, i: Nat) -> Real:
    return c_59(W, i) if i < n_59 else ((Xb(W)) * c_29(W, i - n_59))
@table(windows + 1, n_60)
def a_60(W: Nat, i: Nat) -> Real:
    return a_59(W, i) if i < n_59 else a_29(W, i - n_59)
n_61 = n_60 + n_52
@table(windows + 1, n_61)
def c_61(W: Nat, i: Nat) -> Real:
    return c_60(W, i) if i < n_60 else ((X0(W)) * c_52(W, i - n_60))
@table(windows + 1, n_61)
def a_61(W: Nat, i: Nat) -> Real:
    return a_60(W, i) if i < n_60 else a_52(W, i - n_60)
n_62 = n_61 + n_48
@table(windows + 1, n_62)
def c_62(W: Nat, i: Nat) -> Real:
    return c_61(W, i) if i < n_61 else ((Xr(W)) * c_48(W, i - n_61))
@table(windows + 1, n_62)
def a_62(W: Nat, i: Nat) -> Real:
    return a_61(W, i) if i < n_61 else a_48(W, i - n_61)
n_63 = n_62 + n_49
@table(windows + 1, n_63)
def c_63(W: Nat, i: Nat) -> Real:
    return c_62(W, i) if i < n_62 else ((XG(W)) * c_49(W, i - n_62))
@table(windows + 1, n_63)
def a_63(W: Nat, i: Nat) -> Real:
    return a_62(W, i) if i < n_62 else a_49(W, i - n_62)
n_64 = n_1 + n_63
@table(windows + 1, n_64)
def c_64(W: Nat, i: Nat) -> Real:
    return c_1(W, i) if i < n_1 else ((-1) * c_63(W, i - n_1))
@table(windows + 1, n_64)
def a_64(W: Nat, i: Nat) -> Real:
    return a_1(W, i) if i < n_1 else a_63(W, i - n_1)
n_65 = n_48 + n_49
@table(windows + 1, n_65)
def c_65(W: Nat, i: Nat) -> Real:
    return ((3 * q(W) * C(W) * (1 + c(W))) * c_48(W, i)) if i < n_48 else ((3 * kg(W) * c1(W) ** 2) * c_49(W, i - n_48))
@table(windows + 1, n_65)
def a_65(W: Nat, i: Nat) -> Real:
    return a_48(W, i) if i < n_48 else a_49(W, i - n_48)
n_66 = s_n + n_50
@table(windows + 1, n_66)
def c_66(W: Nat, i: Nat) -> Real:
    return ((1 - kap(W)) * s_c(W, i)) if i < s_n else ((-XD(W) * (kap(W) - 1 / q(W))) * c_50(W, i - s_n))
@table(windows + 1, n_66)
def a_66(W: Nat, i: Nat) -> Real:
    return s_a(W, i) if i < s_n else a_50(W, i - s_n)
n_67 = n_66 + n_54
@table(windows + 1, n_67)
def c_67(W: Nat, i: Nat) -> Real:
    return c_66(W, i) if i < n_66 else ((-C(W) * (ng(W) + 2) * (q(W) - 2 + kap(W))) * c_54(W, i - n_66))
@table(windows + 1, n_67)
def a_67(W: Nat, i: Nat) -> Real:
    return a_66(W, i) if i < n_66 else a_54(W, i - n_66)
n_68 = s_n + n_50
@table(windows + 1, n_68)
def c_68(W: Nat, i: Nat) -> Real:
    return ((1 - real(0)) * s_c(W, i)) if i < s_n else ((-XD(W) * (real(0) - 1 / q(W))) * c_50(W, i - s_n))
@table(windows + 1, n_68)
def a_68(W: Nat, i: Nat) -> Real:
    return s_a(W, i) if i < s_n else a_50(W, i - s_n)
n_69 = n_68 + n_54
@table(windows + 1, n_69)
def c_69(W: Nat, i: Nat) -> Real:
    return c_68(W, i) if i < n_68 else ((-C(W) * (ng(W) + 2) * (q(W) - 2 + real(0))) * c_54(W, i - n_68))
@table(windows + 1, n_69)
def a_69(W: Nat, i: Nat) -> Real:
    return a_68(W, i) if i < n_68 else a_54(W, i - n_68)
n_70 = n_64 + 1
@table(windows + 1, n_70)
def c_70(W: Nat, i: Nat) -> Real:
    return c_64(W, i) if i < n_64 else ((-lam(W)) * real(1))
@table(windows + 1, n_70)
def a_70(W: Nat, i: Nat) -> Real:
    return a_64(W, i) if i < n_64 else (az)
n_71 = n_70 + n_67
@table(windows + 1, n_71)
def c_71(W: Nat, i: Nat) -> Real:
    return c_70(W, i) if i < n_70 else c_67(W, i - n_70)
@table(windows + 1, n_71)
def a_71(W: Nat, i: Nat) -> Real:
    return a_70(W, i) if i < n_70 else a_67(W, i - n_70)
n_72 = s_n + n_50
@table(windows + 1, n_72)
def c_72(W: Nat, i: Nat) -> Real:
    return ((1 - real(1)) * s_c(W, i)) if i < s_n else ((-XD(W) * (real(1) - 1 / q(W))) * c_50(W, i - s_n))
@table(windows + 1, n_72)
def a_72(W: Nat, i: Nat) -> Real:
    return s_a(W, i) if i < s_n else a_50(W, i - s_n)
n_73 = n_72 + n_54
@table(windows + 1, n_73)
def c_73(W: Nat, i: Nat) -> Real:
    return c_72(W, i) if i < n_72 else ((-C(W) * real(1) * (q(W) - 2 + real(1))) * c_54(W, i - n_72))
@table(windows + 1, n_73)
def a_73(W: Nat, i: Nat) -> Real:
    return a_72(W, i) if i < n_72 else a_54(W, i - n_72)
n_74 = n_70 + n_73
@table(windows + 1, n_74)
def c_74(W: Nat, i: Nat) -> Real:
    return c_70(W, i) if i < n_70 else c_73(W, i - n_70)
@table(windows + 1, n_74)
def a_74(W: Nat, i: Nat) -> Real:
    return a_70(W, i) if i < n_70 else a_73(W, i - n_70)
def cost(W: Nat) -> Real:
    return N * (k(W) ** 2 / 5) + Cmf(W) + q(W) * C(W) * (1.25 * cher(sig(W), l(W), a2(W))) * (N * sqrt(pi / (we(W) * wk(W) ** 2)) ** 3) + N * J(W) / 8 + (2 * real(N) ** 2 + q(W)) * eps(W) + 3 * real(N) * (wk(W) ** 2 / 8 + we(W) / l(W)) - N * sum(c_74(W, i) * exp(-a_74(W, i) * 0) for i in range(n_74)) + N * (N * (fl(W) + fl2(W))) - lam(W) * lo(W)
n_75 = 1 * env_n
@table(windows + 1, n_75)
def c_75(W: Nat, i: Nat) -> Real:
    return real(1) * env_c(W, 0, i % env_n) * sqrt(pi / ((2 * az) + env_a(W, 0, i % env_n))) ** 3
@table(windows + 1, n_75)
def a_75(W: Nat, i: Nat) -> Real:
    return (2 * az) * env_a(W, 0, i % env_n) / ((2 * az) + env_a(W, 0, i % env_n))
# Left out here: 35 repetitive lines, which define c_76, a_76, c_77, a_77, c_78, a_78, c_79, a_79, c_80, a_80.

@table(windows + 1, 13, n_2)
def power_81(W: Nat, m: Nat, i: Nat) -> Real:
    return (-a_2(W, i)) ** m
def slack_81(W: Nat, t: Real, h: Real, L: Real, R: Real) -> Real:
    @table(n_2)
    def e(i: Nat) -> Real:
        return ((-1) * c_2(W, i)) * exp(-a_2(W, i) * t)
    def d(m: Nat) -> Real:
        return sum(e(i) * power_81(W, m, i) for i in range(n_2)) * h ** m / factorial(m)
    return d(0) - max(d(2), 0) / 4 + min(-L, d(1) + d(2) + sum(min(d(3 + m), 0) for m in range(9)) - sum(abs(e(i)) * power_81(W, 12, i) for i in range(n_2)) * h ** 12 / factorial(12) - R)
# Left out here: 35 repetitive lines, which define c_82, a_82, power_83, slack_83, c_84, a_84, power_85, slack_85.

@table(windows + 1, n_86)
def c_86(W: Nat, i: Nat) -> Real:
    return c_77(W, i) if i < n_77 else ((-1) * ((-1) * c_3(W, i - n_77)))
@table(windows + 1, n_86)
def a_86(W: Nat, i: Nat) -> Real:
    return a_77(W, i) if i < n_77 else a_3(W, i - n_77)
@table(windows + 1, 13, n_86)
def power_87(W: Nat, m: Nat, i: Nat) -> Real:
    return (-a_86(W, i)) ** m
def slack_87(W: Nat, t: Real, h: Real, L: Real, R: Real) -> Real:
    @table(n_86)
    def e(i: Nat) -> Real:
        return c_86(W, i) * exp(-a_86(W, i) * t)
    def d(m: Nat) -> Real:
        return sum(e(i) * power_87(W, m, i) for i in range(n_86)) * h ** m / factorial(m)
    return d(0) - max(d(2), 0) / 4 + min(-L, d(1) + d(2) + sum(min(d(3 + m), 0) for m in range(9)) - sum(abs(e(i)) * power_87(W, 12, i) for i in range(n_86)) * h ** 12 / factorial(12) - R)
n_88 = n_78 + 1
@table(windows + 1, n_88)
def c_88(W: Nat, i: Nat) -> Real:
    return c_78(W, i) if i < n_78 else ((-1) * real(1))
@table(windows + 1, n_88)
def a_88(W: Nat, i: Nat) -> Real:
    return a_78(W, i) if i < n_78 else (an(W))
@table(windows + 1, 13, n_88)
def power_89(W: Nat, m: Nat, i: Nat) -> Real:
    return (-a_88(W, i)) ** m
def slack_89(W: Nat, t: Real, h: Real, L: Real, R: Real) -> Real:
    @table(n_88)
    def e(i: Nat) -> Real:
        return c_88(W, i) * exp(-a_88(W, i) * t)
    def d(m: Nat) -> Real:
        return sum(e(i) * power_89(W, m, i) for i in range(n_88)) * h ** m / factorial(m)
    return d(0) - max(d(2), 0) / 4 + min(-L, d(1) + d(2) + sum(min(d(3 + m), 0) for m in range(9)) - sum(abs(e(i)) * power_89(W, 12, i) for i in range(n_88)) * h ** 12 / factorial(12) - R)
n_90 = n_79 + w_n
@table(windows + 1, n_90)
def c_90(W: Nat, i: Nat) -> Real:
    return c_79(W, i) if i < n_79 else ((-1) * ((-1) * w_c(W, i - n_79)))
# Left out here: 47 repetitive lines, which define a_90, power_91, slack_91, c_92, a_92, power_93, slack_93, c_94, a_94, power_95, slack_95.

n_96 = 1 + n_65
@table(windows + 1, n_96)
def c_96(W: Nat, i: Nat) -> Real:
    return ((x1(W)) * real(1)) if i < 1 else ((-1) * c_65(W, i - 1))
@table(windows + 1, n_96)
def a_96(W: Nat, i: Nat) -> Real:
    return (az) if i < 1 else a_65(W, i - 1)
# Left out here: 71 repetitive lines, which define power_97, slack_97, c_98, a_98, power_99, slack_99, c_100, a_100, power_101, slack_101, power_102, slack_102 and more.

assert all(all(0 < f_a(W, i) for i in range(f_n)) for W in range(windows + 1))
assert all(all(0 < h_a(W, i) for i in range(h_n)) for W in range(windows + 1))
assert all(all(0 < w_a(W, i) for i in range(w_n)) for W in range(windows + 1))
assert all(all(0 < s_a(W, i) for i in range(s_n)) for W in range(windows + 1))
assert all(all(0 < t_a(W, i) for i in range(t_n)) for W in range(windows + 1))
assert all(all(0 < b_a(W, i) for i in range(b_n)) for W in range(windows + 1))
assert all(all(0 < a_2(W, i) for i in range(n_2)) for W in range(windows + 1))
assert all(all(0 < a_53(W, i) for i in range(n_53)) for W in range(windows + 1))
assert all(all(0 <= t_c(W, i) and 0 <= t_a(W, i) for i in range(t_n)) for W in range(windows + 1))
assert all(all(0 <= S_c(W, i) and 0 <= S_a(W, i) for i in range(S_n)) for W in range(windows + 1))
assert all((0 < q(W) and 0 < k(W) and 0 < hs(W) and 0 < c(W) and 0 < c1(W) and 0 < Xg(W) and 0 < X0(W) and 0 < Xb(W) and 0 < sig(W) and 0 < a2(W) and 0 < l(W) and 0 < eps(W) and 0 < vc(W) and 0 < gmax(W) and 0 < dmax(W) and 0 < pmax(W) and 0 <= an(W) and 0 < sg(W) and 0 < sd(W)) for W in range(windows + 1))
assert all((sum(c_51(W, i) * exp(-a_51(W, i) * 0) for i in range(n_51)) < sig(W) ** 2 and sum(c_38(W, i) * exp(-a_38(W, i) * 0) for i in range(n_38)) < J(W)) for W in range(windows + 1))
assert all((sg(W) < 1 and sd(W) < 1 and a2(W) < nu1(W) and sp(W, 0, 0) <= 1 / k(W) and exp(sig(W) ** 2 * l(W) ** 2 / 2 - l(W) * a2(W)) / l(W) <= hs(W)) for W in range(windows + 1))
assert all((all(0 <= kf_c(W, i) and 0 <= kf_a(W, i) for i in range(kf_n)) and all(0 <= Hs_c(W, i) and 0 <= Hs_a(W, i) for i in range(Hs_n)) and all(0 < env_a(W, m, i) for m in range(6) for i in range(env_n))) for W in range(windows + 1))
assert all(all(0 < y_a(W, i) for i in range(y_n)) for W in range(windows + 1))
assert all((0 <= slope(W) and 0 <= j(W) and 0 <= gG(W) and 0 <= H0(W) and 0 <= wmax(W) and 0 < y0(W) and 0 <= A(W) and 0 <= eA(W) and 0 <= Bx(W) and nu1(W) < nu2(W) and a2(W) <= a3(W) and eA(W) < (nu1(W) - a3(W)) / N and 0 < X2(W) and 10 * j(W) * (Vmax(W) - nu1(W)) <= 8 * pi * X3(W) and 8 * pi * gG(W) <= 4 * j(W) * (0.9 - j(W) * (Vmax(W) - nu1(W)))) for W in range(windows + 1))
assert all((0 < S_n and S_a(W, 0) == 0 and ge(W, 0) <= 0 and Vmax(W) + c(W) * pmax(W) < ge(W, ge_n(W)) and all(rt(W, ge(W, i + 1) - 20 * hs(W)) <= GG(W, ge(W, i)) and (ge(W, i + 1) <= min(k(W) ** 2, 5 * k(W) ** 3 * S_c(W, 0)) or GG(W, ge(W, i + 1)) <= rt(W, ge(W, i))) for i in range(ge_n(W)))) for W in range(windows + 1))
assert all((gv(W, 0) <= -a2(W) and Vmax(W) - nu1(W) < gv(W, gv_n(W)) and all(0 <= loc(W, gv(W, i), gv(W, i + 1)) and steep(W, gv(W, i), gv(W, i + 1)) <= 0 for i in range(gv_n(W)))) for W in range(windows + 1))
assert all((gm(W, 0) == 0 and N < gm(W, gm_n(W)) ** 3 and all(0 <= gm(W, i) and gm(W, i + 1) ** 2 * shape_w(W, shape_n(W)) <= wmax(W) and value(W, gm(W, i + 1)) + cl(W, Vmax(W)) ** 3 * (4 * pi / (3 * y0(W) ** 3)) * (Vmax(W) + 1 + N * sum(abs(y_c(W, m)) for m in range(y_n))) + (N - gm(W, i) ** 3) * nuf(W, gm(W, i + 1) ** 3) + Bx(W) * pp(nu2(W) - nuf(W, gm(W, i) ** 3)) + slope(W) * (N * (2 * pi * A(W) ** 3 / (3 * ((nuf(W, gm(W, i) ** 3) - a3(W)) / N - eA(W)) ** 2))) <= Cmf(W) for i in range(gm_n(W)))) for W in range(windows + 1))
assert all((all(0 < a_2(W, i) for i in range(n_2)) and gc(W, 0) == 0 and all(0 <= gc(W, i) and 0 <= slack_81(W, gc(W, i), gc(W, i + 1) - gc(W, i), 0 / sqrt(gc(W, i) + eps(W) ** 2) - A(W) / sqrt(gc(W, i + 1) + eps(W) ** 2) - eA(W), 0 / sqrt(gc(W, i + 1) + eps(W) ** 2) - A(W) / sqrt(gc(W, i + 1) + eps(W) ** 2) - eA(W)) for i in range(gc_n(W))) and 0 <= gc(W, gc_n(W)) and 0 / sqrt(gc(W, gc_n(W)) + eps(W) ** 2) - eA(W) <= sum(min(((-1) * c_2(W, i)), 0) * exp(-a_2(W, i) * gc(W, gc_n(W))) for i in range(n_2))) for W in range(windows + 1))
assert all((all(0 < a_82(W, i) for i in range(n_82)) and gc(W, 0) == 0 and all(0 <= gc(W, i) and 0 <= slack_83(W, gc(W, i), gc(W, i + 1) - gc(W, i), 0 / sqrt(gc(W, i) + real(1) ** 2) - 0 / sqrt(gc(W, i + 1) + real(1) ** 2) - off(W, 0), 0 / sqrt(gc(W, i + 1) + real(1) ** 2) - 0 / sqrt(gc(W, i + 1) + real(1) ** 2) - off(W, 0)) for i in range(gc_n(W))) and 0 <= gc(W, gc_n(W)) and 0 / sqrt(gc(W, gc_n(W)) + real(1) ** 2) - off(W, 0) <= sum(min(c_82(W, i), 0) * exp(-a_82(W, i) * gc(W, gc_n(W))) for i in range(n_82))) for W in range(windows + 1))
# Left out here: 6 repetitive lines.

assert all((all(0 < a_96(W, i) for i in range(n_96)) and gc(W, 0) == 0 and all(0 <= gc(W, i) and 0 <= slack_97(W, gc(W, i), gc(W, i + 1) - gc(W, i), 0 / sqrt(gc(W, i) + real(1) ** 2) - 0 / sqrt(gc(W, i + 1) + real(1) ** 2) - bx(W), 0 / sqrt(gc(W, i + 1) + real(1) ** 2) - 0 / sqrt(gc(W, i + 1) + real(1) ** 2) - bx(W)) for i in range(gc_n(W))) and 0 <= gc(W, gc_n(W)) and 0 / sqrt(gc(W, gc_n(W)) + real(1) ** 2) - bx(W) <= sum(min(c_96(W, i), 0) * exp(-a_96(W, i) * gc(W, gc_n(W))) for i in range(n_96))) for W in range(windows + 1))
assert all((all(0 < a_98(W, i) for i in range(n_98)) and gc(W, 0) == 0 and all(0 <= gc(W, i) and 0 <= slack_99(W, gc(W, i), gc(W, i + 1) - gc(W, i), 0 / sqrt(gc(W, i) + real(1) ** 2) - 0 / sqrt(gc(W, i + 1) + real(1) ** 2) - bx(W), 0 / sqrt(gc(W, i + 1) + real(1) ** 2) - 0 / sqrt(gc(W, i + 1) + real(1) ** 2) - bx(W)) for i in range(gc_n(W))) and 0 <= gc(W, gc_n(W)) and 0 / sqrt(gc(W, gc_n(W)) + real(1) ** 2) - bx(W) <= sum(min(c_98(W, i), 0) * exp(-a_98(W, i) * gc(W, gc_n(W))) for i in range(n_98))) for W in range(windows + 1))
assert all((all(0 < a_100(W, i) for i in range(n_100)) and gc(W, 0) == 0 and all(0 <= gc(W, i) and 0 <= slack_101(W, gc(W, i), gc(W, i + 1) - gc(W, i), 0 / sqrt(gc(W, i) + real(1) ** 2) - 0 / sqrt(gc(W, i + 1) + real(1) ** 2) - bx(W), 0 / sqrt(gc(W, i + 1) + real(1) ** 2) - 0 / sqrt(gc(W, i + 1) + real(1) ** 2) - bx(W)) for i in range(gc_n(W))) and 0 <= gc(W, gc_n(W)) and 0 / sqrt(gc(W, gc_n(W)) + real(1) ** 2) - bx(W) <= sum(min(c_100(W, i), 0) * exp(-a_100(W, i) * gc(W, gc_n(W))) for i in range(n_100))) for W in range(windows + 1))
assert all((top(W, 0) <= Vmax(W) and top(W, 1) <= gmax(W) and top(W, 2) <= pmax(W) and top(W, 3) <= ng(W) and top(W, 4) <= dmax(W) and 0 <= x1(W) and 0 <= x2(W) and (x1(W) + 3 * C(W) * x2(W)) * hi(W) + (1 + 3 * C(W)) * bx(W) * N * N <= Bx(W)) for W in range(windows + 1))
assert all((0 < wk(W) and 0 < we(W) and 0 <= lam(W) and 0 <= fl(W) and 0 <= fl2(W) and 1 <= q(W) and (spin_states == 1 or q(W) == spin_states)) for W in range(windows + 1))
assert all((all(0 < a_71(W, i) for i in range(n_71)) and gp(W, 0) == 0 and all(0 <= gp(W, i) and 0 <= slack_102(W, gp(W, i), gp(W, i + 1) - gp(W, i), 1 / (1 - 4 * eta * N) / 2 / sqrt(gp(W, i) + eta ** 2) - 0 / sqrt(gp(W, i + 1) + eta ** 2) - fl(W), 1 / (1 - 4 * eta * N) / 2 / sqrt(gp(W, i + 1) + eta ** 2) - 0 / sqrt(gp(W, i + 1) + eta ** 2) - fl(W)) for i in range(gp_n(W))) and 0 <= gp(W, gp_n(W)) and 1 / (1 - 4 * eta * N) / 2 / sqrt(gp(W, gp_n(W)) + eta ** 2) - fl(W) <= sum(min(c_71(W, i), 0) * exp(-a_71(W, i) * gp(W, gp_n(W))) for i in range(n_71))) for W in range(windows + 1))
assert all((all(0 < a_103(W, i) for i in range(n_103)) and gp(W, 0) == 0 and all(0 <= gp(W, i) and 0 <= slack_104(W, gp(W, i), gp(W, i + 1) - gp(W, i), 0 / sqrt(gp(W, i) + real(1) ** 2) - 0 / sqrt(gp(W, i + 1) + real(1) ** 2) - fl2(W), 0 / sqrt(gp(W, i + 1) + real(1) ** 2) - 0 / sqrt(gp(W, i + 1) + real(1) ** 2) - fl2(W)) for i in range(gp_n(W))) and 0 <= gp(W, gp_n(W)) and 0 / sqrt(gp(W, gp_n(W)) + real(1) ** 2) - fl2(W) <= sum(min(c_103(W, i), 0) * exp(-a_103(W, i) * gp(W, gp_n(W))) for i in range(n_103))) for W in range(windows + 1))
assert all(0 < shape_n(W) and shape_m(W, 0) == 0 and shape_m(W, shape_n(W)) == 1 and 0 <= shape_a(W, shape_n(W)) and all(shape_m(W, i) < shape_m(W, i + 1) and 0 <= shape_a(W, i) and 0 < shape_w(W, i) and shape_w(W, i) <= shape_w(W, shape_n(W)) and 108 * pi * pp(shape_m(W, i + 1) + (shape_a(W, i + 1) - shape_a(W, i)) / (shape_m(W, i + 1) - shape_m(W, i))) ** 4 <= 256 * min(shape_a(W, i), shape_a(W, i + 1)) * shape_w(W, i) ** 3 for i in range(shape_n(W))) for W in range(windows + 1))
assert 0 < az and 0 < eta and 0 < 1 - 4 * eta * N and 0 <= budget(0) and lo(0) <= 0 and real(N) * N <= hi(windows) and show(cost(windows)) <= budget(windows) and all(0 <= top(W, 5) and 0 <= hi(W) and lo(W + 1) < hi(W) and max(show(cost(W)), budget(W + 1)) + 1.26 * (5.89 * az * top(W, 5) * hi(W)) / (hi(W) - lo(W + 1)) ** 2 <= budget(W) for W in range(windows))
assert -996024.56 <= -budget(0)
# The upper bound.
def un_() -> Nat: ...
un = un_()
def um_() -> Nat: ...
um = um_()
def uJ_() -> Nat: ...
uJ = uJ_()
def uP_() -> Nat: ...
uP = uP_()
def uKn_() -> Nat: ...
uKn = uKn_()
def ual_() -> Real: ...
ual = ual_()
def ulo_() -> Real: ...
ulo = ulo_()
def uhi_() -> Real: ...
uhi = uhi_()
def ufl_() -> Real: ...
ufl = ufl_()
def uX(i: Nat) -> Real: ...
def uB(i: Nat, m: Nat) -> Real: ...
def uhalf() -> Nat: ...
def ublock(i: Nat, x: Nat, y: Nat, z: Nat) -> Real: ...
def upa(i: Nat) -> Nat: ...
def upb(i: Nat) -> Nat: ...
def upar(i: Nat) -> Nat: ...
def uidx(i: Nat, m: Nat) -> Nat: ...
def usym(i: Nat, m: Nat) -> Nat: ...
def uKc(i: Nat) -> Real: ...
def uKa(i: Nat) -> Real: ...
def uG(W: Nat, i: Nat) -> Real: ...
def uG_n(W: Nat) -> Nat: ...
@table(un, um, um, um)
def uC(i: Nat, x: Nat, y: Nat, z: Nat) -> Real:
    return ublock(i, x % uhalf(), y % uhalf(), z % uhalf()) if upar(x) == usym(i, 0) and upar(y) == usym(i, 1) and upar(z) == usym(i, 2) else 0
@table(uJ, uJ)
def uov(x: Nat, y: Nat) -> Real:
    return exp(-ual / 2 * (uX(x) - uX(y)) ** 2) * sqrt(pi / (2 * ual))
@table(um, um)
def uS(a: Nat, b: Nat) -> Real:
    return sum(uB(a, x) * sum(uB(b, y) * uov(x, y) for y in range(uJ)) for x in range(uJ))
@table(um, um)
def uD(a: Nat, b: Nat) -> Real:
    return sum(uB(a, x) * sum(uB(b, y) * (ual * (1 - ual * (uX(x) - uX(y)) ** 2) * uov(x, y)) for y in range(uJ)) for x in range(uJ))
@table(uP, uP, uP)
def uGam(x: Nat, y: Nat, z: Nat) -> Real:
    return sum(uC(i, upa(x), upa(y), upa(z)) * uC(i, upb(x), upb(y), upb(z)) for i in range(un))
@table(un, um, um, um)
def uSC(i: Nat, x: Nat, y: Nat, z: Nat) -> Real:
    return sum(uS(x, d) * uC(i, y, z, d) for d in range(um))
@table(un, um, um, um)
def uDC(i: Nat, x: Nat, y: Nat, z: Nat) -> Real:
    return sum(uD(x, d) * uC(i, y, z, d) for d in range(um))
@table(un, um, um, um)
def uSSC(i: Nat, x: Nat, y: Nat, z: Nat) -> Real:
    return sum(uS(x, d) * uSC(i, y, z, d) for d in range(um))
@table(un, um, um, um)
def uSDC(i: Nat, x: Nat, y: Nat, z: Nat) -> Real:
    return sum(uS(x, d) * uDC(i, y, z, d) for d in range(um))
@table(un, um, um, um)
def uDSC(i: Nat, x: Nat, y: Nat, z: Nat) -> Real:
    return sum(uD(x, d) * uSC(i, y, z, d) for d in range(um))
@table(un, um, um, um)
def uSSSC(i: Nat, x: Nat, y: Nat, z: Nat) -> Real:
    return sum(uS(x, d) * uSSC(i, y, z, d) for d in range(um))
@table(un, um, um, um)
def uDSSC(i: Nat, x: Nat, y: Nat, z: Nat) -> Real:
    return sum(uD(x, d) * uSSC(i, y, z, d) for d in range(um))
@table(un, um, um, um)
def uSDSC(i: Nat, x: Nat, y: Nat, z: Nat) -> Real:
    return sum(uS(x, d) * uDSC(i, y, z, d) for d in range(um))
@table(un, um, um, um)
def uSSDC(i: Nat, x: Nat, y: Nat, z: Nat) -> Real:
    return sum(uS(x, d) * uSDC(i, y, z, d) for d in range(um))
@table(un, un)
def ugram(i: Nat, m: Nat) -> Real:
    return sum(uC(i, x, y, z) * uSSSC(m, x, y, z) for x in range(um) for y in range(um) for z in range(um))
ukin = show(sum(sum(uC(i, x, y, z) * uDSSC(i, x, y, z) for x in range(um) for y in range(um) for z in range(um)) + sum(uC(i, x, y, z) * uSDSC(i, x, y, z) for x in range(um) for y in range(um) for z in range(um)) + sum(uC(i, x, y, z) * uSSDC(i, x, y, z) for x in range(um) for y in range(um) for z in range(um)) for i in range(un)))
def direct(t: Real) -> Real:
    root = sqrt(ual / (ual + t))
    rate = -(ual * t / (ual + t) / 4)
    @table(uJ, uJ, uJ, uJ)
    def V0(a: Nat, b: Nat, x: Nat, y: Nat) -> Real:
        return uov(a, b) * uov(x, y) * root * exp(rate * (uX(a) + uX(b) - uX(x) - uX(y)) ** 2)
    @table(uJ, uJ, uJ, um)
    def V1(a: Nat, b: Nat, x: Nat, y: Nat) -> Real:
        return sum(uB(y, d) * V0(a, b, x, d) for d in range(uJ))
    @table(uJ, uJ, um, um)
    def V2(a: Nat, b: Nat, x: Nat, y: Nat) -> Real:
        return sum(uB(x, d) * V1(a, b, d, y) for d in range(uJ))
    @table(uJ, um, um, um)
    def V3(a: Nat, b: Nat, x: Nat, y: Nat) -> Real:
        return sum(uB(b, d) * V2(a, d, x, y) for d in range(uJ))
    @table(um, um, um, um)
    def V4(a: Nat, b: Nat, x: Nat, y: Nat) -> Real:
        return sum(uB(a, d) * V3(d, b, x, y) for d in range(uJ))
    @table(uP, uP)
    def I(x: Nat, y: Nat) -> Real:
        return V4(upa(x), upb(x), upa(y), upb(y))
    @table(uP, uP, uP)
    def T1(x: Nat, y: Nat, z: Nat) -> Real:
        return sum(I(x, d) * uGam(y, z, d) for d in range(uP))
    @table(uP, uP, uP)
    def T2(x: Nat, y: Nat, z: Nat) -> Real:
        return sum(I(x, d) * T1(y, z, d) for d in range(uP))
    @table(uP, uP, uP)
    def T3(x: Nat, y: Nat, z: Nat) -> Real:
        return sum(I(x, d) * T2(y, z, d) for d in range(uP))
    return sum(uGam(x, y, z) * T3(x, y, z) for x in range(uP) for y in range(uP) for z in range(uP))
udirect = show(sum(uKc(i) * direct(uKa(i)) for i in range(uKn)))
def exchange(t: Real) -> Real:
    root = sqrt(ual / (ual + t))
    rate = -(ual * t / (ual + t) / 4)
    @table(uJ, uJ, uJ, uJ)
    def V0(a: Nat, b: Nat, x: Nat, y: Nat) -> Real:
        return uov(a, b) * uov(x, y) * root * exp(rate * (uX(a) + uX(b) - uX(x) - uX(y)) ** 2)
    @table(uJ, uJ, uJ, um)
    def V1(a: Nat, b: Nat, x: Nat, y: Nat) -> Real:
        return sum(uB(y, d) * V0(a, b, x, d) for d in range(uJ))
    @table(uJ, uJ, um, um)
    def V2(a: Nat, b: Nat, x: Nat, y: Nat) -> Real:
        return sum(uB(x, d) * V1(a, b, d, y) for d in range(uJ))
    @table(uJ, um, um, um)
    def V3(a: Nat, b: Nat, x: Nat, y: Nat) -> Real:
        return sum(uB(b, d) * V2(a, d, x, y) for d in range(uJ))
    @table(um, um, um, um)
    def V4(a: Nat, b: Nat, x: Nat, y: Nat) -> Real:
        return sum(uB(a, d) * V3(d, b, x, y) for d in range(uJ))
    @table(uP, uP)
    def I(x: Nat, y: Nat) -> Real:
        return V4(upa(x), upa(y), upb(x), upb(y))
    @table(uP, uP, uP)
    def T1(x: Nat, y: Nat, z: Nat) -> Real:
        return sum(I(x, d) * uGam(y, z, d) for d in range(uP))
    @table(uP, uP, uP)
    def T2(x: Nat, y: Nat, z: Nat) -> Real:
        return sum(I(x, d) * T1(y, z, d) for d in range(uP))
    @table(uP, uP, uP)
    def T3(x: Nat, y: Nat, z: Nat) -> Real:
        return sum(I(x, d) * T2(y, z, d) for d in range(uP))
    return sum(uGam(x, y, z) * T3(x, y, z) for x in range(uP) for y in range(uP) for z in range(uP))
uexchange = show(sum(uKc(i) * exchange(uKa(i)) for i in range(uKn)))

@table(windows + 1, 13, uKn)
def power_105(W: Nat, m: Nat, i: Nat) -> Real:
    return (-uKa(i)) ** m
def slack_105(W: Nat, t: Real, h: Real, L: Real, R: Real) -> Real:
    @table(uKn)
    def e(i: Nat) -> Real:
        return ((-1) * uKc(i)) * exp(-uKa(i) * t)
    def d(m: Nat) -> Real:
        return sum(e(i) * power_105(W, m, i) for i in range(uKn)) * h ** m / factorial(m)
    return d(0) - max(d(2), 0) / 4 + min(-L, d(1) + d(2) + sum(min(d(3 + m), 0) for m in range(9)) - sum(abs(e(i)) * power_105(W, 12, i) for i in range(uKn)) * h ** 12 / factorial(12) - R)
assert 0 < un and 0 < ual and 0 < ulo and 0 <= ufl and 0 < eta and all(0 <= uKc(i) and 0 <= uKa(i) for i in range(uKn))
assert (all(0 < uKa(i) for i in range(uKn)) and uG(0, 0) == 0 and all(0 <= uG(0, i) and 0 <= slack_105(0, uG(0, i), uG(0, i + 1) - uG(0, i), 0 / sqrt(uG(0, i) + eta ** 2) - 1 / sqrt(uG(0, i + 1) + eta ** 2) - ufl, 0 / sqrt(uG(0, i + 1) + eta ** 2) - 1 / sqrt(uG(0, i + 1) + eta ** 2) - ufl) for i in range(uG_n(0))) and 0 <= uG(0, uG_n(0)) and 0 / sqrt(uG(0, uG_n(0)) + eta ** 2) - ufl <= sum(min(((-1) * uKc(i)), 0) * exp(-uKa(i) * uG(0, uG_n(0))) for i in range(uKn)))
assert all(upa(i) < um and upb(i) < um and uidx(upa(i), upb(i)) == i for i in range(uP))
assert all(upar(a) != upar(b) or uidx(a, b) < uP and upa(uidx(a, b)) == a and upb(uidx(a, b)) == b for a in range(um) for b in range(um))
assert all(uC(i, x, y, z) == 0 or upar(x) == usym(i, 0) and upar(y) == usym(i, 1) and upar(z) == usym(i, 2) for i in range(un) for x in range(um) for y in range(um) for z in range(um))
assert psd(un, lambda a, b: ugram(a, b) - (ulo if a == b else 0))
assert psd(un, lambda a, b: (uhi if a == b else 0) - ugram(a, b))
assert un * spin_states == N
assert show((spin_states * ukin / ulo + (real(un) * spin_states) ** 2 * ufl - spin_states * (spin_states * udirect - uexchange) / uhi ** 2) / 2) < -933686.94
```

The certificate's arrays, by value or by size: q = [2.0, 2.0, 2.0, 2.0, 2.0]; k = [26.468141633566702, 28.111923173074892, 31.569154012445434, 36.93939525778961, 39.6634015927981]; hs = [0.002001932600768401, 0.0062449378353908154, 0.03650818581833959, 0.04998548692658462, 0.06087141867048901]; c = [1.958433242753668, 2.005641765320591, 1.8453327326757676, 1.3244328463875163, 0.6220824079229366]; c1 = [0.005649014983227254, 0.0040615694400148224, 0.002498320201567709, 0.0013653613861026306, 0.0011034614896271765]; Xg = [4498.832274551732, 5982.946027604859, 4247.82926687732, 21416.29668889978, 6195.793452705492]; X0 = [497.64372501342564, 500.17340043832814, 584.1706113874695, 629.1862833031784, 751.5699451707239]; X2 = [278.311577207747, 47.92229115916796, 22.744240445148577, 17.564070726350387, 44.918763604639345]; X3 = [0.0024597669212381708, 0.002433360376317282, 0.0021400793343161356, 0.002328656668134505, 0.00997374838758338]; Xb = [33657.70319196492, 40587.18558046696, 73632.26320244442, 139827.74821606796, 55472.784610151466]; sig = [89.36477863732365, 99.087165786023, 116.99454335572047, 127.15591973631005, 126.32360030650327]; a2 = [577.1416194046147, 582.0168662608353, 617.6278812544477, 586.2097620722117, 573.198679067013]; gG = [1.488626045331945e-07, 1.2364874807361056e-07, 6.845215691337117e-08, 3.627641103564695e-08, 9.180782174799192e-08]; nu1 = [682.4936780938317, 703.4943741584791, 739.2415688447062, 725.2284756256228, 787.2307226974584]; nu2 = [1965.920391696653, 2013.1191567185326, 1961.729015220972, 1432.2519097453805, 787.2309442960543]; Vmax = [6590.179584568662, 7740.015688387181, 11926.972327520527, 23684.086336339875, 38807.363522433356]; gmax = [1469754.2372561726, 3396262.383056602, 10242126.156481847, 32573612.71397474, 58645486.03249554]; dmax = [857.4427319632019, 766.8137704587729, 666.275207508192, 879.8029962302944, 14635.021371483255]; pmax = [82.78449018833503, 63.06222987464171, 100.41144271651702, 221.87680249930122, 436.48230982429016]; ng = [111.31244339087685, 125.93565368338247, 186.7927608635109, 373.5855217267942, 1000.0010010000012]; an = [310.26993484331365, 310.26993484331365, 310.26993484331365, 310.26993484331365, 4.911603697330311e-09]; sg = [0.0003, 0.0003, 0.0003, 0.0003, 0.0003]; sd = [1e-06, 1e-06, 1e-06, 1e-06, 1e-06]; J = [98.25953783636061, 130.7051584871884, 185.89051995995845, 286.1473255645377, 397.8346820272251]; l = [0.07713846857725298, 0.06404955536771763, 0.049546385044417114, 0.040803291726189524, 0.040555546546920306]; Cmf = [854690.2768410543, 874912.428773478, 911673.6936770175, 878998.6400487451, 791862.1383732066]; Bx = [21.869280397912426, 25.61830811222881, 47.905192998470866, 142.2845352844454, 301350.8529953529]; eps = [2.216213820309383e-09, 2.216213820309383e-09, 2.216213820309383e-09, 2.216213820309383e-09, 2.216213820309383e-09]; a3 = [577.7187610316827, 582.5988835143597, 618.245559650023, 586.799624234465, 573.7833845078247]; slope = [0.5482530558501774, 0.6668863722399578, 0.2770827117989926, 0.16562813091455245, 0.069809229858694]; j = [1.046445028244713e-06, 8.691370900756742e-07, 4.807593356034186e-07, 2.549147947484514e-07, 6.593023711283657e-07]; H0 = [63.993027926975934, 73.96223135241151, 155.96717880969038, 208.65589993624243, 249.9086065035772]; wmax = [193.17424050794043, 191.24919555806818, 188.22063148335366, 185.23177649061432, 192.5521463204655]; y0 = [246121.0089067499, 132995.38126756894, 47429.74403108354, 67202.11520385355, 98506.66018988428]; A = [1.077597882037081, 1.092753081049207, 1.315937457549391, 1.4288126861877768, 1.1245539171708863]; eA = [0.0008601502448509418, 2.216213820309383e-09, 2.216213820309383e-09, 2.216213820309383e-09, 2.216213820309383e-09]; x1 = [0.0011498136208586446, 0.001052547550624836, 0.0008179847602410639, 0.0005333434139138104, 4.3984453607813645e-07]; x2 = [0.3450965671667974, 0.3506297624003784, 0.3525644968442435, 0.34820227965877404, 0.0003156200846787235]; bx = [8.035302599608605e-07, 5.760771853556898e-07, 2.9156177510881374e-06, 1.231265488078795e-05, 0.3010297777902741]; fl = [0.0008079682326069353, 0.0014243528094740315, 0.0029189280773456736, 0.00345967551980304, 0.00033647718130635893]; fl2 = [1.398722847360186e-05, 7.638073226165116e-05, 0.0003718075832812857, 0.0017038895316985926, 0.00047580507031484866]; lam = [0.0, 4.513971047824292, 10.579396649808272, 13.801387553381863, 3.5830525378972147]; lo = [0.0, 9912.368023052457, 12687.831069507145, 26839.642647034347, 103382.32723302119]; hi = [12390.46002881557, 15859.788836883932, 34891.53544114465, 139566.1417645786, 1000000.0]; wk = [0.31132372490206944, 0.5394308253057016, 0.9323703800674117, 1.5483135937251844, 1.6060129477425624]; we = [0.0009345562831581122, 0.0023296874097157028, 0.005383924026427826, 0.012227088817628648, 0.01307550153630106]; f_c: 5 × 5; f_a: 5 × 5; f_n_ = 5; h_c: 5 × 26; h_a: 5 × 26; h_n_ = 26; w_c: 5 × 13; w_a: 5 × 13; w_n_ = 13; s_c: 5 × 32; s_a: 5 × 32; s_n_ = 32; t_c: 5 × 17; t_a: 5 × 17; t_n_ = 17; b_c: 5 × 14; b_a: 5 × 14; b_n_ = 14; y_c: 5 × 9; y_a: 5 × 9; y_n_ = 9; S_c: 5 × 110; S_a: 5 × 110; S_n_ = 110; kf_c: 5 × 89; kf_a: 5 × 90; kf_n_ = 89; Hs_c: 5 × 114; Hs_a: 5 × 114; Hs_n_ = 114; off: 5 × 6; Kc: 5 × 114; gp: 5 × 2035; gc: 5 × 498; ….

The calls to `show` printed:

```text
[778854.9728372887085844214 +/- 3.44e-20]
[995507.3999990414935137667 +/- 3.63e-20]
[994422.1877018792759892057 +/- 3.45e-20]
[993306.7890920058928318481 +/- 4.81e-20]
[815723.7299269623346564134 +/- 3.13e-20]
[928288.0842657997245870128 +/- 1.24e-20]
[937448.4284637130197450087 +/- 3.27e-20]
[12921.76894082824048528856 +/- 1.72e-21]
[-933686.9979615607337245828 +/- 3.75e-20]
```

## Proof

Comments that start with `-->` or `/->` are Lean's own output: what is new in the first goal and its hypotheses before the next tactic, apart from very long entries. In them, … is a subterm that hasn't changed since that goal or hypothesis was last shown.

```lean
set_option autoImplicit false

section
/-! # Integrals of continuous functions against compactly supported measures -/
open MeasureTheory Set Filter Topology
open scoped Real
noncomputable section

/-- A finite measure that lives on a compact set. -/
class CS {Y : Type*} [TopologicalSpace Y] [MeasurableSpace Y] (μ : Measure Y) : Prop
    extends IsFiniteMeasure μ where
  ex : ∃ K, IsCompact K ∧ ∀ᵐ y ∂μ, y ∈ K

section cs
variable {X Y Z : Type*} [MetricSpace Y] [MeasurableSpace Y] [BorelSpace Y] [SecondCountableTopology Y]
  [MetricSpace Z] [MeasurableSpace Z] [BorelSpace Z] [SecondCountableTopology Z]
  {μ : Measure Y} {ν : Measure Z}

lemma CS.restrict (μ : Measure Y) [IsFiniteMeasureOnCompacts μ] {K : Set Y} (h : IsCompact K) :
    CS (μ.restrict K) :=
  { toIsFiniteMeasure := isFiniteMeasure_restrict.2 h.measure_ne_top
    ex := ⟨K, h, ae_restrict_mem h.measurableSet⟩ }

instance (a b : ℝ) : CS (volume.restrict (Icc a b)) := CS.restrict _ isCompact_Icc

instance (y : Y) : CS (Measure.dirac y) := { ex := ⟨{y}, isCompact_singleton, by simp⟩ }

instance [CS μ] [CS ν] : CS (μ.prod ν) where
  ex := by
    obtain ⟨K, hK, h⟩ := CS.ex (μ := μ)
    obtain ⟨L, hL, h'⟩ := CS.ex (μ := ν)
    exact ⟨K ×ˢ L, hK.prod hL, (Measure.quasiMeasurePreserving_fst.ae h).and
      (Measure.quasiMeasurePreserving_snd.ae h')⟩

instance {ι : Type*} [Fintype ι] [CS μ] : CS (Measure.pi fun _ : ι => μ) where
  ex := by
    --> ⊢ ∃ K, IsCompact K ∧ ∀ᵐ (y : ι → Y) ∂Measure.pi fun x => μ, y ∈ K
    obtain ⟨K, hK, h⟩ := CS.ex (μ := μ)
    --> K : Set Y;  hK : IsCompact K;  h : ∀ᵐ (y : Y) ∂μ, y ∈ K
    refine ⟨univ.pi fun _ => K, isCompact_univ_pi fun _ => hK, ?_⟩
    --> ⊢ ∀ᵐ (y : ι → Y) ∂Measure.pi fun x => μ, y ∈ univ.pi fun x => K
    simp only [mem_univ_pi]
    --> ⊢ ∀ᵐ (y : ι → Y) ∂Measure.pi fun x => μ, ∀ (i : ι), y i ∈ K
    exact ae_all_iff.2 fun i => (Measure.tendsto_eval_ae_ae (μ := fun _ : ι => μ) (i := i)).eventually h

variable [CS μ] [CS ν]

lemma cint {E : Type*} [NormedAddCommGroup E] {f : Y → E} (hf : Continuous f := by fun_prop) :
    Integrable f μ := by
  obtain ⟨K, hK, h⟩ := CS.ex (μ := μ)
  --> K : Set Y;  hK : IsCompact K;  h : ∀ᵐ (y : Y) ∂μ, y ∈ K
  rw [← Measure.restrict_eq_self_of_ae_mem h]
  --> ⊢ Integrable f (μ.restrict K)
  exact hf.continuousOn.integrableOn_compact hK

@[fun_prop]
lemma cont_int [TopologicalSpace X] [FirstCountableTopology X] [LocallyCompactSpace X]
    {f : X → Y → ℝ} (hf : Continuous fun p : X × Y => f p.1 p.2) :
    Continuous fun x => ∫ y, f x y ∂μ := by
  obtain ⟨K, hK, h⟩ := CS.ex (μ := μ)
  --> K : Set Y;  hK : IsCompact K;  h : ∀ᵐ (y : Y) ∂μ, y ∈ K
  rw [← Measure.restrict_eq_self_of_ae_mem h]
  --> ⊢ Continuous[inst✝², _] fun x => ∫ (y : Y) in K, f x y ∂μ
  exact continuous_parametric_integral_of_continuous hf hK

lemma cswap {f : Y → Z → ℝ} (hf : Continuous fun p : Y × Z => f p.1 p.2) :
    ∫ y, ∫ z, f y z ∂ν ∂μ = ∫ z, ∫ y, f y z ∂μ ∂ν := integral_integral_swap (cint hf)

lemma cadd {f g : Y → ℝ} (hf : Continuous f) (hg : Continuous g) :
    ∫ y, f y + g y ∂μ = ∫ y, f y ∂μ + ∫ y, g y ∂μ := integral_add (cint hf) (cint hg)

lemma csub {f g : Y → ℝ} (hf : Continuous f) (hg : Continuous g) :
    ∫ y, f y - g y ∂μ = ∫ y, f y ∂μ - ∫ y, g y ∂μ := integral_sub (cint hf) (cint hg)

lemma csum {ι : Type*} (s : Finset ι) {f : ι → Y → ℝ} (hf : Continuous fun y i => f i y) :
    ∫ y, ∑ i ∈ s, f i y ∂μ = ∑ i ∈ s, ∫ y, f i y ∂μ :=
  integral_finset_sum _ fun i _ => cint (continuous_pi_iff.1 hf i)

lemma cmono {f g : Y → ℝ} (h : ∀ y, f y ≤ g y) (hf : Continuous f := by fun_prop)
    (hg : Continuous g := by fun_prop) : ∫ y, f y ∂μ ≤ ∫ y, g y ∂μ :=
  integral_mono (cint hf) (cint hg) h

lemma cderiv {f f' : ℝ → Y → ℝ} (h : ∀ x y, HasDerivAt (f · y) (f' x y) x) (x : ℝ)
    (hf : Continuous fun p : ℝ × Y => f p.1 p.2 := by fun_prop)
    (hf' : Continuous fun p : ℝ × Y => f' p.1 p.2 := by fun_prop) :
    HasDerivAt (fun x => ∫ y, f x y ∂μ) (∫ y, f' x y ∂μ) x := by
  obtain ⟨K, hK, hμ⟩ := CS.ex (μ := μ)
  --> K : Set Y;  hK : IsCompact K;  hμ : ∀ᵐ (y : Y) ∂μ, y ∈ K
  obtain ⟨C, hC⟩ := ((isCompact_closedBall x 1).prod hK).exists_bound_of_continuousOn hf'.continuousOn
  --> C : ℝ;  hC : ∀ x_1 ∈ Metric.closedBall x 1 ×ˢ K, ‖f' x_1.1 x_1.2‖ ≤ C
  have c1 : ∀ x, Continuous (f x) := fun x => hf.comp (Continuous.prodMk_right x)
  exact (hasDerivAt_integral_of_dominated_loc_of_deriv_le (bound := fun _ => C) (F := f) (F' := f')
    (Metric.closedBall_mem_nhds x one_pos) (.of_forall fun x => (c1 x).aestronglyMeasurable) (cint (c1 x))
    (hf'.comp (Continuous.prodMk_right x)).aestronglyMeasurable
    (hμ.mono fun y hy z hz => hC (z, y) ⟨hz, hy⟩) (integrable_const C) (.of_forall fun y z _ => h z y)).2

end cs

/-- Linearity of integrals of continuous functions. -/
macro "lin" l:(Lean.Parser.Tactic.location)? : tactic =>
  `(tactic| simp (disch := fun_prop) only [cadd, csub, csum, integral_const_mul, integral_mul_const,
      integral_div, integral_neg, integral_zero] $(l)?)

/-- The positive part. -/
def pp (x : ℝ) : ℝ := max x 0
@[fun_prop] lemma pp_cont : Continuous pp := by unfold pp; fun_prop
lemma pp_nn (x : ℝ) : 0 ≤ pp x := le_max_right _ _
lemma le_pp (x : ℝ) : x ≤ pp x := le_max_left _ _
lemma pp_pos {x : ℝ} (h : 0 ≤ x) : pp x = x := max_eq_left h
lemma pp_neg {x : ℝ} (h : x ≤ 0) : pp x = 0 := max_eq_right h
lemma pp_le {x y : ℝ} (h : x ≤ y) (h' : 0 ≤ y) : pp x ≤ y := max_le h h'
@[gcongr] lemma pp_mono {x y : ℝ} (h : x ≤ y) : pp x ≤ pp y := max_le_max h le_rfl

open Lean Meta Qq Mathlib.Meta.Positivity in
@[positivity pp _]
meta def evalPp : PositivityExt where eval {u α} _ pα? e := match pα? with | none => pure .none | some _ => do
  match u, α, e with
  | 0, ~q(ℝ), ~q(pp $a) =>
    assertInstancesCommute
    return .nonnegative q(pp_nn $a)
  | _, _, _ => throwError "not pp"

/-- Letting a parameter go to zero. -/
lemma le_at_zero {f g : ℝ → ℝ} (h : ∀ ε, 0 < ε → f ε ≤ g ε) (hf : ContinuousAt f 0 := by fun_prop)
    (hg : ContinuousAt g 0 := by fun_prop) : f 0 ≤ g 0 :=
  le_of_tendsto_of_tendsto (hf.tendsto.mono_left (nhdsWithin_le_nhds (s := Ioi 0)))
    (hg.tendsto.mono_left nhdsWithin_le_nhds) (eventually_nhdsWithin_of_forall h)

/-- An integral is a limit of finite sums with nonnegative weights. -/
lemma approx_banach {Ω B : Type*} [MeasurableSpace Ω] {μ : Measure Ω} [NormedAddCommGroup B]
    [NormedSpace ℝ B] [CompleteSpace B] {F : Ω → B} (hF : Integrable F μ) {ε : ℝ} (hε : 0 < ε) :
    ∃ (n : ℕ) (w : Fin n → ℝ) (o : Fin n → Ω), ‖∫ x, F x ∂μ - ∑ a, w a ^ 2 • F (o a)‖ < ε := by
  let S := Submodule.span NNReal (range F)
  have hc : Convex ℝ (S : Set B) := fun x hx y hy a b ha hb _ =>
    S.add_mem (S.smul_mem ⟨a, ha⟩ hx) (S.smul_mem ⟨b, hb⟩ hy)
  have : ∫ x, F x ∂μ ∈ closure (S : Set B) := by
    by_contra h
    --> h : ∫ (x : Ω), F x ∂μ ∉ closure[PseudoMetricSpace.toUniformSpace.toTopologicalSpace] ↑S  ⊢ False
    obtain ⟨l, u, h1, h2⟩ := geometric_hahn_banach_closed_point hc.closure isClosed_closure h
    --> l : StrongDual ℝ B;  u : ℝ
    --> h1 : ∀ a ∈ closure[PseudoMetricSpace.toUniformSpace.toTopologicalSpace] ↑S, l a < u
    --> h2 : u < l (∫ (x : Ω), F x ∂μ)
    have h0 : 0 < u := by simpa using h1 0 (subset_closure S.zero_mem)
    have : ∀ x, l (F x) ≤ 0 := fun x => by
      --> x : Ω  ⊢ l (F x) ≤ 0
      by_contra! hx
      --> hx : 0 < l (F x)  ⊢ False
      have := h1 ((u / l (F x)) • F x) (subset_closure (S.smul_mem ⟨u / l (F x), by positivity⟩
        (Submodule.subset_span ⟨x, rfl⟩)))
      --> this : l ((u / l (F x)) • F x) < u
      simp [hx.ne'] at this
    rw [← l.integral_comp_comm hF] at h2
    --> h2 : u < ∫ (x : Ω), l (F x) ∂μ
    linarith [integral_nonpos (μ := μ) (f := fun x => l (F x)) this]
  obtain ⟨b, hb, h⟩ := Metric.mem_closure_iff.1 this ε hε
  --> b : B;  hb : b ∈ ↑S;  h : dist (∫ (x : Ω), F x ∂μ) b < ε
  obtain ⟨n, w, g, rfl⟩ := Submodule.mem_span_set'.1 hb
  --> n : ℕ;  w : Fin n → NNReal;  g : Fin n → ↑(range F);  hb : ∑ i, w i • ↑(g i) ∈ ↑S
  --> h : dist (∫ (x : Ω), F x ∂μ) (∑ i, w i • ↑(g i)) < ε
  choose o ho using fun a => (g a).2
  --> o : Fin n → Ω;  ho : ∀ (a : Fin n), F (o a) = ↑(g a)
  refine ⟨n, fun a => √(w a), o, ?_⟩
  --> ⊢ ‖∫ (x : Ω), F x ∂μ - ∑ a, (fun a => √↑(w a)) a ^ 2 • F (o a)‖ < ε
  simpa [dist_eq_norm, ho, NNReal.smul_def] using h

lemma approx_unif {Ω Z ι : Type*} [Fintype ι] [TopologicalSpace Ω] [MeasurableSpace Ω]
    [OpensMeasurableSpace Ω] [SecondCountableTopology Ω] {μ : Measure Ω} [TopologicalSpace Z]
    {K : Set Z} (hK : IsCompact K) (F : ι → Ω → Z → ℝ)
    (hF : ∀ i, Continuous fun p : Ω × Z => F i p.1 p.2)
    (hb : ∀ i, ∃ b, Integrable b μ ∧ ∀ x, ∀ z ∈ K, |F i x z| ≤ b x) {ε : ℝ} (hε : 0 < ε) :
    ∃ (n : ℕ) (w : Fin n → ℝ) (o : Fin n → Ω), ∀ i, ∀ z ∈ K,
      |∫ x, F i x z ∂μ - ∑ a, w a ^ 2 * F i (o a) z| ≤ ε := by
  have := isCompact_iff_compactSpace.1 hK
  --> this : CompactSpace ↑K
  choose b hb hbF using hb
  --> b : ι → Ω → ℝ;  hb : ∀ (i : ι), Integrable (b i) μ
  --> hbF : ∀ (i : ι) (x : Ω), ∀ z ∈ K, |F i x z| ≤ b i x
  let G : C(Ω, C(K, ι → ℝ)) := ContinuousMap.curry ⟨fun p i => F i p.1 p.2, continuous_pi fun i =>
    (hF i).comp (continuous_fst.prodMk (continuous_subtype_val.comp continuous_snd))⟩
  have hG : Integrable G μ := by
    refine (integrable_finset_sum Finset.univ fun i _ => (hb i).abs).mono' G.continuous.aestronglyMeasurable
      (.of_forall fun x => ?_)
    --> x : Ω  ⊢ ‖G x‖ ≤ ∑ i, |b i x|
    refine (ContinuousMap.norm_le _ (by positivity)).2 fun z => (pi_norm_le_iff_of_nonneg (by positivity)).2 fun i => ?_
    --> z : ↑K;  i : ι  ⊢ ‖(G x) z i‖ ≤ ∑ i, |b i x|
    exact ((hbF i x z z.2).trans (le_abs_self _)).trans
      (Finset.single_le_sum (f := fun i => |b i x|) (fun _ _ => abs_nonneg _) (Finset.mem_univ i))
  obtain ⟨n, w, o, h⟩ := approx_banach hG hε
  --> n : ℕ;  w : Fin n → ℝ;  o : Fin n → Ω;  h : ‖∫ (x : Ω), G x ∂μ - ∑ a, w a ^ 2 • G (o a)‖ < ε
  refine ⟨n, w, o, fun i z hz => ?_⟩
  --> i : ι;  z : Z;  hz : z ∈ K
  let l : C(K, ι → ℝ) →L[ℝ] ℝ := (ContinuousLinearMap.proj i).comp (ContinuousMap.evalCLM ℝ ⟨z, hz⟩)
  have h2 : ‖l (∫ x, G x ∂μ - ∑ a, w a ^ 2 • G (o a))‖ ≤ ε :=
    ((norm_le_pi_norm ((∫ x, G x ∂μ - ∑ a, w a ^ 2 • G (o a)) ⟨z, hz⟩) i).trans
      (ContinuousMap.norm_coe_le_norm _ _)).trans h.le
  rw [map_sub, ← l.integral_comp_comm hG, map_sum] at h2
  --> h2 : ‖∫ (x : Ω), l (G x) ∂μ - ∑ x, l (w x ^ 2 • G (o x))‖ ≤ ε
  exact h2

/-- Diagonalising a symmetric bilinear form. -/
lemma diag_form {W : Type*} [NormedAddCommGroup W] [InnerProductSpace ℝ W] [FiniteDimensional ℝ W]
    (B : W →ₗ[ℝ] W →ₗ[ℝ] ℝ) (hB : ∀ f g, B f g = B g f) :
    ∃ (b : OrthonormalBasis (Fin (Module.finrank ℝ W)) ℝ W) (e : Fin (Module.finrank ℝ W) → ℝ),
      ∀ a w, B (b a) w = e a * inner ℝ (b a) w := by
  let c := stdOrthonormalBasis ℝ W
  let T : W →ₗ[ℝ] W := ∑ i, (B.flip (c i)).smulRight (c i)
  have hT : ∀ f g, inner ℝ (T f) g = B f g := fun f g => by
    --> f g : W  ⊢ inner ℝ (T f) g = (B f) g
    conv_rhs => rw [← c.sum_repr' g]
    --> ⊢ inner ℝ (T f) g = (B f) (∑ i, inner ℝ (c i) g • c i)
    simp [T, sum_inner, inner_smul_left, mul_comm]
  have hs : T.IsSymmetric := fun f g => by rw [hT, real_inner_comm, hT, hB]
  refine ⟨hs.eigenvectorBasis rfl, hs.eigenvalues rfl, fun a w => ?_⟩
  --> a : Fin (Module.finrank ℝ W);  w : W
  --> ⊢ (B ((hs.eigenvectorBasis ⋯) a)) w = hs.eigenvalues ⋯ a * inner ℝ ((hs.eigenvectorBasis ⋯) a) w
  rw [← hT, hs.apply_eigenvectorBasis]; /-> ⊢ inner ℝ (↑(hs.eigenvalues ⋯ a) • (hs.eigenvectorBasis ⋯) a) w = … -/ simp [inner_smul_left]

/-! ## Directional derivatives -/
section dd
variable {E : Type*} [NormedAddCommGroup E] [NormedSpace ℝ E] {f g : E → ℝ} {v x : E}

def dd (v : E) (f : E → ℝ) (x : E) : ℝ := fderiv ℝ f x v

@[fun_prop] lemma dd_cont {X : Type*} [TopologicalSpace X] {h : X → E} (hf : ContDiff ℝ 1 f)
    (hh : Continuous h) : Continuous fun x => dd v f (h x) :=
  ((hf.continuous_fderiv one_ne_zero).clm_apply continuous_const).comp hh

@[fun_prop] lemma dd_c1 (hf : ContDiff ℝ 2 f) : ContDiff ℝ 1 fun x => dd v f x :=
  (hf.fderiv_right (m := 1) le_rfl).clm_apply contDiff_const

lemma dd_cs (hf : HasCompactSupport f) : HasCompactSupport (dd v f) := hf.fderiv_apply ℝ v

lemma dd_out (h : x ∉ tsupport f) : dd v f x = 0 := by simp [dd, fderiv_of_notMem_tsupport ℝ h]

lemma c1d (hf : ContDiff ℝ 1 f) : DifferentiableAt ℝ f x := hf.differentiable one_ne_zero x

lemma dd_const (c : ℝ) : dd v (fun _ => c) x = 0 := by simp [dd]
lemma dd_add (hf : ContDiff ℝ 1 f) (hg : ContDiff ℝ 1 g) :
    dd v (fun x => f x + g x) x = dd v f x + dd v g x := by simp [dd, fderiv_fun_add (c1d hf) (c1d hg)]
lemma dd_sub (hf : ContDiff ℝ 1 f) (hg : ContDiff ℝ 1 g) :
    dd v (fun x => f x - g x) x = dd v f x - dd v g x := by simp [dd, fderiv_fun_sub (c1d hf) (c1d hg)]
lemma dd_mul (hf : ContDiff ℝ 1 f) (hg : ContDiff ℝ 1 g) :
    dd v (fun x => f x * g x) x = dd v f x * g x + f x * dd v g x := by
  simp [dd, fderiv_fun_mul (c1d hf) (c1d hg)]; /-> ⊢ f x * (fderiv ℝ g x) v + g x * (fderiv ℝ f x) v = (fderiv ℝ f x) v * g x + f x * (fderiv ℝ g x) v -/ ring
lemma dd_sum {ι : Type*} (s : Finset ι) {f : ι → E → ℝ} (hf : ∀ i, ContDiff ℝ 1 (f i)) :
    dd v (fun x => ∑ i ∈ s, f i x) x = ∑ i ∈ s, dd v (f i) x := by
  simp [dd, fderiv_fun_sum fun i _ => c1d (hf i)]
lemma dd_comp {φ : ℝ → ℝ} {d : ℝ} (hf : ContDiff ℝ 1 f) (h : HasDerivAt φ d (f x)) :
    dd v (fun x => φ (f x)) x = d * dd v f x := by
  have := (h.comp_hasFDerivAt x (c1d hf).hasFDerivAt).fderiv
  --> this : fderiv ℝ (φ ∘ f) x = d • fderiv ℝ f x
  simp only [Function.comp_def] at this
  --> this : fderiv ℝ (fun x => φ (f x)) x = d • fderiv ℝ f x
  simp [dd, this]
lemma dd_path (hf : ContDiff ℝ 1 f) {γ : ℝ → E} {t : ℝ} (h : HasDerivAt γ v t) :
    HasDerivAt (fun t => f (γ t)) (dd v f (γ t)) t := (c1d hf).hasFDerivAt.comp_hasDerivAt t h
lemma dd_line (hf : ContDiff ℝ 1 f) (x v : E) (t : ℝ) :
    HasDerivAt (fun t : ℝ => f (x + t • v)) (dd v f (x + t • v)) t :=
  dd_path hf (by simpa using ((hasDerivAt_id t).smul_const v).const_add x)
lemma dd_eq {d : ℝ} (hf : ContDiff ℝ 1 f) (h : HasDerivAt (fun t : ℝ => f (x + t • v)) d 0) :
    dd v f x = d := by simpa using (dd_line hf x v 0).unique h
lemma dd_aff {F : Type*} [NormedAddCommGroup F] [NormedSpace ℝ F] {A : F → E} {y w : F}
    (hf : ContDiff ℝ 1 f) (hA : ContDiff ℝ 1 A) (h : ∀ t : ℝ, A (y + t • w) = A y + t • v) :
    dd w (fun y => f (A y)) y = dd v f (A y) :=
  dd_eq (hf.comp hA) (by simpa [h] using dd_line hf (A y) v 0)

/-- A continuous function that vanishes outside a compact set is integrable. -/
lemma int_of {Y : Type*} [MetricSpace Y] [MeasurableSpace Y] [BorelSpace Y] {μ : Measure Y}
    [IsFiniteMeasureOnCompacts μ] {K : Set Y} (hK : IsCompact K) {f : Y → ℝ} (h : ∀ x ∉ K, f x = 0)
    (hf : Continuous f := by fun_prop) : Integrable f μ :=
  hf.integrable_of_hasCompactSupport (HasCompactSupport.intro hK h)

lemma int_dd [FiniteDimensional ℝ E] [MeasurableSpace E] [BorelSpace E] (μ : Measure E)
    [μ.IsAddHaarMeasure] (v : E) (hf : ContDiff ℝ 1 f) (hc : HasCompactSupport f) :
    ∫ x, dd v f x ∂μ = 0 := by
  have := integral_mul_fderiv_eq_neg_fderiv_mul_of_integrable (μ := μ) (f := fun _ : E => (1 : ℝ)) (g := f) (v := v)
    (by simp) (by simp only [one_mul]; /-> ⊢ Integrable (fun x => (fderiv ℝ f x) v) μ -/ exact (dd_cont hf continuous_id).integrable_of_hasCompactSupport (dd_cs hc))
    (by simpa using hf.continuous.integrable_of_hasCompactSupport hc) (by simp) fun _ _ => c1d hf
  --> this : ∫ (x : E), 1 * (fderiv ℝ f x) v ∂μ = -∫ (x : E), (fderiv ℝ (fun x => 1) x) v * f x ∂μ
  simpa [dd] using this

end dd

/-- The rules for directional derivatives. -/
macro "dsimp'" l:(Lean.Parser.Tactic.location)? : tactic =>
  `(tactic| simp (disch := intros; fun_prop) only [dd_const, dd_add, dd_sub, dd_mul, dd_sum, zero_mul, mul_zero,
      zero_add, add_zero, sub_zero] $(l)?)

/-- The unit vectors. -/
def ee (k : Fin 3) : Space := EuclideanSpace.single k 1

@[simp] lemma ee_apply (k l : Fin 3) : ee k l = if l = k then 1 else 0 := by simp [ee]

/-- The square of the gradient. -/
def gr (f : Space → ℝ) (x : Space) : ℝ := ∑ k, dd (ee k) f x ^ 2

@[fun_prop] lemma gr_cont {f : Space → ℝ} (hf : ContDiff ℝ 1 f) : Continuous fun x => gr f x := by
  unfold gr; /-> ⊢ Continuous fun x => ∑ k, dd (ee k) f x ^ 2 -/ fun_prop
lemma gr_nn (f : Space → ℝ) (x : Space) : 0 ≤ gr f x := by unfold gr; /-> ⊢ 0 ≤ ∑ k, dd (ee k) f x ^ 2 -/ positivity
lemma gr_out {f : Space → ℝ} {x : Space} (h : x ∉ tsupport f) : gr f x = 0 := by simp [gr, dd_out h]

/-- A point from its coordinates. -/
def pt (x y z : ℝ) : Space := x • ee 0 + y • ee 1 + z • ee 2

@[simp] lemma pt_apply (x y z : ℝ) (k : Fin 3) : pt x y z k = ![x, y, z] k := by
  fin_cases k <;> simp [pt]

lemma pt_mp : MeasurePreserving (fun p : ℝ × ℝ × ℝ => pt p.1 p.2.1 p.2.2) := by
  have h1 := (volume_preserving_piFinSuccAbove (fun _ : Fin 3 => ℝ) 0).symm
  have h2 := (MeasurePreserving.id (volume : Measure ℝ)).prod (volume_preserving_finTwoArrow ℝ).symm
  have := ((PiLp.volume_preserving_toLp (Fin 3)).comp h1).comp h2
  convert! this using 1
  ext p k
  fin_cases k <;> simp [Fin.insertNthEquiv] <;> rfl

lemma int_mp {A B : Type*} [MeasurableSpace A] [MeasurableSpace B] [TopologicalSpace B]
    [OpensMeasurableSpace B] {μ : Measure A} {ν : Measure B} {T : A → B}
    (h : MeasurePreserving T μ ν) (f : B → ℝ) (hf : Continuous f := by fun_prop) :
    ∫ x, f (T x) ∂μ = ∫ y, f y ∂ν := by
  rw [← h.map_eq, integral_map h.measurable.aemeasurable hf.measurable.aestronglyMeasurable]

end
end

section
/-! # The sharp Lieb-Thirring inequality for the power 3/2, in three dimensions -/
open MeasureTheory Set Filter Topology
open scoped Real
noncomputable section

section lifting
variable {ι Y : Type*} [Fintype ι] [DecidableEq ι] [MetricSpace Y] [MeasurableSpace Y] [BorelSpace Y]
  [SecondCountableTopology Y] (ν : Measure Y) [CS ν] {R : ℝ} {u u' : ι → ℝ → Y → ℝ}

structure Line (R : ℝ) (u u' : ι → ℝ → Y → ℝ) : Prop where
  pos : 0 ≤ R
  c : ∀ i, Continuous fun p : ℝ × Y => u i p.1 p.2
  c' : ∀ i, Continuous fun p : ℝ × Y => u' i p.1 p.2
  d : ∀ i x y, HasDerivAt (u i · y) (u' i x y) x
  l : ∀ i y, u i (-R) y = 0
  r : ∀ i y, u i R y = 0

lemma Line.map (h : Line R u u') (O : ι → ι → ℝ) :
    Line R (fun i x y => ∑ j, O j i * u j x y) (fun i x y => ∑ j, O j i * u' j x y) := by
  have := h.c; have := h.c'
  --> this✝ : ∀ (i : ι), Continuous[instTopologicalSpaceProd, _] fun p => u i p.1 p.2
  --> this : ∀ (i : ι), Continuous[instTopologicalSpaceProd, _] fun p => u' i p.1 p.2
  exact ⟨h.pos, by fun_prop, by fun_prop, fun i x y => .fun_sum fun j _ => (h.d j x y).const_mul _,
    by simp [h.l], by simp [h.r]⟩

/-- The one-dimensional inequality for vector-valued functions, by completing a square. -/
lemma line_lt (h : Line R u u') (G : ι → ι → ℝ)
    (hG : ∀ i j, ∫ x in Icc (-R) R, ∫ y, u i x y * u j x y ∂ν = G i j) :
    ∫ x in Icc (-R) R, ∑ i, ∑ j, (∫ y, u i x y * u j x y ∂ν) ^ 2 ≤
      (∫ x in Icc (-R) R, ∑ i, ∫ y, u' i x y ^ 2 ∂ν) + (∑ i, ∑ j, ∑ k, G i j * G i k * G j k) / 12 := by
  have c := h.c; have c' := h.c'
  --> c : ∀ (i : ι), Continuous[instTopologicalSpaceProd, _] fun p => u i p.1 p.2
  --> c' : ∀ (i : ι), Continuous[instTopologicalSpaceProd, _] fun p => u' i p.1 p.2
  have hR : -R ≤ R := by linarith [h.pos]
  let P i j x := ∫ y, u i x y * u j x y ∂ν
  let S i j x := ∫ y, u' i x y * u j x y ∂ν
  let B i j x := (∫ t in -R..x, P i j t) - G i j / 2
  have Ps : ∀ i j, P i j = P j i := by simp [P, mul_comm]
  have Bs : ∀ i j x, B i j x = B j i x := fun i j x => by simp only [B, Ps i j, ← hG, mul_comm]
  have Pc : ∀ i j, Continuous (P i j) := by intro i j; simp only [P]; /-> i j : ι  ⊢ Continuous fun x => ∫ (y : Y), u i x y * u j x y ∂ν -/ fun_prop
  have dB : ∀ i j x, HasDerivAt (B i j) (P i j x) x := fun i j x =>
    ((Pc i j).integral_hasStrictDerivAt _ _).hasDerivAt.sub_const _
  have dP : ∀ i j x, HasDerivAt (P i j) (S i j x + S j i x) x := fun i j x => by
    --> i j : ι;  x : ℝ  ⊢ HasDerivAt (P i j) (S i j x + S j i x) x
    refine (cderiv (μ := ν) (fun x y => (h.d i x y).fun_mul (h.d j x y)) x).congr_deriv ?_
    --> ⊢ ∫ (y : Y), u' i x y * u j x y + u i x y * u' j x y ∂ν = S i j x + S j i x
    lin; /-> ⊢ ∫ (y : Y), u' i x y * u j x y ∂ν + ∫ (y : Y), u i x y * u' j x y ∂ν = S i j x + S j i x -/ simp only [S, mul_comm]
  have dF := fun x => (HasDerivAt.fun_sum (u := .univ) fun i _ => HasDerivAt.fun_sum (u := .univ) fun j _ =>
    (dB i j x).fun_mul (dP i j x)).fun_add ((HasDerivAt.fun_sum (u := .univ) fun i _ =>
    HasDerivAt.fun_sum (u := .univ) fun j _ => HasDerivAt.fun_sum (u := .univ) fun k _ =>
    ((dB i j x).fun_mul (dB i k x)).fun_mul (dB j k x)).div_const 3)
  --> dF : ∀ (x : ℝ), HasDerivAt (fun i => ∑ i_1, ∑ i_2, B i_1 i_2 i * P i_1 i_2 i + (∑ i_1, ∑ i_2, ∑ i_3, B i_1 i_2 i * B i_1 i_3 i * B i_2 i_3 i) / 3) (∑ i, ∑ i_1, (P i i_1 x * P i i_1 x + B i i_1 x * (S i i_1 x + S i_1 i x)) + (∑ i, ∑ i_1, ∑ i_2, ((P i i_1 x * B i i_2 x + B i i_1 x * P i i_2 x) * B i_1 i_2 x + B i i_1 x * B i i_2 x * P i_1 i_2 x)) / 3) x
  have key := intervalIntegral.integral_le_sub_of_hasDeriv_right_of_le
    (φ := fun x => ∑ i, ∑ j, P i j x ^ 2 - ∑ i, ∫ y, u' i x y ^ 2 ∂ν) hR
    (fun x _ => (dF x).continuousAt.continuousWithinAt) (fun x _ => (dF x).hasDerivWithinAt)
    (cint) (fun x _ => by
      --> x : ℝ;  x✝ : x ∈ Ioo (-R) R
      --> ⊢ ∑ i, ∑ j, P i j x ^ 2 - ∑ i, ∫ (y : Y), u' i x y ^ 2 ∂ν ≤ ∑ i, ∑ i_1, (P i i_1 x * P i i_1 x + B i i_1 x * (S i i_1 x + S i_1 i x)) + (∑ i, ∑ i_1, ∑ i_2, ((P i i_1 x * B i i_2 x + B i i_1 x * P i i_2 x) * B i_1 i_2 x + B i i_1 x * B i i_2 x * P i_1 i_2 x)) / 3
      have h0 : 0 ≤ ∑ i, ∫ y, (u' i x y + ∑ j, B i j x * u j x y) ^ 2 ∂ν := by positivity
      have e : ∀ i y, (u' i x y + ∑ j, B i j x * u j x y) ^ 2 = u' i x y ^ 2 + 2 * ∑ j, B i j x * (u' i x y * u j x y)
          + ∑ j, ∑ k, B i j x * B i k x * (u j x y * u k x y) := fun i y => by
        --> i : ι;  y : Y
        --> ⊢ (u' i x y + ∑ j, B i j x * u j x y) ^ 2 = u' i x y ^ 2 + 2 * ∑ j, B i j x * (u' i x y * u j x y) + ∑ j, ∑ k, B i j x * B i k x * (u j x y * u k x y)
        rw [add_sq, sq (∑ _, _), Finset.sum_mul_sum]; simp only [Finset.mul_sum]
        --> ⊢ u' i x y ^ 2 + ∑ i_1, 2 * u' i x y * (B i i_1 x * u i_1 x y) + ∑ i_1, ∑ j, B i i_1 x * u i_1 x y * (B i j x * u j x y) = u' i x y ^ 2 + ∑ i_1, 2 * (B i i_1 x * (u' i x y * u i_1 x y)) + …
        congr 1 <;> [congr 2; congr 1] <;> ext j <;> [ring; (congr 1; ext k; /-> j k : ι  ⊢ B i j x * u j x y * (B i k x * u k x y) = B i j x * B i k x * (u j x y * u k x y) -/ ring)]
      simp only [e] at h0
      --> h0 : 0 ≤ ∑ x_1, ∫ (y : Y), u' x_1 x y ^ 2 + 2 * ∑ j, B x_1 j x * (u' x_1 x y * u j x y) + ∑ j, ∑ k, B x_1 j x * B x_1 k x * (u j x y * u k x y) ∂ν
      lin at h0
      --> h0 : 0 ≤ ∑ x_1, (∫ (y : Y), u' x_1 x y ^ 2 ∂ν + 2 * ∑ x_2, B x_1 x_2 x * ∫ (a : Y), u' x_1 x a * u x_2 x a ∂ν + ∑ x_2, ∑ x_3, B x_1 x_2 x * B x_1 x_3 x * ∫ (a : Y), u x_2 x a * u x_3 x a ∂ν)
      simp only [Finset.sum_add_distrib, ← Finset.mul_sum] at h0
      --> h0 : 0 ≤ ∑ x_1, ∫ (y : Y), u' x_1 x y ^ 2 ∂ν + 2 * ∑ i, ∑ x_1, B i x_1 x * ∫ (a : Y), u' i x a * u x_1 x a ∂ν + ∑ x_1, …
      have e1 : ∑ i, ∑ j, B i j x * S j i x = ∑ i, ∑ j, B i j x * S i j x := by
        rw [Finset.sum_comm]; congr! 3; /-> x✝¹ : ι;  a✝¹ : x✝¹ ∈ Finset.univ;  x✝ : ι;  a✝ : x✝ ∈ Finset.univ  ⊢ B x✝ x✝¹ x = B x✝¹ x✝ x -/ apply Bs
      have e2 : ∑ i, ∑ j, ∑ k, B i j x * P i k x * B j k x = ∑ i, ∑ j, ∑ k, B i j x * B i k x * P j k x := by
        rw [Finset.sum_comm]; congr! 3 with i _ j _ k _; rw [Bs j i]; /-> i : ι;  a✝² : i ∈ Finset.univ;  j : ι;  a✝¹ : j ∈ Finset.univ;  k : ι;  a✝ : k ∈ Finset.univ  ⊢ B i j x * P j k x * B i k x = B i j x * B i k x * P j k x -/ ring
      have e3 : ∑ i, ∑ j, ∑ k, P i j x * B i k x * B j k x = ∑ i, ∑ j, ∑ k, B i j x * P i k x * B j k x := by
        congr! 1; rw [Finset.sum_comm]; congr! 2 with j _ k _; rw [Bs k j]; /-> x✝ : ι;  a✝² : x✝ ∈ Finset.univ;  j : ι;  a✝¹ : j ∈ Finset.univ;  k : ι;  a✝ : k ∈ Finset.univ  ⊢ P x✝ k x * B x✝ j x * B j k x = B x✝ j x * P x✝ k x * B j k x -/ ring
      simp only [mul_add, add_mul, Finset.sum_add_distrib, e1, e2, e3, ← sq]
      --> ⊢ … ≤ ∑ x_1, ∑ x_2, P x_1 x_2 x ^ 2 + (∑ x_1, ∑ x_2, B x_1 x_2 x * S x_1 x_2 x + ∑ i, ∑ j, B i j x * S i j x) + (∑ i, ∑ j, ∑ k, B i j x * B i k x * P j k x + ∑ i, ∑ j, ∑ k, B i j x * B i k x * P j k x + ∑ x_1, ∑ x_2, ∑ x_3, B x_1 x_2 x * B x_1 x_3 x * P x_2 x_3 x) / 3
      simp only [S, P]; linarith)
  --> key : ∫ (y : ℝ) in -R..R, ∑ i, ∑ j, P i j y ^ 2 - ∑ i, ∫ (y_1 : Y), u' i y y_1 ^ 2 ∂ν ≤ ∑ i, ∑ i_1, B i i_1 R * P i i_1 R + (∑ i, ∑ i_1, ∑ i_2, B i i_1 R * B i i_2 R * B i_1 i_2 R) / 3 - (∑ i, ∑ i_1, B i i_1 (-R) * P i i_1 (-R) + (∑ i, ∑ i_1, ∑ i_2, B i i_1 (-R) * B i i_2 (-R) * B i_1 i_2 (-R)) / 3)
  have Br : ∀ i j, B i j R = G i j / 2 := fun i j => by
    --> i j : ι  ⊢ B i j R = G i j / 2
    simp only [B, intervalIntegral.integral_of_le hR, ← integral_Icc_eq_integral_Ioc, P, hG]; /-> ⊢ G i j - G i j / 2 = G i j / 2 -/ ring
  have Bl : ∀ i j, B i j (-R) = -(G i j / 2) := by simp [B]
  rw [intervalIntegral.integral_of_le hR, ← integral_Icc_eq_integral_Ioc, csub (by fun_prop) (by fun_prop)] at key
  --> key : ∫ (y : ℝ) in Icc (-R) R, ∑ i, ∑ j, P i j y ^ 2 ∂volume - ∫ (y : ℝ) in Icc (-R) R, ∑ i, ∫ (y_1 : Y), u' i y y_1 ^ 2 ∂ν ∂volume ≤ …
  simp only [Br, Bl, P, h.l, h.r, mul_zero, integral_zero, Finset.sum_const_zero, neg_mul, mul_neg, neg_neg,
    Finset.sum_neg_distrib, div_mul_div_comm, ← Finset.sum_div] at key
  --> key : ∫ (y : ℝ) in Icc (-R) R, ∑ x, ∑ x_1, (∫ (y_1 : Y), u x y y_1 * u x_1 y y_1 ∂ν) ^ 2 ∂volume - … ≤ 0 + (∑ i, ∑ i_1, ∑ i_2, G i i_1 * G i i_2 * G i_1 i_2) / (2 * 2 * 2) / 3 - (0 + -((∑ i, ∑ i_1, ∑ i_2, G i i_1 * G i i_2 * G i_1 i_2) / (2 * 2 * 2)) / 3)
  linarith

/-- `r` is at most the trace of `φ` of the positive matrix `P`. -/
def Bd (φ : ℝ → ℝ) (P : ι → ι → ℝ) (r : ℝ) : Prop :=
  ∃ (O : ι → ι → ℝ) (p : ι → ℝ), (∀ e, 0 ≤ p e) ∧ (∀ e, ∑ a, O a e ^ 2 = 1) ∧
    (∀ a b, P a b = ∑ e, p e * (O a e * O b e)) ∧ r ≤ ∑ e, φ (p e)

/-- The scalar facts that lift the inequality by one dimension. -/
def Lifts (φ φ' : ℝ → ℝ) : Prop := 0 ≤ φ' 0 ∧ ∃ (μ : ℝ → Measure ℝ) (m : ℝ → ℝ), (∀ S, CS (μ S)) ∧ Continuous m ∧
  (∀ n > 0, ∃ a : ℝ → ℝ, Continuous a ∧ (∀ s, 0 ≤ a s) ∧
    ∀ᶠ S in atTop, ∫ s, a s ∂μ S = n ∧ ∫ s, a s ^ 3 / 12 + m s * a s ∂μ S ≤ φ' n) ∧
  ∀ S, ∀ p ≥ 0, ∃ t, φ p ≤ t * p - ∫ s, pp (t - m s) ^ 2 / 4 ∂μ S

lemma frame_ineq (O : ι → ι → ℝ) (p α : ι → ℝ) (hp : ∀ e, 0 ≤ p e) :
    ∑ e, (p e * ∑ a, O a e ^ 2 * α a) ^ 2 ≤ ∑ a, ∑ b, α a * α b * (∑ e, p e * (O a e * O b e)) ^ 2 := by
  calc _ ≤ ∑ e, ∑ f, p e * p f * (∑ a, O a e * O a f * α a) ^ 2 := by
        refine Finset.sum_le_sum fun e _ => le_trans (le_of_eq ?_) (Finset.single_le_sum
          (fun f _ => by have := hp e; have := hp f; positivity) (Finset.mem_univ e))
        --> e : ι;  x✝ : e ∈ Finset.univ
        --> ⊢ (p e * ∑ a, O a e ^ 2 * α a) ^ 2 = p e * p e * (∑ a, O a e * O a e * α a) ^ 2
        simp only [sq]; /-> ⊢ (p e * ∑ x, O x e * O x e * α x) * (p e * ∑ x, O x e * O x e * α x) = p e * p e * ((∑ a, O a e * O a e * α a) * ∑ a, O a e * O a e * α a) -/ ring
    _ = _ := by
        simp only [sq, Finset.sum_mul_sum]
        --> ⊢ ∑ x, ∑ x_1, p x * p x_1 * ∑ i, ∑ j, O i x * O i x_1 * α i * (O j x * O j x_1 * α j) = ∑ x, ∑ x_1, α x * α x_1 * ∑ i, ∑ j, p i * (O x i * O x_1 i) * (p j * (O x j * O x_1 j))
        simp only [Finset.mul_sum]
        --> ⊢ ∑ x, ∑ x_1, ∑ x_2, ∑ i, p x * p x_1 * (O x_2 x * O x_2 x_1 * α x_2 * (O i x * O i x_1 * α i)) = ∑ x, ∑ x_1, ∑ x_2, ∑ i, α x * α x_1 * (p x_2 * (O x x_2 * O x_1 x_2) * (p i * (O x i * O x_1 i)))
        rw [← Fintype.sum_prod_type', ← Fintype.sum_prod_type' (f := fun a b => ∑ i, ∑ j, α a * α b * _)]
        --> ⊢ ∑ x, ∑ x_1, ∑ i, p x.1 * p x.2 * (O x_1 x.1 * O x_1 x.2 * α x_1 * (O i x.1 * O i x.2 * α i)) = ∑ x, ∑ i, ∑ j, α x.1 * α x.2 * (p i * (O x.1 i * O x.2 i) * (p j * (O x.1 j * O x.2 j)))
        conv_lhs => enter [2, x]; rw [← Fintype.sum_prod_type']
        --> ⊢ ∑ x, ∑ x_1, p x.1 * p x.2 * (O x_1.1 x.1 * O x_1.1 x.2 * α x_1.1 * (O x_1.2 x.1 * O x_1.2 x.2 * α x_1.2)) = …
        conv_rhs => enter [2, x]; rw [← Fintype.sum_prod_type']
        --> ⊢ … = ∑ x, ∑ x_1, α x.1 * α x.2 * (p x_1.1 * (O x.1 x_1.1 * O x.2 x_1.1) * (p x_1.2 * (O x.1 x_1.2 * O x.2 x_1.2)))
        rw [Finset.sum_comm]; congr! 2; /-> x✝¹ : ι × ι;  a✝¹ : x✝¹ ∈ Finset.univ;  x✝ : ι × ι;  a✝ : x✝ ∈ Finset.univ  ⊢ p x✝.1 * p x✝.2 * (O x✝¹.1 x✝.1 * O x✝¹.1 x✝.2 * α x✝¹.1 * (O x✝¹.2 x✝.1 * O x✝¹.2 x✝.2 * α x✝¹.2)) = α x✝¹.1 * α x✝¹.2 * (p x✝.1 * (O x✝¹.1 x✝.1 * O x✝¹.2 x✝.1) * (p x✝.2 * (O x✝¹.1 x✝.2 * O x✝¹.2 x✝.2))) -/ ring

lemma lift_orth {φ φ' r : ℝ → ℝ} (hφ : Lifts φ φ') (h : Line R u u') (hr : Continuous r)
    (hB : ∀ x, Bd φ (fun i j => ∫ y, u i x y * u j x y ∂ν) (r x)) (n : ι → ℝ) (hn : ∀ i, 0 ≤ n i)
    (hG : ∀ i j, ∫ x in Icc (-R) R, ∫ y, u i x y * u j x y ∂ν = if i = j then n i else 0) :
    ∫ x in Icc (-R) R, r x - ∫ y, ∑ i, u' i x y ^ 2 ∂ν ≤ ∑ i, φ' (n i) := by
  have c := h.c; have c' := h.c'
  --> c : ∀ (i : ι), Continuous[instTopologicalSpaceProd, _] fun p => u i p.1 p.2
  --> c' : ∀ (i : ι), Continuous[instTopologicalSpaceProd, _] fun p => u' i p.1 p.2
  obtain ⟨h0, μ, m, hμ, hm, h1, h2⟩ := hφ
  --> h0 : 0 ≤ φ' 0;  μ : ℝ → Measure ℝ;  m : ℝ → ℝ;  hμ : ∀ (S : ℝ), CS (μ S);  hm : Continuous m
  --> h1 : ∀ n > 0, ∃ a, Continuous a ∧ (∀ (s : ℝ), 0 ≤ a s) ∧ ∀ᶠ (S : ℝ) in atTop, ∫ (s : ℝ), a s ∂μ S = n ∧ ∫ (s : ℝ), a s ^ 3 / 12 + m s * a s ∂μ S ≤ φ' n
  --> h2 : ∀ (S p : ℝ), p ≥ 0 → ∃ t, φ p ≤ t * p - ∫ (s : ℝ), pp (t - m s) ^ 2 / 4 ∂μ S
  have : ∀ i, ∃ a : ℝ → ℝ, Continuous a ∧ (∀ s, 0 ≤ a s) ∧
      ∀ᶠ S in atTop, ∫ s, a s ∂μ S = 1 ∧ ∫ s, (a s * n i) ^ 3 / 12 + m s * (a s * n i) ∂μ S ≤ φ' (n i) := fun i => by
    --> i : ι
    --> ⊢ ∃ a, Continuous a ∧ (∀ (s : ℝ), 0 ≤ a s) ∧ ∀ᶠ (S : ℝ) in atTop, ∫ (s : ℝ), a s ∂μ S = 1 ∧ ∫ (s : ℝ), (a s * n i) ^ 3 / 12 + m s * (a s * n i) ∂μ S ≤ φ' (n i)
    rcases (hn i).eq_or_lt with e | e
    --> e : 0 = n i
    · obtain ⟨a, ac, a0, ha⟩ := h1 1 one_pos
      --> a : ℝ → ℝ;  ac : Continuous a;  a0 : ∀ (s : ℝ), 0 ≤ a s
      --> ha : ∀ᶠ (S : ℝ) in atTop, ∫ (s : ℝ), a s ∂μ S = 1 ∧ ∫ (s : ℝ), a s ^ 3 / 12 + m s * a s ∂μ S ≤ φ' 1
      exact ⟨a, ac, a0, ha.mono fun S h => ⟨h.1, by simpa [← e]⟩⟩
    --> e : 0 < n i
    · obtain ⟨a, ac, a0, ha⟩ := h1 _ e
      --> a : ℝ → ℝ;  ac : Continuous a;  a0 : ∀ (s : ℝ), 0 ≤ a s
      --> ha : ∀ᶠ (S : ℝ) in atTop, ∫ (s : ℝ), a s ∂μ S = n i ∧ ∫ (s : ℝ), a s ^ 3 / 12 + m s * a s ∂μ S ≤ φ' (n i)
      exact ⟨fun s => a s / n i, by fun_prop, fun s => div_nonneg (a0 s) e.le, ha.mono fun S h =>
        by simpa [integral_div, h.1, e.ne'] using h.2⟩
  choose α αc α0 hα using this
  --> α : ι → ℝ → ℝ;  αc : ∀ (i : ι), Continuous (α i);  α0 : ∀ (i : ι) (s : ℝ), 0 ≤ α i s
  --> hα : ∀ (i : ι), ∀ᶠ (S : ℝ) in atTop, ∫ (s : ℝ), α i s ∂μ S = 1 ∧ ∫ (s : ℝ), (α i s * n i) ^ 3 / 12 + m s * (α i s * n i) ∂μ S ≤ φ' (n i)
  obtain ⟨S, hS⟩ := (eventually_all.2 hα).exists
  --> S : ℝ
  --> hS : ∀ (i : ι), ∫ (s : ℝ), α i s ∂μ S = 1 ∧ ∫ (s : ℝ), (α i s * n i) ^ 3 / 12 + m s * (α i s * n i) ∂μ S ≤ φ' (n i)
  have A : ∀ x, r x ≤ ∫ s, ∑ a, ∑ b, α a s * α b s * (∫ y, u a x y * u b x y ∂ν) ^ 2 +
      m s * ∑ a, α a s * ∫ y, u a x y * u a x y ∂ν ∂μ S := fun x => by
    --> x : ℝ
    --> ⊢ r x ≤ ∫ (s : ℝ), ∑ a, ∑ b, α a s * α b s * (∫ (y : Y), u a x y * u b x y ∂ν) ^ 2 + m s * ∑ a, α a s * ∫ (y : Y), u a x y * u a x y ∂ν ∂μ S
    obtain ⟨O, p, hp, hO, hP, hr⟩ := hB x
    --> O : ι → ι → ℝ;  p : ι → ℝ;  hp : ∀ (e : ι), 0 ≤ p e;  hO : ∀ (e : ι), ∑ a, O a e ^ 2 = 1
    --> hP : ∀ (a b : ι), (fun i j => ∫ (y : Y), u i x y * u j x y ∂ν) a b = ∑ e, p e * (O a e * O b e)
    --> hr : r x ≤ ∑ e, φ (p e)
    choose t ht using fun e => h2 S (p e) (hp e)
    --> t : ι → ℝ;  ht : ∀ (e : ι), φ (p e) ≤ t e * p e - ∫ (s : ℝ), pp (t e - m s) ^ 2 / 4 ∂μ S
    simp only at hP
    --> hP : ∀ (a b : ι), ∫ (y : Y), u a x y * u b x y ∂ν = ∑ e, p e * (O a e * O b e)
    simp only [hP]
    --> ⊢ r x ≤ ∫ (s : ℝ), ∑ x, ∑ x_1, α x s * α x_1 s * (∑ e, p e * (O x e * O x_1 e)) ^ 2 + m s * ∑ x, α x s * ∑ e, p e * (O x e * O x e) ∂μ S
    calc _ ≤ _ := hr.trans (Finset.sum_le_sum fun e _ => ht e)
      _ = ∫ s, ∑ e, (t e * (p e * ∑ a, O a e ^ 2 * α a s) - pp (t e - m s) ^ 2 / 4) ∂μ S := by
        lin; /-> ⊢ ∑ x, (t x * p x - (∫ (a : ℝ), pp (t x - m a) ^ 2 ∂μ S) / 4) = ∑ x, (t x * (p x * ∑ x_1, O x_1 x ^ 2 * ∫ (a : ℝ), α x_1 a ∂μ S) - (∫ (a : ℝ), pp (t x - m a) ^ 2 ∂μ S) / 4) -/ simp only [(hS _).1, mul_one, hO]
      _ ≤ _ := by
        refine cmono fun s => ?_
        --> s : ℝ
        --> ⊢ ∑ e, (t e * (p e * ∑ a, O a e ^ 2 * α a s) - pp (t e - m s) ^ 2 / 4) ≤ ∑ x, ∑ x_1, α x s * α x_1 s * (∑ e, p e * (O x e * O x_1 e)) ^ 2 + m s * ∑ x, α x s * ∑ e, p e * (O x e * O x e)
        have e : ∑ a, α a s * ∑ e, p e * (O a e * O a e) = ∑ e, p e * ∑ a, O a e ^ 2 * α a s := by
          simp only [Finset.mul_sum]; rw [Finset.sum_comm]; congr! 2; /-> x✝¹ : ι;  a✝¹ : x✝¹ ∈ Finset.univ;  x✝ : ι;  a✝ : x✝ ∈ Finset.univ  ⊢ α x✝ s * (p x✝¹ * (O x✝ x✝¹ * O x✝ x✝¹)) = p x✝¹ * (O x✝ x✝¹ ^ 2 * α x✝ s) -/ ring
        grw [← frame_ineq O p (α · s) hp, e, Finset.mul_sum _ _ (m s), ← Finset.sum_add_distrib]
        --> ⊢ … ≤ ∑ x, ((p x * ∑ a, O a x ^ 2 * α a s) ^ 2 + m s * (p x * ∑ a, O a x ^ 2 * α a s))
        refine Finset.sum_le_sum fun e _ => ?_
        --> e : ι;  x✝ : e ∈ Finset.univ
        --> ⊢ … - pp (t e - m s) ^ 2 / 4 ≤ (p e * ∑ a, O a e ^ 2 * α a s) ^ 2 + m s * (p e * ∑ a, O a e ^ 2 * α a s)
        have : 0 ≤ p e * ∑ a, O a e ^ 2 * α a s :=
          mul_nonneg (hp e) (Finset.sum_nonneg fun a _ => mul_nonneg (sq_nonneg _) (α0 a s))
        generalize p e * ∑ a, O a e ^ 2 * α a s = z at *
        --> z : ℝ;  this : 0 ≤ z  ⊢ t e * z - pp (t e - m s) ^ 2 / 4 ≤ z ^ 2 + m s * z
        nlinarith [le_pp (t e - m s), sq_nonneg (pp (t e - m s) - 2 * z)]
  have B : ∀ s, ∫ x in Icc (-R) R, (∑ a, ∑ b, α a s * α b s * (∫ y, u a x y * u b x y ∂ν) ^ 2 +
      m s * ∑ a, α a s * ∫ y, u a x y * u a x y ∂ν) ≤ ∑ a, α a s * (∫ x in Icc (-R) R, ∫ y, u' a x y ^ 2 ∂ν) +
      ∑ a, ((α a s * n a) ^ 3 / 12 + m s * (α a s * n a)) := fun s => by
    --> s : ℝ
    --> ⊢ ∫ (x : ℝ) in Icc (-R) R, ∑ a, ∑ b, α a s * α b s * (∫ (y : Y), u a x y * u b x y ∂ν) ^ 2 + m s * ∑ a, α a s * ∫ (y : Y), u a x y * u a x y ∂ν ≤ (∑ a, α a s * ∫ (x : ℝ) in Icc (-R) R, ∫ (y : Y), u' a x y ^ 2 ∂ν) + ∑ a, ((α a s * n a) ^ 3 / 12 + m s * (α a s * n a))
    have L := h.map fun j i => if j = i then √(α i s) else 0
    --> L : Line R (fun i x y => ∑ j, (if j = i then √(α i s) else 0) * u j x y) fun i x y => ∑ j, (if j = i then √(α i s) else 0) * u' j x y
    simp only [ite_mul, zero_mul, Finset.sum_ite_eq', Finset.mem_univ, if_true] at L
    --> L : Line R (fun i x y => √(α i s) * u i x y) fun i x y => √(α i s) * u' i x y
    have := line_lt ν L (fun i j => if i = j then α i s * n i else 0) fun i j => by
      --> i j : ι
      --> ⊢ ∫ (x : ℝ) in Icc (-R) R, ∫ (y : Y), √(α i s) * u i x y * (√(α j s) * u j x y) ∂ν = if i = j then α i s * n i else 0
      simp only [mul_mul_mul_comm _ (u i _ _), integral_const_mul, hG]
      --> ⊢ (√(α i s) * √(α j s) * if i = j then n i else 0) = if i = j then α i s * n i else 0
      split_ifs with e <;> simp [e, Real.mul_self_sqrt (α0 _ s)]
    --> this : ∫ (x : ℝ) in Icc (-R) R, ∑ i, ∑ j, (∫ (y : Y), √(α i s) * u i x y * (√(α j s) * u j x y) ∂ν) ^ 2 ≤ (∫ (x : ℝ) in Icc (-R) R, ∑ i, ∫ (y : Y), (√(α i s) * u' i x y) ^ 2 ∂ν) + (∑ i, ∑ j, ∑ k, ((if i = j then α i s * n i else 0) * if i = k then α i s * n i else 0) * if j = k then α j s * n j else 0) / 12
    simp only [mul_mul_mul_comm _ (u _ _ _), integral_const_mul, mul_pow, Real.sq_sqrt (α0 _ s)] at this
    --> this : ∫ (x : ℝ) in Icc (-R) R, ∑ x_1, ∑ x_2, α x_1 s * α x_2 s * (∫ (a : Y), u x_1 x a * u x_2 x a ∂ν) ^ 2 ≤ (∫ (x : ℝ) in Icc (-R) R, ∑ x_1, α x_1 s * ∫ (a : Y), u' x_1 x a ^ 2 ∂ν) + …
    rw [cadd (by fun_prop) (by fun_prop)]
    --> ⊢ (∫ (y : ℝ) in Icc (-R) R, ∑ a, ∑ b, α a s * α b s * (∫ (y_1 : Y), u a y y_1 * u b y y_1 ∂ν) ^ 2) + ∫ (y : ℝ) in Icc (-R) R, m s * ∑ a, α a s * ∫ (y_1 : Y), u a y y_1 * u a y y_1 ∂ν ≤ …
    grw [this]; lin
    --> ⊢ (∑ x, α x s * ∫ (a : ℝ) in Icc (-R) R, ∫ (a_1 : Y), u' x a a_1 ^ 2 ∂ν) + (∑ i, ∑ j, ∑ k, ((if i = j then α i s * n i else 0) * if i = k then α i s * n i else 0) * if j = k then α j s * n j else 0) / 12 + m s * ∑ x, α x s * ∫ (a : ℝ) in Icc (-R) R, ∫ (y : Y), u x a y * u x a y ∂ν ≤ …
    simp [hG, Finset.sum_add_distrib, ← Finset.sum_div, ← Finset.mul_sum, pow_three', add_assoc]
  rw [csub hr (by fun_prop)]
  --> ⊢ ∫ (y : ℝ) in Icc (-R) R, r y ∂volume - ∫ (y : ℝ) in Icc (-R) R, ∫ (y_1 : Y), ∑ i, u' i y y_1 ^ 2 ∂ν ∂volume ≤ ∑ i, φ' (n i)
  grw [cmono (μ := volume.restrict (Icc (-R) R)) A]
  --> ⊢ (∫ (y : ℝ) in Icc (-R) R, ∫ (s : ℝ), ∑ a, ∑ b, α a s * α b s * (∫ (y_1 : Y), u a y y_1 * u b y y_1 ∂ν) ^ 2 + m s * ∑ a, α a s * ∫ (y_1 : Y), u a y y_1 * u a y y_1 ∂ν ∂μ S) - … ≤ ∑ i, φ' (n i)
  rw [cswap (ν := μ S) (by fun_prop)]
  --> ⊢ ∫ (z : ℝ), ∫ (y : ℝ) in Icc (-R) R, ∑ a, ∑ b, α a z * α b z * … + m z * ∑ a, α a z * … ∂μ S - … ≤ ∑ i, φ' (n i)
  grw [cmono (μ := μ S) B]
  --> ⊢ ∫ (y : ℝ), (∑ a, α a y * ∫ (x : ℝ) in Icc (-R) R, ∫ (y : Y), u' a x y ^ 2 ∂ν) + ∑ a, ((α a y * n a) ^ 3 / 12 + m y * (α a y * n a)) ∂μ S - … ≤ ∑ i, φ' (n i)
  rw [cadd (by fun_prop) (by fun_prop), csum _ (by fun_prop), csum _ (by fun_prop)]
  --> ⊢ ∑ i, ∫ (y : ℝ), α i y * ∫ (x : ℝ) in Icc (-R) R, ∫ (y : Y), u' i x y ^ 2 ∂ν ∂μ S + ∑ i, ∫ (y : ℝ), (α i y * n i) ^ 3 / 12 + m y * (α i y * n i) ∂μ S - … ≤ ∑ i, φ' (n i)
  grw [Finset.sum_le_sum fun i _ => (hS i).2]
  --> ⊢ … + ∑ i, φ' (n i) - … ≤ ∑ i, φ' (n i)
  lin; /-> ⊢ (∑ x, (∫ (a : ℝ), α x a ∂μ S) * ∫ (x_1 : ℝ) in Icc (-R) R, ∫ (y : Y), u' x x_1 y ^ 2 ∂ν) + ∑ i, φ' (n i) - ∑ i, ∫ (y : ℝ) in Icc (-R) R, ∫ (y_1 : Y), u' i y y_1 ^ 2 ∂ν ∂volume ≤ ∑ i, φ' (n i) -/ simp [(hS _).1]

lemma rot_inner {O : ι → ι → ℝ} (hO : ∀ i j, ∑ e, O i e * O j e = if i = j then 1 else 0) (f : ι → ℝ) :
    ∑ e, (∑ j, O j e * f j) ^ 2 = ∑ j, f j ^ 2 := by
  simp only [sq, Finset.sum_mul_sum, mul_mul_mul_comm _ (f _)]
  --> ⊢ ∑ x, ∑ x_1, ∑ x_2, O x_1 x * O x_2 x * (f x_1 * f x_2) = ∑ x, f x * f x
  rw [Finset.sum_comm]; congr! 1; rw [Finset.sum_comm]; /-> x✝ : ι;  a✝ : x✝ ∈ Finset.univ  ⊢ ∑ y, ∑ x, O x✝ x * O y x * (f x✝ * f y) = f x✝ * f x✝ -/ simp [← Finset.sum_mul, hO]

lemma lift {φ φ' r : ℝ → ℝ} (hφ : Lifts φ φ') (h : Line R u u')
    (hB : ∀ x, Bd φ (fun i j => ∫ y, u i x y * u j x y ∂ν) (r x)) (hr : Continuous r) :
    Bd φ' (fun i j => ∫ x in Icc (-R) R, ∫ y, u i x y * u j x y ∂ν)
      (∫ x in Icc (-R) R, r x - ∫ y, ∑ i, u' i x y ^ 2 ∂ν) := by
  have c := h.c
  --> c : ∀ (i : ι), Continuous[instTopologicalSpaceProd, _] fun p => u i p.1 p.2
  let G : Matrix ι ι ℝ := .of fun i j => ∫ x in Icc (-R) R, ∫ y, u i x y * u j x y ∂ν
  have hG : G.IsHermitian := by ext i j; /-> i j : ι  ⊢ G.conjTranspose i j = G i j -/ simp [G, mul_comm]
  obtain ⟨O, n, O1, O2, O3⟩ : ∃ (O : ι → ι → ℝ) (n : ι → ℝ), (∀ i j, ∑ e, O i e * O j e = if i = j then 1 else 0) ∧
      (∀ i j, ∑ e, O e i * O e j = if i = j then 1 else 0) ∧ ∀ a b, G a b = ∑ e, n e * (O a e * O b e) := by
    refine ⟨fun i j => hG.eigenvectorUnitary i j, hG.eigenvalues, fun i j => ?_, fun i j => ?_, fun a b => ?_⟩
    --> i j : ι
    --> ⊢ ∑ e, (fun i j => ↑hG.eigenvectorUnitary i j) i e * (fun i j => ↑hG.eigenvectorUnitary i j) j e = if i = j then 1 else 0
    · exact congrFun₂ hG.eigenvectorUnitary.2.2 i j
    --> i j : ι
    --> ⊢ ∑ e, (fun i j => ↑hG.eigenvectorUnitary i j) e i * (fun i j => ↑hG.eigenvectorUnitary i j) e j = if i = j then 1 else 0
    · exact congrFun₂ hG.eigenvectorUnitary.2.1 i j
    --> a b : ι
    --> ⊢ G a b = ∑ e, hG.eigenvalues e * ((fun i j => ↑hG.eigenvectorUnitary i j) a e * (fun i j => ↑hG.eigenvectorUnitary i j) b e)
    · conv_lhs => rw [hG.spectral_theorem]
      --> ⊢ ((Unitary.conjStarAlgAut ℝ (Matrix ι ι ℝ)) hG.eigenvectorUnitary) (Matrix.diagonal (RCLike.ofReal ∘ hG.eigenvalues)) a b = …
      simp [Matrix.mul_apply, Matrix.diagonal, mul_comm, mul_left_comm, mul_assoc]
  have rot : ∀ (Q : ι → ι → ℝ) (p : ι → ℝ) i j, ∑ a, ∑ b, O a i * O b j * ∑ e, p e * (Q a e * Q b e) =
      ∑ e, p e * ((∑ a, O a i * Q a e) * ∑ b, O b j * Q b e) := fun Q p i j => by
    --> Q : ι → ι → ℝ;  p : ι → ℝ;  i j : ι
    --> ⊢ ∑ a, ∑ b, O a i * O b j * ∑ e, p e * (Q a e * Q b e) = ∑ e, p e * ((∑ a, O a i * Q a e) * ∑ b, O b j * Q b e)
    simp only [Finset.sum_mul_sum]; simp only [Finset.mul_sum]
    --> ⊢ ∑ x, ∑ x_1, ∑ i_1, O x i * O x_1 j * (p i_1 * (Q x i_1 * Q x_1 i_1)) = ∑ x, ∑ x_1, ∑ i_1, p x * (O x_1 i * Q x_1 x * (O i_1 j * Q i_1 x))
    symm; rw [Finset.sum_comm]; congr! 1; rw [Finset.sum_comm]; congr! 2; /-> a✝² : x✝² ∈ Finset.univ;  a✝¹ : x✝¹ ∈ Finset.univ;  a✝ : x✝ ∈ Finset.univ  ⊢ p x✝ * (O x✝² i * Q x✝² x✝ * (O x✝¹ j * Q x✝¹ x✝)) = O x✝² i * O x✝¹ j * (p x✝ * (Q x✝² x✝ * Q x✝¹ x✝)) -/ ring
  have e : ∀ i j x, ∫ y, (∑ a, O a i * u a x y) * (∑ a, O a j * u a x y) ∂ν =
      ∑ a, ∑ b, O a i * O b j * ∫ y, u a x y * u b x y ∂ν := fun i j x => by
    --> i j : ι;  x : ℝ
    --> ⊢ ∫ (y : Y), (∑ a, O a i * u a x y) * ∑ a, O a j * u a x y ∂ν = ∑ a, ∑ b, O a i * O b j * ∫ (y : Y), u a x y * u b x y ∂ν
    simp only [Finset.sum_mul_sum, mul_mul_mul_comm _ (u _ _ _)]; /-> ⊢ ∫ (y : Y), ∑ x_1, ∑ x_2, O x_1 i * O x_2 j * (u x_1 x y * u x_2 x y) ∂ν = … -/ lin
  have hn : ∀ i j, ∫ x in Icc (-R) R, ∫ y, (∑ a, O a i * u a x y) * (∑ a, O a j * u a x y) ∂ν =
      if i = j then n i else 0 := fun i j => by
    --> i j : ι
    --> ⊢ ∫ (x : ℝ) in Icc (-R) R, ∫ (y : Y), (∑ a, O a i * u a x y) * ∑ a, O a j * u a x y ∂ν = if i = j then n i else 0
    simp only [G, Matrix.of_apply] at O3
    --> O3 : ∀ (a b : ι), ∫ (x : ℝ) in Icc (-R) R, ∫ (y : Y), u a x y * u b x y ∂ν = ∑ e, n e * (O a e * O b e)
    simp only [e]; lin; simp only [O3, rot, O2]
    --> ⊢ ∑ x, n x * ((if i = x then 1 else 0) * if j = x then 1 else 0) = if i = j then n i else 0
    split_ifs with e <;> simp [e]
  have n0 : ∀ i, 0 ≤ n i := fun i => by
    --> i : ι  ⊢ 0 ≤ n i
    have := hn i i
    --> this : ∫ (x : ℝ) in Icc (-R) R, ∫ (y : Y), (∑ a, O a i * u a x y) * ∑ a, O a i * u a x y ∂ν = if i = i then n i else 0
    simp only [if_true, ← sq] at this
    --> this : ∫ (x : ℝ) in Icc (-R) R, ∫ (y : Y), (∑ a, O a i * u a x y) ^ 2 ∂ν = n i
    rw [← this]; /-> ⊢ 0 ≤ ∫ (x : ℝ) in Icc (-R) R, ∫ (y : Y), (∑ a, O a i * u a x y) ^ 2 ∂ν -/ positivity
  refine ⟨O, n, n0, by simp [sq, O2], O3, ?_⟩
  --> ⊢ ∫ (x : ℝ) in Icc (-R) R, r x - ∫ (y : Y), ∑ i, u' i x y ^ 2 ∂ν ≤ ∑ e, φ' (n e)
  have := lift_orth ν hφ (h.map O) hr (fun x => by
    --> x : ℝ  ⊢ Bd φ (fun i j => ∫ (y : Y), (∑ j, O j i * u j x y) * ∑ j_1, O j_1 j * u j_1 x y ∂ν) (r x)
    obtain ⟨Q, p, hp, hQ, hP, hr⟩ := hB x
    --> Q : ι → ι → ℝ;  p : ι → ℝ;  hp : ∀ (e : ι), 0 ≤ p e;  hQ : ∀ (e : ι), ∑ a, Q a e ^ 2 = 1
    --> hP : ∀ (a b : ι), (fun i j => ∫ (y : Y), u i x y * u j x y ∂ν) a b = ∑ e, p e * (Q a e * Q b e)
    --> hr : r x ≤ ∑ e, φ (p e)
    simp only at hP
    --> hP : ∀ (a b : ι), ∫ (y : Y), u a x y * u b x y ∂ν = ∑ e, p e * (Q a e * Q b e)
    exact ⟨fun i e => ∑ a, O a i * Q a e, p, hp, fun e => (rot_inner O1 _).trans (hQ e),
      fun i j => by simp only [e, hP, rot], hr⟩) n n0 hn
  --> this : ∫ (x : ℝ) in Icc (-R) R, r x - ∫ (y : Y), ∑ i, (∑ j, O j i * u' j x y) ^ 2 ∂ν ≤ ∑ i, φ' (n i)
  simpa only [rot_inner O1] using this

end lifting

lemma int_subst {f : ℝ → ℝ} {b S : ℝ} (hb : 0 ≤ b) (hS : b ≤ S) (hf : Continuous f) (h0 : ∀ s, b < s → f s = 0)
    (g F : ℝ → ℝ) (x y : ℝ) (hg : ContDiff ℝ 1 g) (hF : ContDiff ℝ 1 F) (gx : g x = 0) (gy : g y = b)
    (h : ∀ t ∈ uIcc x y, f (g t) * deriv g t = deriv F t) : ∫ s in Icc 0 S, f s = F y - F x := by
  rw [setIntegral_eq_of_subset_of_forall_diff_eq_zero measurableSet_Icc (Icc_subset_Icc le_rfl hS)
    fun s hs => h0 s (by grind), integral_Icc_eq_integral_Ioc, ← intervalIntegral.integral_of_le hb, ← gx, ← gy,
    ← intervalIntegral.integral_comp_mul_deriv (fun t _ => (c1d hg).hasDerivAt) (hg.continuous_deriv le_rfl).continuousOn hf]
  --> ⊢ ∫ (x : ℝ) in x..y, (f ∘ g) x * deriv g x = F y - F x
  exact (intervalIntegral.integral_congr h).trans (intervalIntegral.integral_deriv_eq_sub (fun t _ => c1d hF)
    ((hF.continuous_deriv le_rfl).intervalIntegrable _ _))

lemma int_grow {f : ℝ → ℝ} (b S : ℝ) (hf : Continuous f) (h : ∀ s, 0 ≤ f s) :
    ∫ s in Icc 0 S, f s ≤ ∫ s in Icc 0 (max b S), f s :=
  setIntegral_mono_set (cint hf) (.of_forall h) (Icc_subset_Icc le_rfl (le_max_right _ _)).eventuallyLE

/-- The cube root. -/
def cbr (x : ℝ) : ℝ := x ^ ((3 : ℕ)⁻¹ : ℝ)
lemma cbr_cube {x : ℝ} (h : 0 ≤ x) : cbr x ^ 3 = x := Real.rpow_inv_natCast_pow h (by norm_num)
lemma cbr_nn {x : ℝ} (h : 0 ≤ x) : 0 ≤ cbr x := Real.rpow_nonneg h _

def phi0 (p : ℝ) : ℝ := 2 / 3 * p * √(16 * π * p)
def phi1 (p : ℝ) : ℝ := cbr (3 * π * p) ^ 5 / (5 * π)

lemma lifts0 : Lifts phi0 phi1 := by
  have hπ := Real.pi_pos
  --> hπ : 0 < π
  refine ⟨by simp [phi1, cbr], fun S => volume.restrict (Icc 0 S), fun s => 4 * π * s, inferInstance, by fun_prop,
    fun n hn => ?_, fun S p hp => ?_⟩
  --> n : ℝ;  hn : n > 0
  --> ⊢ ∃ a, Continuous a ∧ (∀ (s : ℝ), 0 ≤ a s) ∧ ∀ᶠ (S : ℝ) in atTop, ∫ (s : ℝ), a s ∂(fun S => volume.restrict (Icc 0 S)) S = n ∧ ∫ (s : ℝ), a s ^ 3 / 12 + (fun s => 4 * π * s) s * a s ∂(fun S => volume.restrict (Icc 0 S)) S ≤ phi1 n
  · have k0 := cbr_nn (x := 3 * π * n) (by positivity)
    --> k0 : 0 ≤ cbr (3 * π * n)
    have k3 := cbr_cube (x := 3 * π * n) (by positivity)
    --> k3 : cbr (3 * π * n) ^ 3 = 3 * π * n
    unfold phi1
    --> ⊢ ∃ a, Continuous a ∧ (∀ (s : ℝ), 0 ≤ a s) ∧ ∀ᶠ (S : ℝ) in atTop, … ∧ … ≤ cbr (3 * π * n) ^ 5 / (5 * π)
    generalize cbr _ = k at *
    --> k : ℝ;  k0 : 0 ≤ k;  k3 : k ^ 3 = 3 * π * n
    --> ⊢ ∃ a, Continuous a ∧ (∀ (s : ℝ), 0 ≤ a s) ∧ ∀ᶠ (S : ℝ) in atTop, … ∧ … ≤ k ^ 5 / (5 * π)
    refine ⟨fun s => 2 * √(k ^ 2 - 4 * π * s), by fun_prop, fun s => by positivity, ?_⟩
    --> ⊢ ∀ᶠ (S : ℝ) in atTop, ∫ (s : ℝ), (fun s => 2 * √(k ^ 2 - 4 * π * s)) s ∂… = n ∧ ∫ (s : ℝ), (fun s => 2 * √(k ^ 2 - 4 * π * s)) s ^ 3 / 12 + (fun s => 4 * π * s) s * (fun s => 2 * √(k ^ 2 - 4 * π * s)) s ∂… ≤ k ^ 5 / (5 * π)
    filter_upwards [eventually_ge_atTop (k ^ 2 / (4 * π))] with S hS
    --> S : ℝ;  hS : k ^ 2 / (4 * π) ≤ S
    --> ⊢ ∫ (s : ℝ) in Icc 0 S, 2 * √(k ^ 2 - 4 * π * s) ∂volume = n ∧ ∫ (s : ℝ) in Icc 0 S, (2 * √(k ^ 2 - 4 * π * s)) ^ 3 / 12 + 4 * π * s * (2 * √(k ^ 2 - 4 * π * s)) ∂volume ≤ k ^ 5 / (5 * π)
    have z : ∀ s, k ^ 2 / (4 * π) < s → √(k ^ 2 - 4 * π * s) = 0 := fun s hs =>
      Real.sqrt_eq_zero_of_nonpos (by rw [div_lt_iff₀ (by positivity)] at hs; /-> s : ℝ;  hs : k ^ 2 < s * (4 * π)  ⊢ k ^ 2 - 4 * π * s ≤ 0 -/ linarith)
    have w : ∀ t ∈ uIcc k 0, √(k ^ 2 - 4 * π * ((k ^ 2 - t ^ 2) / (4 * π))) = t := fun t ht => by
      --> t : ℝ;  ht : t ∈ uIcc k 0  ⊢ √(k ^ 2 - 4 * π * ((k ^ 2 - t ^ 2) / (4 * π))) = t
      rw [uIcc_of_ge k0] at ht
      --> ht : t ∈ Icc 0 k
      rw [mul_div_cancel₀ _ (by positivity), sub_sub_cancel, Real.sqrt_sq ht.1]
    constructor
    --> ⊢ ∫ (s : ℝ) in Icc 0 S, 2 * √(k ^ 2 - 4 * π * s) ∂volume = n
    · rw [int_subst (by positivity) hS (by fun_prop) (by simp +contextual [z]) (fun t => (k ^ 2 - t ^ 2) / (4 * π))
        (fun t => -t ^ 3 / (3 * π)) k 0 (by fun_prop) (by fun_prop) (by simp) (by simp)
        (fun t ht => by simp [w t ht]; field_simp; /-> t : ℝ;  ht : t ∈ uIcc k 0  ⊢ -(2 ^ 2 * t ^ 2) = -(t ^ 2 * 4) -/ ring)]
      --> ⊢ -0 ^ 3 / (3 * π) - -k ^ 3 / (3 * π) = n
      rw [k3]; field_simp; /-> ⊢ -0 ^ 3 - -(3 * π * n) = 3 * π * n -/ ring
    --> ⊢ ∫ (s : ℝ) in Icc 0 S, (2 * √(k ^ 2 - 4 * π * s)) ^ 3 / 12 + 4 * π * s * (2 * √(k ^ 2 - 4 * π * s)) ∂volume ≤ k ^ 5 / (5 * π)
    · rw [int_subst (by positivity) hS (by fun_prop) (by simp +contextual [z]) (fun t => (k ^ 2 - t ^ 2) / (4 * π))
        (fun t => (2 / 15 * t ^ 5 - k ^ 2 / 3 * t ^ 3) / π) k 0 (by fun_prop) (by fun_prop) (by simp) (by simp)
        (fun t ht => by simp (disch := fun_prop) [w t ht]; field_simp; /-> t : ℝ;  ht : t ∈ uIcc k 0  ⊢ -(2 ^ 2 * t ^ 2 * (2 ^ 2 * t ^ 2 + 12 * (k ^ 2 - t ^ 2)) * 15) = t ^ 2 * 12 * 4 * (2 * t ^ 2 * 5 - k ^ 2 * 15) -/ ring)]
      --> ⊢ (2 / 15 * 0 ^ 5 - k ^ 2 / 3 * 0 ^ 3) / π - (2 / 15 * k ^ 5 - k ^ 2 / 3 * k ^ 3) / π ≤ k ^ 5 / (5 * π)
      apply le_of_eq; field_simp; /-> ⊢ (0 ^ 3 * (2 * 0 ^ 2 * 3 - 15 * k ^ 2) - k ^ 5 * (2 * 3 - 15)) * 5 = 15 * k ^ 5 * 3 -/ ring
  --> S p : ℝ;  hp : p ≥ 0
  --> ⊢ ∃ t, phi0 p ≤ t * p - ∫ (s : ℝ), pp (t - (fun s => 4 * π * s) s) ^ 2 / 4 ∂(fun S => volume.restrict (Icc 0 S)) S
  · have k0 := Real.sqrt_nonneg (16 * π * p)
    --> k0 : 0 ≤ √(16 * π * p)
    have k2 := Real.sq_sqrt (x := 16 * π * p) (by positivity)
    --> k2 : √(16 * π * p) ^ 2 = 16 * π * p
    unfold phi0
    --> ⊢ ∃ t, 2 / 3 * p * √(16 * π * p) ≤ …
    generalize √_ = k at *
    --> k : ℝ;  k0 : 0 ≤ k;  k2 : k ^ 2 = 16 * π * p  ⊢ ∃ t, 2 / 3 * p * k ≤ …
    use k
    --> ⊢ 2 / 3 * p * k ≤ k * p - ∫ (s : ℝ), pp (k - (fun s => 4 * π * s) s) ^ 2 / 4 ∂…
    grw [int_grow (k / (4 * π)) S (by fun_prop) (fun s => by positivity)]
    --> ⊢ 2 / 3 * p * k ≤ k * p - ∫ (s : ℝ) in Icc 0 (max (k / (4 * π)) S), pp (k - (fun s => 4 * π * s) s) ^ 2 / 4
    rw [int_subst (by positivity) (le_max_left _ _) (by fun_prop) (fun s hs => by
        --> s : ℝ;  hs : k / (4 * π) < s  ⊢ pp (k - (fun s => 4 * π * s) s) ^ 2 / 4 = 0
        rw [div_lt_iff₀ (by positivity)] at hs; rw [pp_neg (by linarith)]; simp) (fun t => (k - t) / (4 * π))
        (fun t => -t ^ 3 / (48 * π)) k 0 (by fun_prop) (by fun_prop) (by simp) (by simp)
        (fun t ht => by
          --> t : ℝ;  ht : t ∈ uIcc k 0
          --> ⊢ pp (k - (fun s => 4 * π * s) ((k - t) / (4 * π))) ^ 2 / 4 * deriv (fun t => (k - t) / (4 * π)) t = deriv (fun t => -t ^ 3 / (48 * π)) t
          rw [uIcc_of_ge k0] at ht
          --> ht : t ∈ Icc 0 k
          beta_reduce; rw [mul_div_cancel₀ _ (by positivity), sub_sub_cancel, pp_pos ht.1]; simp; field_simp; /-> ⊢ -(t ^ 2 * 48) = -(t ^ 2 * 4 ^ 2 * 3) -/ ring)]
    --> ⊢ 2 / 3 * p * k ≤ k * p - (-0 ^ 3 / (48 * π) - -k ^ 3 / (48 * π))
    rw [pow_succ k 2, k2]; apply le_of_eq; field_simp; /-> ⊢ 2 * p * k * 48 * π = 3 * (p * k * 48 * π - (-0 ^ 3 - -(p * k * π * 16))) -/ ring

lemma lifts1 : Lifts phi1 (· ^ 2) := by
  have hπ := Real.pi_pos
  --> hπ : 0 < π
  refine ⟨by simp, fun S => volume.restrict (Icc 0 S), fun s => (π * s) ^ 2, inferInstance, by fun_prop,
    fun n hn => ?_, fun S p hp => ?_⟩
  --> n : ℝ;  hn : n > 0
  --> ⊢ ∃ a, Continuous a ∧ (∀ (s : ℝ), 0 ≤ a s) ∧ ∀ᶠ (S : ℝ) in atTop, ∫ (s : ℝ), a s ∂(fun S => volume.restrict (Icc 0 S)) S = n ∧ ∫ (s : ℝ), a s ^ 3 / 12 + (fun s => (π * s) ^ 2) s * a s ∂(fun S => volume.restrict (Icc 0 S)) S ≤ (fun x => x ^ 2) n
  · obtain ⟨k, k0, rfl⟩ : ∃ k : ℝ, 0 ≤ k ∧ n = k ^ 2 / 2 :=
      ⟨√(2 * n), by positivity, by rw [Real.sq_sqrt (by positivity)]; /-> ⊢ n = 2 * n / 2 -/ ring⟩
    --> ⊢ ∃ a, Continuous a ∧ (∀ (s : ℝ), 0 ≤ a s) ∧ ∀ᶠ (S : ℝ) in atTop, … = k ^ 2 / 2 ∧ … ≤ (fun x => x ^ 2) (k ^ 2 / 2)
    refine ⟨fun s => 2 * √(k ^ 2 - (π * s) ^ 2), by fun_prop, fun s => by positivity, ?_⟩
    --> ⊢ ∀ᶠ (S : ℝ) in atTop, ∫ (s : ℝ), (fun s => 2 * √(k ^ 2 - (π * s) ^ 2)) s ∂… = k ^ 2 / 2 ∧ ∫ (s : ℝ), (fun s => 2 * √(k ^ 2 - (π * s) ^ 2)) s ^ 3 / 12 + (fun s => (π * s) ^ 2) s * (fun s => 2 * √(k ^ 2 - (π * s) ^ 2)) s ∂… ≤ (fun x => x ^ 2) (k ^ 2 / 2)
    filter_upwards [eventually_ge_atTop (k / π)] with S hS
    --> S : ℝ;  hS : k / π ≤ S
    --> ⊢ ∫ (s : ℝ) in Icc 0 S, 2 * √(k ^ 2 - (π * s) ^ 2) ∂volume = k ^ 2 / 2 ∧ ∫ (s : ℝ) in Icc 0 S, (2 * √(k ^ 2 - (π * s) ^ 2)) ^ 3 / 12 + (π * s) ^ 2 * (2 * √(k ^ 2 - (π * s) ^ 2)) ∂volume ≤ (k ^ 2 / 2) ^ 2
    have z : ∀ s, k / π < s → √(k ^ 2 - (π * s) ^ 2) = 0 := fun s hs =>
      Real.sqrt_eq_zero_of_nonpos (by rw [div_lt_iff₀ (by positivity)] at hs; /-> s : ℝ;  hs : k < s * π  ⊢ k ^ 2 - (π * s) ^ 2 ≤ 0 -/ nlinarith)
    have w : ∀ t ∈ uIcc 0 (π / 2), √(k ^ 2 - (π * (k * Real.sin t / π)) ^ 2) = k * Real.cos t := fun t ht => by
      --> t : ℝ;  ht : t ∈ uIcc 0 (π / 2)  ⊢ √(k ^ 2 - (π * (k * Real.sin t / π)) ^ 2) = k * Real.cos t
      rw [uIcc_of_le (by positivity)] at ht
      --> ht : t ∈ Icc 0 (π / 2)
      have := Real.cos_nonneg_of_mem_Icc (x := t) ⟨by linarith [ht.1], ht.2⟩
      --> this : 0 ≤ Real.cos t
      rw [mul_div_cancel₀ _ (by positivity), ← Real.sqrt_sq (mul_nonneg k0 this)]
      --> ⊢ √(k ^ 2 - (k * Real.sin t) ^ 2) = √((k * Real.cos t) ^ 2)
      simp only [mul_pow, Real.cos_sq']; /-> ⊢ √(k ^ 2 - k ^ 2 * Real.sin t ^ 2) = √(k ^ 2 * (1 - Real.sin t ^ 2)) -/ ring_nf
    constructor
    --> ⊢ ∫ (s : ℝ) in Icc 0 S, 2 * √(k ^ 2 - (π * s) ^ 2) ∂volume = k ^ 2 / 2
    · rw [int_subst (by positivity) hS (by fun_prop) (by simp +contextual [z]) (fun t => k * Real.sin t / π)
        (fun t => k ^ 2 / π * (t + Real.sin t * Real.cos t)) 0 (π / 2) (by fun_prop) (by fun_prop) (by simp) (by simp)
        (fun t ht => by simp (disch := fun_prop) [w t ht]; have := Real.cos_sq' t; field_simp; /-> t : ℝ;  ht : t ∈ uIcc 0 (π / 2);  this : Real.cos t ^ 2 = 1 - Real.sin t ^ 2  ⊢ 2 * k ^ 2 * Real.cos t ^ 2 = k ^ 2 * (1 + (Real.cos t ^ 2 + -Real.sin t ^ 2)) -/ grind)]
      --> ⊢ k ^ 2 / π * (π / 2 + Real.sin (π / 2) * Real.cos (π / 2)) - k ^ 2 / π * (0 + Real.sin 0 * Real.cos 0) = k ^ 2 / 2
      simp; /-> ⊢ k ^ 2 / π * (π / 2) = k ^ 2 / 2 -/ field_simp
    --> ⊢ ∫ (s : ℝ) in Icc 0 S, (2 * √(k ^ 2 - (π * s) ^ 2)) ^ 3 / 12 + (π * s) ^ 2 * (2 * √(k ^ 2 - (π * s) ^ 2)) ∂volume ≤ (k ^ 2 / 2) ^ 2
    · rw [int_subst (by positivity) hS (by fun_prop) (by simp +contextual [z]) (fun t => k * Real.sin t / π)
        (fun t => k ^ 4 / π * ((t + Real.sin t * Real.cos t) / 2 - Real.sin t * Real.cos t ^ 3 / 3)) 0 (π / 2)
        (by fun_prop) (by fun_prop) (by simp) (by simp)
        (fun t ht => by simp (disch := fun_prop) [w t ht]; have := Real.cos_sq' t; field_simp; /-> t : ℝ;  ht : t ∈ uIcc 0 (π / 2);  this : Real.cos t ^ 2 = 1 - Real.sin t ^ 2  ⊢ 2 ^ 2 * k ^ 4 * Real.cos t ^ 2 * (2 ^ 2 * Real.cos t ^ 2 + 12 * Real.sin t ^ 2) * 3 = k ^ 4 * 12 * ((1 + (Real.cos t ^ 2 + -Real.sin t ^ 2)) * 3 - 2 * Real.cos t ^ 2 * (Real.cos t ^ 2 + -(Real.sin t ^ 2 * 3))) -/ grind)]
      --> ⊢ k ^ 4 / π * ((π / 2 + Real.sin (π / 2) * Real.cos (π / 2)) / 2 - Real.sin (π / 2) * Real.cos (π / 2) ^ 3 / 3) - k ^ 4 / π * ((0 + Real.sin 0 * Real.cos 0) / 2 - Real.sin 0 * Real.cos 0 ^ 3 / 3) ≤ (k ^ 2 / 2) ^ 2
      apply le_of_eq; simp; /-> ⊢ k ^ 4 / π * (π / 2 / 2) = (k ^ 2 / 2) ^ 2 -/ field_simp
  --> S p : ℝ;  hp : p ≥ 0
  --> ⊢ ∃ t, phi1 p ≤ t * p - ∫ (s : ℝ), pp (t - (fun s => (π * s) ^ 2) s) ^ 2 / 4 ∂(fun S => volume.restrict (Icc 0 S)) S
  · have k0 := cbr_nn (x := 3 * π * p) (by positivity)
    --> k0 : 0 ≤ cbr (3 * π * p)
    have k3 := cbr_cube (x := 3 * π * p) (by positivity)
    --> k3 : cbr (3 * π * p) ^ 3 = 3 * π * p
    unfold phi1
    --> ⊢ ∃ t, cbr (3 * π * p) ^ 5 / (5 * π) ≤ …
    generalize cbr _ = k at *
    --> k : ℝ;  k0 : 0 ≤ k;  k3 : k ^ 3 = 3 * π * p  ⊢ ∃ t, k ^ 5 / (5 * π) ≤ …
    obtain rfl : p = k ^ 3 / (3 * π) := by rw [k3]; /-> ⊢ p = 3 * π * p / (3 * π) -/ field_simp
    --> ⊢ ∃ t, k ^ 5 / (5 * π) ≤ t * (k ^ 3 / (3 * π)) - …
    use k ^ 2
    --> ⊢ k ^ 5 / (5 * π) ≤ k ^ 2 * (k ^ 3 / (3 * π)) - ∫ (s : ℝ), pp (k ^ 2 - (fun s => (π * s) ^ 2) s) ^ 2 / 4 ∂…
    grw [int_grow (k / π) S (by fun_prop) (fun s => by positivity)]
    --> ⊢ k ^ 5 / (5 * π) ≤ k ^ 2 * (k ^ 3 / (3 * π)) - ∫ (s : ℝ) in Icc 0 (max (k / π) S), …
    rw [int_subst (by positivity) (le_max_left _ _) (by fun_prop) (fun s hs => by
        --> s : ℝ;  hs : k / π < s  ⊢ pp (k ^ 2 - (fun s => (π * s) ^ 2) s) ^ 2 / 4 = 0
        rw [div_lt_iff₀ (by positivity)] at hs; rw [pp_neg (by nlinarith)]; simp) (fun t => t / π)
        (fun t => (k ^ 4 * t - 2 / 3 * k ^ 2 * t ^ 3 + t ^ 5 / 5) / (4 * π)) 0 k (by fun_prop) (by fun_prop) (by simp) (by simp)
        (fun t ht => by
          --> t : ℝ;  ht : t ∈ uIcc 0 k
          --> ⊢ pp (k ^ 2 - (fun s => (π * s) ^ 2) (t / π)) ^ 2 / 4 * deriv (fun t => t / π) t = deriv (fun t => (k ^ 4 * t - 2 / 3 * k ^ 2 * t ^ 3 + t ^ 5 / 5) / (4 * π)) t
          rw [uIcc_of_le k0] at ht
          --> ht : t ∈ Icc 0 k
          beta_reduce; rw [mul_div_cancel₀ _ (by positivity), pp_pos (by nlinarith [ht.1, ht.2])]
          --> ⊢ (k ^ 2 - t ^ 2) ^ 2 / 4 * deriv (fun t => t / π) t = …
          simp (disch := fun_prop); field_simp; /-> ⊢ (k ^ 2 - t ^ 2) ^ 2 = k ^ 2 * (k ^ 2 - t ^ 2 * 2) + t ^ 4 -/ ring)]
    --> ⊢ k ^ 5 / (5 * π) ≤ k ^ 2 * (k ^ 3 / (3 * π)) - ((k ^ 4 * k - 2 / 3 * k ^ 2 * k ^ 3 + k ^ 5 / 5) / (4 * π) - (k ^ 4 * 0 - 2 / 3 * k ^ 2 * 0 ^ 3 + 0 ^ 5 / 5) / (4 * π))
    apply le_of_eq; field_simp; /-> ⊢ k ^ 5 * 3 * 4 = k ^ 5 * 5 * 4 - (k ^ 5 * (5 * (3 - 2) + 3) - 0 * (k ^ 2 * 5 * (k ^ 2 * 3 - 2 * 0 ^ 2) + 3 * 0 ^ 4)) -/ ring

lemma lifts2 : Lifts (· ^ 2) (· ^ 3 / 12) := by
  refine ⟨by simp, fun _ => .dirac 0, fun _ => 0, inferInstance, by fun_prop,
    fun n hn => ⟨fun _ => n, by fun_prop, fun _ => hn.le, by simp⟩, fun S p hp => ⟨2 * p, ?_⟩⟩
  --> S p : ℝ;  hp : p ≥ 0
  --> ⊢ (fun x => x ^ 2) p ≤ 2 * p * p - ∫ (s : ℝ), pp (2 * p - (fun x => 0) s) ^ 2 / 4 ∂(fun x => Measure.dirac 0) S
  simp [pp_pos (by positivity : 0 ≤ 2 * p)]; /-> ⊢ p ^ 2 ≤ 2 * p * p - (2 * p) ^ 2 / 4 -/ linarith

lemma bd0 {ι : Type*} [Fintype ι] [DecidableEq ι] (u : ι → ℝ) (V : ℝ) :
    Bd phi0 (fun i j => u i * u j) (V * ∑ i, u i ^ 2 - pp V ^ 3 / (48 * π)) := by
  have hπ := Real.pi_pos
  --> hπ : 0 < π
  by_cases! h : ∀ i, u i = 0
  --> h : ∀ (i : ι), u i = 0
  · exact ⟨fun a e => if a = e then 1 else 0, 0, by simp, by simp, by simp [h], by simp [h, phi0]; /-> ⊢ 0 ≤ pp V ^ 3 / (48 * π) -/ positivity⟩
  --> h : ∃ i, u i ≠ 0
  obtain ⟨i, hi⟩ := h
  --> i : ι;  hi : u i ≠ 0
  have hp : 0 < ∑ i, u i ^ 2 := Finset.sum_pos' (fun _ _ => sq_nonneg _) ⟨i, by simp, by positivity⟩
  refine ⟨fun a _ => u a / √(∑ i, u i ^ 2), fun e => if e = i then ∑ i, u i ^ 2 else 0, fun e => by positivity,
    fun e => by simp [div_pow, ← Finset.sum_div, hp.le, hp.ne'], fun a b => ?_, ?_⟩
  --> a b : ι
  --> ⊢ (fun i j => u i * u j) a b = ∑ e, (fun e => if e = i then ∑ i, u i ^ 2 else 0) e * ((fun a x => u a / √(∑ i, u i ^ 2)) a e * (fun a x => u a / √(∑ i, u i ^ 2)) b e)
  · simp [div_mul_div_comm, Real.mul_self_sqrt hp.le]; /-> ⊢ u a * u b = (∑ i, u i ^ 2) * (u a * u b / ∑ i, u i ^ 2) -/ field_simp
  --> ⊢ V * ∑ i, u i ^ 2 - pp V ^ 3 / (48 * π) ≤ ∑ e, phi0 ((fun e => if e = i then ∑ i, u i ^ 2 else 0) e)
  · generalize ∑ i, u i ^ 2 = p at *
    --> p : ℝ;  hp : 0 < p  ⊢ V * p - pp V ^ 3 / (48 * π) ≤ ∑ e, phi0 ((fun e => if e = i then p else 0) e)
    rw [Finset.sum_eq_single i (by simp +contextual [phi0]) (by simp)]
    --> ⊢ V * p - pp V ^ 3 / (48 * π) ≤ phi0 ((fun e => if e = i then p else 0) i)
    simp only [if_true, phi0]
    --> ⊢ V * p - pp V ^ 3 / (48 * π) ≤ 2 / 3 * p * √(16 * π * p)
    have k0 := Real.sqrt_nonneg (16 * π * p)
    --> k0 : 0 ≤ √(16 * π * p)
    have k2 := Real.sq_sqrt (x := 16 * π * p) (by positivity)
    --> k2 : √(16 * π * p) ^ 2 = 16 * π * p
    generalize √_ = k at *
    --> k : ℝ;  k0 : 0 ≤ k;  k2 : k ^ 2 = 16 * π * p  ⊢ V * p - pp V ^ 3 / (48 * π) ≤ 2 / 3 * p * k
    have : V * p ≤ pp V * p := by gcongr; /-> ⊢ V ≤ pp V -/ exact le_pp V
    grw [this]
    --> ⊢ pp V * p - pp V ^ 3 / (48 * π) ≤ 2 / 3 * p * k
    obtain rfl : p = k ^ 2 / (16 * π) := by rw [k2]; /-> ⊢ p = 16 * π * p / (16 * π) -/ field_simp
    --> ⊢ pp V * (k ^ 2 / (16 * π)) - pp V ^ 3 / (48 * π) ≤ 2 / 3 * (k ^ 2 / (16 * π)) * k
    have : 0 ≤ (pp V - k) ^ 2 * (pp V + 2 * k) := by positivity
    field_simp; /-> ⊢ pp V * (k ^ 2 * 48 - pp V ^ 2 * 16) * 3 ≤ k ^ 3 * 48 * 2 -/ linarith

def box (R : ℝ) : Set Space := {x | ∀ k, x k ∈ Icc (-R) R}

lemma box_compact (R : ℝ) : IsCompact (box R) := by
  have := (EuclideanSpace.equiv (Fin 3) ℝ).toHomeomorph.isCompact_preimage.2
    (isCompact_univ_pi fun _ => isCompact_Icc (a := -R) (b := R))
  --> this : IsCompact (⇑(EuclideanSpace.equiv (Fin 3) ℝ).toHomeomorph ⁻¹' univ.pi fun x => Icc (-R) R)
  convert! this using 1; ext x; simp only [box, mem_preimage, mem_univ_pi]; /-> x : Space  ⊢ x ∈ {x | ∀ (k : Fin 3), x.ofLp k ∈ Icc (-R) R} ↔ ∀ (i : Fin 3), (EuclideanSpace.equiv (Fin 3) ℝ).toHomeomorph x i ∈ Icc (-R) R -/ rfl

instance (R : ℝ) : CS (volume.restrict (box R)) := CS.restrict _ (box_compact R)

lemma mem_box {R : ℝ} {x : Space} (h : ‖x‖ ≤ R) : x ∈ box R := fun k =>
  abs_le.1 ((PiLp.norm_apply_le x k).trans h)

@[fun_prop] lemma pt_cont : Continuous fun p : ℝ × ℝ × ℝ => pt p.1 p.2.1 p.2.2 := by unfold pt; fun_prop

lemma int_box (R : ℝ) (f : Space → ℝ) (hf : Continuous f) :
    ∫ x in box R, f x = ∫ x in Icc (-R) R, ∫ y in Icc (-R) R, ∫ z in Icc (-R) R, f (pt x y z) := by
  rw [← int_mp (pt_mp.restrict_preimage (box_compact R).measurableSet) f]
  --> ⊢ ∫ (x : ℝ × ℝ × ℝ) in (fun p => pt p.1 p.2.1 p.2.2) ⁻¹' box R, f (pt x.1 x.2.1 x.2.2) ∂volume = …
  have : (fun p : ℝ × ℝ × ℝ => pt p.1 p.2.1 p.2.2) ⁻¹' box R = Icc (-R) R ×ˢ Icc (-R) R ×ˢ Icc (-R) R := by
    ext p; /-> p : ℝ × ℝ × ℝ  ⊢ p ∈ (fun p => pt p.1 p.2.1 p.2.2) ⁻¹' box R ↔ p ∈ Icc (-R) R ×ˢ Icc (-R) R ×ˢ Icc (-R) R -/ simp [box, Fin.forall_fin_succ, -Icc_prod_Icc]
  rw [this, Measure.volume_eq_prod, ← Measure.prod_restrict, Measure.volume_eq_prod, ← Measure.prod_restrict,
    integral_prod _ cint]
  --> ⊢ ∫ (x : ℝ) in Icc (-R) R, ∫ (y : ℝ × ℝ), f (pt (x, y).1 (x, y).2.1 (x, y).2.2) ∂(volume.restrict (Icc (-R) R)).prod (volume.restrict (Icc (-R) R)) = …
  congr 1; ext x; /-> x : ℝ  ⊢ … = ∫ (y : ℝ) (z : ℝ) in Icc (-R) R, f (pt x y z) -/ rw [integral_prod _ cint]

/-- The Lieb-Thirring inequality with the semiclassical constant, for orthogonal functions. -/
lemma lt_box {ι : Type*} [Fintype ι] [DecidableEq ι] (u : ι → Space → ℝ) (hu : ∀ i, ContDiff ℝ 1 (u i))
    {R : ℝ} (hR : 0 ≤ R) (h0 : ∀ i x, R ≤ ‖x‖ → u i x = 0) (V : Space → ℝ) (hV : Continuous V)
    (n : ι → ℝ) (hn : ∀ i, 0 ≤ n i) (hG : ∀ i j, ∫ x in box R, u i x * u j x = if i = j then n i else 0) :
    ∫ x in box R, V x * ∑ i, u i x ^ 2 - pp (V x) ^ 3 / (48 * π) - ∑ i, gr (u i) x ≤ ∑ i, n i ^ 3 / 12 := by
  have c := fun i => (hu i).continuous
  --> c : ∀ (i : ι), Continuous (u i)
  have z : ∀ k i (x : Space), R ≤ |x k| → u i x = 0 := fun k i x h => h0 i x (h.trans (PiLp.norm_apply_le x k))
  have d : ∀ k (t : ℝ), HasDerivAt (fun t : ℝ => t • ee k) (ee k) t := fun k t => by
    --> k : Fin 3;  t : ℝ  ⊢ HasDerivAt (fun t => t • ee k) (ee k) t
    simpa using (hasDerivAt_id t).smul_const (ee k)
  let m := volume.restrict (Icc (-R) R)
  have h1 := fun x y => lift (R := R) (Measure.dirac (0 : ℝ)) (u := fun i z _ => u i (pt x y z))
    (u' := fun i z _ => dd (ee 2) (u i) (pt x y z))
    (r := fun z => V (pt x y z) * ∑ i, u i (pt x y z) ^ 2 - pp (V (pt x y z)) ^ 3 / (48 * π)) lifts0
    ⟨hR, by fun_prop, by fun_prop, fun i t _ => dd_path (hu i) ((d 2 t).const_add _),
      fun i _ => z 2 _ _ (by simp [le_abs_self]), fun i _ => z 2 _ _ (by simp [le_abs_self])⟩
    (fun z => by simpa using bd0 _ _) (by fun_prop)
  --> h1 : ∀ (x y : ℝ), Bd phi1 (fun i j => ∫ (x_1 : ℝ) in Icc (-R) R, ∫ (y_1 : ℝ), u i (pt x y x_1) * u j (pt x y x_1) ∂Measure.dirac 0) (∫ (x_1 : ℝ) in Icc (-R) R, V (pt x y x_1) * ∑ i, u i (pt x y x_1) ^ 2 - pp (V (pt x y x_1)) ^ 3 / (48 * π) - ∫ (y_1 : ℝ), ∑ i, dd (ee 2) (u i) (pt x y x_1) ^ 2 ∂Measure.dirac 0)
  simp only [integral_dirac] at h1
  --> h1 : ∀ (x y : ℝ), Bd phi1 (fun i j => ∫ (x_1 : ℝ) in Icc (-R) R, u i (pt x y x_1) * u j (pt x y x_1)) (∫ (x_1 : ℝ) in Icc (-R) R, … - …)
  have h2 := fun x => lift (R := R) m (u := fun i y z => u i (pt x y z))
    (u' := fun i y z => dd (ee 1) (u i) (pt x y z)) lifts1
    ⟨hR, by fun_prop, by fun_prop, fun i t _ => dd_path (hu i) (((d 1 t).const_add _).add_const _),
      fun i _ => z 1 _ _ (by simp [le_abs_self]), fun i _ => z 1 _ _ (by simp [le_abs_self])⟩ (h1 x) (by fun_prop)
  --> h2 : ∀ (x : ℝ), Bd (fun x => x ^ 2) (fun i j => ∫ (x_1 : ℝ) in Icc (-R) R, ∫ (y : ℝ), u i (pt x x_1 y) * u j (pt x x_1 y) ∂m) (∫ (x_1 : ℝ) in Icc (-R) R, (∫ (x_2 : ℝ) in Icc (-R) R, V (pt x x_1 x_2) * ∑ i, u i (pt x x_1 x_2) ^ 2 - pp (V (pt x x_1 x_2)) ^ 3 / (48 * π) - ∑ i, dd (ee 2) (u i) (pt x x_1 x_2) ^ 2) - ∫ (y : ℝ), ∑ i, dd (ee 1) (u i) (pt x x_1 y) ^ 2 ∂m)
  have e : ∀ f : ℝ × ℝ → ℝ, Continuous f → ∫ p, f p ∂m.prod m = ∫ y, ∫ z, f (y, z) ∂m ∂m :=
    fun f hf => integral_prod _ cint
  have h3 := fun r hr hB => lift_orth (R := R) (r := r) (m.prod m) (u := fun i x p => u i (pt x p.1 p.2))
    (u' := fun i x p => dd (ee 0) (u i) (pt x p.1 p.2)) lifts2
    ⟨hR, by fun_prop, by fun_prop, fun i t _ => dd_path (hu i) (((d 0 t).add_const _).add_const _),
      fun i _ => z 0 _ _ (by simp [le_abs_self]), fun i _ => z 0 _ _ (by simp [le_abs_self])⟩ hr hB n hn
  --> h3 : ∀ (r : ℝ → ℝ), Continuous r → (∀ (x : ℝ), Bd (fun x => x ^ 2) (fun i j => ∫ (y : ℝ × ℝ), u i (pt x y.1 y.2) * u j (pt x y.1 y.2) ∂m.prod m) (r x)) → (∀ (i j : ι), ∫ (x : ℝ) in Icc (-R) R, ∫ (y : ℝ × ℝ), u i (pt x y.1 y.2) * u j (pt x y.1 y.2) ∂m.prod m = if i = j then n i else 0) → ∫ (x : ℝ) in Icc (-R) R, r x - ∫ (y : ℝ × ℝ), ∑ i, dd (ee 0) (u i) (pt x y.1 y.2) ^ 2 ∂m.prod m ≤ ∑ i, n i ^ 3 / 12
  simp (disch := fun_prop) only [e] at h3
  --> h3 : ∀ (r : ℝ → ℝ), Continuous r → (∀ (x : ℝ), Bd (fun x => x ^ 2) (fun i j => ∫ (y : ℝ), ∫ (z : ℝ), u i (pt x y z) * u j (pt x y z) ∂m ∂m) (r x)) → (∀ (i j : ι), ∫ (x : ℝ) in Icc (-R) R, ∫ (y : ℝ), ∫ (z : ℝ), u i (pt x y z) * u j (pt x y z) ∂m ∂m = if i = j then n i else 0) → ∫ (x : ℝ) in Icc (-R) R, r x - ∫ (y : ℝ), ∫ (z : ℝ), ∑ x_1, dd (ee 0) (u x_1) (pt x y z) ^ 2 ∂m ∂m ≤ ∑ i, n i ^ 3 / 12
  refine le_trans (le_of_eq ?_) (h3 _ (by fun_prop) h2 fun i j => by rw [← hG, int_box _ _ (by fun_prop)])
  --> ⊢ … = ∫ (x : ℝ) in Icc (-R) R, (∫ (x_1 : ℝ) in Icc (-R) R, (∫ (x_2 : ℝ) in Icc (-R) R, V (pt x x_1 x_2) * ∑ i, u i (pt x x_1 x_2) ^ 2 - pp (V (pt x x_1 x_2)) ^ 3 / (48 * π) - ∑ i, dd (ee 2) (u i) (pt x x_1 x_2) ^ 2) - ∫ (y : ℝ), ∑ i, dd (ee 1) (u i) (pt x x_1 y) ^ 2 ∂m) - ∫ (y : ℝ), ∫ (z : ℝ), ∑ x_1, dd (ee 0) (u x_1) (pt x y z) ^ 2 ∂m ∂m
  rw [int_box _ _ (by fun_prop)]
  --> ⊢ ∫ (x : ℝ) (y : ℝ) (z : ℝ) in Icc (-R) R, V (pt x y z) * ∑ i, u i (pt x y z) ^ 2 - pp (V (pt x y z)) ^ 3 / (48 * π) - ∑ i, gr (u i) (pt x y z) = …
  simp only [gr, Fin.sum_univ_three, Finset.sum_add_distrib, m]
  simp (disch := fun_prop) only [cadd, csub]; ring

end
end

section
/-! # Traces of convex functions of a Schrödinger operator -/
open MeasureTheory Set Filter Topology
open scoped Real
noncomputable section

def Test (f : Space → ℝ) : Prop := ContDiff ℝ 1 f ∧ HasCompactSupport f

lemma Test.int {f : Space → ℝ} (h : Test f) {g : Space → ℝ} (hg : Continuous g := by fun_prop) :
    Integrable fun x => g x * f x := (hg.mul h.1.continuous).integrable_of_hasCompactSupport h.2.mul_left

lemma Test.int2 {f : Space → ℝ} (h : Test f) {g : Space → ℝ} (hg : Continuous g := by fun_prop) :
    Integrable fun x => g x * f x ^ 2 := by
  simpa only [sq, mul_assoc] using h.int (g := fun x => g x * f x) (hg.mul h.1.continuous)

lemma Test.intg {f : Space → ℝ} (h : Test f) : Integrable (gr f) := int_of h.2 (fun _ => gr_out) (gr_cont h.1)

/-- The quadratic form of `V + α Δ / 2`. -/
def Qf (α : ℝ) (V f : Space → ℝ) : ℝ := (∫ x, V x * f x ^ 2) - α / 2 * ∫ x, gr f x

lemma Qf_mono {α : ℝ} {V V' f : Space → ℝ} (hf : Test f) (hV : Continuous V) (hV' : Continuous V')
    (h : ∀ x, V x ≤ V' x) : Qf α V f ≤ Qf α V' f :=
  sub_le_sub_right (integral_mono (hf.int2 hV) (hf.int2 hV') fun x => by dsimp only; gcongr; exact h x) _

lemma gr_smul {f : Space → ℝ} (hf : ContDiff ℝ 1 f) (c : ℝ) (x : Space) :
    gr (fun x => c * f x) x = c ^ 2 * gr f x := by
  unfold gr; dsimp'; /-> ⊢ ∑ x_1, (c * dd (ee x_1) f x) ^ 2 = c ^ 2 * ∑ k, dd (ee k) f x ^ 2 -/ simp only [mul_pow, Finset.mul_sum]

/-- The semiclassical constant. -/
def LL : ℝ := √2 / (32 * π)
lemma LL_pos : 0 < LL := by unfold LL; /-> ⊢ 0 < √2 / (32 * π) -/ positivity

lemma sqrt_tangent (e : ℝ) {k : ℝ} (hk : 0 ≤ k) : 3 / 2 * k * e - k ^ 3 / 2 ≤ √e ^ 3 := by
  have : e ≤ √e ^ 2 := by rw [Real.sq_sqrt']; /-> ⊢ e ≤ max e 0 -/ exact le_max_left _ _
  have h : 0 ≤ (√e - k) ^ 2 * (2 * √e + k) := by positivity
  nlinarith

lemma sqrt_cube (e : ℝ) : √e ^ 3 = √e * e := by
  rcases le_total 0 e with h | h
  --> h : 0 ≤ e
  · rw [pow_succ', Real.sq_sqrt h]
  --> h : e ≤ 0
  · simp [Real.sqrt_eq_zero_of_nonpos h]

/-- The Lieb-Thirring inequality. -/
theorem lieb_thirring {ι : Type*} [Fintype ι] [DecidableEq ι] (u : ι → Space → ℝ) (hu : ∀ i, Test (u i))
    (hG : ∀ i j, ∫ x, u i x * u j x = if i = j then 1 else 0) {s : ℝ} (hs : 0 < s) {V : Space → ℝ}
    (hV : Continuous V) (hi : Integrable fun x => pp (V x) ^ 3) :
    ∑ i, √(Qf (s ^ 2) V (u i)) ^ 3 ≤ LL / s ^ 3 * ∫ x, pp (V x) ^ 3 := by
  have hπ := Real.pi_pos
  --> hπ : 0 < π
  have c1 := fun i => (hu i).1
  --> c1 : ∀ (i : ι), ContDiff ℝ 1 (u i)
  have c := fun i => (c1 i).continuous
  --> c : ∀ (i : ι), Continuous (u i)
  obtain ⟨R, hR, hb⟩ := (isCompact_iUnion fun i => (hu i).2).isBounded.subset_ball_lt 0 0
  --> R : ℝ;  hR : 0 < R;  hb : ⋃ i, tsupport (u i) ⊆ Metric.ball 0 R
  have out : ∀ i x, R ≤ ‖x‖ → x ∉ tsupport (u i) := fun i x h h' =>
    h.not_gt (by simpa using hb (mem_iUnion.2 ⟨i, h'⟩))
  have out' : ∀ i, ∀ x ∉ box R, x ∉ tsupport (u i) := fun i x h => out i x (le_of_not_ge fun h' => h (mem_box h'))
  have z := fun i x h => image_eq_zero_of_notMem_tsupport (out' i x h)
  --> z : ∀ (i : ι), ∀ x ∉ box R, u i x = 0
  obtain ⟨b, b0, rfl⟩ : ∃ b : ℝ, 0 < b ∧ s = √2 / b := ⟨√2 / s, by positivity, by field_simp⟩
  --> ⊢ ∑ i, √(Qf ((√2 / b) ^ 2) V (u i)) ^ 3 ≤ LL / (√2 / b) ^ 3 * ∫ (x : Space), pp (V x) ^ 3
  set e := fun i => Qf ((√2 / b) ^ 2) V (u i) with he
  have n0 : ∀ i, 0 ≤ 2 * b * √(e i) := fun i => by positivity
  have := lt_box (fun i x => √(2 * b * √(e i)) * u i x) (by fun_prop) hR.le
    (fun i x h => by simp [image_eq_zero_of_notMem_tsupport (out i x h)]) (fun x => b ^ 2 * V x) (by fun_prop) _ n0
    (fun i j => by
      --> i j : ι
      --> ⊢ ∫ (x : Space) in box R, √(2 * b * √(e i)) * u i x * (√(2 * b * √(e j)) * u j x) = if i = j then 2 * b * √(e i) else 0
      rw [setIntegral_eq_integral_of_forall_compl_eq_zero fun x h => by simp [z _ x h]]
      --> ⊢ ∫ (x : Space), √(2 * b * √(e i)) * u i x * (√(2 * b * √(e j)) * u j x) = if i = j then 2 * b * √(e i) else 0
      simp only [mul_mul_mul_comm _ (u i _), integral_const_mul, hG]
      --> ⊢ (√(2 * b * √(e i)) * √(2 * b * √(e j)) * if i = j then 1 else 0) = if i = j then 2 * b * √(e i) else 0
      split_ifs with h
      --> h : i = j  ⊢ √(2 * b * √(e i)) * √(2 * b * √(e j)) * 1 = 2 * b * √(e i)
      · rw [← h, Real.mul_self_sqrt (n0 i), mul_one]
      --> h : ¬i = j  ⊢ √(2 * b * √(e i)) * √(2 * b * √(e j)) * 0 = 0
      · simp)
  --> this : ∫ (x : Space) in box R, b ^ 2 * V x * ∑ i, (√(2 * b * √(e i)) * u i x) ^ 2 - pp (b ^ 2 * V x) ^ 3 / (48 * π) - ∑ i, gr (fun x => √(2 * b * √(e i)) * u i x) x ≤ ∑ i, (2 * b * √(e i)) ^ 3 / 12
  have p : ∀ v, pp (b ^ 2 * v) = b ^ 2 * pp v := fun v => by
    --> v : ℝ  ⊢ pp (b ^ 2 * v) = b ^ 2 * pp v
    unfold pp; /-> ⊢ max (b ^ 2 * v) 0 = b ^ 2 * max v 0 -/ rw [mul_max_of_nonneg _ _ (sq_nonneg b), mul_zero]
  simp only [gr_smul (c1 _), p, mul_pow, Real.sq_sqrt (n0 _), Finset.mul_sum, mul_mul_mul_comm _ (V _)] at this
  --> this : ∫ (x : Space) in box R, ∑ x_1, b ^ 2 * (2 * b * √(e x_1)) * (V x * u x_1 x ^ 2) - (b ^ 2) ^ 3 * pp (V x) ^ 3 / (48 * π) - ∑ x_1, 2 * b * √(e x_1) * gr (u x_1) x ≤ ∑ x, 2 ^ 3 * b ^ 3 * √(e x) ^ 3 / 12
  lin at this
  --> this : (∑ x, b ^ 2 * (2 * b * √(e x)) * ∫ (a : Space) in box R, V a * u x a ^ 2) - ((b ^ 2) ^ 3 * ∫ (a : Space) in box R, pp (V a) ^ 3) / (48 * π) - ∑ x, 2 * b * √(e x) * ∫ (a : Space) in box R, gr (u x) a ≤ …
  have i1 : ∀ i, ∫ x in box R, V x * u i x ^ 2 = ∫ x, V x * u i x ^ 2 := fun i =>
    setIntegral_eq_integral_of_forall_compl_eq_zero fun x h => by simp [z _ x h]
  have i2 : ∀ i, ∫ x in box R, gr (u i) x = ∫ x, gr (u i) x := fun i =>
    setIntegral_eq_integral_of_forall_compl_eq_zero fun x h => gr_out (out' i x h)
  have i3 := setIntegral_le_integral (s := box R) hi (.of_forall fun x => by simp only [Pi.zero_apply]; /-> x : Space  ⊢ 0 ≤ pp (V x) ^ 3 -/ positivity)
  --> i3 : ∫ (x : Space) in box R, pp (V x) ^ 3 ≤ ∫ (x : Space), pp (V x) ^ 3
  have k : ∑ i, 4 / 3 * b ^ 3 * √(e i) ^ 3 = ∑ i, (b ^ 2 * (2 * b * √(e i)) * (∫ x, V x * u i x ^ 2) -
      2 * b * √(e i) * (∫ x, gr (u i) x) - 2 ^ 3 * b ^ 3 * √(e i) ^ 3 / 12) := by
    congr! 1 with i
    --> i : ι;  a✝ : i ∈ Finset.univ  ⊢ 4 / 3 * b ^ 3 * √(e i) ^ 3 = … - 2 ^ 3 * b ^ 3 * √(e i) ^ 3 / 12
    have : ∫ x, V x * u i x ^ 2 = e i + (∫ x, gr (u i) x) / b ^ 2 := by simp [e, Qf, div_pow]; field_simp; /-> ⊢ (∫ (x : Space), V x * u i x ^ 2) * b ^ 2 = ((∫ (x : Space), V x * u i x ^ 2) * b ^ 2 - ∫ (x : Space), gr (u i) x) + ∫ (x : Space), gr (u i) x -/ ring
    rw [this, sqrt_cube]; field_simp; /-> ⊢ 4 * b ^ 2 * √(e i) * e i * 12 = 3 * √(e i) * 2 * (((b ^ 2 * e i + ∫ (x : Space), gr (u i) x) - ∫ (x : Space), gr (u i) x) * 12 - b ^ 2 * e i * 2 ^ 2) -/ ring
  simp only [i1, i2] at this
  --> this : (∑ x, b ^ 2 * (2 * b * √(e x)) * ∫ (x_1 : Space), V x_1 * u x x_1 ^ 2) - … - ∑ x, 2 * b * √(e x) * ∫ (a : Space), gr (u x) a ≤ …
  rw [← Finset.mul_sum, Finset.sum_sub_distrib, Finset.sum_sub_distrib] at k
  --> k : 4 / 3 * b ^ 3 * ∑ i, √(e i) ^ 3 = ((∑ x, b ^ 2 * (2 * b * √(e x)) * ∫ (x_1 : Space), V x_1 * u x x_1 ^ 2) - ∑ x, 2 * b * √(e x) * ∫ (x_1 : Space), gr (u x) x_1) - ∑ x, 2 ^ 3 * b ^ 3 * √(e x) ^ 3 / 12
  have l : LL / (√2 / b) ^ 3 = b ^ 3 / (64 * π) := by rw [LL, div_pow, sqrt_cube]; field_simp; /-> ⊢ 64 = 32 * 2 -/ ring
  rw [l]; grw [← i3]
  --> ⊢ ∑ i, √(Qf ((√2 / b) ^ 2) V (u i)) ^ 3 ≤ b ^ 3 / (64 * π) * ∫ (x : Space) in box R, pp (V x) ^ 3
  refine le_of_mul_le_mul_left (a := 4 / 3 * b ^ 3) ?_ (by positivity)
  --> ⊢ 4 / 3 * b ^ 3 * … ≤ 4 / 3 * b ^ 3 * (b ^ 3 / (64 * π) * …)
  calc _ ≤ (b ^ 2) ^ 3 * (∫ x in box R, pp (V x) ^ 3) / (48 * π) := by linarith
    _ = _ := by field_simp; /-> ⊢ (∫ (x : Space) in box R, pp (V x) ^ 3) * 3 * 64 = (∫ (x : Space) in box R, pp (V x) ^ 3) * 48 * 4 -/ ring

def testSub : Submodule ℝ (Space → ℝ) where
  carrier := {f | Test f}
  add_mem' h g := ⟨h.1.add g.1, h.2.add g.2⟩
  zero_mem' := ⟨contDiff_const, HasCompactSupport.zero⟩
  smul_mem' c _ h := ⟨h.1.const_smul c, h.2.mul_left⟩

def TT : Type := testSub
instance : AddCommGroup TT := inferInstanceAs (AddCommGroup testSub)
instance : Module ℝ TT := inferInstanceAs (Module ℝ testSub)
def TT.f (u : TT) : Space → ℝ := Subtype.val (p := (· ∈ testSub)) u
lemma TT.t (u : TT) : Test u.f := Subtype.property (p := (· ∈ testSub)) u
@[fun_prop] lemma TT.c1 (u : TT) : ContDiff ℝ 1 u.f := u.t.1
@[fun_prop] lemma TT.c0 (u : TT) : Continuous u.f := u.t.1.continuous
lemma TT.add (u w : TT) : (u + w).f = fun x => u.f x + w.f x := rfl
lemma TT.smul (c : ℝ) (u : TT) : (c • u).f = fun x => c * u.f x := rfl

@[reducible] def TT.core : InnerProductSpace.Core ℝ TT where
  inner u w := ∫ x, u.f x * w.f x
  conj_inner_symm u w := by simp [mul_comm]
  re_inner_nonneg u := integral_nonneg fun x => mul_self_nonneg _
  add_left u v w := by simp only [TT.add, add_mul]; /-> ⊢ ∫ (x : Space), u.f x * w.f x + v.f x * w.f x = (∫ (x : Space), u.f x * w.f x) + ∫ (x : Space), v.f x * w.f x -/ exact integral_add w.t.int w.t.int
  smul_left u w c := by simp [TT.smul, mul_assoc, integral_const_mul]
  definite u h := by
    --> ⊢ u = 0
    have := (integral_eq_zero_iff_of_nonneg (fun x => mul_self_nonneg (u.f x)) u.t.int).1 h
    --> this : (fun x => u.f x * u.f x) =ᵐ[volume] 0
    have := (Continuous.ae_eq_iff_eq volume (by fun_prop) continuous_zero).1 this
    --> this : (fun x => u.f x * u.f x) = 0
    exact Subtype.ext (funext fun x => mul_self_eq_zero.1 (congrFun this x))

instance : NormedAddCommGroup TT := TT.core.toNormedAddCommGroup
instance : InnerProductSpace ℝ TT := .ofCore TT.core.toCore

/-- A symmetric bilinear form from a function. -/
def symForm {W : Type*} [AddCommGroup W] [Module ℝ W] (B : W → W → ℝ) (h : ∀ f g, B f g = B g f)
    (h1 : ∀ f f' g, B (f + f') g = B f g + B f' g) (h2 : ∀ (c : ℝ) f g, B (c • f) g = c * B f g) :
    W →ₗ[ℝ] W →ₗ[ℝ] ℝ :=
  LinearMap.mk₂ ℝ B h1 h2 (fun f g g' => by simp only [h f, h1]) fun c f g => by simp [h f, h2]

lemma TT.form (α : ℝ) {V : Space → ℝ} (hV : Continuous V) :
    ∃ B : TT →ₗ[ℝ] TT →ₗ[ℝ] ℝ, (∀ f g, B f g = B g f) ∧ ∀ u, B u u = Qf α V u.f := by
  have i : ∀ u w : TT, Integrable fun x => ∑ k, dd (ee k) u.f x * dd (ee k) w.f x := fun u w =>
    int_of u.t.2 (fun x h => by simp [dd_out h])
  let B (u w : TT) := (∫ x, V x * u.f x * w.f x) - α / 2 * ∫ x, ∑ k, dd (ee k) u.f x * dd (ee k) w.f x
  have s : ∀ f g, B f g = B g f := fun f g => by simp only [B, mul_right_comm (V _) (f.f _), mul_comm (dd _ f.f _)]
  refine ⟨symForm B s (fun f f' g => ?_) fun c f g => ?_, s, fun u => by simp [symForm, B, Qf, gr, sq, mul_assoc]⟩
  --> f f' g : TT  ⊢ B (f + f') g = B f g + B f' g
  · simp only [B, TT.add]; dsimp'
    --> ⊢ (∫ (x : Space), V x * (f.f x + f'.f x) * g.f x) - α / 2 * ∫ (x : Space), ∑ x_1, (dd (ee x_1) f.f x + dd (ee x_1) f'.f x) * dd (ee x_1) g.f x = ((∫ (x : Space), V x * f.f x * g.f x) - α / 2 * ∫ (x : Space), ∑ k, dd (ee k) f.f x * dd (ee k) g.f x) + ((∫ (x : Space), V x * f'.f x * g.f x) - α / 2 * ∫ (x : Space), ∑ k, dd (ee k) f'.f x * dd (ee k) g.f x)
    simp only [mul_add, add_mul, Finset.sum_add_distrib]
    --> ⊢ (∫ (x : Space), V x * f.f x * g.f x + V x * f'.f x * g.f x) - α / 2 * ∫ (x : Space), ∑ x_1, dd (ee x_1) f.f x * dd (ee x_1) g.f x + ∑ x_1, dd (ee x_1) f'.f x * dd (ee x_1) g.f x = …
    rw [integral_add g.t.int g.t.int, integral_add (i _ _) (i _ _)]; /-> ⊢ ((∫ (a : Space), V a * f.f a * g.f a) + ∫ (a : Space), V a * f'.f a * g.f a) - α / 2 * (∫ (a : Space), ∑ k, dd (ee k) f.f a * dd (ee k) g.f a ∂volume + ∫ (a : Space), ∑ k, dd (ee k) f'.f a * dd (ee k) g.f a ∂volume) = … -/ ring
  --> c : ℝ;  f g : TT  ⊢ B (c • f) g = c * B f g
  · simp only [B, TT.smul]; dsimp'
    --> ⊢ (∫ (x : Space), V x * (c * f.f x) * g.f x) - α / 2 * ∫ (x : Space), ∑ x_1, c * dd (ee x_1) f.f x * dd (ee x_1) g.f x = c * ((∫ (x : Space), V x * f.f x * g.f x) - α / 2 * ∫ (x : Space), ∑ k, dd (ee k) f.f x * dd (ee k) g.f x)
    simp only [mul_left_comm _ c, mul_assoc, ← Finset.mul_sum, integral_const_mul]; /-> ⊢ (c * ∫ (a : Space), V a * (f.f a * g.f a)) - c * (α / 2 * ∫ (a : Space), ∑ i, dd (ee i) f.f a * dd (ee i) g.f a) = c * ((∫ (a : Space), V a * (f.f a * g.f a)) - …) -/ ring

lemma diag_expand {W ι : Type*} [Fintype ι] [NormedAddCommGroup W] [InnerProductSpace ℝ W]
    (B : W →ₗ[ℝ] W →ₗ[ℝ] ℝ) (b : OrthonormalBasis ι ℝ W) (e : ι → ℝ)
    (h : ∀ a w, B (b a) w = e a * inner ℝ (b a) w) (w : W) : B w w = ∑ a, e a * inner ℝ (b a) w ^ 2 := by
  conv_lhs => enter [1]; rw [← b.sum_repr' w]
  --> ⊢ (B (∑ i, inner ℝ (b i) w • b i)) w = ∑ a, e a * inner ℝ (b a) w ^ 2
  simp [h, sq, mul_left_comm]

/-- Occupation numbers at most one. -/
def Bessel {ι : Type} [Fintype ι] (f : ι → Space → ℝ) : Prop :=
  (∀ a, Test (f a)) ∧ ∀ g, Test g → ∑ a, (∫ x, g x * f a x) ^ 2 ≤ ∫ x, g x ^ 2

/-- The numbers `e` are the Ritz values of a space that contains the family `f`. -/
def Ritz {ι : Type} [Fintype ι] (α : ℝ) (V : Space → ℝ) {n : ℕ} (e : Fin n → ℝ) (f : ι → Space → ℝ) : Prop :=
  ∀ (t c : ι → ℝ) (G : ℝ → ℝ), (∀ x, 0 ≤ G x) → (∀ a x, t a * x - c a ≤ G x) →
    ∑ a, (t a * Qf α V (f a) - c a * ∫ x, f a x ^ 2) ≤ ∑ b, G (e b)

lemma ritz {ι κ : Type} [Fintype ι] [Fintype κ] {f : ι → Space → ℝ} {g : κ → Space → ℝ} (hf : Bessel f)
    (hg : Bessel g) {s : ℝ} (hs : 0 < s) {V : Space → ℝ} (hV : Continuous V) :
    ∃ (n : ℕ) (e : Fin n → ℝ), Ritz (s ^ 2) V e f ∧ Ritz (s ^ 2) V e g ∧ (∀ M, (∀ x, V x ≤ M) → ∀ b, e b ≤ M) ∧
      ∀ a, Integrable (fun x => pp (V x - a) ^ 3) → ∑ b, √(e b - a) ^ 3 ≤ LL / s ^ 3 * ∫ x, pp (V x - a) ^ 3 := by
  obtain ⟨B, B1, B2⟩ := TT.form (s ^ 2) hV
  --> B : TT →ₗ[ℝ] TT →ₗ[ℝ] ℝ;  B1 : ∀ (f g : TT), (B f) g = (B g) f
  --> B2 : ∀ (u : TT), (B u) u = Qf (s ^ 2) V u.f
  let F : ι ⊕ κ → TT := Sum.elim (fun a => (⟨f a, hf.1 a⟩ : testSub)) fun a => (⟨g a, hg.1 a⟩ : testSub)
  let S := Submodule.span ℝ (range F)
  have : FiniteDimensional ℝ S := FiniteDimensional.span_of_finite ℝ (finite_range F)
  obtain ⟨b, e, h⟩ := diag_form (W := S) (B.compl₁₂ S.subtype S.subtype) fun _ _ => B1 _ _
  --> b : OrthonormalBasis (Fin (Module.finrank ℝ ↥S)) ℝ ↥S;  e : Fin (Module.finrank ℝ ↥S) → ℝ
  --> h : ∀ (a : Fin (Module.finrank ℝ ↥S)) (w : ↥S), ((B.compl₁₂ S.subtype S.subtype) (b a)) w = e a * inner ℝ (b a) w
  have on : ∀ i j, ∫ x, (b i).1.f x * (b j).1.f x = if i = j then 1 else 0 := orthonormal_iff_ite.1 b.orthonormal
  have on' : ∀ i, ∫ x, (b i).1.f x ^ 2 = 1 := by simp [sq, on]
  have he : ∀ i, e i = Qf (s ^ 2) V (b i).1.f := fun i => by
    --> i : Fin (Module.finrank ℝ ↥S)  ⊢ e i = Qf (s ^ 2) V (↑(b i)).f
    have := h i (b i)
    --> this : ((B.compl₁₂ S.subtype S.subtype) (b i)) (b i) = e i * inner ℝ (b i) (b i)
    rw [orthonormal_iff_ite.1 b.orthonormal, if_pos rfl, mul_one] at this
    --> this : ((B.compl₁₂ S.subtype S.subtype) (b i)) (b i) = e i
    rw [← B2]; /-> ⊢ e i = (B ↑(b i)) ↑(b i) -/ exact this.symm
  have key : ∀ {ι : Type} [Fintype ι] (f : ι → S), Bessel (fun a => (f a).1.f) → Ritz (s ^ 2) V e fun a => (f a).1.f := by
    intro ι _ f hf t c G G0 hG
    --> f✝ : ι✝ → Space → ℝ;  hf✝ : Bessel f✝;  F : ι✝ ⊕ κ → TT;  f : ι → ↥S;  hf : Bessel fun a => (↑(f a)).f
    --> t c : ι → ℝ;  G : ℝ → ℝ;  G0 : ∀ (x : ℝ), 0 ≤ G x;  hG : ∀ (a : ι) (x : ℝ), t a * x - c a ≤ G x
    --> ⊢ ∑ a, (t a * Qf (s ^ 2) V ((fun a => (↑(f a)).f) a) - c a * ∫ (x : Space), (fun a => (↑(f a)).f) a x ^ 2) ≤ ∑ b, G (e b)
    calc _ = ∑ a, ∑ i, (t a * e i - c a) * inner ℝ (b i) (f a) ^ 2 := by
          congr! 1 with a
          --> a : ι;  a✝ : a ∈ Finset.univ
          --> ⊢ t a * Qf (s ^ 2) V ((fun a => (↑(f a)).f) a) - c a * ∫ (x : Space), (fun a => (↑(f a)).f) a x ^ 2 = ∑ i, (t a * e i - c a) * inner ℝ (b i) (f a) ^ 2
          simp only [sub_mul, Finset.sum_sub_distrib, mul_assoc, ← Finset.mul_sum]
          --> ⊢ t a * Qf (s ^ 2) V (↑(f a)).f - c a * ∫ (x : Space), (↑(f a)).f x ^ 2 = t a * ∑ i, e i * inner ℝ (b i) (f a) ^ 2 - c a * ∑ i, inner ℝ (b i) (f a) ^ 2
          rw [← diag_expand _ b e h, b.sum_sq_inner_right, ← real_inner_self_eq_norm_sq, ← B2]
          --> ⊢ t a * (B ↑(f a)) ↑(f a) - … = t a * ((B.compl₁₂ S.subtype S.subtype) (f a)) (f a) - c a * inner ℝ (f a) (f a)
          simp only [sq]; /-> ⊢ t a * (B ↑(f a)) ↑(f a) - c a * ∫ (x : Space), (↑(f a)).f x * (↑(f a)).f x = … -/ rfl
      _ ≤ ∑ a, ∑ i, G (e i) * inner ℝ (b i) (f a) ^ 2 := by gcongr; /-> a : ι;  a✝¹ : a ∈ Finset.univ;  i : Fin (Module.finrank ℝ ↥S);  a✝ : i ∈ Finset.univ  ⊢ t a * e i - c a ≤ G (e i) -/ apply hG
      _ ≤ _ := by
          rw [Finset.sum_comm]; gcongr with i
          --> i : Fin (Module.finrank ℝ ↥S);  a✝ : i ∈ Finset.univ
          --> ⊢ ∑ x, G (e i) * inner ℝ (b i) (f x) ^ 2 ≤ G (e i)
          rw [← Finset.mul_sum]
          --> ⊢ G (e i) * ∑ i_1, inner ℝ (b i) (f i_1) ^ 2 ≤ G (e i)
          exact mul_le_of_le_one_right (G0 _) ((hf.2 _ (b i).1.t).trans (on' i).le)
  refine ⟨_, e, key (fun a => ⟨F (.inl a), Submodule.subset_span ⟨_, rfl⟩⟩) hf,
    key (fun a => ⟨F (.inr a), Submodule.subset_span ⟨_, rfl⟩⟩) hg, fun M hM i => ?_, fun a ha => ?_⟩
  --> M : ℝ;  hM : ∀ (x : Space), V x ≤ M;  i : Fin (Module.finrank ℝ ↥S)  ⊢ e i ≤ M
  · grw [he, Qf_mono (b i).1.t hV continuous_const hM, Qf, integral_const_mul, on', mul_one]
    --> ⊢ M - s ^ 2 / 2 * ∫ (x : Space), gr (↑(b i)).f x ≤ M
    exact sub_le_self _ (mul_nonneg (by positivity) (integral_nonneg (gr_nn _)))
  --> a : ℝ;  ha : Integrable (fun x => pp (V x - a) ^ 3) volume
  · refine le_trans (le_of_eq ?_) (lieb_thirring _ (fun i => (b i).1.t) on hs (by fun_prop) ha)
    --> ⊢ ∑ b, √(e b - a) ^ 3 = ∑ i, √(Qf (s ^ 2) (fun x => V x - a) (↑(b i)).f) ^ 3
    congr! 3 with i
    --> i : Fin (Module.finrank ℝ ↥S);  a✝ : i ∈ Finset.univ
    --> ⊢ e i - a = Qf (s ^ 2) (fun x => V x - a) (↑(b i)).f
    simp only [he, Qf, sub_mul]
    --> ⊢ ((∫ (x : Space), V x * (↑(b i)).f x ^ 2) - s ^ 2 / 2 * ∫ (x : Space), gr (↑(b i)).f x) - a = (∫ (x : Space), V x * (↑(b i)).f x ^ 2 - a * (↑(b i)).f x ^ 2) - s ^ 2 / 2 * ∫ (x : Space), gr (↑(b i)).f x
    rw [integral_sub (b i).1.t.int2 (b i).1.t.int2, integral_const_mul, on']; /-> ⊢ … = (∫ (a : Space), V a * (↑(b i)).f a ^ 2) - a * 1 - … -/ ring

/-- The trace of `G (V + α Δ / 2)` is at most `Y`. -/
def TrLe (α : ℝ) (V : Space → ℝ) (G : ℝ → ℝ) (Y : ℝ) : Prop :=
  ∀ (ι : Type) [Fintype ι] (f : ι → Space → ℝ) (t c : ι → ℝ), Bessel f → (∀ a, 0 ≤ t a) →
    (∀ a x, t a * x - c a ≤ G x) → ∑ a, (t a * Qf α V (f a) - c a * ∫ x, f a x ^ 2) ≤ Y

lemma TrLe.mono {α Y : ℝ} {V V' : Space → ℝ} {G : ℝ → ℝ} (h : TrLe α V' G Y) (hV : Continuous V)
    (hV' : Continuous V') (hle : ∀ x, V x ≤ V' x) : TrLe α V G Y := fun ι _ f t c hf ht hG =>
  le_trans (by gcongr with a; exacts [ht a, Qf_mono (hf.1 a) hV hV' hle]) (h ι f t c hf ht hG)

lemma TrLe.nn {α Y : ℝ} {V : Space → ℝ} {G : ℝ → ℝ} (h : TrLe α V G Y) : 0 ≤ Y := by
  simpa using h (Fin 0) 0 0 0 ⟨by simp, fun g _ => by simp; positivity⟩ (by simp) (by simp)

lemma trLe_lt {s : ℝ} (hs : 0 < s) {V : Space → ℝ} (hV : Continuous V) (hi : Integrable fun x => pp (V x) ^ 3) :
    TrLe (s ^ 2) V (fun e => √e ^ 3) (LL / s ^ 3 * ∫ x, pp (V x) ^ 3) := fun ι _ f t c hf ht hG => by
  --> ⊢ ∑ a, (t a * Qf (s ^ 2) V (f a) - c a * ∫ (x : Space), f a x ^ 2) ≤ LL / s ^ 3 * ∫ (x : Space), pp (V x) ^ 3
  obtain ⟨n, e, h1, -, -, h2⟩ := ritz hf hf hs hV
  --> n : ℕ;  e : Fin n → ℝ;  h1 : Ritz (s ^ 2) V e f
  --> h2 : ∀ (a : ℝ), Integrable (fun x => pp (V x - a) ^ 3) volume → ∑ b, √(e b - a) ^ 3 ≤ LL / s ^ 3 * ∫ (x : Space), pp (V x - a) ^ 3
  exact (h1 t c _ (fun _ => by positivity) hG).trans (by simpa using h2 0 (by simpa))

end
end

section
/-! # A sum rule that controls how a trace depends on Planck's constant -/
open MeasureTheory Set Filter Topology
open scoped Real RealInnerProductSpace
noncomputable section

/-- A convex function `G` with slope `t`, for which `n` controls the error of the trapezoid rule. -/
structure Trap (G t n : ℝ → ℝ) : Prop where
  zero : ∀ e ≤ 0, G e = 0 ∧ t e = 0 ∧ n e = 0
  t0 : ∀ e, 0 ≤ t e
  n0 : ∀ e, 0 ≤ n e
  tan : ∀ e x, G e + t e * (x - e) ≤ G x
  pair : ∀ e x, e < x → (x - e) * ((t e + t x) / 2 - (n x - n e) * (x - e) / 12) ≤ G x - G e

variable {G t n : ℝ → ℝ}

lemma Trap.G0 (h : Trap G t n) (e : ℝ) : 0 ≤ G e := by simpa [h.zero 0 le_rfl] using h.tan 0 e

lemma Trap.mono (h : Trap G t n) : Monotone G := fun a b hab => by nlinarith [h.tan a b, h.t0 a]

variable {W ι : Type*} [Fintype ι] [NormedAddCommGroup W] [InnerProductSpace ℝ W]

lemma pair_sum (hG : Trap G t n) (p : W → W) (hp : ∀ f g, ⟪p f, g⟫ = ⟪f, p g⟫) (E E' : W →ₗ[ℝ] W →ₗ[ℝ] ℝ)
    (hs : ∀ f g, E' f g = E' g f) {c : ℝ} (hc : 0 < c) (hE : ∀ f g, E' f g = E f g - c * ⟪p f, g⟫)
    (b b' : OrthonormalBasis ι ℝ W) (e e' : ι → ℝ) (h : ∀ a w, E (b a) w = e a * ⟪b a, w⟫)
    (h' : ∀ a w, E' (b' a) w = e' a * ⟪b' a, w⟫) :
    0 ≤ ∑ a, (G (e a) * ⟪b a, p (b a)⟫ - c * t (e a) / 2 * ⟪p (b a), p (b a)⟫ +
        c / 12 * n (e a) * (E (b a) (p (p (b a))) - E' (p (b a)) (p (b a)))) +
      ∑ a, (-G (e' a) * ⟪b' a, p (b' a)⟫ - c * t (e' a) / 2 * ⟪p (b' a), p (b' a)⟫ +
        c / 12 * n (e' a) * (E' (b' a) (p (p (b' a))) - E (p (b' a)) (p (b' a)))) := by
  have ex : ∀ (E : W →ₗ[ℝ] W →ₗ[ℝ] ℝ) (b : OrthonormalBasis ι ℝ W) (e : ι → ℝ), (∀ a w, E (b a) w = e a * ⟪b a, w⟫) →
      ∀ (x y z u : ℝ) f, x * ⟪f, p f⟫ - y * ⟪p f, p f⟫ + z * (u * ⟪f, p (p f)⟫ - E (p f) (p f)) =
        ∑ a, (x * (⟪f, b a⟫ * ⟪b a, p f⟫) + (z * (u - e a) - y) * ⟪b a, p f⟫ ^ 2) := by
    intro E b e h x y z u f
    --> hE : ∀ (f g : W), (E' f) g = (E✝ f) g - c * ⟪p f, g⟫
    --> h✝ : ∀ (a : ι) (w : W), (E✝ (b✝ a)) w = e✝ a * ⟪b✝ a, w⟫;  x y z u : ℝ;  f : W
    have : E (p f) (p f) = ∑ a, e a * ⟪b a, p f⟫ ^ 2 := by
      conv_lhs => enter [1]; rw [← b.sum_repr' (p f)]
      --> ⊢ (E (∑ i, ⟪b i, p f⟫ • b i)) (p f) = ∑ a, e a * ⟪b a, p f⟫ ^ 2
      simp [h, sq, mul_left_comm]
    rw [this, ← hp f (p f), real_inner_self_eq_norm_sq, ← b.sum_sq_inner_right, ← b.sum_inner_mul_inner f]
    --> ⊢ x * ∑ i, ⟪f, b i⟫ * ⟪b i, p f⟫ - y * ∑ i, ⟪b i, p f⟫ ^ 2 + z * (u * ∑ i, ⟪b i, p f⟫ ^ 2 - ∑ a, e a * ⟪b a, p f⟫ ^ 2) = …
    simp only [Finset.mul_sum, ← Finset.sum_sub_distrib, ← Finset.sum_add_distrib]
    --> ⊢ ∑ x_1, (x * (⟪f, b x_1⟫ * ⟪b x_1, p f⟫) - y * ⟪b x_1, p f⟫ ^ 2 + z * (u * ⟪b x_1, p f⟫ ^ 2 - e x_1 * ⟪b x_1, p f⟫ ^ 2)) = …
    congr! 1; /-> x✝ : ι;  a✝ : x✝ ∈ Finset.univ  ⊢ x * (⟪f, b x✝⟫ * ⟪b x✝, p f⟫) - y * ⟪b x✝, p f⟫ ^ 2 + z * (u * ⟪b x✝, p f⟫ ^ 2 - e x✝ * ⟪b x✝, p f⟫ ^ 2) = x * (⟪f, b x✝⟫ * ⟪b x✝, p f⟫) + (z * (u - e x✝) - y) * ⟪b x✝, p f⟫ ^ 2 -/ ring
  simp only [h, h', ex E b e h, ex E' b' e' h']
  --> ⊢ 0 ≤ ∑ x, ∑ a, (G (e x) * (⟪b x, b' a⟫ * ⟪b' a, p (b x)⟫) + (c / 12 * n (e x) * (e x - e' a) - c * t (e x) / 2) * ⟪b' a, p (b x)⟫ ^ 2) + ∑ x, ∑ a, (-G (e' x) * (⟪b' x, b a⟫ * ⟪b a, p (b' x)⟫) + (c / 12 * n (e' x) * (e' x - e a) - c * t (e' x) / 2) * ⟪b a, p (b' x)⟫ ^ 2)
  rw [Finset.sum_comm, ← Finset.sum_add_distrib]
  --> ⊢ 0 ≤ ∑ x, (∑ x_1, (G (e x_1) * (⟪b x_1, b' x⟫ * ⟪b' x, p (b x_1)⟫) + (c / 12 * n (e x_1) * (e x_1 - e' x) - c * t (e x_1) / 2) * ⟪b' x, p (b x_1)⟫ ^ 2) + …)
  refine Finset.sum_nonneg fun j _ => ?_
  --> j : ι;  x✝ : j ∈ Finset.univ
  --> ⊢ 0 ≤ ∑ x, (G (e x) * (⟪b x, b' j⟫ * ⟪b' j, p (b x)⟫) + (c / 12 * n (e x) * (e x - e' j) - c * t (e x) / 2) * ⟪b' j, p (b x)⟫ ^ 2) + ∑ a, (-G (e' j) * (⟪b' j, b a⟫ * ⟪b a, p (b' j)⟫) + (c / 12 * n (e' j) * (e' j - e a) - c * t (e' j) / 2) * ⟪b a, p (b' j)⟫ ^ 2)
  rw [← Finset.sum_add_distrib]
  --> ⊢ 0 ≤ ∑ x, (… + … + (-G (e' j) * (⟪b' j, b x⟫ * ⟪b x, p (b' j)⟫) + (c / 12 * n (e' j) * (e' j - e x) - c * t (e' j) / 2) * ⟪b x, p (b' j)⟫ ^ 2))
  refine Finset.sum_nonneg fun i _ => ?_
  --> i : ι;  x✝ : i ∈ Finset.univ
  --> ⊢ 0 ≤ G (e i) * (⟪b i, b' j⟫ * ⟪b' j, p (b i)⟫) + (c / 12 * n (e i) * (e i - e' j) - c * t (e i) / 2) * ⟪b' j, p (b i)⟫ ^ 2 + (-G (e' j) * (⟪b' j, b i⟫ * ⟪b i, p (b' j)⟫) + (c / 12 * n (e' j) * (e' j - e i) - c * t (e' j) / 2) * ⟪b i, p (b' j)⟫ ^ 2)
  have k := hE (b i) (b' j)
  --> k : (E' (b i)) (b' j) = (E (b i)) (b' j) - c * ⟪p (b i), b' j⟫
  rw [hs, h, h', hp, real_inner_comm (b i)] at k
  --> k : e' j * ⟪b i, b' j⟫ = e i * ⟪b i, b' j⟫ - c * ⟪b i, p (b' j)⟫
  rw [← hp (b' j), real_inner_comm (b i), real_inner_comm (b i)]
  --> ⊢ 0 ≤ G (e i) * (⟪b i, b' j⟫ * ⟪b i, p (b' j)⟫) + … * ⟪b i, p (b' j)⟫ ^ 2 + (-G (e' j) * (⟪b i, b' j⟫ * ⟪b i, p (b' j)⟫) + …)
  generalize ⟪b i, p (b' j)⟫ = m at *
  --> m : ℝ;  k : e' j * ⟪b i, b' j⟫ = e i * ⟪b i, b' j⟫ - c * m
  --> ⊢ 0 ≤ G (e i) * (⟪b i, b' j⟫ * m) + … * m ^ 2 + (-G (e' j) * (⟪b i, b' j⟫ * m) + … * m ^ 2)
  generalize ⟪b i, b' j⟫ = o at *
  --> o : ℝ;  k : e' j * o = e i * o - c * m  ⊢ 0 ≤ G (e i) * (o * m) + … + (-G (e' j) * (o * m) + …)
  obtain rfl : m = (e i - e' j) * o / c := by field_simp; /-> ⊢ m * c = (e i - e' j) * o -/ linarith
  --> ⊢ 0 ≤ G (e i) * (o * ((e i - e' j) * o / c)) + … * ((e i - e' j) * o / c) ^ 2 + (-G (e' j) * (o * ((e i - e' j) * o / c)) + … * ((e i - e' j) * o / c) ^ 2)
  have : 0 ≤ (e i - e' j) * (G (e i) - G (e' j) - (e i - e' j) *
      ((t (e i) + t (e' j)) / 2 - (n (e i) - n (e' j)) * (e i - e' j) / 12)) := by
    rcases lt_trichotomy (e i) (e' j) with l | l | l
    --> l : e i < e' j
    · exact mul_nonneg_of_nonpos_of_nonpos (by linarith) (by linarith [hG.pair _ _ l])
    --> l : e i = e' j
    · simp [l]
    --> l : e' j < e i
    · exact mul_nonneg (by linarith) (by linarith [hG.pair _ _ l])
  refine (mul_nonneg this (by positivity : 0 ≤ o ^ 2 / c)).trans (le_of_eq ?_)
  --> ⊢ (e i - e' j) * (G (e i) - G (e' j) - (e i - e' j) * ((t (e i) + t (e' j)) / 2 - (n (e i) - n (e' j)) * (e i - e' j) / 12)) * (o ^ 2 / c) = …
  field_simp; /-> ⊢ (e i - e' j) * ((G (e i) - G (e' j)) * 2 * 12 - (e i - e' j) * ((t (e i) + t (e' j)) * 12 - (e i - e' j) * 2 * (n (e i) - n (e' j)))) * o ^ 2 = (e i - e' j) * o ^ 2 * (G (e i) * 2 * 12 + (e i - e' j) * ((e i - e' j) * 2 * n (e i) - t (e i) * 12) + (-(G (e' j) * 2 * 12) + (e i - e' j) * (2 * n (e' j) * (e' j - e i) - t (e' j) * 12))) -/ ring

/-- A potential and three commuting momenta. -/
structure Model (W : Type*) [NormedAddCommGroup W] [InnerProductSpace ℝ W] where
  V : W →ₗ[ℝ] W →ₗ[ℝ] ℝ
  P : Fin 3 → W →ₗ[ℝ] W
  Vs : ∀ f g, V f g = V g f
  Ps : ∀ i f g, ⟪P i f, g⟫ = ⟪f, P i g⟫
  Pc : ∀ i j f, P i (P j f) = P j (P i f)

variable (m : Model W)

def Model.p (i : Fin 3) (k : ℝ) : W →ₗ[ℝ] W := m.P i + k • LinearMap.id

lemma Model.ps (i : Fin 3) (k : ℝ) (f g : W) : ⟪m.p i k f, g⟫ = ⟪f, m.p i k g⟫ := by
  simp [Model.p, inner_add_left, inner_add_right, inner_smul_left, inner_smul_right, m.Ps]

lemma Model.pc (i j : Fin 3) (k l : ℝ) (f : W) : m.p i k (m.p j l f) = m.p j l (m.p i k f) := by
  simp [Model.p, m.Pc i j]; /-> ⊢ (m.P j) ((m.P i) f) + l • (m.P i) f + (k • (m.P j) f + k • l • f) = (m.P j) ((m.P i) f) + k • (m.P j) f + (l • (m.P i) f + l • k • f) -/ module

lemma Model.padd (i : Fin 3) (k l : ℝ) (f : W) : m.p i (k + l) f = m.p i k f + l • f := by
  simp [Model.p]; /-> ⊢ (m.P i) f + (k + l) • f = (m.P i) f + k • f + l • f -/ module

def Model.E (α : ℝ) (k : Fin 3 → ℝ) : W →ₗ[ℝ] W →ₗ[ℝ] ℝ :=
  m.V - (α / 2) • ∑ i, (innerₗ W).compl₁₂ (m.p i (k i)) (m.p i (k i))

lemma Model.E_apply (α : ℝ) (k : Fin 3 → ℝ) (f g : W) :
    m.E α k f g = m.V f g - α / 2 * ∑ i, ⟪m.p i (k i) f, m.p i (k i) g⟫ := by simp [Model.E]

def Model.T (k : Fin 3 → ℝ) (f : W) : ℝ := ∑ i, ‖m.p i (k i) f‖ ^ 2

lemma Model.E_self (α : ℝ) (k : Fin 3 → ℝ) (f : W) : m.E α k f f = m.V f f - α / 2 * m.T k f := by
  simp [m.E_apply, Model.T]

lemma Model.Es (α : ℝ) (k : Fin 3 → ℝ) (f g : W) : m.E α k f g = m.E α k g f := by
  simp only [m.E_apply, m.Vs f, real_inner_comm]

lemma Model.E_shift (α s : ℝ) (k : Fin 3 → ℝ) (i : Fin 3) (f g : W) :
    m.E α (k + Pi.single i s) f g = m.E α k f g - α * s * ⟪m.p i (k i + s / 2) f, g⟫ := by
  have : ∀ j, ⟪m.p j ((k + Pi.single i s : Fin 3 → ℝ) j) f, m.p j ((k + Pi.single i s : Fin 3 → ℝ) j) g⟫ =
      ⟪m.p j (k j) f, m.p j (k j) g⟫ + if j = i then 2 * s * ⟪m.p i (k i + s / 2) f, g⟫ else 0 := fun j => by
    --> j : Fin 3
    --> ⊢ ⟪(m.p j ((k + Pi.single i s) j)) f, (m.p j ((k + Pi.single i s) j)) g⟫ = ⟪(m.p j (k j)) f, (m.p j (k j)) g⟫ + if j = i then 2 * s * ⟪(m.p i (k i + s / 2)) f, g⟫ else 0
    by_cases h : j = i
    --> h : j = i
    · simp [h, m.padd, inner_add_left, inner_add_right, inner_smul_left, inner_smul_right, m.ps, map_ofNat]; /-> ⊢ ⟪f, (m.p i (k i)) ((m.p i (k i)) g)⟫ + s * ⟪f, (m.p i (k i)) g⟫ + s * (⟪f, (m.p i (k i)) g⟫ + s * ⟪f, g⟫) = ⟪f, (m.p i (k i)) ((m.p i (k i)) g)⟫ + 2 * s * (⟪f, (m.p i (k i)) g⟫ + s / 2 * ⟪f, g⟫) -/ ring
    --> h : ¬j = i
    · simp [h]
  simp only [m.E_apply, this, Finset.sum_add_distrib]; simp; /-> ⊢ (m.V f) g - α / 2 * (∑ x, ⟪(m.p x (k x)) f, (m.p x (k x)) g⟫ + 2 * s * ⟪(m.p i (k i + s / 2)) f, g⟫) = (m.V f) g - α / 2 * ∑ x, ⟪(m.p x (k x)) f, (m.p x (k x)) g⟫ - … -/ ring

def Model.lap (i : Fin 3) (f : W) : ℝ := 2 * (m.V f (m.P i (m.P i f)) - m.V (m.P i f) (m.P i f))

lemma Model.E_comm (α s : ℝ) (k : Fin 3 → ℝ) (i : Fin 3) (f : W) :
    m.E α k f (m.p i s (m.p i s f)) = m.E α k (m.p i s f) (m.p i s f) + m.lap i f / 2 := by
  have : ∀ j, ⟪m.p j (k j) f, m.p j (k j) (m.p i s (m.p i s f))⟫ = ⟪m.p j (k j) (m.p i s f), m.p j (k j) (m.p i s f)⟫ :=
    fun j => by rw [m.pc j i, ← m.ps, m.pc i j]
  have h : m.V f (m.p i s (m.p i s f)) = m.V (m.p i s f) (m.p i s f) + m.lap i f / 2 := by
    simp [Model.p, Model.lap, m.Vs (m.P i f) f]; /-> ⊢ (m.V f) ((m.P i) ((m.P i) f)) + s * (m.V f) ((m.P i) f) + (s * (m.V f) ((m.P i) f) + s * (s * (m.V f) f)) = (m.V ((m.P i) f)) ((m.P i) f) + s * (m.V f) ((m.P i) f) + s * ((m.V f) ((m.P i) f) + s * (m.V f) f) + ((m.V f) ((m.P i) ((m.P i) f)) - (m.V ((m.P i) f)) ((m.P i) f)) -/ ring
  simp only [m.E_apply, this, h]; /-> ⊢ (m.V ((m.p i s) f)) ((m.p i s) f) + m.lap i f / 2 - α / 2 * ∑ x, ⟪(m.p x (k x)) ((m.p i s) f), (m.p x (k x)) ((m.p i s) f)⟫ = (m.V ((m.p i s) f)) ((m.p i s) f) - α / 2 * ∑ x, ⟪(m.p x (k x)) ((m.p i s) f), (m.p x (k x)) ((m.p i s) f)⟫ + m.lap i f / 2 -/ ring

lemma Model.sum_rule (hG : Trap G t n) {α h : ℝ} (hα : 0 < α) (hh : 0 < h) (S : Finset (Fin 3 → ℤ))
    (b : (Fin 3 → ℝ) → OrthonormalBasis ι ℝ W) (e : (Fin 3 → ℝ) → ι → ℝ)
    (hb : ∀ k a w, m.E α k (b k a) w = e k a * ⟪b k a, w⟫) (K : (Fin 3 → ℤ) → Fin 3 → ℝ) (hK : ∀ z i, K z i = h * z i)
    (hS : ∀ z ∉ S, ∀ a, e (K z) a ≤ 0) (i : Fin 3) :
    0 ≤ ∑ z ∈ S, ∑ a, (G (e (K z) a) - α * t (e (K z) a) * (‖m.p i (K z i) (b (K z) a)‖ ^ 2 + h ^ 2 / 4) +
      α / 12 * n (e (K z) a) * (m.lap i (b (K z) a) + α * h ^ 2 * (3 * ‖m.p i (K z i) (b (K z) a)‖ ^ 2 + h ^ 2 / 4))) := by
  let A (s : ℝ) (k : Fin 3 → ℝ) := let p := m.p i (k i + s * h / 2)
    ∑ a, (s * G (e k a) * ⟪b k a, p (b k a)⟫ - α * h * t (e k a) / 2 * ⟪p (b k a), p (b k a)⟫ +
      α * h / 12 * n (e k a) * (m.E α k (b k a) (p (p (b k a))) - m.E α (k + Pi.single i (s * h)) (p (b k a)) (p (b k a))))
  have h1 : ∀ k, 0 ≤ A 1 k + A (-1) (k + Pi.single i h) := fun k => by
    --> k : Fin 3 → ℝ  ⊢ 0 ≤ A 1 k + A (-1) (k + Pi.single i h)
    have := pair_sum hG _ (m.ps i (k i + h / 2)) _ _ (m.Es α _) (mul_pos hα hh) (m.E_shift α h k i) _ _ _ _ (hb _) (hb _)
    have e1 : k + Pi.single i h + Pi.single i (-h) = k := by simp [Pi.single_neg]
    have e2 : (k + Pi.single i h : Fin 3 → ℝ) i + -h / 2 = k i + h / 2 := by simp; /-> ⊢ k i + h + -h / 2 = k i + h / 2 -/ ring
    simpa only [A, one_mul, neg_one_mul, e1, e2] using this
  have h2 : ∀ s, HasSum (fun z => A s (K z)) (∑ z ∈ S, A s (K z)) := fun s =>
    hasSum_sum_of_ne_finset_zero fun z hz => Finset.sum_eq_zero fun a _ => by simp [hG.zero _ (hS z hz a)]
  have h3 := ((h2 1).add ((Equiv.addRight (Pi.single i 1)).hasSum_iff.2 (h2 (-1)))).nonneg fun z => by
    --> z : Fin 3 → ℤ  ⊢ 0 ≤ A 1 (K z) + ((fun z => A (-1) (K z)) ∘ ⇑(Equiv.addRight (Pi.single i 1))) z
    have : K (z + Pi.single i 1) = K z + Pi.single i h := by ext j; /-> j : Fin 3  ⊢ K (z + Pi.single i 1) j = (K z + Pi.single i h) j -/ by_cases e : j = i <;> simp [hK, e, mul_add]
    simpa [this] using h1 (K z)
  --> h3 : 0 ≤ ∑ z ∈ S, A 1 (K z) + ∑ z ∈ S, A (-1) (K z)
  refine nonneg_of_mul_nonneg_right (h3.trans (le_of_eq ?_)) hh
  --> ⊢ ∑ z ∈ S, A 1 (K z) + ∑ z ∈ S, A (-1) (K z) = h * …
  simp only [A, ← Finset.sum_add_distrib, Finset.mul_sum]
  congr! 2 with z _ a
  --> z : Fin 3 → ℤ;  a✝¹ : z ∈ S;  a : ι;  a✝ : a ∈ Finset.univ  ⊢ (long)
  have : ⟪b (K z) a, b (K z) a⟫ = 1 := by simp
  generalize b (K z) a = f at *
  --> f : W;  this : ⟪f, f⟫ = 1  ⊢ (long)
  simp only [m.E_shift, m.E_comm]
  simp only [← real_inner_self_eq_norm_sq, add_sub_sub_cancel]
  simp only [m.padd, map_add, map_smul, inner_add_left, inner_add_right, real_inner_smul_left, real_inner_smul_right, m.ps, this]
  ring

lemma flow_ode {R : ℝ → ℝ} {s0 s1 B : ℝ} (h0 : 0 < s0) (h1 : s0 ≤ s1) (hB : 0 ≤ B) (R0 : ∀ s, 0 ≤ R s)
    (h : ∀ s ∈ Icc s0 s1, ∀ s' ≥ s, R s - (s' ^ 2 - s ^ 2) * (3 * R s / (2 * s ^ 2) + B / s ^ 3) ≤ R s') :
    s0 ^ 3 * R s0 ≤ s1 ^ 3 * R s1 + s1 ^ 2 * B := by
  let y s := s ^ 3 * R s + s ^ 2 * B
  have y0 : ∀ s, 0 < s → 0 ≤ y s := fun s hs => by have := R0 s; /-> s : ℝ;  hs : 0 < s;  this : 0 ≤ R s  ⊢ 0 ≤ y s -/ positivity
  have step : ∀ s ∈ Icc s0 s1, ∀ d ∈ Icc (0 : ℝ) 1, y s * (1 - 29 * d ^ 2) ≤ y (s + s * d) := fun s hs d ⟨d0, d1⟩ => by
    --> s : ℝ;  hs : s ∈ Icc s0 s1;  d : ℝ;  x✝ : d ∈ Icc 0 1;  d0 : 0 ≤ d;  d1 : d ≤ 1
    --> ⊢ y s * (1 - 29 * d ^ 2) ≤ y (s + s * d)
    have sp : 0 < s := h0.trans_le hs.1
    have := R0 s
    --> this : 0 ≤ R s
    have : 0 ≤ 1 - d := by linarith
    simp only [y]; grw [← h s hs (s + s * d) (by nlinarith)]
    --> ⊢ (s ^ 3 * R s + s ^ 2 * B) * (1 - 29 * d ^ 2) ≤ (s + s * d) ^ 3 * (R s - ((s + s * d) ^ 2 - s ^ 2) * (3 * R s / (2 * s ^ 2) + B / s ^ 3)) + (s + s * d) ^ 2 * B
    have : 0 ≤ d ^ 2 * (s ^ 3 * R s * (1 - d) * (43 / 2 + 9 * d + 3 / 2 * d ^ 2) +
      s ^ 2 * B * (8 + (1 - d) * (15 + 6 * d + d ^ 2))) := by positivity
    rw [← sub_nonneg]; refine this.trans (le_of_eq ?_); field_simp; /-> ⊢ d ^ 2 * (s * R s * (1 - d) * (43 + d * 2 * 9 + d ^ 2 * 3) + 2 * B * (8 + (1 - d) * (15 + d * 6 + d ^ 2))) = (1 + d) ^ 2 * ((1 + d) * (s * R s * 2 - ((1 + d) ^ 2 - 1) * (s * R s * 3 + 2 * B)) + 2 * B) - 2 * (s * R s + B) * (1 - d ^ 2 * 29) -/ ring
  have lim : Tendsto (fun N : ℕ => ((s1 - s0) / s0) / N) atTop (𝓝 0) := tendsto_const_div_atTop_nhds_zero_nat _
  have := le_of_tendsto (b := y s1) (((lim.const_mul (29 * ((s1 - s0) / s0))).const_sub 1).const_mul (y s0)) (by
    --> ⊢ ∀ᶠ (c : ℕ) in atTop, y s0 * (1 - 29 * ((s1 - s0) / s0) * ((s1 - s0) / s0 / ↑c)) ≤ y s1
    filter_upwards [lim.eventually_le_const (by norm_num : (0 : ℝ) < 1 / 6), eventually_gt_atTop 0] with N hd hN
    --> N : ℕ;  hd : (s1 - s0) / s0 / ↑N ≤ 1 / 6;  hN : 0 < N
    --> ⊢ y s0 * (1 - 29 * ((s1 - s0) / s0) * ((s1 - s0) / s0 / ↑N)) ≤ y s1
    have d0 : 0 ≤ (s1 - s0) / s0 / N := by have := sub_nonneg.2 h1; /-> this : 0 ≤ s1 - s0 -/ positivity
    have e : (s1 - s0) / s0 = N * ((s1 - s0) / s0 / N) := by field_simp
    generalize (s1 - s0) / s0 / N = d at *
    --> d : ℝ;  hd : d ≤ 1 / 6;  d0 : 0 ≤ d;  e : (s1 - s0) / s0 = ↑N * d
    --> ⊢ y s0 * (1 - 29 * ((s1 - s0) / s0) * d) ≤ y s1
    have e' : s1 = s0 + s0 * (N * d) := by rw [← e]; field_simp; /-> ⊢ s1 = s0 + (s1 - s0) -/ ring
    have : ∀ j ≤ N, y s0 * (1 - 29 * (j * d) * d) ≤ y (s0 + s0 * (j * d)) := by
      intro j; induction j with
      --> ⊢ 0 ≤ N → y s0 * (1 - 29 * (↑0 * d) * d) ≤ y (s0 + s0 * (↑0 * d))
      | zero => simp
      | succ j ih =>
        --> j : ℕ;  ih : j ≤ N → y s0 * (1 - 29 * (↑j * d) * d) ≤ y (s0 + s0 * (↑j * d))
        --> ⊢ j + 1 ≤ N → y s0 * (1 - 29 * (↑(j + 1) * d) * d) ≤ y (s0 + s0 * (↑(j + 1) * d))
        intro hj
        --> hj : j + 1 ≤ N
        have ih := ih (by omega)
        --> ih : y s0 * (1 - 29 * (↑j * d) * d) ≤ y (s0 + s0 * (↑j * d))
        have l : s0 ≤ s0 + s0 * (j * d) := le_add_of_nonneg_right (by positivity)
        have u : s0 + s0 * (j * d) ≤ s1 := by rw [e']; gcongr; /-> ⊢ j ≤ N -/ omega
        have : s0 + s0 * ((j + 1 : ℕ) * d) = s0 + s0 * (j * d) + s0 * d := by push_cast; /-> ⊢ s0 + s0 * ((↑j + 1) * d) = s0 + s0 * (↑j * d) + s0 * d -/ ring
        rw [this]
        --> ⊢ y s0 * (1 - 29 * (↑(j + 1) * d) * d) ≤ y (s0 + s0 * (↑j * d) + s0 * d)
        generalize s0 + s0 * (j * d) = s at *
        --> s : ℝ;  ih✝ : j ≤ N → y s0 * (1 - 29 * (↑j * d) * d) ≤ y s;  ih : y s0 * (1 - 29 * (↑j * d) * d) ≤ y s
        --> l : s0 ≤ s;  u : s ≤ s1;  this : s0 + s0 * (↑(j + 1) * d) = s + s0 * d
        --> ⊢ y s0 * (1 - 29 * (↑(j + 1) * d) * d) ≤ y (s + s0 * d)
        have sp := h0.trans_le l
        --> sp : 0 < s
        have dl : s0 * d / s ≤ d := by rw [div_le_iff₀ sp]; /-> ⊢ s0 * d ≤ d * s -/ nlinarith
        have := step s ⟨l, u⟩ (s0 * d / s) ⟨by positivity, by linarith⟩
        --> this : y s * (1 - 29 * (s0 * d / s) ^ 2) ≤ y (s + s * (s0 * d / s))
        rw [mul_div_cancel₀ _ sp.ne'] at this
        --> this : y s * (1 - 29 * (s0 * d / s) ^ 2) ≤ y (s + s0 * d)
        have a := y0 s sp; have b := y0 s0 h0
        --> a : 0 ≤ y s;  b : 0 ≤ y s0
        have c : 0 ≤ 1 - 29 * d ^ 2 := by nlinarith
        grw [← this, dl, ← ih]
        --> ⊢ y s0 * (1 - 29 * (↑(j + 1) * d) * d) ≤ y s0 * (1 - 29 * (↑j * d) * d) * (1 - 29 * d ^ 2)
        have : 0 ≤ y s0 * j * d ^ 4 := by positivity
        push_cast; /-> ⊢ y s0 * (1 - 29 * ((↑j + 1) * d) * d) ≤ y s0 * (1 - 29 * (↑j * d) * d) * (1 - 29 * d ^ 2) -/ linarith
    rw [e, e']; /-> ⊢ y s0 * (1 - 29 * (↑N * d) * d) ≤ y (s0 + s0 * (↑N * d)) -/ exact this N le_rfl)
  --> this : y s0 * (1 - 29 * ((s1 - s0) / s0) * 0) ≤ y s1
  simp [y] at this
  --> this : s0 ^ 3 * R s0 + s0 ^ 2 * B ≤ s1 ^ 3 * R s1 + s1 ^ 2 * B
  nlinarith [mul_nonneg (sq_nonneg s0) hB]

theorem Model.flow [FiniteDimensional ℝ W] (hG : Trap G t n) {s0 s1 h M B X Y : ℝ} (h0 : 0 < s0) (h1 : s0 ≤ s1)
    (h2 : s1 ≤ 2) (hh : 0 < h) (hh1 : h ≤ 1) (B0 : 0 ≤ B) (S : Finset (Fin 3 → ℤ))
    (hM : ∀ f, ‖f‖ = 1 → m.V f f ≤ M)
    (hS : ∀ z ∉ S, ∀ f, ‖f‖ = 1 → m.E (s0 ^ 2) (fun i => h * z i) f f ≤ 0)
    (hB : ∀ s ∈ Icc s0 s1, ∀ k (b : OrthonormalBasis (Fin (Module.finrank ℝ W)) ℝ W),
      ∑ a, n (m.E (s ^ 2) k (b a) (b a)) * (∑ i, m.lap i (b a) + h ^ 2 * (6 * M + 3)) ≤ 24 * (B / s ^ 3))
    (hY : ∀ k (b : OrthonormalBasis (Fin (Module.finrank ℝ W)) ℝ W), ∑ a, G (m.E (s1 ^ 2) k (b a) (b a)) ≤ Y)
    (hX : ∀ (b : (Fin 3 → ℝ) → OrthonormalBasis (Fin (Module.finrank ℝ W)) ℝ W) (e : _ → _ → ℝ),
      (∀ k a w, m.E (s0 ^ 2) k (b k a) w = e k a * ⟪b k a, w⟫) → X ≤ s0 ^ 3 * ∑ z ∈ S, ∑ a, G (e (fun i => h * z i) a)) :
    X ≤ S.card * (s1 ^ 3 * Y + s1 ^ 2 * B) := by
  choose b e hb using fun (s : ℝ) k => diag_form (m.E (s ^ 2) k) (m.Es _ k)
  --> b : ℝ → (Fin 3 → ℝ) → OrthonormalBasis (Fin (Module.finrank ℝ W)) ℝ W
  --> e : ℝ → (Fin 3 → ℝ) → Fin (Module.finrank ℝ W) → ℝ
  --> hb : ∀ (s : ℝ) (k : Fin 3 → ℝ) (a : Fin (Module.finrank ℝ W)) (w : W), ((m.E (s ^ 2) k) ((b s k) a)) w = e s k a * ⟪(b s k) a, w⟫
  have he : ∀ s k a, m.E (s ^ 2) k (b s k a) (b s k a) = e s k a := by simp [hb]
  let K (z : Fin 3 → ℤ) (i : Fin 3) := h * z i
  let R s := ∑ z ∈ S, ∑ a, G (e s (K z) a)
  have T0 : ∀ k f, 0 ≤ m.T k f := fun k f => by unfold Model.T; /-> k : Fin 3 → ℝ;  f : W  ⊢ 0 ≤ ∑ i, ‖(m.p i (k i)) f‖ ^ 2 -/ positivity
  have := flow_ode (R := R) (B := S.card * B) h0 h1 (by positivity)
    (fun s => Finset.sum_nonneg fun _ _ => Finset.sum_nonneg fun _ _ => hG.G0 _) fun s hs s' hs' => by
    --> s : ℝ;  hs : s ∈ Icc s0 s1;  s' : ℝ;  hs' : s' ≥ s
    --> ⊢ R s - (s' ^ 2 - s ^ 2) * (3 * R s / (2 * s ^ 2) + ↑S.card * B / s ^ 3) ≤ R s'
    have sp := h0.trans_le hs.1
    --> sp : 0 < s
    let T := ∑ z ∈ S, ∑ a, t (e s (K z) a) * m.T (K z) (b s (K z) a)
    have a1 : R s - (s' ^ 2 - s ^ 2) / 2 * T ≤ R s' := by
      simp only [R, T, Finset.mul_sum, ← Finset.sum_sub_distrib]
      --> ⊢ ∑ x ∈ S, ∑ x_1, (G (e s (K x) x_1) - (s' ^ 2 - s ^ 2) / 2 * (t (e s (K x) x_1) * m.T (K x) ((b s (K x)) x_1))) ≤ ∑ z ∈ S, ∑ a, G (e s' (K z) a)
      refine Finset.sum_le_sum fun z _ => ?_
      --> z : Fin 3 → ℤ;  x✝ : z ∈ S
      --> ⊢ ∑ x, (G (e s (K z) x) - (s' ^ 2 - s ^ 2) / 2 * (t (e s (K z) x) * m.T (K z) ((b s (K z)) x))) ≤ ∑ a, G (e s' (K z) a)
      generalize K z = k
      --> k : Fin 3 → ℝ
      --> ⊢ ∑ x, (G (e s k x) - (s' ^ 2 - s ^ 2) / 2 * (t (e s k x) * m.T k ((b s k) x))) ≤ ∑ a, G (e s' k a)
      calc _ = ∑ a, ∑ c, (G (e s k a) + t (e s k a) * (e s' k c - e s k a)) * ⟪b s' k c, b s k a⟫ ^ 2 := by
            congr! 1 with a
            --> a : Fin (Module.finrank ℝ W);  a✝ : a ∈ Finset.univ
            --> ⊢ G (e s k a) - (s' ^ 2 - s ^ 2) / 2 * (t (e s k a) * m.T k ((b s k) a)) = …
            have : ∑ c, e s' k c * ⟪b s' k c, b s k a⟫ ^ 2 = m.E (s' ^ 2) k (b s k a) (b s k a) := by
              conv_rhs => enter [1]; rw [← (b s' k).sum_repr' (b s k a)]
              --> ⊢ … = ((m.E (s' ^ 2) k) (∑ i, ⟪(b s' k) i, (b s k) a⟫ • (b s' k) i)) ((b s k) a)
              simp only [map_sum, map_smul, LinearMap.sum_apply, LinearMap.smul_apply, hb s', smul_eq_mul]
              --> ⊢ … = ∑ x, ⟪(b s' k) x, (b s k) a⟫ * (e s' k x * ⟪(b s' k) x, (b s k) a⟫)
              congr! 1; /-> a✝ : x✝ ∈ Finset.univ  ⊢ e s' k x✝ * ⟪(b s' k) x✝, (b s k) a⟫ ^ 2 = ⟪(b s' k) x✝, (b s k) a⟫ * (e s' k x✝ * ⟪(b s' k) x✝, (b s k) a⟫) -/ ring
            simp only [add_mul, sub_mul, mul_assoc, Finset.sum_add_distrib, Finset.sum_sub_distrib, ← Finset.mul_sum,
              this, OrthonormalBasis.sum_sq_inner_right, OrthonormalBasis.norm_eq_one]
            --> ⊢ … = G (e s k a) * 1 ^ 2 + t (e s k a) * (((m.E (s' ^ 2) k) ((b s k) a)) ((b s k) a) - e s k a * 1 ^ 2)
            have := he s k a
            --> this : ((m.E (s ^ 2) k) ((b s k) a)) ((b s k) a) = e s k a
            rw [m.E_self] at this ⊢
            --> this : (m.V ((b s k) a)) ((b s k) a) - s ^ 2 / 2 * m.T k ((b s k) a) = e s k a
            --> ⊢ … = G (e s k a) * 1 ^ 2 + t (e s k a) * ((m.V ((b s k) a)) ((b s k) a) - s' ^ 2 / 2 * m.T k ((b s k) a) - e s k a * 1 ^ 2)
            linear_combination -t (e s k a) * this
        _ ≤ ∑ a, ∑ c, G (e s' k c) * ⟪b s' k c, b s k a⟫ ^ 2 := by gcongr; /-> a : Fin (Module.finrank ℝ W);  a✝¹ : a ∈ Finset.univ;  c : Fin (Module.finrank ℝ W);  a✝ : c ∈ Finset.univ  ⊢ G (e s k a) + t (e s k a) * (e s' k c - e s k a) ≤ G (e s' k c) -/ apply hG.tan
        _ = _ := by rw [Finset.sum_comm]; /-> ⊢ ∑ y, ∑ x, G (e s' k y) * ⟪(b s' k) y, (b s k) x⟫ ^ 2 = ∑ a, G (e s' k a) -/ simp [← Finset.mul_sum, OrthonormalBasis.sum_sq_inner_left]
    have a2 : 0 ≤ 3 * R s - s ^ 2 * T + s ^ 2 / 12 * ∑ z ∈ S, 24 * (B / s ^ 3) := by
      grw [← Finset.sum_le_sum fun z _ => hB s hs (K z) (b s (K z))]
      --> ⊢ 0 ≤ 3 * R s - s ^ 2 * T + s ^ 2 / 12 * ∑ i ∈ S, ∑ a, n (((m.E (s ^ 2) (K i)) ((b s (K i)) a)) ((b s (K i)) a)) * (∑ i_1, m.lap i_1 ((b s (K i)) a) + h ^ 2 * (6 * M + 3))
      refine (Finset.sum_nonneg (s := .univ) fun i _ => m.sum_rule hG (by positivity : 0 < s ^ 2) hh S (b s) (e s) (hb s) K
        (fun _ _ => rfl) (fun z hz a => le_trans (by
          --> i : Fin 3;  x✝ : i ∈ Finset.univ;  z : Fin 3 → ℤ;  hz : z ∉ S;  a : Fin (Module.finrank ℝ W)
          --> ⊢ e s (K z) a ≤ ((m.E (s0 ^ 2) fun i => h * ↑(z i)) ((b s (K z)) a)) ((b s (K z)) a)
          rw [← he, m.E_self, m.E_self]; have := T0 (K z) (b s (K z) a); gcongr; /-> this : 0 ≤ m.T (K z) ((b s (K z)) a)  ⊢ s0 ≤ s -/ exact hs.1)
          (hS z hz (b s (K z) a) (by simp))) i).trans ?_
      --> ⊢ ∑ i, ∑ z ∈ S, ∑ a, (G (e s (K z) a) - s ^ 2 * t (e s (K z) a) * (‖(m.p i (K z i)) ((b s (K z)) a)‖ ^ 2 + h ^ 2 / 4) + s ^ 2 / 12 * n (e s (K z) a) * (m.lap i ((b s (K z)) a) + s ^ 2 * h ^ 2 * (3 * ‖(m.p i (K z i)) ((b s (K z)) a)‖ ^ 2 + h ^ 2 / 4))) ≤ …
      simp only [R, T, Finset.mul_sum, ← Finset.sum_sub_distrib, ← Finset.sum_add_distrib]
      --> ⊢ … ≤ ∑ x ∈ S, ∑ x_1, (3 * G (e s (K x) x_1) - s ^ 2 * (t (e s (K x) x_1) * m.T (K x) ((b s (K x)) x_1)) + s ^ 2 / 12 * (n (((m.E (s ^ 2) (K x)) ((b s (K x)) x_1)) ((b s (K x)) x_1)) * (∑ i, m.lap i ((b s (K x)) x_1) + h ^ 2 * (6 * M + 3))))
      rw [Finset.sum_comm]; refine Finset.sum_le_sum fun z _ => ?_
      --> z : Fin 3 → ℤ;  x✝ : z ∈ S  ⊢ (long)
      rw [Finset.sum_comm]; refine Finset.sum_le_sum fun a _ => ?_
      --> a : Fin (Module.finrank ℝ W);  x✝ : a ∈ Finset.univ  ⊢ (long)
      generalize K z = k
      --> k : Fin 3 → ℝ
      --> ⊢ ∑ x, (G (e s k a) - s ^ 2 * t (e s k a) * (‖(m.p x (k x)) ((b s k) a)‖ ^ 2 + h ^ 2 / 4) + s ^ 2 / 12 * n (e s k a) * (m.lap x ((b s k) a) + s ^ 2 * h ^ 2 * (3 * ‖(m.p x (k x)) ((b s k) a)‖ ^ 2 + h ^ 2 / 4))) ≤ 3 * G (e s k a) - s ^ 2 * (t (e s k a) * m.T k ((b s k) a)) + s ^ 2 / 12 * (n (((m.E (s ^ 2) k) ((b s k) a)) ((b s k) a)) * (∑ i, m.lap i ((b s k) a) + h ^ 2 * (6 * M + 3)))
      rw [he]
      --> ⊢ … ≤ … + s ^ 2 / 12 * (n (e s k a) * …)
      rcases le_total (e s k a) 0 with l | l
      --> l : e s k a ≤ 0
      · simp [hG.zero _ l]
      --> l : 0 ≤ e s k a
      have s4 : s ^ 2 * h ^ 2 ≤ 2 ^ 2 * 1 ^ 2 := by gcongr; /-> ⊢ s ≤ 2 -/ exact hs.2.trans h2
      have p1 := mul_nonneg (mul_nonneg (hG.n0 (e s k a)) (sq_nonneg (s * h)))
        (by linarith [he s k a, m.E_self (s ^ 2) k (b s k a), hM (b s k a) (by simp)] :
          0 ≤ 6 * M + 3 - 3 * s ^ 2 * m.T k (b s k a) - 3 / 4 * s ^ 2 * h ^ 2)
      --> p1 : 0 ≤ n (e s k a) * (s * h) ^ 2 * (6 * M + 3 - 3 * s ^ 2 * m.T k ((b s k) a) - 3 / 4 * s ^ 2 * h ^ 2)
      have p2 := mul_nonneg (hG.t0 (e s k a)) (sq_nonneg (s * h))
      --> p2 : 0 ≤ t (e s k a) * (s * h) ^ 2
      simp only [Model.T, Fin.sum_univ_three] at p1 ⊢
      --> p1 : 0 ≤ n (e s k a) * (s * h) ^ 2 * (6 * M + 3 - 3 * s ^ 2 * (‖(m.p 0 (k 0)) ((b s k) a)‖ ^ 2 + ‖(m.p 1 (k 1)) ((b s k) a)‖ ^ 2 + ‖(m.p 2 (k 2)) ((b s k) a)‖ ^ 2) - 3 / 4 * s ^ 2 * h ^ 2)
      --> ⊢ (long)
      linarith
    refine le_trans ?_ a1
    --> ⊢ R s - (s' ^ 2 - s ^ 2) * (3 * R s / (2 * s ^ 2) + ↑S.card * B / s ^ 3) ≤ R s - (s' ^ 2 - s ^ 2) / 2 * T
    have : 0 ≤ s' ^ 2 - s ^ 2 := by nlinarith
    rw [div_mul_comm, mul_comm (T / 2)]; gcongr
    --> ⊢ T / 2 ≤ 3 * R s / (2 * s ^ 2) + ↑S.card * B / s ^ 3
    simp only [Finset.sum_const, nsmul_eq_mul] at a2
    --> a2 : 0 ≤ 3 * R s - s ^ 2 * T + s ^ 2 / 12 * (↑S.card * (24 * (B / s ^ 3)))
    rw [← sub_nonneg]
    --> ⊢ 0 ≤ 3 * R s / (2 * s ^ 2) + ↑S.card * B / s ^ 3 - T / 2
    refine (div_nonneg a2 (by positivity : 0 ≤ 2 * s ^ 2)).trans (le_of_eq ?_); field_simp; /-> ⊢ s * (3 * R s - s ^ 2 * T) * 12 + ↑S.card * 24 * B = 12 * (3 * R s * s + ↑S.card * B * 2 - s ^ 3 * T) -/ ring
  --> this : s0 ^ 3 * R s0 ≤ s1 ^ 3 * R s1 + s1 ^ 2 * (↑S.card * B)
  have r1 : R s1 ≤ ∑ z ∈ S, Y := Finset.sum_le_sum fun z _ => by simpa only [he] using hY (K z) (b s1 (K z))
  have : 0 < s1 := h0.trans_le h1
  refine (hX _ _ (hb s0)).trans (le_trans ‹_› ?_)
  --> ⊢ s1 ^ 3 * R s1 + s1 ^ 2 * (↑S.card * B) ≤ ↑S.card * (s1 ^ 3 * Y + s1 ^ 2 * B)
  grw [r1]; simp; /-> ⊢ s1 ^ 3 * (↑S.card * Y) + s1 ^ 2 * (↑S.card * B) ≤ ↑S.card * (s1 ^ 3 * Y + s1 ^ 2 * B) -/ linarith

end
end

section
/-! # Plane waves in a box -/
open MeasureTheory Set Filter Topology
open scoped Real
noncomputable section

def ex (p : Fin 3 → ℝ) (x : Space) : ℂ := Complex.exp ((∑ l, p l * x l : ℝ) * Complex.I)
def UU {ι : Type} [Fintype ι] (p : ι → Fin 3 → ℝ) (f : ι → ℂ) (x : Space) : ℂ := ∑ j, f j * ex (p j) x

@[fun_prop] lemma ex_smooth {n : WithTop ℕ∞} (p : Fin 3 → ℝ) : ContDiff ℝ n (ex p) :=
  Complex.contDiff_exp.comp ((Complex.ofRealCLM.contDiff.comp (f := fun x : Space => ∑ l, p l * x l) (by fun_prop)).mul contDiff_const)
@[fun_prop] lemma ex_cont (p : Fin 3 → ℝ) : Continuous (ex p) := (ex_smooth (n := 0) p).continuous
@[simp] lemma ex_norm (p : Fin 3 → ℝ) (x : Space) : ‖ex p x‖ = 1 := Complex.norm_exp_ofReal_mul_I _
lemma ex_add (p k : Fin 3 → ℝ) (x : Space) : ex (fun l => p l + k l) x = ex p x * ex k x := by
  simp [ex, ← Complex.exp_add, add_mul, Finset.sum_add_distrib]
lemma ex_sub (p : Fin 3 → ℝ) (x y : Space) : ex p (y - x) = (starRingEnd ℂ) (ex p x) * ex p y := by
  simp [ex, ← Complex.exp_conj, ← Complex.exp_add, mul_sub]; /-> ⊢ Complex.exp ((∑ x, ↑(p x) * ↑(y.ofLp x) - ∑ x_1, ↑(p x_1) * ↑(x.ofLp x_1)) * Complex.I) = Complex.exp (-((∑ x_1, ↑(p x_1) * ↑(x.ofLp x_1)) * Complex.I) + (∑ x, ↑(p x) * ↑(y.ofLp x)) * Complex.I) -/ ring_nf
lemma ex_prod (p : Fin 3 → ℝ) (x : Space) : ex p x = ∏ l, Complex.exp (p l * Complex.I * x l) := by
  simp [ex, ← Complex.exp_sum, Finset.sum_mul, mul_right_comm]

variable {ι : Type} [Fintype ι] {R : ℝ}

@[fun_prop] lemma UU_cont (p : ι → Fin 3 → ℝ) (f : ι → ℂ) : Continuous (UU p f) := by unfold UU; /-> ⊢ Continuous fun x => ∑ j, f j * ex (p j) x -/ fun_prop

lemma ex_int (hR : 0 < R) (n : Fin 3 → ℤ) :
    ∫ x in box R, ex (fun l => π / R * n l) x = if n = 0 then (2 * R : ℂ) ^ 3 else 0 := by
  have one : ∀ n : ℤ, ∫ x in Icc (-R) R, Complex.exp ((π / R * n : ℝ) * Complex.I * x) = if n = 0 then (2 * R : ℂ) else 0 := by
    intro n
    --> n : ℤ
    have : (R : ℂ) ≠ 0 := by simp [hR.ne']
    rw [integral_Icc_eq_integral_Ioc, ← intervalIntegral.integral_of_le (by linarith)]
    --> ⊢ ∫ (x : ℝ) in -R..R, Complex.exp (↑(π / R * ↑n) * Complex.I * ↑x) = if n = 0 then 2 * ↑R else 0
    split_ifs with h
    --> h : n = 0  ⊢ ∫ (x : ℝ) in -R..R, Complex.exp (↑(π / R * ↑n) * Complex.I * ↑x) = 2 * ↑R
    · simp [h]; /-> ⊢ ↑R + ↑R = 2 * ↑R -/ ring
    --> h : ¬n = 0  ⊢ ∫ (x : ℝ) in -R..R, Complex.exp (↑(π / R * ↑n) * Complex.I * ↑x) = 0
    · rw [integral_exp_mul_complex (by simp [h, hR.ne']), div_eq_zero_iff, sub_eq_zero]
      --> ⊢ Complex.exp (↑(π / R * ↑n) * Complex.I * ↑R) = Complex.exp (↑(π / R * ↑n) * Complex.I * ↑(-R)) ∨ ↑(π / R * ↑n) * Complex.I = 0
      exact .inl (Complex.exp_eq_exp_iff_exists_int.2 ⟨n, by push_cast; field_simp; /-> ⊢ 1 = -1 + 2 -/ ring⟩)
  rw [← (PiLp.volume_preserving_toLp (Fin 3)).setIntegral_preimage_emb (MeasurableEquiv.toLp 2 _).measurableEmbedding]
  --> ⊢ ∫ (x : Fin 3 → ℝ) in WithLp.toLp 2 ⁻¹' box R, ex (fun l => π / R * ↑(n l)) (WithLp.toLp 2 x) ∂volume = if n = 0 then (2 * ↑R) ^ 3 else 0
  have : WithLp.toLp 2 ⁻¹' box R = univ.pi fun _ => Icc (-R) R := by ext x; simp only [mem_univ_pi]; /-> x : (i : Fin 3) → (fun x => ℝ) i  ⊢ x ∈ WithLp.toLp 2 ⁻¹' box R ↔ ∀ (i : Fin 3), x i ∈ Icc (-R) R -/ rfl
  --> this : WithLp.toLp 2 ⁻¹' box R = univ.pi fun x => Icc (-R) R
  rw [this, volume_pi, Measure.restrict_pi_pi]
  --> ⊢ (∫ (x : Fin 3 → ℝ), … ∂Measure.pi fun i => volume.restrict (Icc (-R) R)) = if n = 0 then (2 * ↑R) ^ 3 else 0
  simp only [ex_prod]
  --> ⊢ (∫ (x : Fin 3 → ℝ), ∏ x_1, Complex.exp (↑(π / R * ↑(n x_1)) * Complex.I * ↑(x x_1)) ∂…) = if n = 0 then (2 * ↑R) ^ 3 else 0
  rw [integral_fintype_prod_eq_prod fun l (x : ℝ) => Complex.exp ((π / R * n l : ℝ) * Complex.I * x)]
  --> ⊢ ∏ i, ∫ (x : ℝ) in Icc (-R) R, Complex.exp (↑(π / R * ↑(n i)) * Complex.I * ↑x) = if n = 0 then (2 * ↑R) ^ 3 else 0
  simp only [one, Finset.prod_ite_zero]; /-> ⊢ (if ∀ i ∈ Finset.univ, n i = 0 then ∏ i, 2 * ↑R else 0) = if n = 0 then (2 * ↑R) ^ 3 else 0 -/ simp [funext_iff]

lemma parseval (hR : 0 < R) (κ : ι → Fin 3 → ℤ) (hκ : κ.Injective) (f : ι → ℂ) :
    ∫ x in box R, ‖UU (fun j l => π / R * κ j l) f x‖ ^ 2 = (2 * R) ^ 3 * ∑ j, ‖f j‖ ^ 2 := by
  classical
  apply Complex.ofReal_injective
  --> ⊢ ↑(∫ (x : Space) in box R, ‖UU (fun j l => π / R * ↑(κ j l)) f x‖ ^ 2) = ↑((2 * R) ^ 3 * ∑ j, ‖f j‖ ^ 2)
  rw [← integral_complex_ofReal]; push_cast
  --> ⊢ ∫ (x : Space) in box R, ↑‖UU (fun j l => π / R * ↑(κ j l)) f x‖ ^ 2 = (2 * ↑R) ^ 3 * ∑ x, ↑‖f x‖ ^ 2
  simp only [← Complex.mul_conj', UU, map_sum, Finset.sum_mul_sum]
  --> ⊢ ∫ (x : Space) in box R, ∑ i, ∑ j, f i * ex (fun l => π / R * ↑(κ i l)) x * (starRingEnd ℂ) (f j * ex (fun l => π / R * ↑(κ j l)) x) = (2 * ↑R) ^ 3 * ∑ x, f x * (starRingEnd ℂ) (f x)
  have : ∀ i j x, f i * ex (fun l => π / R * κ i l) x * (starRingEnd ℂ) (f j * ex (fun l => π / R * κ j l) x) =
      f i * (starRingEnd ℂ) (f j) * ex (fun l => π / R * (κ i - κ j) l) x := fun i j x => by
    --> i j : ι;  x : Space  ⊢ … = f i * (starRingEnd ℂ) (f j) * ex (fun l => π / R * ↑((κ i - κ j) l)) x
    rw [map_mul, mul_mul_mul_comm]; congr 1
    --> ⊢ ex (fun l => π / R * ↑(κ i l)) x * (starRingEnd ℂ) (ex (fun l => π / R * ↑(κ j l)) x) = …
    simp [ex, ← Complex.exp_conj, ← Complex.exp_add, Fin.sum_univ_three]; ring_nf
  simp only [this]
  --> ⊢ ∫ (x : Space) in box R, ∑ x_1, ∑ x_2, f x_1 * (starRingEnd ℂ) (f x_2) * ex (fun l => π / R * ↑((κ x_1 - κ x_2) l)) x = …
  rw [integral_finset_sum _ fun _ _ => cint, Finset.mul_sum]
  --> ⊢ ∑ i, ∫ (a : Space) in box R, ∑ x, f i * (starRingEnd ℂ) (f x) * ex (fun l => π / R * ↑((κ i - κ x) l)) a = ∑ i, (2 * ↑R) ^ 3 * (f i * (starRingEnd ℂ) (f i))
  congr! 1 with i
  --> i : ι;  a✝ : i ∈ Finset.univ
  --> ⊢ ∫ (a : Space) in box R, ∑ x, f i * (starRingEnd ℂ) (f x) * ex (fun l => π / R * ↑((κ i - κ x) l)) a = (2 * ↑R) ^ 3 * (f i * (starRingEnd ℂ) (f i))
  rw [integral_finset_sum _ fun _ _ => cint]
  --> ⊢ ∑ i_1, ∫ (a : Space) in box R, f i * (starRingEnd ℂ) (f i_1) * ex (fun l => π / R * ↑((κ i - κ i_1) l)) a = …
  simp only [integral_const_mul, ex_int hR, sub_eq_zero, hκ.eq_iff]; /-> ⊢ (∑ x, f i * (starRingEnd ℂ) (f x) * if i = x then (2 * ↑R) ^ 3 else 0) = … -/ simp [mul_comm]

lemma compact_penalty {Z : Type*} [TopologicalSpace Z] {K : Set Z} (hK : IsCompact K) {F g : Z → ℝ}
    (hF : Continuous F) (hg : Continuous g) (g0 : ∀ z, 0 ≤ g z) (h : ∀ z ∈ K, g z = 0 → F z < 0) :
    ∃ C ≥ 0, ∀ z ∈ K, F z ≤ C * g z := by
  have ne : ∀ z ∈ K ∩ {z | 0 ≤ F z}, g z ≠ 0 := fun z hz e => (h z hz.1 e).not_ge hz.2
  obtain ⟨C, hC⟩ := (hK.inter_right (isClosed_le continuous_const hF)).bddAbove_image
    (hF.continuousOn.div hg.continuousOn ne)
  --> C : ℝ;  hC : C ∈ upperBounds ((F / g) '' (K ∩ {b | 0 ≤ F b}))
  refine ⟨|C|, abs_nonneg _, fun z hz => ?_⟩
  --> z : Z;  hz : z ∈ K  ⊢ F z ≤ |C| * g z
  rcases le_total 0 (F z) with l | l
  --> l : 0 ≤ F z
  · exact (div_le_iff₀ ((g0 z).lt_of_ne' (ne z ⟨hz, l⟩))).1 ((hC ⟨z, ⟨hz, l⟩, rfl⟩).trans (le_abs_self _))
  --> l : F z ≤ 0
  · exact l.trans (mul_nonneg (abs_nonneg _) (g0 z))

lemma fejer (hR : 0 < R) {W : Space → ℝ} (hW : Continuous W) (h0 : ∀ x, R ≤ ‖x‖ → W x = 0) {ε : ℝ} (hε : 0 < ε) :
    ∃ m : ℕ, 0 < m ∧ ∀ x ∈ box R, (W x - ε) * ((2 * R) ^ 3 * m ^ 3) ≤
      ∫ y in box R, W y * ‖∑ j : Fin 3 → Fin m, ex (fun l => π / R * j l) (y - x)‖ ^ 2 := by
  let w (t : ℝ) : ℂ := Complex.exp ((π / R * t : ℝ) * Complex.I)
  have wc : Continuous w := by fun_prop
  let D (n : Fin 3 → ℕ) (z : Space) := ∏ l, ‖∑ j : Fin (n l), w (z l) ^ (j : ℕ)‖ ^ 2
  have Dc : ∀ n, Continuous (D n) := by intro n; simp only [D]; /-> n : Fin 3 → ℕ  ⊢ Continuous fun z => ∏ x, ‖∑ x_1, w (z.ofLp x) ^ ↑x_1‖ ^ 2 -/ fun_prop
  have D1 : ∀ n z, D n z = ‖∑ j : ∀ l, Fin (n l), ex (fun l => π / R * j l) z‖ ^ 2 := fun n z => by
    --> n : Fin 3 → ℕ;  z : Space  ⊢ D n z = ‖∑ j, ex (fun l => π / R * ↑↑(j l)) z‖ ^ 2
    simp only [D, Finset.prod_pow, ← norm_prod, Fintype.prod_sum, ex_prod, w, ← Complex.exp_nat_mul]
    --> ⊢ ‖∑ x, ∏ i, Complex.exp (↑↑(x i) * (↑(π / R * z.ofLp i) * Complex.I))‖ ^ 2 = ‖∑ x, ∏ x_1, Complex.exp (↑(π / R * ↑↑(x x_1)) * Complex.I * ↑(z.ofLp x_1))‖ ^ 2
    congr! 5; push_cast; /-> x✝¹ : (i : Fin 3) → Fin (n i);  a✝¹ : x✝¹ ∈ Finset.univ;  x✝ : Fin 3;  a✝ : x✝ ∈ Finset.univ  ⊢ ↑↑(x✝¹ x✝) * (↑π / ↑R * ↑(z.ofLp x✝) * Complex.I) = ↑π / ↑R * ↑↑(x✝¹ x✝) * Complex.I * ↑(z.ofLp x✝) -/ ring
  have D2 : ∀ n x, ∫ y in box R, D n (y - x) = (2 * R) ^ 3 * ∏ l, (n l : ℝ) := fun n x => by
    --> n : Fin 3 → ℕ;  x : Space  ⊢ ∫ (y : Space) in box R, D n (y - x) = (2 * R) ^ 3 * ∏ l, ↑(n l)
    have := parseval hR (ι := ∀ l, Fin (n l)) (fun j l => j l) (fun a b h => by
      --> a b : (l : Fin 3) → Fin (n l);  h : (fun j l => ↑↑(j l)) a = (fun j l => ↑↑(j l)) b  ⊢ a = b
      ext l; simpa using congrFun h l) fun j => (starRingEnd ℂ) (ex (fun l => π / R * j l) x)
    --> this : ∫ (x_1 : Space) in box R, ‖UU (fun j l => π / R * ↑↑↑(j l)) (fun j => (starRingEnd ℂ) (ex (fun l => π / R * ↑↑(j l)) x)) x_1‖ ^ 2 = (2 * R) ^ 3 * ∑ j, ‖(starRingEnd ℂ) (ex (fun l => π / R * ↑↑(j l)) x)‖ ^ 2
    simpa [D1, ex_sub, UU] using this
  have D3 : ∀ n z l, ‖w (z l) - 1‖ ^ 2 * D n z ≤ 4 * D (Function.update n l 1) z := fun n z l => by
    --> n : Fin 3 → ℕ;  z : Space;  l : Fin 3
    --> ⊢ ‖w (z.ofLp l) - 1‖ ^ 2 * D n z ≤ 4 * D (Function.update n l 1) z
    simp only [D, Fin.sum_univ_eq_sum_range, ← Finset.mul_prod_erase _ _ (Finset.mem_univ l), ← mul_assoc]
    --> ⊢ ‖w (z.ofLp l) - 1‖ ^ 2 * ‖∑ i ∈ Finset.range (n l), w (z.ofLp l) ^ i‖ ^ 2 * ∏ x ∈ Finset.univ.erase l, ‖∑ i ∈ Finset.range (n x), w (z.ofLp x) ^ i‖ ^ 2 ≤ 4 * ‖∑ i ∈ Finset.range (Function.update n l 1 l), w (z.ofLp l) ^ i‖ ^ 2 * ∏ x ∈ Finset.univ.erase l, ‖∑ i ∈ Finset.range (Function.update n l 1 x), w (z.ofLp x) ^ i‖ ^ 2
    refine mul_le_mul ?_ (le_of_eq (Finset.prod_congr rfl (by simp +contextual))) (by positivity) (by positivity)
    --> ⊢ ‖w (z.ofLp l) - 1‖ ^ 2 * ‖∑ i ∈ Finset.range (n l), w (z.ofLp l) ^ i‖ ^ 2 ≤ 4 * ‖∑ i ∈ Finset.range (Function.update n l 1 l), w (z.ofLp l) ^ i‖ ^ 2
    rw [← mul_pow, ← norm_mul, mul_geom_sum]
    --> ⊢ ‖w (z.ofLp l) ^ n l - 1‖ ^ 2 ≤ 4 * ‖∑ i ∈ Finset.range (Function.update n l 1 l), w (z.ofLp l) ^ i‖ ^ 2
    grw [norm_sub_le]; simp only [norm_pow, w, Complex.norm_exp_ofReal_mul_I]; /-> ⊢ (1 ^ n l + ‖1‖) ^ 2 ≤ 4 * ‖∑ x ∈ …, Complex.exp (↑(π / R * z.ofLp l) * Complex.I) ^ x‖ ^ 2 -/ norm_num
  obtain ⟨C, C0, hC⟩ := compact_penalty ((box_compact R).prod (box_compact R)) (F := fun p => W p.1 - W p.2 - ε / 2)
    (g := fun p => ∑ l, ‖w ((p.2 - p.1) l) - 1‖ ^ 2) (by fun_prop) (by fun_prop) (fun _ => by positivity) (by
      --> ⊢ ∀ z ∈ box R ×ˢ box R, ∑ l, ‖w ((z.2 - z.1).ofLp l) - 1‖ ^ 2 = 0 → W z.1 - W z.2 - ε / 2 < 0
      rintro ⟨x, y⟩ ⟨hx, hy⟩ h
      --> x y : Space;  hx : (x, y).1 ∈ box R;  hy : (x, y).2 ∈ box R
      --> h : ∑ l, ‖w (((x, y).2 - (x, y).1).ofLp l) - 1‖ ^ 2 = 0  ⊢ W (x, y).1 - W (x, y).2 - ε / 2 < 0
      suffices W x = W y by simp only; /-> this : W x = W y  ⊢ W x - W y - ε / 2 < 0 -/ linarith
      by_cases! e : ∀ l, x l = y l
      --> e : ∀ (l : Fin 3), x.ofLp l = y.ofLp l
      · congr 1; ext l; /-> l : Fin 3  ⊢ x.ofLp l = y.ofLp l -/ exact e l
      --> e : ∃ l, x.ofLp l ≠ y.ofLp l
      obtain ⟨l, hl⟩ := e
      --> l : Fin 3;  hl : x.ofLp l ≠ y.ofLp l
      have := (Finset.sum_eq_zero_iff_of_nonneg fun _ _ => by positivity).1 h l (by simp)
      --> this : ‖w (((x, y).2 - (x, y).1).ofLp l) - 1‖ ^ 2 = 0
      rw [sq_eq_zero_iff, norm_eq_zero, sub_eq_zero] at this
      --> this : w (((x, y).2 - (x, y).1).ofLp l) = 1
      obtain ⟨n, hn⟩ := Complex.exp_eq_one_iff.1 this
      --> n : ℤ;  hn : ↑(π / R * ((x, y).2 - (x, y).1).ofLp l) * Complex.I = ↑n * (2 * ↑π * Complex.I)
      have hn := congrArg Complex.im hn
      --> hn : (↑(π / R * ((x, y).2 - (x, y).1).ofLp l) * Complex.I).im = (↑n * (2 * ↑π * Complex.I)).im
      rw [Complex.mul_I_im, Complex.ofReal_re] at hn
      --> hn : π / R * ((x, y).2 - (x, y).1).ofLp l = (↑n * (2 * ↑π * Complex.I)).im
      simp at hn; field_simp at hn
      --> hn : y.ofLp l - x.ofLp l = R * ↑n * 2
      have hx := hx l; have hy := hy l
      --> hx : (x, y).1.ofLp l ∈ Icc (-R) R;  hy : (x, y).2.ofLp l ∈ Icc (-R) R
      have : (1 : ℝ) ≤ n ∨ (n : ℝ) ≤ -1 := by
        have : n ≠ 0 := by rintro rfl; simp at hn; /-> hn✝ : ↑(π / R * ((x, y).2 - (x, y).1).ofLp l) * Complex.I = ↑0 * (2 * ↑π * Complex.I);  hn : y.ofLp l - x.ofLp l = 0  ⊢ False -/ exact hl (by linarith)
        norm_cast; /-> ⊢ 1 ≤ n ∨ n ≤ Int.negSucc 0 -/ omega
      have : R ≤ |x l| ∧ R ≤ |y l| := by
        simp only [mem_Icc] at hx hy
        --> hx : -R ≤ x.ofLp l ∧ x.ofLp l ≤ R;  hy : -R ≤ y.ofLp l ∧ y.ofLp l ≤ R
        rcases this with h | h <;> constructor <;>
          nlinarith [le_abs_self (x l), neg_le_abs (x l), le_abs_self (y l), neg_le_abs (y l)]
      rw [h0 x (this.1.trans (PiLp.norm_apply_le x l)), h0 y (this.2.trans (PiLp.norm_apply_le y l))])
  --> C : ℝ;  C0 : C ≥ 0
  --> hC : ∀ z ∈ box R ×ˢ box R, W z.1 - W z.2 - ε / 2 ≤ C * ∑ l, ‖w ((z.2 - z.1).ofLp l) - 1‖ ^ 2
  obtain ⟨m, hm⟩ := exists_nat_gt (24 * C / ε)
  --> m : ℕ;  hm : 24 * C / ε < ↑m
  have m0 : (0 : ℝ) < m := lt_of_le_of_lt (by positivity) hm
  refine ⟨m, by exact_mod_cast m0, fun x hx => ?_⟩
  --> x : Space;  hx : x ∈ box R
  simp only [← D1 fun _ => m]
  --> ⊢ (W x - ε) * ((2 * R) ^ 3 * ↑m ^ 3) ≤ ∫ (y : Space) in box R, W y * D (fun x => m) (y - x)
  calc _ ≤ ∫ y in box R, ((W x - ε / 2) * D (fun _ => m) (y - x) - C * ∑ l, 4 * D (Function.update (fun _ => m) l 1) (y - x)) := by
        lin; simp only [D2]; simp [Fin.sum_univ_three, Fin.prod_univ_three]
        --> ⊢ (W x - ε) * ((2 * R) ^ 3 * ↑m ^ 3) ≤ (W x - ε / 2) * ((2 * R) ^ 3 * ↑m ^ 3) - C * (4 * ((2 * R) ^ 3 * (↑m * ↑m)) + 4 * ((2 * R) ^ 3 * (↑m * ↑m)) + 4 * ((2 * R) ^ 3 * (↑m * ↑m)))
        rw [div_lt_iff₀ hε] at hm
        --> hm : 24 * C < ↑m * ε
        linarith [mul_le_mul_of_nonneg_left hm.le (by positivity : 0 ≤ R ^ 3 * m ^ 2)]
    _ ≤ _ := setIntegral_mono_on cint cint (box_compact R).measurableSet fun y hy => by
        --> y : Space;  hy : y ∈ box R
        --> ⊢ (W x - ε / 2) * D (fun x => m) (y - x) - C * ∑ l, 4 * D (Function.update (fun x => m) l 1) (y - x) ≤ W y * D (fun x => m) (y - x)
        grw [← Finset.sum_le_sum fun l _ => D3 _ _ l, ← Finset.sum_mul]
        --> ⊢ … - C * ((∑ i, ‖w ((y - x).ofLp i) - 1‖ ^ 2) * D (fun x => m) (y - x)) ≤ W y * D (fun x => m) (y - x)
        have := mul_le_mul_of_nonneg_right (hC (x, y) ⟨hx, hy⟩) (by positivity : 0 ≤ D (fun _ => m) (y - x))
        --> this : (W (x, y).1 - W (x, y).2 - ε / 2) * D (fun x => m) (y - x) ≤ (C * ∑ l, ‖w (((x, y).2 - (x, y).1).ofLp l) - 1‖ ^ 2) * D (fun x => m) (y - x)
        simp only at this; /-> this : (W x - W y - ε / 2) * D (fun x => m) (y - x) ≤ (C * ∑ x_1, ‖w ((y - x).ofLp x_1) - 1‖ ^ 2) * D (fun x => m) (y - x) -/ linarith

lemma riemann (F : (Fin 3 → ℤ) → ℝ) (S : Finset (Fin 3 → ℤ)) (F0 : ∀ z, 0 ≤ F z) (hS : ∀ z ∉ S, F z = 0)
    (f : Space → ℝ) (f0 : ∀ k, 0 ≤ f k) {d : ℝ} (hd : 0 < d) (p : Fin 3 → ℝ)
    (h : ∀ z (k : Space), (∀ l, k l ∈ Icc (p l + d * (z l : ℤ)) (p l + d * (z l : ℤ) + d)) → f k ≤ F z) :
    ∫ k, f k ≤ d ^ 3 * ∑ z ∈ S, F z := by
  rw [← (PiLp.volume_preserving_toLp (Fin 3)).integral_comp (MeasurableEquiv.toLp 2 _).measurableEmbedding]
  --> ⊢ ∫ (x : Fin 3 → ℝ), f (WithLp.toLp 2 x) ∂volume ≤ d ^ 3 * ∑ z ∈ S, F z
  let C (z : Fin 3 → ℤ) := Icc (fun l => p l + d * z l) (fun l => p l + d * z l + d)
  have i : ∀ z, Integrable ((C z).indicator fun _ => F z) := fun z =>
    (integrable_indicator_iff measurableSet_Icc).2 (continuous_const.integrableOn_Icc)
  --> i : ∀ (z : Fin 3 → ℤ), Integrable ((C z).indicator fun x => F z) volume
  calc _ ≤ ∫ k, ∑ z ∈ S, (C z).indicator (fun _ => F z) k := by
        refine integral_mono_of_nonneg (.of_forall fun _ => f0 _) (integrable_finset_sum _ fun z _ => i z) (.of_forall fun k => ?_)
        --> k : Fin 3 → ℝ
        --> ⊢ (fun x => f (WithLp.toLp 2 x)) k ≤ (fun k => ∑ z ∈ S, (C z).indicator (fun x => F z) k) k
        let z l := ⌊(k l - p l) / d⌋
        have hz : k ∈ C z := ⟨fun l => by have := (le_div_iff₀ hd).1 (Int.floor_le ((k l - p l) / d)); simp only [z]; /-> l : Fin 3;  this : ↑⌊(k l - p l) / d⌋ * d ≤ k l - p l  ⊢ p l + d * ↑⌊(k l - p l) / d⌋ ≤ k l -/ linarith,
          fun l => by have := (div_lt_iff₀ hd).1 (Int.lt_floor_add_one ((k l - p l) / d)); simp only [z]; /-> l : Fin 3;  this : k l - p l < (↑⌊(k l - p l) / d⌋ + 1) * d  ⊢ k l ≤ p l + d * ↑⌊(k l - p l) / d⌋ + d -/ linarith⟩
        have n : ∀ z ∈ S, 0 ≤ (C z).indicator (fun _ => F z) k := fun z _ => indicator_nonneg (fun _ _ => F0 z) _
        --> n : ∀ z ∈ S, 0 ≤ (C z).indicator (fun x => F z) k
        refine (h z _ fun l => ⟨hz.1 l, hz.2 l⟩).trans ?_
        --> ⊢ F z ≤ (fun k => ∑ z ∈ S, (C z).indicator (fun x => F z) k) k
        by_cases m : z ∈ S
        --> m : z ∈ S
        · exact le_trans (by simp [hz]) (Finset.single_le_sum n m)
        --> m : z ∉ S
        · exact (hS z m).le.trans (Finset.sum_nonneg n)
    _ = _ := by
        rw [integral_finset_sum _ fun z _ => i z, Finset.mul_sum]; congr! 1 with z
        --> z : Fin 3 → ℤ;  a✝ : z ∈ S
        --> ⊢ ∫ (a : Fin 3 → ℝ), (C z).indicator (fun x => F z) a ∂volume = d ^ 3 * F z
        rw [integral_indicator_const _ measurableSet_Icc, Measure.real, Real.volume_Icc_pi_toReal (fun l => by simp [hd.le])]
        --> ⊢ (∏ i, (p i + d * ↑(z i) + d - (p i + d * ↑(z i)))) • F z = d ^ 3 * F z
        simp

lemma cutoff (R0 : ℝ) {η : ℝ} (hη : 0 < η) : ∃ (R : ℝ) (χ : Space → ℝ), 0 < R ∧ ContDiff ℝ 2 χ ∧ HasCompactSupport χ ∧
    (∀ x, R ≤ ‖x‖ → x ∉ tsupport χ) ∧ (∀ x, ‖x‖ ≤ R0 → χ x = 1) ∧ (∀ x, χ x ∈ Icc 0 1) ∧
    ∀ l x, |dd (ee l) χ x| ≤ η ∧ |dd (ee l) (dd (ee l) χ) x| ≤ η := by
  let b : ContDiffBump (0 : Space) := ⟨1, 2, one_pos, one_lt_two⟩
  have b2 : ContDiff ℝ 2 b := b.contDiff (n := 2)
  have b1 : ContDiff ℝ 1 b := b.contDiff (n := 1)
  have bd : ∀ f : Space → ℝ, Continuous f → HasCompactSupport f → ∀ᶠ c in 𝓝[>] (0 : ℝ), ∀ x, |c * f x| ≤ η := fun f h1 h2 => by
    --> f : Space → ℝ;  h1 : Continuous f;  h2 : HasCompactSupport f
    --> ⊢ ∀ᶠ (c : ℝ) in 𝓝[>] 0, ∀ (x : Space), |c * f x| ≤ η
    obtain ⟨C, hC⟩ := h1.bounded_above_of_compact_support h2
    --> C : ℝ;  hC : ∀ (x : Space), ‖f x‖ ≤ C
    have : Tendsto (fun c : ℝ => |c| * C) (𝓝 0) (𝓝 0) := (by fun_prop : Continuous _).tendsto' _ _ (by simp)
    filter_upwards [nhdsWithin_le_nhds (this.eventually_le_const hη)] with c hc x
    --> c : ℝ;  hc : |c| * C ≤ η;  x : Space
    exact le_trans (by rw [abs_mul]; gcongr; exact hC x) (show |c| * C ≤ η from hc)
  have : Tendsto (fun c : ℝ => c * R0) (𝓝 0) (𝓝 0) := (by fun_prop : Continuous _).tendsto' _ _ (by simp)
  obtain ⟨c, ⟨h1, h2⟩, c0, c1⟩ := (((eventually_all.2 fun l => (bd (dd (ee l) b) (dd_cont b1 continuous_id) (dd_cs b.hasCompactSupport)).and
    (bd (dd (ee l) (dd (ee l) b)) (dd_cont (dd_c1 b2) continuous_id) (dd_cs (dd_cs b.hasCompactSupport)))).and
    (nhdsWithin_le_nhds (this.eventually_le_const one_pos))).and (Ioo_mem_nhdsGT one_pos)).exists
  --> c : ℝ
  --> h1 : ∀ (i : Fin 3), (∀ (x : Space), |c * dd (ee i) (↑b) x| ≤ η) ∧ ∀ (x : Space), |c * dd (ee i) (dd (ee i) ↑b) x| ≤ η
  --> h2 : c * R0 ≤ 1;  c0 : 0 < c;  c1 : c < 1
  have cs : HasCompactSupport fun x : Space => b (c • x) := b.hasCompactSupport.comp_smul c0.ne'
  obtain ⟨R, hR, hb⟩ := cs.isBounded.subset_ball_lt 0 0
  --> R : ℝ;  hR : 0 < R;  hb : (tsupport fun x => ↑b (c • x)) ⊆ Metric.ball 0 R
  have sc : ∀ (f : Space → ℝ) l, ContDiff ℝ 1 f → dd (ee l) (fun x => f (c • x)) = fun x => c * dd (ee l) f (c • x) := fun f l hf => by
    --> f : Space → ℝ;  l : Fin 3;  hf : ContDiff ℝ 1 f
    --> ⊢ (dd (ee l) fun x => f (c • x)) = fun x => c * dd (ee l) f (c • x)
    ext x; rw [dd_aff (v := c • ee l) hf (by fun_prop) (fun t => by module)]; /-> x : Space  ⊢ dd (c • ee l) f (c • x) = c * dd (ee l) f (c • x) -/ simp [dd]
  refine ⟨R, fun x => b (c • x), hR, b2.comp (by fun_prop), cs, fun x h h' => h.not_gt (by simpa using hb h'), fun x h => ?_,
    fun x => ⟨b.nonneg, b.le_one⟩, fun l x => ?_⟩
  --> x : Space;  h : ‖x‖ ≤ R0  ⊢ (fun x => ↑b (c • x)) x = 1
  · refine b.one_of_mem_closedBall ?_
    --> ⊢ c • x ∈ Metric.closedBall 0 b.rIn
    simp only [mem_closedBall_zero_iff, norm_smul, Real.norm_of_nonneg c0.le]; grw [h]; /-> ⊢ c * R0 ≤ b.rIn -/ exact h2
  --> l : Fin 3;  x : Space
  --> ⊢ |dd (ee l) (fun x => ↑b (c • x)) x| ≤ η ∧ |dd (ee l) (dd (ee l) fun x => ↑b (c • x)) x| ≤ η
  · have := dd_c1 (v := ee l) b2
    --> this : ContDiff ℝ 1 fun x => dd (ee l) (↑b) x
    rw [sc _ _ b1, dd_mul contDiff_const (g := fun x => dd (ee l) b (c • x)) (this.comp (by fun_prop)), sc _ _ this]
    --> ⊢ |(fun x => c * dd (ee l) (↑b) (c • x)) x| ≤ η ∧ |dd (ee l) (fun x => c) x * dd (ee l) (↑b) (c • x) + c * (fun x => c * dd (ee l) (fun x => dd (ee l) (↑b) x) (c • x)) x| ≤ η
    refine ⟨(h1 l).1 _, ?_⟩
    --> ⊢ |dd (ee l) (fun x => c) x * dd (ee l) (↑b) (c • x) + c * (fun x => c * dd (ee l) (fun x => dd (ee l) (↑b) x) (c • x)) x| ≤ η
    simp only [dd_const, zero_mul, zero_add]
    --> ⊢ |c * (c * dd (ee l) (fun x => dd (ee l) (↑b) x) (c • x))| ≤ η
    rw [abs_mul, abs_of_pos c0]; grw [(h1 l).2]; /-> ⊢ c * η ≤ η -/ nlinarith

lemma bessel_of_synth {f : ι → Space → ℝ} (hf : ∀ a, Test (f a))
    (h : ∀ t : ι → ℝ, ∫ x, (∑ a, t a * f a x) ^ 2 ≤ ∑ a, t a ^ 2) : Bessel f := by
  refine ⟨hf, fun g hg => ?_⟩
  --> g : Space → ℝ;  hg : Test g  ⊢ ∑ a, (∫ (x : Space), g x * f a x) ^ 2 ≤ ∫ (x : Space), g x ^ 2
  have gc := hg.1.continuous
  --> gc : Continuous g
  let t a := ∫ x, g x * f a x
  have T : Test fun x => ∑ a, t a * f a x := by
    have : Test (∑ a, t a • f a) := testSub.sum_mem (t := .univ) fun a _ => testSub.smul_mem (t a) (hf a)
    convert this; /-> x✝ : Space  ⊢ ∑ a, t a * f a x✝ = (∑ a, t a • f a) x✝ -/ simp
  have e : ∫ x, g x * ∑ a, t a * f a x = ∑ a, t a ^ 2 := by
    simp only [Finset.mul_sum, mul_left_comm (g _)]
    --> ⊢ ∫ (x : Space), ∑ x_1, t x_1 * (g x * f x_1 x) = ∑ a, t a ^ 2
    rw [integral_finset_sum _ fun a _ => (hf a).int.const_mul _]; /-> ⊢ ∑ i, ∫ (a : Space), t i * (g a * f i a) = ∑ a, t a ^ 2 -/ simp only [integral_const_mul, sq, t]
  have i1 := hg.int2 (g := fun _ => 1); have i2 := T.int2 (g := fun _ => 1)
  --> i1 : Integrable (fun x => 1 * g x ^ 2) volume
  --> i2 : Integrable (fun x => 1 * (∑ a, t a * f a x) ^ 2) volume
  have := integral_mono ((T.int gc).const_mul 2) (i1.add i2) fun x => by
    --> x : Space
    --> ⊢ 2 * (g x * ∑ a, t a * f a x) ≤ ((fun x => 1 * g x ^ 2) + fun x => 1 * (∑ a, t a * f a x) ^ 2) x
    simp only [Pi.add_apply]; /-> ⊢ 2 * (g x * ∑ a, t a * f a x) ≤ 1 * g x ^ 2 + 1 * (∑ a, t a * f a x) ^ 2 -/ nlinarith [sq_nonneg (g x - ∑ a, t a * f a x)]
  --> this : ∫ (x : Space), 2 * (g x * ∑ a, t a * f a x) ≤ ∫ (x : Space), ((fun x => 1 * g x ^ 2) + fun x => 1 * (∑ a, t a * f a x) ^ 2) x
  rw [integral_const_mul, e, integral_add' i1 i2] at this
  --> this : 2 * ∑ a, t a ^ 2 ≤ (∫ (a : Space), 1 * g a ^ 2) + ∫ (a : Space), 1 * (∑ a_1, t a_1 * f a_1 a) ^ 2
  simp only [one_mul] at this
  --> this : 2 * ∑ a, t a ^ 2 ≤ (∫ (a : Space), g a ^ 2) + ∫ (a : Space), (∑ a_1, t a_1 * f a_1 a) ^ 2
  linarith [h t]

/-- Functions in a box, cut off by `χ`, are trial functions in the whole space. -/
lemma transfer {α α' ν ε Y v : ℝ} {w χ : Space → ℝ} {G : ℝ → ℝ} (hY : TrLe α' (fun x => w x - ν + ε) G Y)
    (hw : Continuous w) (hχ : Test χ) (out : ∀ x ∉ box R, x ∉ tsupport χ) (χ1 : ∀ x, χ x ^ 2 ≤ 1)
    (wχ : ∀ x, w x * χ x ^ 2 = w x) (hε : ε ≤ ν) (G0 : G 0 = 0) (hv : 0 < v)
    (cut : ∀ r, ContDiff ℝ 1 r → ∀ x, α' / 2 * gr (fun x => χ x * r x) x ≤ α / 2 * gr r x + ε * r x ^ 2)
    (r : ι → Space → ℝ) (hr : ∀ a, ContDiff ℝ 1 (r a))
    (syn : ∀ t : ι → ℝ, ∫ x in box R, (∑ a, t a * r a x) ^ 2 ≤ v * ∑ a, t a ^ 2)
    (t c : ι → ℝ) (t0 : ∀ a, 0 ≤ t a) (hG : ∀ a x, t a * x - c a ≤ G x) :
    ∑ a, ∫ x in box R, (t a * ((w x - ν) * r a x ^ 2 - α / 2 * gr (r a) x) - c a * r a x ^ 2) ≤ v * Y := by
  have χd := hχ.1; have χc := χd.continuous; have rc := fun a => (hr a).continuous
  --> χd : ContDiff ℝ 1 χ;  χc : Continuous χ;  rc : ∀ (a : ι), Continuous (r a)
  have z := fun x h => image_eq_zero_of_notMem_tsupport (out x h)
  --> z : ∀ x ∉ box R, χ x = 0
  have k : √v⁻¹ ^ 2 = v⁻¹ := Real.sq_sqrt (by positivity)
  have T : ∀ a, Test fun x => √v⁻¹ * (χ x * r a x) := fun a => ⟨by fun_prop, hχ.2.mul_right.mul_left⟩
  have bx : ∀ f : Space → ℝ, (∀ x ∉ box R, f x = 0) → ∫ x, f x = ∫ x in box R, f x := fun f h =>
    (setIntegral_eq_integral_of_forall_compl_eq_zero h).symm
  grw [← hY ι _ t c (bessel_of_synth T fun t => ?_) t0 hG, Finset.mul_sum]
  --> ⊢ … ≤ ∑ i, v * ((t i * Qf α' (fun x => w x - ν + ε) fun x => √v⁻¹ * (χ x * r i x)) - c i * ∫ (x : Space), (√v⁻¹ * (χ x * r i x)) ^ 2)
  · refine Finset.sum_le_sum fun a _ => ?_
    --> a : ι;  x✝ : a ∈ Finset.univ
    --> ⊢ … ≤ v * ((t a * Qf α' (fun x => w x - ν + ε) fun x => √v⁻¹ * (χ x * r a x)) - c a * ∫ (x : Space), (√v⁻¹ * (χ x * r a x)) ^ 2)
    simp only [Qf, gr_smul (χd.mul (hr a)), mul_pow, k]
    --> ⊢ … ≤ v * (t a * ((∫ (x : Space), (w x - ν + ε) * (v⁻¹ * (χ x ^ 2 * r a x ^ 2))) - α' / 2 * ∫ (x : Space), v⁻¹ * gr (fun x => χ x * r a x) x) - c a * ∫ (x : Space), v⁻¹ * (χ x ^ 2 * r a x ^ 2))
    rw [bx _ fun x h => by simp [z x h], bx _ fun x h => by rw [gr_out fun h' => out x h (tsupport_mul_subset_left h'), mul_zero],
      bx _ fun x h => by simp [z x h]]
    --> ⊢ … ≤ v * (t a * ((∫ (x : Space) in box R, …) - α' / 2 * ∫ (x : Space) in box R, v⁻¹ * gr (fun x => χ x * r a x) x) - c a * ∫ (x : Space) in box R, v⁻¹ * (χ x ^ 2 * r a x ^ 2))
    simp (disch := fun_prop) only [← integral_const_mul, ← csub]
    --> ⊢ … ≤ ∫ (a_1 : Space) in box R, v * (t a * ((w a_1 - ν + ε) * (v⁻¹ * (χ a_1 ^ 2 * r a a_1 ^ 2)) - α' / 2 * (v⁻¹ * gr (fun x => χ x * r a x) a_1)) - c a * (v⁻¹ * (χ a_1 ^ 2 * r a a_1 ^ 2)))
    refine cmono fun x => ?_
    --> x : Space
    --> ⊢ … ≤ v * (t a * ((w x - ν + ε) * (v⁻¹ * (χ x ^ 2 * r a x ^ 2)) - α' / 2 * (v⁻¹ * gr (fun x => χ x * r a x) x)) - c a * (v⁻¹ * (χ x ^ 2 * r a x ^ 2)))
    have c0 : 0 ≤ c a := by linarith [hG a 0]
    have a1 := mul_le_mul_of_nonneg_left (cut _ (hr a) x) (t0 a)
    --> a1 : t a * (α' / 2 * gr (fun x => χ x * r a x) x) ≤ t a * (α / 2 * gr (r a) x + ε * r a x ^ 2)
    have a2 := mul_le_mul_of_nonneg_left (χ1 x)
      (mul_nonneg (add_nonneg c0 (mul_nonneg (t0 a) (sub_nonneg.2 hε))) (sq_nonneg (r a x)))
    --> a2 : (c a + t a * (ν - ε)) * r a x ^ 2 * χ x ^ 2 ≤ (c a + t a * (ν - ε)) * r a x ^ 2 * 1
    have a3 := congrArg (· * (t a * r a x ^ 2)) (wχ x)
    --> a3 : w x * χ x ^ 2 * (t a * r a x ^ 2) = w x * (t a * r a x ^ 2)
    field_simp; /-> ⊢ t a * ((w x - ν) * r a x ^ 2 * 2 - α * gr (r a) x) - r a x ^ 2 * 2 * c a ≤ t a * (r a x ^ 2 * 2 * (w x - ν + ε) * χ x ^ 2 - α' * gr (fun x => χ x * r a x) x) - r a x ^ 2 * 2 * c a * χ x ^ 2 -/ linarith
  --> t0 : ∀ (a : ι), 0 ≤ t✝ a;  hG : ∀ (a : ι) (x : ℝ), t✝ a * x - c a ≤ G x
  --> ⊢ ∫ (x : Space), (∑ a, t a * (√v⁻¹ * (χ x * r a x))) ^ 2 ≤ ∑ a, t a ^ 2
  · rw [bx _ fun x h => by simp [z x h]]
    --> ⊢ ∫ (x : Space) in box R, (∑ a, t a * (√v⁻¹ * (χ x * r a x))) ^ 2 ≤ ∑ a, t a ^ 2
    refine le_trans ?_ ((inv_mul_le_iff₀ hv).2 (syn t))
    --> ⊢ … ≤ v⁻¹ * ∫ (x : Space) in box R, (∑ a, t a * r a x) ^ 2
    rw [← integral_const_mul]
    --> ⊢ … ≤ ∫ (a : Space) in box R, v⁻¹ * (∑ a_1, t a_1 * r a_1 a) ^ 2
    refine cmono fun x => ?_
    --> x : Space  ⊢ (∑ a, t a * (√v⁻¹ * (χ x * r a x))) ^ 2 ≤ v⁻¹ * (∑ a, t a * r a x) ^ 2
    simp only [mul_left_comm (t _), ← Finset.mul_sum, mul_pow, k]
    --> ⊢ v⁻¹ * (χ x ^ 2 * (∑ i, t i * r i x) ^ 2) ≤ v⁻¹ * (∑ a, t a * r a x) ^ 2
    grw [χ1, one_mul]

/-- The real part of a sum of plane waves. -/
def RU (p : ι → Fin 3 → ℝ) (f : ι → ℂ) (x : Space) : ℝ := (UU p f x).re

@[fun_prop] lemma RU_c1 (p : ι → Fin 3 → ℝ) (f : ι → ℂ) : ContDiff ℝ 1 (RU p f) :=
  Complex.reCLM.contDiff.comp (by unfold UU; /-> ⊢ ContDiff ℝ 1 fun x => ∑ j, f j * ex (p j) x -/ fun_prop)
@[fun_prop] lemma RU_c0 (p : ι → Fin 3 → ℝ) (f : ι → ℂ) : Continuous (RU p f) := (RU_c1 p f).continuous

lemma RU_dd (p : ι → Fin 3 → ℝ) (f : ι → ℂ) (l : Fin 3) (x : Space) :
    dd (ee l) (RU p f) x = RU p (fun j => Complex.I * (p j l * f j)) x := by
  refine dd_eq (RU_c1 p f) (Complex.reCLM.hasFDerivAt.comp_hasDerivAt (f := fun t : ℝ => UU p f (x + t • ee l)) 0
    (HasDerivAt.fun_sum fun j _ => ?_))
  --> j : ι;  x✝ : j ∈ Finset.univ
  --> ⊢ HasDerivAt (fun t => f j * ex (p j) (x + t • ee l)) ((fun j => Complex.I * (↑(p j l) * f j)) j * ex (p j) x) 0
  have : HasDerivAt (fun t : ℝ => ∑ k, p j k * (x + t • ee l) k) (p j l) 0 := by
    simpa [mul_add, Finset.sum_add_distrib] using (hasDerivAt_id (0 : ℝ)).const_mul (p j l)
  refine (((this.ofReal_comp.mul_const Complex.I).cexp).const_mul (f j)).congr_deriv ?_
  --> ⊢ f j * (Complex.exp (↑(∑ k, p j k * (x + 0 • ee l).ofLp k) * Complex.I) * (↑(p j l) * Complex.I)) = … * ex (p j) x
  simp [ex]; /-> ⊢ f j * (Complex.exp ((∑ x_1, ↑(p j x_1) * ↑(x.ofLp x_1)) * Complex.I) * (↑(p j l) * Complex.I)) = Complex.I * (↑(p j l) * f j) * Complex.exp ((∑ x_1, ↑(p j x_1) * ↑(x.ofLp x_1)) * Complex.I) -/ ring

lemma UU_mul (p : ι → Fin 3 → ℝ) (c : ℂ) (f : ι → ℂ) (x : Space) : UU p (fun j => c * f j) x = c * UU p f x := by
  simp [UU, Finset.mul_sum, mul_assoc]

lemma RU_sq (p : ι → Fin 3 → ℝ) (f : ι → ℂ) (x : Space) :
    RU p f x ^ 2 + RU p (fun j => Complex.I * f j) x ^ 2 = ‖UU p f x‖ ^ 2 := by
  simp [RU, UU_mul, Complex.sq_norm, Complex.normSq_apply]; /-> ⊢ (UU p f x).re ^ 2 + (UU p f x).im ^ 2 = (UU p f x).re * (UU p f x).re + (UU p f x).im * (UU p f x).im -/ ring

lemma UU_boost (p : ι → Fin 3 → ℝ) (k : Fin 3 → ℝ) (f : ι → ℂ) (x : Space) :
    ‖UU (fun j l => p j l + k l) f x‖ = ‖UU p f x‖ := by
  simp [UU, ex_add, ← mul_assoc, ← Finset.sum_mul]

lemma RU_gr (p : ι → Fin 3 → ℝ) (f : ι → ℂ) (x : Space) :
    gr (RU p f) x + gr (RU p fun j => Complex.I * f j) x = ∑ l, ‖UU p (fun j => p j l * f j) x‖ ^ 2 := by
  simp only [gr, RU_dd, ← Finset.sum_add_distrib, mul_left_comm _ Complex.I, RU_sq, UU_mul, norm_mul, Complex.norm_I, one_mul]

end
end

section
/-! # A semiclassical lower bound on a trace, with a second-order error -/
open MeasureTheory Set Filter Topology
open scoped Real RealInnerProductSpace
noncomputable section

variable {ι : Type} [Fintype ι] {R ν : ℝ} {W : Space → ℝ} {G t n : ℝ → ℝ}

def lapl (W : Space → ℝ) (x : Space) : ℝ := ∑ l, dd (ee l) (dd (ee l) W) x

def torus (R ν : ℝ) (hW : Continuous W) (p : ι → Fin 3 → ℝ) : Model (EuclideanSpace ℂ ι) :=
  have s : ∀ f g : EuclideanSpace ℂ ι, (∫ x in box R, W x * ⟪UU p f x, UU p g x⟫) / (2 * R) ^ 3 - ν * ⟪f, g⟫ =
      (∫ x in box R, W x * ⟪UU p g x, UU p f x⟫) / (2 * R) ^ 3 - ν * ⟪g, f⟫ := by simp only [real_inner_comm, implies_true]
  { V := symForm _ s (fun f f' g => by
      --> ⊢ (∫ (x : Space) in box R, W x * ⟪UU p (f + f').ofLp x, UU p g.ofLp x⟫) / (2 * R) ^ 3 - ν * ⟪f + f', g⟫ = (∫ (x : Space) in box R, W x * ⟪UU p f.ofLp x, UU p g.ofLp x⟫) / (2 * R) ^ 3 - ν * ⟪f, g⟫ + ((∫ (x : Space) in box R, W x * ⟪UU p f'.ofLp x, UU p g.ofLp x⟫) / (2 * R) ^ 3 - ν * ⟪f', g⟫)
      have : ∀ x, UU p ⇑(f + f') x = UU p f x + UU p f' x := by simp [UU, add_mul, Finset.sum_add_distrib]
      simp only [this, inner_add_left, mul_add]; lin; ring) fun c f g => by
      --> ⊢ (∫ (x : Space) in box R, W x * ⟪UU p (c • f).ofLp x, UU p g.ofLp x⟫) / (2 * R) ^ 3 - ν * ⟪c • f, g⟫ = c * ((∫ (x : Space) in box R, W x * ⟪UU p f.ofLp x, UU p g.ofLp x⟫) / (2 * R) ^ 3 - ν * ⟪f, g⟫)
      have : ∀ x, UU p ⇑(c • f) x = c • UU p f x := by simp [UU, Finset.mul_sum, mul_assoc]
      simp only [this, real_inner_smul_left, mul_left_comm _ c]; lin; /-> ⊢ (c * ∫ (a : Space) in box R, W a * ⟪UU p f.ofLp a, UU p g.ofLp a⟫) / (2 * R) ^ 3 - c * (ν * ⟪f, g⟫) = … -/ ring
    P l := { toFun f := .toLp 2 fun j => p j l * f j
             map_add' f g := by ext; /-> i✝ : ι  ⊢ (WithLp.toLp 2 fun j => ↑(p j l) * (f + g).ofLp j).ofLp i✝ = ((WithLp.toLp 2 fun j => ↑(p j l) * f.ofLp j) + WithLp.toLp 2 fun j => ↑(p j l) * g.ofLp j).ofLp i✝ -/ simp [mul_add]
             map_smul' c f := by ext; simp [mul_left_comm] }
    Vs := s
    Ps i f g := by simp only [PiLp.inner_apply]; congr! 1; simp; /-> x✝ : ι;  a✝ : x✝ ∈ Finset.univ  ⊢ (g.ofLp x✝).re * (p x✝ i * (f.ofLp x✝).re) + (g.ofLp x✝).im * (p x✝ i * (f.ofLp x✝).im) = p x✝ i * (g.ofLp x✝).re * (f.ofLp x✝).re + p x✝ i * (g.ofLp x✝).im * (f.ofLp x✝).im -/ ring
    Pc i j f := by ext; simp [mul_left_comm] }

lemma torus_V (hW : Continuous W) (p : ι → Fin 3 → ℝ) (f : EuclideanSpace ℂ ι) (hf : ‖f‖ = 1) :
    (torus R ν hW p).V f f = (∫ x in box R, W x * ‖UU p f x‖ ^ 2) / (2 * R) ^ 3 - ν := by
  simp only [torus, symForm, LinearMap.mk₂_apply, real_inner_self_eq_norm_sq, hf]; /-> ⊢ … - ν * 1 ^ 2 = (∫ (x : Space) in box R, W x * ‖UU p f.ofLp x‖ ^ 2) / (2 * R) ^ 3 - ν -/ ring

lemma torus_T (hW : Continuous W) (p : ι → Fin 3 → ℝ) (k : Fin 3 → ℝ) (f : EuclideanSpace ℂ ι) :
    (torus R ν hW p).T k f = ∑ l, ∑ j, (p j l + k l) ^ 2 * ‖f j‖ ^ 2 := by
  simp only [Model.T, EuclideanSpace.norm_sq_eq]; congr! 2 with l _ j
  --> l : Fin 3;  a✝¹ : l ∈ Finset.univ;  j : ι;  a✝ : j ∈ Finset.univ
  --> ⊢ ‖(((torus R ν hW p).p l (k l)) f).ofLp j‖ ^ 2 = (p j l + k l) ^ 2 * ‖f.ofLp j‖ ^ 2
  have : (torus R ν hW p).p l (k l) f j = (p j l + k l) • f j := by simp [Model.p, torus, add_mul]
  rw [this, norm_smul, mul_pow, Real.norm_eq_abs, sq_abs]

lemma torus_lap (hW : ContDiff ℝ 2 W) (out : ∀ x ∉ box R, x ∉ tsupport W) (p : ι → Fin 3 → ℝ) (l : Fin 3)
    (f : EuclideanSpace ℂ ι) : (torus R ν hW.continuous p).lap l f =
      -(∫ x in box R, dd (ee l) (dd (ee l) W) x * ‖UU p f x‖ ^ 2) / (2 * R) ^ 3 := by
  have W1 : ContDiff ℝ 1 W := hW.of_le one_le_two
  have W0 := hW.continuous
  --> W0 : Continuous W
  have W2 : ContDiff ℝ 1 (dd (ee l) W) := dd_c1 hW
  let F (f : ι → ℂ) x := dd (ee l) W x * (RU p f x * RU p f x) - 2 * W x * (RU p f x * RU p (fun j => Complex.I * (p j l * f j)) x)
  let H x := F f x + F (fun j => Complex.I * f j) x
  have sub : tsupport H ⊆ tsupport W := closure_minimal (Function.support_subset_iff'.2 fun x h => by
    --> x : Space;  h : x ∉ tsupport W  ⊢ H x = 0
    simp [H, F, dd_out h, image_eq_zero_of_notMem_tsupport h]) (isClosed_tsupport _)
  have := int_dd volume (ee l) (f := H) (by simp only [H, F]; /-> ⊢ ContDiff ℝ 1 fun x => dd (ee l) W x * (RU p f.ofLp x * RU p f.ofLp x) - 2 * W x * (RU p f.ofLp x * RU p (fun j => Complex.I * (↑(p j l) * f.ofLp j)) x) + (dd (ee l) W x * (RU p (fun j => Complex.I * f.ofLp j) x * RU p (fun j => Complex.I * f.ofLp j) x) - 2 * W x * (RU p (fun j => Complex.I * f.ofLp j) x * RU p (fun j => Complex.I * (↑(p j l) * (Complex.I * f.ofLp j))) x)) -/ fun_prop)
    (.intro (box_compact R) fun x h => image_eq_zero_of_notMem_tsupport fun h' => out x h (sub h'))
  --> this : ∫ (x : Space), dd (ee l) H x = 0
  rw [← setIntegral_eq_integral_of_forall_compl_eq_zero fun x h => dd_out fun h' => out x h (sub h')] at this
  --> this : ∫ (x : Space) in box R, dd (ee l) H x = 0
  have e : ∀ x, dd (ee l) H x = dd (ee l) (dd (ee l) W) x * ‖UU p f x‖ ^ 2 +
      2 * (W x * ⟪UU p f x, UU p (fun j => p j l * (p j l * f j)) x⟫ -
        W x * ⟪UU p (fun j => p j l * f j) x, UU p (fun j => p j l * f j) x⟫) := fun x => by
    --> x : Space
    --> ⊢ dd (ee l) H x = … + 2 * (W x * ⟪UU p f.ofLp x, UU p (fun j => ↑(p j l) * (↑(p j l) * f.ofLp j)) x⟫ - W x * ⟪UU p (fun j => ↑(p j l) * f.ofLp j) x, UU p (fun j => ↑(p j l) * f.ofLp j) x⟫)
    simp only [H, F]; dsimp'
    simp only [RU_dd, mul_left_comm _ Complex.I]
    simp only [RU, UU_mul, Complex.inner, Complex.sq_norm, Complex.normSq_apply]; simp; ring
  simp only [e] at this; lin at this
  --> this : (∫ (y : Space) in box R, dd (ee l) (dd (ee l) W) y * ‖UU p f.ofLp y‖ ^ 2) + 2 * ((∫ (y : Space) in box R, W y * ⟪UU p f.ofLp y, UU p (fun j => ↑(p j l) * (↑(p j l) * f.ofLp j)) y⟫) - ∫ (y : Space) in box R, W y * ⟪UU p (fun j => ↑(p j l) * f.ofLp j) y, UU p (fun j => ↑(p j l) * f.ofLp j) y⟫) = 0
  have s := (torus R ν hW.continuous p).Ps l f ((torus R ν hW.continuous p).P l f)
  --> s : ⟪((torus R ν ⋯ p).P l) f, ((torus R ν ⋯ p).P l) f⟫ = ⟪f, ((torus R ν ⋯ p).P l) (((torus R ν ⋯ p).P l) f)⟫
  simp only [Model.lap, torus, symForm, LinearMap.mk₂_apply, LinearMap.coe_mk, AddHom.coe_mk] at s ⊢
  --> s : ⟪WithLp.toLp 2 fun j => ↑(p j l) * f.ofLp j, WithLp.toLp 2 fun j => ↑(p j l) * f.ofLp j⟫ = ⟪f, WithLp.toLp 2 fun j => ↑(p j l) * (↑(p j l) * f.ofLp j)⟫
  --> ⊢ 2 * ((∫ (x : Space) in box R, W x * ⟪UU p f.ofLp x, UU p (fun j => ↑(p j l) * (↑(p j l) * f.ofLp j)) x⟫) / (2 * R) ^ 3 - ν * ⟪f, WithLp.toLp 2 fun j => ↑(p j l) * (↑(p j l) * f.ofLp j)⟫ - ((∫ (x : Space) in box R, W x * ⟪UU p (fun j => ↑(p j l) * f.ofLp j) x, UU p (fun j => ↑(p j l) * f.ofLp j) x⟫) / (2 * R) ^ 3 - ν * ⟪WithLp.toLp 2 fun j => ↑(p j l) * f.ofLp j, WithLp.toLp 2 fun j => ↑(p j l) * f.ofLp j⟫)) = …
  linear_combination this / (2 * R) ^ 3 + 2 * ν * s

lemma torus_transfer {κ : Type} [Fintype κ] {α α' ε Y : ℝ} {w χ : Space → ℝ} (hY : TrLe α' (fun x => w x - ν + ε) G Y)
    (hw : Continuous w) (hχ : Test χ) (out : ∀ x ∉ box R, x ∉ tsupport χ) (χ1 : ∀ x, χ x ^ 2 ≤ 1)
    (wχ : ∀ x, w x * χ x ^ 2 = w x) (hε : ε ≤ ν) (G0 : G 0 = 0) (hR : 0 < R)
    (cut : ∀ r, ContDiff ℝ 1 r → ∀ x, α' / 2 * gr (fun x => χ x * r x) x ≤ α / 2 * gr r x + ε * r x ^ 2)
    (t0 : ∀ e, 0 ≤ t e) (tan : ∀ e x, G e + t e * (x - e) ≤ G x)
    (p : ι → Fin 3 → ℝ) (hp : ∀ f : ι → ℂ, ∫ x in box R, ‖UU p f x‖ ^ 2 = (2 * R) ^ 3 * ∑ j, ‖f j‖ ^ 2)
    (k : Fin 3 → ℝ) (b : OrthonormalBasis κ ℝ (EuclideanSpace ℂ ι)) :
    ∑ a, G ((∫ x in box R, w x * ‖UU p (b a) x‖ ^ 2) / (2 * R) ^ 3 - ν -
      α / 2 * ∑ l, ∑ j, (p j l + k l) ^ 2 * ‖b a j‖ ^ 2) ≤ 2 * Y := by
  have hv : 0 < (2 * R) ^ 3 := by positivity
  let e a := (∫ x in box R, w x * ‖UU p (b a) x‖ ^ 2) / (2 * R) ^ 3 - ν - α / 2 * ∑ l, ∑ j, (p j l + k l) ^ 2 * ‖b a j‖ ^ 2
  let p' j l := p j l + k l
  have key := fun (c : ℂ) (hc : ‖c‖ = 1) => transfer hY hw hχ out χ1 wχ hε G0 hv cut (fun a => RU p' fun j => c * b a j)
    (fun a => RU_c1 _ _) (fun s => by
      --> c : ℂ;  hc : ‖c‖ = 1;  s : κ → ℝ
      --> ⊢ ∫ (x : Space) in box R, (∑ a, s a * RU p' (fun j => c * (b a).ofLp j) x) ^ 2 ≤ (2 * R) ^ 3 * ∑ a, s a ^ 2
      have : ∑ a, s a ^ 2 = ∑ j, ‖(∑ a, s a • b a) j‖ ^ 2 := by
        rw [← EuclideanSpace.norm_sq_eq, ← real_inner_self_eq_norm_sq, b.orthonormal.inner_sum]; /-> ⊢ ∑ a, s a ^ 2 = ∑ i, (starRingEnd ℝ) (s i) * s i -/ simp [sq]
      rw [this, ← hp]
      --> ⊢ … ≤ ∫ (x : Space) in box R, ‖UU p (∑ a, s a • b a).ofLp x‖ ^ 2
      refine cmono fun x => ?_
      --> x : Space
      --> ⊢ (∑ a, s a * RU p' (fun j => c * (b a).ofLp j) x) ^ 2 ≤ ‖UU p (∑ a, s a • b a).ofLp x‖ ^ 2
      have : ∑ a, s a * RU p' (fun j => c * b a j) x = (c * UU p' ⇑(∑ a, s a • b a) x).re := by
        simp only [RU, ← Complex.re_ofReal_mul, ← Complex.re_sum]; congr 1
        --> ⊢ ∑ i, ↑(s i) * UU p' (fun j => c * (b i).ofLp j) x = c * UU p' (∑ a, s a • b a).ofLp x
        simp [UU, Finset.mul_sum, Finset.sum_mul]; rw [Finset.sum_comm]; congr! 2; /-> x✝¹ : ι;  a✝¹ : x✝¹ ∈ Finset.univ;  x✝ : κ;  a✝ : x✝ ∈ Finset.univ  ⊢ ↑(s x✝) * (c * (b x✝).ofLp x✝¹ * ex (p' x✝¹) x) = c * (↑(s x✝) * (b x✝).ofLp x✝¹ * ex (p' x✝¹) x) -/ ring
      rw [this, ← sq_abs]; gcongr
      --> ⊢ |(c * UU p' (∑ a, s a • b a).ofLp x).re| ≤ ‖UU p (∑ a, s a • b a).ofLp x‖
      exact (Complex.abs_re_le_norm _).trans (by rw [norm_mul, hc, one_mul, UU_boost]))
    (fun a => t (e a)) (fun a => t (e a) * e a - G (e a)) (fun a => t0 _) fun a x => by linarith [tan (e a) x]
  --> key : ∀ (c : ℂ), ‖c‖ = 1 → ∑ a, ∫ (x : Space) in box R, t (e a) * ((w x - ν) * RU p' (fun j => c * (b a).ofLp j) x ^ 2 - α / 2 * gr (RU p' fun j => c * (b a).ofLp j) x) - (t (e a) * e a - G (e a)) * RU p' (fun j => c * (b a).ofLp j) x ^ 2 ≤ (2 * R) ^ 3 * Y
  have := add_le_add (key 1 (by simp)) (key Complex.I (by simp))
  refine le_of_mul_le_mul_left (le_trans (le_of_eq ?_) (this.trans (by linarith))) hv
  rw [← Finset.sum_add_distrib, Finset.mul_sum]; congr! 1 with a
  --> a : κ;  a✝ : a ∈ Finset.univ  ⊢ (long)
  rw [← cadd (by fun_prop) (by fun_prop)]
  calc (2 * R) ^ 3 * G (e a) = ∫ x in box R, (t (e a) * (w x * ‖UU p (b a) x‖ ^ 2 - ν * ‖UU p (b a) x‖ ^ 2 -
        α / 2 * ∑ l, ‖UU p (fun j => p' j l * b a j) x‖ ^ 2) - (t (e a) * e a - G (e a)) * ‖UU p (b a) x‖ ^ 2) := by
        lin
        --> ⊢ (2 * R) ^ 3 * G (e a) = t (e a) * (((∫ (y : Space) in box R, w y * ‖UU p (b a).ofLp y‖ ^ 2) - ν * ∫ (a_1 : Space) in box R, ‖UU p (b a).ofLp a_1‖ ^ 2) - α / 2 * ∑ i, ∫ (y : Space) in box R, ‖UU p (fun j => ↑(p' j i) * (b a).ofLp j) y‖ ^ 2) - (t (e a) * e a - G (e a)) * ∫ (a_1 : Space) in box R, ‖UU p (b a).ofLp a_1‖ ^ 2
        simp only [hp, ← EuclideanSpace.norm_sq_eq, b.norm_eq_one, ← Finset.mul_sum, norm_mul, Complex.norm_real]
        --> ⊢ (2 * R) ^ 3 * G (e a) = t (e a) * (… - ν * ((2 * R) ^ 3 * 1 ^ 2) - α / 2 * ((2 * R) ^ 3 * ∑ i, ∑ x, (‖p' x i‖ * ‖(b a).ofLp x‖) ^ 2)) - (t (e a) * e a - G (e a)) * ((2 * R) ^ 3 * 1 ^ 2)
        simp only [mul_pow, Real.norm_eq_abs, sq_abs]
        --> ⊢ 2 ^ 3 * R ^ 3 * G (e a) = t (e a) * (… - ν * (2 ^ 3 * R ^ 3 * 1 ^ 2) - α / 2 * (2 ^ 3 * R ^ 3 * ∑ x, ∑ x_1, p' x_1 x ^ 2 * ‖(b a).ofLp x_1‖ ^ 2)) - (t (e a) * e a - G (e a)) * (2 ^ 3 * R ^ 3 * 1 ^ 2)
        generalize t (e a) = T; generalize G (e a) = g
        --> T g : ℝ  ⊢ 2 ^ 3 * R ^ 3 * g = T * … - (T * e a - g) * (2 ^ 3 * R ^ 3 * 1 ^ 2)
        simp only [e, p']; field_simp; /-> ⊢ 2 ^ 3 * R ^ 3 * g = T * (… - 2 ^ 3 * R ^ 3 * ν - 2 ^ 2 * R ^ 3 * α * ∑ x, ∑ x_1, (p x_1 x + k x) ^ 2 * ‖(b a).ofLp x_1‖ ^ 2) - (T * ((∫ (y : Space) in box R, w y * ‖UU p (b a).ofLp y‖ ^ 2) - 2 ^ 3 * R ^ 3 * ν - 2 ^ 2 * R ^ 3 * α * ∑ x, ∑ x_1, (p x_1 x + k x) ^ 2 * ‖(b a).ofLp x_1‖ ^ 2) - 2 ^ 3 * R ^ 3 * g) -/ ring
    _ = _ := by
        congr 1; ext x
        --> x : Space
        --> ⊢ … = t (e a) * ((w x - ν) * RU p' (fun j => 1 * (b a).ofLp j) x ^ 2 - α / 2 * gr (RU p' fun j => 1 * (b a).ofLp j) x) - (t (e a) * e a - G (e a)) * RU p' (fun j => 1 * (b a).ofLp j) x ^ 2 + (t (e a) * ((w x - ν) * RU p' (fun j => Complex.I * (b a).ofLp j) x ^ 2 - α / 2 * gr … x) - (t (e a) * e a - G (e a)) * RU p' (fun j => Complex.I * (b a).ofLp j) x ^ 2)
        simp only [← UU_boost p k, one_mul]
        rw [← RU_gr p', ← RU_sq p']; ring

lemma sq_split {l : ℝ} (hl : 1 < l) : ∃ Λ > 0, ∀ a b : ℝ, (a + b) ^ 2 ≤ l ^ 2 * a ^ 2 + Λ * b ^ 2 := by
  have h : 0 < l ^ 2 - 1 := by nlinarith
  refine ⟨1 + 1 / (l ^ 2 - 1), by positivity, fun a b => ?_⟩
  --> a b : ℝ  ⊢ (a + b) ^ 2 ≤ l ^ 2 * a ^ 2 + (1 + 1 / (l ^ 2 - 1)) * b ^ 2
  field_simp; /-> ⊢ (a + b) ^ 2 * (l ^ 2 - 1) ≤ a ^ 2 * l ^ 2 * (l ^ 2 - 1) + b ^ 2 * (l ^ 2 - 1 + 1) -/ nlinarith [sq_nonneg ((l ^ 2 - 1) * a - b)]

lemma small_sq (c : ℝ) {ε : ℝ} (hε : 0 < ε) : ∃ h : ℝ, 0 < h ∧ h ≤ 1 ∧ h ^ 2 * c ≤ ε := by
  have : Tendsto (fun h : ℝ => h ^ 2 * c) (𝓝 0) (𝓝 0) := (by fun_prop : Continuous _).tendsto' _ _ (by simp)
  obtain ⟨h, h1, h2, h3⟩ := (((this.eventually_le_const hε).filter_mono nhdsWithin_le_nhds).and (Ioo_mem_nhdsGT one_pos)).exists
  --> h : ℝ;  h1 : h ^ 2 * c ≤ ε;  h2 : 0 < h;  h3 : h < 1
  exact ⟨h, h2, h3.le, h1⟩

def blockP (R : ℝ) (B m : ℕ) (j : (Fin 3 → Fin B) × (Fin 3 → Fin m)) (l : Fin 3) : ℝ :=
  π / R * (((finProdFinEquiv (j.1 l, j.2 l) : ℕ) : ℤ) : ℝ)

lemma block_inj (B m : ℕ) : Function.Injective fun (j : (Fin 3 → Fin B) × (Fin 3 → Fin m)) l =>
    ((finProdFinEquiv (j.1 l, j.2 l) : ℕ) : ℤ) := fun a b h => by
  --> ⊢ a = b
  have := fun l => finProdFinEquiv.injective (Fin.ext (Int.ofNat_inj.1 (congrFun h l)))
  --> this : ∀ (l : Fin 3), (a.1 l, a.2 l) = (b.1 l, b.2 l)
  exact Prod.ext (funext fun l => congrArg Prod.fst (this l)) (funext fun l => congrArg Prod.snd (this l))

/-- Coherent states give the classical value when Planck's constant is small. -/
lemma torus_start {κ : Type} [Fintype κ] (hG : Trap G t n) (hR : 0 < R) (hW : Continuous W) {B m : ℕ} (hm : 0 < m)
    {ε l Λ s h : ℝ} (l0 : 0 < l) (Λ0 : 0 < Λ) (s0 : 0 < s) (h0 : 0 < h)
    (sp : ∀ a b : ℝ, (a + b) ^ 2 ≤ l ^ 2 * a ^ 2 + Λ * b ^ 2) (hs : s ^ 2 * (3 / 2 * Λ * (h + π / R * m) ^ 2) ≤ ε)
    (fej : ∀ x ∈ box R, (W x - ε) * ((2 * R) ^ 3 * m ^ 3) ≤
      ∫ y in box R, W y * ‖∑ j : Fin 3 → Fin m, ex (fun l => π / R * j l) (y - x)‖ ^ 2)
    {σ : Space → ℝ} (σc : Continuous σ) (hσ : ∀ x, (2 * π) ^ 3 * σ x ≤ ∫ k : Space, G (W x - ν - 2 * ε - ‖k‖ ^ 2 / 2))
    (S : Finset (Fin 3 → ℤ))
    (hS : ∀ z ∉ S, ∀ f, ‖f‖ = 1 → (torus R ν hW (blockP R B m)).E (s ^ 2) (fun i => h * z i) f f ≤ 0)
    (b : (Fin 3 → ℝ) → OrthonormalBasis κ ℝ (EuclideanSpace ℂ ((Fin 3 → Fin B) × (Fin 3 → Fin m)))) (e : (Fin 3 → ℝ) → κ → ℝ)
    (hb : ∀ k a w, (torus R ν hW (blockP R B m)).E (s ^ 2) k (b k a) w = e k a * ⟪b k a, w⟫) :
    2 * (π / R * m * B / h / l) ^ 3 * ∫ x in box R, σ x ≤ s ^ 3 * ∑ z ∈ S, ∑ a, G (e (fun i => h * z i) a) := by
  set p := blockP R B m with hp
  set M := torus R ν hW p
  have pe : ∀ β j, p (β, j) = fun l => π / R * j l + π / R * m * β l := fun β j => by ext l; simp [p, blockP]; /-> l0 : 0 < l✝;  sp : ∀ (a b : ℝ), (a + b) ^ 2 ≤ l✝ ^ 2 * a ^ 2 + Λ * b ^ 2;  β : Fin 3 → Fin B;  j : Fin 3 → Fin m;  l : Fin 3  ⊢ π / R * (↑↑(j l) + ↑m * ↑↑(β l)) = π / R * ↑↑(j l) + π / R * ↑m * ↑↑(β l) -/ ring
  let K (z : Fin 3 → ℤ) (i : Fin 3) := h * z i
  have one : ∀ β, ∀ x ∈ box R, ∀ c : ℂ, ‖c‖ ^ 2 * m ^ 3 = 1 → (2 * π) ^ 3 * σ x ≤ (l * s * h) ^ 3 *
      ∑ z ∈ S, ∑ a, G (e (K z) a) * RU (fun j => p (β, j)) (fun j => c * b (K z) a (β, j)) x ^ 2 := fun β x hx c hc => by
    --> β : Fin 3 → Fin B;  x : Space;  hx : x ∈ box R;  c : ℂ;  hc : ‖c‖ ^ 2 * ↑m ^ 3 = 1
    --> ⊢ (2 * π) ^ 3 * σ x ≤ (l * s * h) ^ 3 * ∑ z ∈ S, ∑ a, G (e (K z) a) * RU (fun j => p (β, j)) (fun j => c * ((b (K z)) a).ofLp (β, j)) x ^ 2
    let φ : EuclideanSpace ℂ ((Fin 3 → Fin B) × (Fin 3 → Fin m)) :=
      .toLp 2 fun j => if j.1 = β then (starRingEnd ℂ) (c * ex (p j) x) else 0
    have sm : ∀ {A : Type} [AddCommMonoid A] (F : _ → ℂ → A), (∀ j, F j 0 = 0) →
        ∑ j, F j (φ j) = ∑ j, F (β, j) ((starRingEnd ℂ) (c * ex (p (β, j)) x)) := fun F hF => by
      --> F : (Fin 3 → Fin B) × (Fin 3 → Fin m) → ℂ → A✝
      --> hF : ∀ (j : (Fin 3 → Fin B) × (Fin 3 → Fin m)), F j 0 = 0
      --> ⊢ ∑ j, F j (φ.ofLp j) = ∑ j, F (β, j) ((starRingEnd ℂ) (c * ex (p (β, j)) x))
      rw [Fintype.sum_prod_type, Finset.sum_eq_single β] <;> simp +contextual [φ, hF]
    --> sm : ∀ {A : Type} [inst : AddCommMonoid A] (F : (Fin 3 → Fin B) × (Fin 3 → Fin m) → ℂ → A), (∀ (j : (Fin 3 → Fin B) × (Fin 3 → Fin m)), F j 0 = 0) → ∑ j, F j (φ.ofLp j) = ∑ j, F (β, j) ((starRingEnd ℂ) (c * ex (p (β, j)) x))
    have n2 : ∑ j, ‖φ j‖ ^ 2 = 1 := by rw [sm (fun _ z => ‖z‖ ^ 2) (by simp)]; simp; /-> ⊢ ↑m ^ 3 * ‖c‖ ^ 2 = 1 -/ linarith
    have n1 : ‖φ‖ = 1 := by rw [EuclideanSpace.norm_eq, n2, Real.sqrt_one]
    have hV : W x - ε - ν ≤ M.V φ φ := by
      have : ∀ y, ‖UU p φ y‖ = ‖c‖ * ‖∑ j : Fin 3 → Fin m, ex (fun l => π / R * j l) (y - x)‖ := fun y => by
        --> y : Space  ⊢ ‖UU p φ.ofLp y‖ = ‖c‖ * ‖∑ j, ex (fun l => π / R * ↑↑(j l)) (y - x)‖
        rw [UU, sm (fun j z => z * ex (p j) y) (by simp)]
        --> ⊢ ‖∑ j, (starRingEnd ℂ) (c * ex (p (β, j)) x) * ex (p (β, j)) y‖ = …
        simp only [map_mul, mul_assoc, ← ex_sub, ← Finset.mul_sum]
        --> ⊢ ‖(starRingEnd ℂ) c * ∑ i, ex (p (β, i)) (y - x)‖ = ‖c‖ * ‖∑ j, ex (fun l => π / R * ↑↑(j l)) (y - x)‖
        simp only [pe, ex_add, ← Finset.sum_mul]; /-> ⊢ ‖(starRingEnd ℂ) c * ((∑ i, ex (fun l => π / R * ↑↑(i l)) (y - x)) * ex (fun l => π / R * ↑m * ↑↑(β l)) (y - x))‖ = ‖c‖ * ‖∑ i, ex (fun l => π / R * ↑↑(i l)) (y - x)‖ -/ simp
      rw [torus_V _ _ _ n1, sub_le_sub_iff_right, le_div_iff₀ (by positivity)]
      --> ⊢ (W x - ε) * (2 * R) ^ 3 ≤ ∫ (x : Space) in box R, W x * ‖UU p φ.ofLp x‖ ^ 2
      simp only [this, mul_pow ‖c‖, mul_left_comm (W _), integral_const_mul]
      --> ⊢ (W x - ε) * (2 * R) ^ 3 ≤ ‖c‖ ^ 2 * ∫ (a : Space) in box R, W a * ‖∑ j, ex (fun l => π / R * ↑↑(j l)) (a - x)‖ ^ 2
      grw [← fej x hx]; apply le_of_eq; /-> ⊢ (W x - ε) * (2 * R) ^ 3 = ‖c‖ ^ 2 * ((W x - ε) * ((2 * R) ^ 3 * ↑m ^ 3)) -/ linear_combination -(W x - ε) * (2 * R) ^ 3 * hc
    refine (hσ x).trans ((riemann (fun z => G (M.E (s ^ 2) (K z) φ φ)) S (fun _ => hG.G0 _)
      (fun z hz => (hG.zero _ (hS z hz φ n1)).1) _ (fun _ => hG.G0 _) (by positivity : 0 < l * s * h)
      (fun i => l * s * (π / R * m * β i)) fun z k hk => hG.mono ?_).trans ?_)
    --> z : Fin 3 → ℤ;  k : Space
    --> hk : ∀ (l_1 : Fin 3), k.ofLp l_1 ∈ Icc (l * s * (π / R * ↑m * ↑↑(β l_1)) + l * s * h * ↑(z l_1)) (l * s * (π / R * ↑m * ↑↑(β l_1)) + l * s * h * ↑(z l_1) + l * s * h)
    --> ⊢ W x - ν - 2 * ε - ‖k‖ ^ 2 / 2 ≤ ((M.E (s ^ 2) (K z)) φ) φ
    · have : s ^ 2 * M.T (K z) φ ≤ ∑ i, ∑ j, (k i ^ 2 + s ^ 2 * Λ * (h + π / R * m) ^ 2) * ‖φ j‖ ^ 2 := by
        simp only [M, torus_T, Finset.mul_sum]
        --> ⊢ ∑ x, ∑ i, s ^ 2 * ((p i x + K z x) ^ 2 * ‖φ.ofLp i‖ ^ 2) ≤ ∑ x, ∑ x_1, (k.ofLp x ^ 2 + s ^ 2 * Λ * (h + π / R * ↑m) ^ 2) * ‖φ.ofLp x_1‖ ^ 2
        refine Finset.sum_le_sum fun i _ => Finset.sum_le_sum ?_
        --> i : Fin 3;  x✝ : i ∈ Finset.univ
        --> ⊢ ∀ i_1 ∈ Finset.univ, s ^ 2 * ((p i_1 i + K z i) ^ 2 * ‖φ.ofLp i_1‖ ^ 2) ≤ (k.ofLp i ^ 2 + s ^ 2 * Λ * (h + π / R * ↑m) ^ 2) * ‖φ.ofLp i_1‖ ^ 2
        rintro ⟨β', j⟩ -
        --> β' : Fin 3 → Fin B;  j : Fin 3 → Fin m
        --> ⊢ s ^ 2 * ((p (β', j) i + K z i) ^ 2 * ‖φ.ofLp (β', j)‖ ^ 2) ≤ … * ‖φ.ofLp (β', j)‖ ^ 2
        by_cases e : β' = β
        swap; /-> hb : ∀ (k : Fin 3 → ℝ) (a : κ) (w : …), ((M.E (s ^ 2) k) ((b k) a)) w = e✝ k a * ⟪(b k) a, w⟫;  e : ¬β' = β -/ simp [φ, e]
        --> hb : ∀ (k : Fin 3 → ℝ) (a : κ) (w : …), ((M.E (s ^ 2) k) ((b k) a)) w = e✝ k a * ⟪(b k) a, w⟫
        --> e : β' = β
        rw [← mul_assoc]; gcongr 1
        --> ⊢ s ^ 2 * (p (β', j) i + K z i) ^ 2 ≤ k.ofLp i ^ 2 + s ^ 2 * Λ * (h + π / R * ↑m) ^ 2
        refine le_of_mul_le_mul_left ?_ (pow_pos l0 2)
        --> ⊢ l ^ 2 * (s ^ 2 * (p (β', j) i + K z i) ^ 2) ≤ l ^ 2 * (k.ofLp i ^ 2 + s ^ 2 * Λ * (h + π / R * ↑m) ^ 2)
        have := sp (k i) (l * s * (p (β', j) i + K z i) - k i)
        --> this : (k.ofLp i + (l * s * (p (β', j) i + K z i) - k.ofLp i)) ^ 2 ≤ l ^ 2 * k.ofLp i ^ 2 + Λ * (l * s * (p (β', j) i + K z i) - k.ofLp i) ^ 2
        have j0 : 0 ≤ l * s * (π / R * j i) := by positivity
        have j1 : l * s * (π / R * j i) ≤ l * s * (π / R * m) := by gcongr; /-> ⊢ ↑(j i) ≤ m -/ exact (j i).2.le
        have j2 : 0 < l * s * h := by positivity
        have q : (l * s * (p (β', j) i + K z i) - k i) ^ 2 ≤ (l * s * (h + π / R * m)) ^ 2 := by
          obtain ⟨a1, a2⟩ := hk i
          --> a1 : l * s * (π / R * ↑m * ↑↑(β i)) + l * s * h * ↑(z i) ≤ k.ofLp i
          --> a2 : k.ofLp i ≤ l * s * (π / R * ↑m * ↑↑(β i)) + l * s * h * ↑(z i) + l * s * h
          simp only [pe, e, K]; /-> ⊢ (l * s * (π / R * ↑↑(j i) + π / R * ↑m * ↑↑(β i) + h * ↑(z i)) - k.ofLp i) ^ 2 ≤ (l * s * (h + π / R * ↑m)) ^ 2 -/ apply sq_le_sq' <;> linarith
        grw [q] at this; /-> this : … ≤ l ^ 2 * k.ofLp i ^ 2 + Λ * (l * s * (h + π / R * ↑m)) ^ 2 -/ linarith
      simp only [← Finset.mul_sum, n2, Fin.sum_univ_three] at this
      --> this : s ^ 2 * M.T (K z) φ ≤ (k.ofLp 0 ^ 2 + s ^ 2 * Λ * (h + π / R * ↑m) ^ 2) * 1 + (k.ofLp 1 ^ 2 + s ^ 2 * Λ * (h + π / R * ↑m) ^ 2) * 1 + (k.ofLp 2 ^ 2 + s ^ 2 * Λ * (h + π / R * ↑m) ^ 2) * 1
      rw [M.E_self, EuclideanSpace.real_norm_sq_eq, Fin.sum_univ_three]; /-> ⊢ W x - ν - 2 * ε - (k.ofLp 0 ^ 2 + k.ofLp 1 ^ 2 + k.ofLp 2 ^ 2) / 2 ≤ (M.V φ) φ - s ^ 2 / 2 * M.T (K z) φ -/ linarith
    --> ⊢ (l * s * h) ^ 3 * ∑ z ∈ S, G (((M.E (s ^ 2) (K z)) φ) φ) ≤ …
    · gcongr with z
      --> z : Fin 3 → ℤ;  a✝ : z ∈ S  ⊢ G (((M.E (s ^ 2) (K z)) φ) φ) ≤ …
      have ip : ∀ a, RU (fun j => p (β, j)) (fun j => c * b (K z) a (β, j)) x = ⟪b (K z) a, φ⟫ := fun a => by
        --> a : κ  ⊢ RU (fun j => p (β, j)) (fun j => c * ((b (K z)) a).ofLp (β, j)) x = ⟪(b (K z)) a, φ⟫
        rw [real_inner_comm, PiLp.inner_apply, sm (fun j y => ⟪y, b (K z) a j⟫) (by simp), RU, UU, Complex.re_sum]
        --> ⊢ ∑ i, (c * ((b (K z)) a).ofLp (β, i) * ex (p (β, i)) x).re = ∑ j, ⟪(starRingEnd ℂ) (c * ex (p (β, j)) x), ((b (K z)) a).ofLp (β, j)⟫
        simp only [Complex.inner, Complex.conj_conj]; congr! 2; /-> x✝ : Fin 3 → Fin m;  a✝ : x✝ ∈ Finset.univ  ⊢ c * ((b (K z)) a).ofLp (β, x✝) * ex (p (β, x✝)) x = ((b (K z)) a).ofLp (β, x✝) * (c * ex (p (β, x✝)) x) -/ ring
      simp only [ip]
      --> ⊢ G (((M.E (s ^ 2) (K z)) φ) φ) ≤ ∑ x, G (e (K z) x) * ⟪(b (K z)) x, φ⟫ ^ 2
      grw [← Finset.sum_le_sum fun a _ => mul_le_mul_of_nonneg_right (hG.tan (M.E (s ^ 2) (K z) φ φ) (e (K z) a)) (sq_nonneg _)]
      --> ⊢ G (((M.E (s ^ 2) (K z)) φ) φ) ≤ ∑ i, (G (((M.E (s ^ 2) (K z)) φ) φ) + t (((M.E (s ^ 2) (K z)) φ) φ) * (e (K z) i - ((M.E (s ^ 2) (K z)) φ) φ)) * ⟪(b (K z)) i, φ⟫ ^ 2
      simp only [add_mul, sub_mul, mul_assoc, Finset.sum_add_distrib, Finset.sum_sub_distrib, ← Finset.mul_sum,
        ← diag_expand _ _ _ (hb (K z)), OrthonormalBasis.sum_sq_inner_right, n1]
      --> ⊢ G (((M.E (s ^ 2) (K z)) φ) φ) ≤ G (((M.E (s ^ 2) (K z)) φ) φ) * 1 ^ 2 + t (((M.E (s ^ 2) (K z)) φ) φ) * (((M.E (s ^ 2) (K z)) φ) φ - ((M.E (s ^ 2) (K z)) φ) φ * 1 ^ 2)
      simp
  have m0 : (0 : ℝ) < m := by positivity
  have two : ∀ β, 2 * ((2 * π) ^ 3 * ∫ x in box R, σ x) ≤ (l * s * h) ^ 3 * ((m : ℝ) ^ 3)⁻¹ * (2 * R) ^ 3 *
      ∑ z ∈ S, ∑ a, G (e (K z) a) * ∑ j, ‖b (K z) a (β, j)‖ ^ 2 := fun β => by
    --> β : Fin 3 → Fin B
    --> ⊢ 2 * ((2 * π) ^ 3 * ∫ (x : Space) in box R, σ x) ≤ (l * s * h) ^ 3 * (↑m ^ 3)⁻¹ * (2 * R) ^ 3 * ∑ z ∈ S, ∑ a, G (e (K z) a) * ∑ j, ‖((b (K z)) a).ofLp (β, j)‖ ^ 2
    have c2 : ‖(√((m : ℝ) ^ 3)⁻¹ : ℂ)‖ ^ 2 = ((m : ℝ) ^ 3)⁻¹ := by
      rw [Complex.norm_real, Real.norm_eq_abs, sq_abs, Real.sq_sqrt (by positivity)]
    generalize (√((m : ℝ) ^ 3)⁻¹ : ℂ) = c at c2
    --> c : ℂ;  c2 : ‖c‖ ^ 2 = (↑m ^ 3)⁻¹
    have := setIntegral_mono_on (μ := volume) (f := fun x => 2 * ((2 * π) ^ 3 * σ x)) (g := fun x => (l * s * h) ^ 3 * (((m : ℝ) ^ 3)⁻¹ *
      ∑ z ∈ S, ∑ a, G (e (K z) a) * ‖UU (fun j => p (β, j)) (fun j => b (K z) a (β, j)) x‖ ^ 2)) cint cint
      (box_compact R).measurableSet fun x hx => by
        --> x : Space;  hx : x ∈ box R
        --> ⊢ 2 * ((2 * π) ^ 3 * σ x) ≤ (l * s * h) ^ 3 * ((↑m ^ 3)⁻¹ * ∑ z ∈ S, ∑ a, G (e (K z) a) * ‖UU (fun j => p (β, j)) (fun j => ((b (K z)) a).ofLp (β, j)) x‖ ^ 2)
        have := add_le_add (one β x hx c (by rw [c2]; field_simp)) (one β x hx (Complex.I * c) (by simp [c2]; /-> ⊢ (↑m ^ 3)⁻¹ * ↑m ^ 3 = 1 -/ field_simp))
        --> this : (2 * π) ^ 3 * σ x + (2 * π) ^ 3 * σ x ≤ (l * s * h) ^ 3 * ∑ z ∈ S, ∑ a, G (e (K z) a) * RU (fun j => p (β, j)) (fun j => c * ((b (K z)) a).ofLp (β, j)) x ^ 2 + (l * s * h) ^ 3 * ∑ z ∈ S, ∑ a, G (e (K z) a) * RU (fun j => p (β, j)) (fun j => Complex.I * c * ((b (K z)) a).ofLp (β, j)) x ^ 2
        simpa only [← mul_add, ← Finset.sum_add_distrib, mul_assoc Complex.I, RU_sq, UU_mul, norm_mul, mul_pow ‖c‖, c2,
          mul_left_comm (G _), ← Finset.mul_sum, two_mul (_ * σ x)] using this
    --> this : ∫ (x : Space) in box R, 2 * ((2 * π) ^ 3 * σ x) ≤ ∫ (x : Space) in box R, (l * s * h) ^ 3 * ((↑m ^ 3)⁻¹ * ∑ z ∈ S, ∑ a, G (e (K z) a) * ‖UU (fun j => p (β, j)) (fun j => ((b (K z)) a).ofLp (β, j)) x‖ ^ 2)
    lin at this
    --> this : 2 * ((2 * π) ^ 3 * ∫ (a : Space) in box R, σ a) ≤ (l * s * h) ^ 3 * ((↑m ^ 3)⁻¹ * ∑ x ∈ S, ∑ x_1, G (e (K x) x_1) * ∫ (a : Space) in box R, ‖UU (fun j => p (β, j)) (fun j => ((b (K x)) x_1).ofLp (β, j)) a‖ ^ 2)
    have ps : ∀ f, ∫ x in box R, ‖UU (fun j => p (β, j)) f x‖ ^ 2 = _ :=
      parseval hR _ ((block_inj B m).comp (Prod.mk_right_injective β))
    --> ps : ∀ (f : (Fin 3 → Fin m) → ℂ), ∫ (x : Space) in box R, ‖UU (fun j => p (β, j)) f x‖ ^ 2 = (2 * R) ^ 3 * ∑ j, ‖f j‖ ^ 2
    simp only [ps, mul_left_comm (G _), ← Finset.mul_sum] at this
    --> this : … ≤ (l * s * h) ^ 3 * ((↑m ^ 3)⁻¹ * ((2 * R) ^ 3 * ∑ i ∈ S, ∑ i_1, G (e (K i) i_1) * ∑ j, ‖((b (K i)) i_1).ofLp (β, j)‖ ^ 2))
    linarith
  have := Finset.sum_le_sum (s := .univ) fun β _ => two β
  --> this : ∑ i, 2 * ((2 * π) ^ 3 * ∫ (x : Space) in box R, σ x) ≤ ∑ i, (l * s * h) ^ 3 * (↑m ^ 3)⁻¹ * (2 * R) ^ 3 * ∑ z ∈ S, ∑ a, G (e (K z) a) * ∑ j, ‖((b (K z)) a).ofLp (i, j)‖ ^ 2
  have e1 : ∑ β, ∑ z ∈ S, ∑ a, G (e (K z) a) * ∑ j, ‖b (K z) a (β, j)‖ ^ 2 = ∑ z ∈ S, ∑ a, G (e (K z) a) := by
    rw [Finset.sum_comm]; congr! 1 with z; rw [Finset.sum_comm]; congr! 1 with a
    --> z : Fin 3 → ℤ;  a✝¹ : z ∈ S;  a : κ;  a✝ : a ∈ Finset.univ
    --> ⊢ ∑ x, G (e (K z) a) * ∑ j, ‖((b (K z)) a).ofLp (x, j)‖ ^ 2 = G (e (K z) a)
    rw [← Finset.mul_sum, ← Fintype.sum_prod_type (f := fun j => ‖b (K z) a j‖ ^ 2), ← EuclideanSpace.norm_sq_eq]; /-> ⊢ G (e (K z) a) * ‖(b (K z)) a‖ ^ 2 = G (e (K z) a) -/ simp
  rw [Finset.sum_const, ← Finset.mul_sum, e1] at this
  --> this : Finset.univ.card • (2 * …) ≤ … * ∑ z ∈ S, ∑ a, G (e (K z) a)
  simp [K] at this
  --> this : ↑B ^ 3 * … ≤ … * ∑ x ∈ S, ∑ x_1, G (e (fun i => h * ↑(x i)) x_1)
  field_simp at this ⊢; /-> this : (↑B ^ 3 * 2 * π ^ 3 * ∫ (x : Space) in box R, σ x) * ↑m ^ 3 ≤ l ^ 3 * s ^ 3 * h ^ 3 * R ^ 3 * …  ⊢ (↑B ^ 3 * 2 * π ^ 3 * ∫ (x : Space) in box R, σ x) * ↑m ^ 3 ≤ l ^ 3 * s ^ 3 * h ^ 3 * R ^ 3 * ∑ x ∈ S, ∑ x_1, G (e (fun i => h * ↑(x i)) x_1) -/ linarith

lemma trace_lower_compact (hG : Trap G t n) {κ c ε l Y J R0 : ℝ} (κ0 : 0 ≤ κ) (c0 : 0 ≤ c) (ε0 : 0 < ε) (l1 : 1 < l) (l2 : l ≤ 2)
    (young : ∀ e x, n e * x ≤ 24 * κ * √(e + c * x) ^ 3) (hν : ε ≤ ν - 2 * c * ε)
    {g σ : Space → ℝ} (hW : ContDiff ℝ 2 W) (gc : Continuous g) (σc : Continuous σ)
    (out : ∀ x, R0 < ‖x‖ → x ∉ tsupport W ∧ g x = 0 ∧ σ x = 0) (hg : ∀ x, -lapl W x ≤ g x + ε)
    (hY : TrLe 1 (fun x => W x - ν + ε) G Y)
    (hJ : ∀ s > 0, TrLe (s ^ 2) (fun x => W x + c * g x - (ν - 2 * c * ε) + ε) (fun e => √e ^ 3) (J / s ^ 3))
    (hσ : ∀ x, (2 * π) ^ 3 * σ x ≤ ∫ k : Space, G (W x - ν - 2 * ε - ‖k‖ ^ 2 / 2)) :
    ∫ x, σ x ≤ l ^ 9 * Y + l ^ 11 * κ * J := by
  have Wc := hW.continuous
  --> Wc : Continuous W
  have l0 : 0 < l := by linarith
  have J0 : 0 ≤ J := by simpa using (hJ 1 one_pos).nn
  have Y0 := hY.nn
  --> Y0 : 0 ≤ Y
  obtain ⟨Λ, Λ0, sp⟩ := sq_split l1
  --> Λ : ℝ;  Λ0 : Λ > 0;  sp : ∀ (a b : ℝ), (a + b) ^ 2 ≤ l ^ 2 * a ^ 2 + Λ * b ^ 2
  obtain ⟨η, η0, -, hη⟩ := small_sq (3 / 2 * Λ) ε0
  --> η : ℝ;  η0 : 0 < η;  hη : η ^ 2 * (3 / 2 * Λ) ≤ ε
  obtain ⟨R, χ, hR, χ2, χs, χo, χ1, χI, χd⟩ := cutoff R0 η0
  --> R : ℝ;  χ : Space → ℝ;  hR : 0 < R;  χ2 : ContDiff ℝ 2 χ;  χs : HasCompactSupport χ
  --> χo : ∀ (x : Space), R ≤ ‖x‖ → x ∉ tsupport χ;  χ1 : ∀ (x : Space), ‖x‖ ≤ R0 → χ x = 1
  --> χI : ∀ (x : Space), χ x ∈ Icc 0 1
  --> χd : ∀ (l : Fin 3) (x : Space), |dd (ee l) χ x| ≤ η ∧ |dd (ee l) (dd (ee l) χ) x| ≤ η
  have χT : Test χ := ⟨χ2.of_le one_le_two, χs⟩
  have far : ∀ x : Space, R ≤ ‖x‖ → R0 < ‖x‖ := fun x h => lt_of_not_ge fun h' => by
    --> x : Space;  h : R ≤ ‖x‖;  h' : ‖x‖ ≤ R0  ⊢ False
    simpa [χ1 x h'] using image_eq_zero_of_notMem_tsupport (χo x h)
  have nb : ∀ x ∉ box R, R ≤ ‖x‖ := fun x h => le_of_not_ge fun h' => h (mem_box h')
  have cut : ∀ s ∈ Icc 0 l, ∀ r, ContDiff ℝ 1 r → ∀ x,
      (s / l) ^ 2 / 2 * gr (fun x => χ x * r x) x ≤ s ^ 2 / 2 * gr r x + ε * r x ^ 2 := fun s hs r hr x => by
    --> s : ℝ;  hs : s ∈ Icc 0 l;  r : Space → ℝ;  hr : ContDiff ℝ 1 r;  x : Space
    --> ⊢ (s / l) ^ 2 / 2 * gr (fun x => χ x * r x) x ≤ s ^ 2 / 2 * gr r x + ε * r x ^ 2
    have : gr (fun x => χ x * r x) x ≤ ∑ k, (l ^ 2 * (1 ^ 2 * dd (ee k) r x ^ 2) + Λ * (η ^ 2 * r x ^ 2)) :=
      Finset.sum_le_sum fun k _ => by
        --> k : Fin 3;  x✝ : k ∈ Finset.univ
        --> ⊢ dd (ee k) (fun x => χ x * r x) x ^ 2 ≤ l ^ 2 * (1 ^ 2 * dd (ee k) r x ^ 2) + Λ * (η ^ 2 * r x ^ 2)
        rw [dd_mul χT.1 hr, add_comm]; grw [sp]; rw [mul_pow, mul_pow, ← sq_abs (dd _ χ x)]
        --> ⊢ l ^ 2 * (χ x ^ 2 * dd (ee k) r x ^ 2) + Λ * (|dd (ee k) χ x| ^ 2 * r x ^ 2) ≤ …
        gcongr; /-> ⊢ 0 ≤ χ x -/ exacts [(χI x).1, (χI x).2, (χd k x).1]
    have a : gr (fun x => χ x * r x) x ≤ l ^ 2 * gr r x + 2 * ε * r x ^ 2 := by
      grw [this, ← hη]; simp only [gr, Fin.sum_univ_three]; /-> ⊢ l ^ 2 * (1 ^ 2 * dd (ee 0) r x ^ 2) + Λ * (η ^ 2 * r x ^ 2) + (l ^ 2 * (1 ^ 2 * dd (ee 1) r x ^ 2) + Λ * (η ^ 2 * r x ^ 2)) + (l ^ 2 * (1 ^ 2 * dd (ee 2) r x ^ 2) + Λ * (η ^ 2 * r x ^ 2)) ≤ l ^ 2 * (dd (ee 0) r x ^ 2 + dd (ee 1) r x ^ 2 + dd (ee 2) r x ^ 2) + 2 * (η ^ 2 * (3 / 2 * Λ)) * r x ^ 2 -/ linarith
    have b : s ^ 2 * (ε * r x ^ 2) ≤ l ^ 2 * (ε * r x ^ 2) := by gcongr; /-> ⊢ 0 ≤ s -/ exacts [hs.1, hs.2]
    grw [a]; field_simp; /-> ⊢ s ^ 2 * (l ^ 2 * gr r x + 2 * ε * r x ^ 2) ≤ l ^ 2 * (s ^ 2 * gr r x + 2 * ε * r x ^ 2) -/ linarith
  obtain ⟨m, hm, fej⟩ := fejer hR Wc (fun x h => image_eq_zero_of_notMem_tsupport (out x (far x h)).1) ε0
  --> m : ℕ;  hm : 0 < m
  --> fej : ∀ x ∈ box R, (W x - ε) * ((2 * R) ^ 3 * ↑m ^ 3) ≤ ∫ (y : Space) in box R, W y * ‖∑ j, ex (fun l => π / R * ↑↑(j l)) (y - x)‖ ^ 2
  obtain ⟨M, hM⟩ := (box_compact R).bddAbove_image Wc.continuousOn
  --> M : ℝ;  hM : M ∈ upperBounds (W '' box R)
  obtain ⟨h, h0, h1, hh⟩ := small_sq (6 * (M - ν) + 3) ε0
  --> h : ℝ;  h0 : 0 < h;  h1 : h ≤ 1;  hh : h ^ 2 * (6 * (M - ν) + 3) ≤ ε
  obtain ⟨s, s0, s1, hs⟩ := small_sq (3 / 2 * Λ * (h + π / R * m) ^ 2) ε0
  --> s : ℝ;  s0 : 0 < s;  s1 : s ≤ 1;  hs : s ^ 2 * (3 / 2 * Λ * (h + π / R * ↑m) ^ 2) ≤ ε
  obtain ⟨K, hK⟩ := exists_nat_gt (√(2 * (M - ν)) / (s * h))
  --> K : ℕ;  hK : √(2 * (M - ν)) / (s * h) < ↑K
  obtain ⟨B, hB⟩ := exists_nat_gt ((2 * K + 2) / ((l - 1) * (π / R * m / h)))
  --> B : ℕ;  hB : (2 * ↑K + 2) / ((l - 1) * (π / R * ↑m / h)) < ↑B
  rw [div_lt_iff₀ (by have := sub_pos.2 l1; positivity)] at hB hK
  --> hK : √(2 * (M - ν)) < ↑K * (s * h);  hB : 2 * ↑K + 2 < ↑B * ((l - 1) * (π / R * ↑m / h))
  set p := blockP R B m with hp
  have ps : ∀ f, ∫ x in box R, ‖UU p f x‖ ^ 2 = _ := parseval hR _ (block_inj B m)
  --> ps : ∀ (f : (Fin 3 → Fin B) × (Fin 3 → Fin m) → ℂ), ∫ (x : Space) in box R, ‖UU p f x‖ ^ 2 = (2 * R) ^ 3 * ∑ j, ‖f j‖ ^ 2
  have p1 : ∀ f : EuclideanSpace ℂ _, ‖f‖ = 1 → ∫ x in box R, ‖UU p f x‖ ^ 2 = (2 * R) ^ 3 := fun f hf => by
    --> f : EuclideanSpace ℂ ((Fin 3 → Fin B) × (Fin 3 → Fin m));  hf : ‖f‖ = 1
    --> ⊢ ∫ (x : Space) in box R, ‖UU p f.ofLp x‖ ^ 2 = (2 * R) ^ 3
    rw [ps, ← EuclideanSpace.norm_sq_eq, hf]; /-> ⊢ (2 * R) ^ 3 * 1 ^ 2 = (2 * R) ^ 3 -/ ring
  --> p1 : ∀ (f : EuclideanSpace ℂ ((Fin 3 → Fin B) × (Fin 3 → Fin m))), ‖f‖ = 1 → ∫ (x : Space) in box R, ‖UU p f.ofLp x‖ ^ 2 = (2 * R) ^ 3
  have hv : 0 < (2 * R) ^ 3 := by positivity
  set A := π / R * m * B / h with hA
  have A1 : 2 * K + 2 < (l - 1) * A := by rw [hA]; /-> ⊢ 2 * ↑K + 2 < (l - 1) * (π / R * ↑m * ↑B / h) -/ linear_combination hB
  have A0 : 0 < A := pos_of_mul_pos_right (lt_trans (by positivity) A1) (by linarith)
  let S := Fintype.piFinset fun _ : Fin 3 => Finset.Icc (-(⌈A⌉₊ + K) : ℤ) K
  have Vb : ∀ f, ‖f‖ = 1 → (torus R ν Wc p).V f f ≤ M - ν := fun f hf => by
    --> f : EuclideanSpace ℂ ((Fin 3 → Fin B) × (Fin 3 → Fin m));  hf : ‖f‖ = 1
    --> ⊢ ((torus R ν Wc p).V f) f ≤ M - ν
    rw [torus_V _ _ _ hf, sub_le_sub_iff_right, div_le_iff₀ hv, ← p1 f hf, ← integral_const_mul]
    --> ⊢ ∫ (x : Space) in box R, W x * ‖UU p f.ofLp x‖ ^ 2 ≤ ∫ (a : Space) in box R, M * ‖UU p f.ofLp a‖ ^ 2
    exact setIntegral_mono_on cint cint (box_compact R).measurableSet fun x hx => by gcongr; /-> x : Space;  hx : x ∈ box R  ⊢ W x ≤ M -/ exact hM ⟨x, hx, rfl⟩
  have hS : ∀ z ∉ S, ∀ f, ‖f‖ = 1 → (torus R ν Wc p).E (s ^ 2) (fun i => h * z i) f f ≤ 0 := fun z hz f hf => by
    --> z : Fin 3 → ℤ;  hz : z ∉ S;  f : EuclideanSpace ℂ ((Fin 3 → Fin B) × (Fin 3 → Fin m));  hf : ‖f‖ = 1
    --> ⊢ (((torus R ν Wc p).E (s ^ 2) fun i => h * ↑(z i)) f) f ≤ 0
    simp only [S, Fintype.mem_piFinset, not_forall, Finset.mem_Icc, not_and_or, not_le] at hz
    --> hz : ∃ x, z x < -(↑⌈A⌉₊ + ↑K) ∨ ↑K < z x
    obtain ⟨i, hi⟩ := hz
    --> i : Fin 3;  hi : z i < -(↑⌈A⌉₊ + ↑K) ∨ ↑K < z i
    have : ∑ j, (h * K) ^ 2 * ‖f j‖ ^ 2 ≤ (torus R ν Wc p).T (fun i => h * z i) f := by
      rw [torus_T]
      --> ⊢ ∑ j, (h * ↑K) ^ 2 * ‖f.ofLp j‖ ^ 2 ≤ ∑ l, ∑ j, (p j l + h * ↑(z l)) ^ 2 * ‖f.ofLp j‖ ^ 2
      refine le_trans (Finset.sum_le_sum fun j _ => ?_) (Finset.single_le_sum
        (f := fun l => ∑ j, (p j l + h * z l) ^ 2 * ‖f j‖ ^ 2) (fun _ _ => by positivity) (Finset.mem_univ i))
      --> j : (Fin 3 → Fin B) × (Fin 3 → Fin m);  x✝ : j ∈ Finset.univ
      --> ⊢ (h * ↑K) ^ 2 * ‖f.ofLp j‖ ^ 2 ≤ (p j i + h * ↑(z i)) ^ 2 * ‖f.ofLp j‖ ^ 2
      rw [← sq_abs (p j i + _)]; gcongr
      --> ⊢ h * ↑K ≤ |p j i + h * ↑(z i)|
      have a1 : 0 ≤ p j i := by simp only [p, blockP]; /-> ⊢ 0 ≤ π / R * ↑↑↑(finProdFinEquiv (j.1 i, j.2 i)) -/ positivity
      have a2 : p j i ≤ π / R * (B * m) := by
        simp only [p, blockP]; gcongr; /-> ⊢ ↑↑↑(finProdFinEquiv (j.1 i, j.2 i)) ≤ ↑B * ↑m -/ exact_mod_cast (finProdFinEquiv _).2.le
      have a3 : h * A = π / R * (B * m) := by rw [hA]; /-> ⊢ h * (π / R * ↑m * ↑B / h) = π / R * (↑B * ↑m) -/ field_simp
      rcases hi with hi | hi
      --> hi : z i < -(↑⌈A⌉₊ + ↑K)
      · have hi : (z i : ℝ) < -(⌈A⌉₊ + K) := by exact_mod_cast hi
        grw [← Nat.le_ceil A] at hi
        --> hi : ↑(z i) < -(A + ↑K)
        exact le_abs.2 (.inr (by linarith [mul_lt_mul_of_pos_left hi h0]))
      --> hi : ↑K < z i
      · have hi : (K : ℝ) < z i := by exact_mod_cast hi
        exact le_abs.2 (.inl (by linarith [mul_lt_mul_of_pos_left hi h0]))
    rw [← Finset.mul_sum, ← EuclideanSpace.norm_sq_eq, hf] at this
    --> this : (h * ↑K) ^ 2 * 1 ^ 2 ≤ (torus R ν Wc p).T (fun i => h * ↑(z i)) f
    grw [Model.E_self, ← this, Vb f hf]
    --> ⊢ M - ν - s ^ 2 / 2 * ((h * ↑K) ^ 2 * 1 ^ 2) ≤ 0
    linarith [Real.lt_sq_of_sqrt_lt hK]
  have tr := fun {w G t ν Y} (s : ℝ) hs hY hw (w0 : ∀ x, R0 < ‖x‖ → w x = 0) hε G0 t0 tan =>
    torus_transfer (κ := Fin (Module.finrank ℝ (EuclideanSpace ℂ ((Fin 3 → Fin B) × (Fin 3 → Fin m)))))
      (G := G) (t := t) (ν := ν) (Y := Y) (w := w) hY hw χT (fun x h => χo x (nb x h))
      (fun x => pow_le_one₀ (χI x).1 (χI x).2) (fun x => by rcases le_or_gt ‖x‖ R0 with e | e <;> simp [χ1, w0, e])
      hε G0 hR (cut s hs) t0 tan p ps
  have key := (torus R ν Wc p).flow hG (B := 2 * κ * J * l ^ 3) (Y := 2 * Y) s0 (s1.trans l1.le) l2 h0 h1 (by positivity) S Vb hS
    (fun u hu k b => by
      --> u : ℝ;  hu : u ∈ Icc s l;  k : Fin 3 → ℝ
      --> b : OrthonormalBasis (Fin (Module.finrank ℝ (EuclideanSpace ℂ ((Fin 3 → Fin B) × (Fin 3 → Fin m))))) ℝ (EuclideanSpace ℂ ((Fin 3 → Fin B) × (Fin 3 → Fin m)))
      --> ⊢ ∑ a, n ((((torus R ν Wc p).E (u ^ 2) k) (b a)) (b a)) * (∑ i, (torus R ν Wc p).lap i (b a) + h ^ 2 * (6 * (M - ν) + 3)) ≤ 24 * (2 * κ * J * l ^ 3 / u ^ 3)
      have u0 := s0.trans_le hu.1
      --> u0 : 0 < u
      have := tr (t := fun e => 3 / 2 * √e) u ⟨u0.le, hu.2⟩ (hJ (u / l) (by positivity)) (by fun_prop)
        (fun x h => by simp [image_eq_zero_of_notMem_tsupport (out x h).1, out x h]) hν (by simp) (fun _ => by positivity)
        (fun e x => by linarith [sqrt_tangent x (Real.sqrt_nonneg e), sqrt_cube e]) k b
      --> this : ∑ a, √((∫ (x : Space) in box R, (W x + c * g x) * ‖UU p (b a).ofLp x‖ ^ 2) / (2 * R) ^ 3 - (ν - 2 * c * ε) - u ^ 2 / 2 * ∑ l, ∑ j, (p j l + k l) ^ 2 * ‖(b a).ofLp j‖ ^ 2) ^ 3 ≤ 2 * (J / (u / l) ^ 3)
      refine le_trans ?_ ((mul_le_mul_of_nonneg_left this (by positivity : 0 ≤ 24 * κ)).trans (le_of_eq (by field_simp)))
      --> ⊢ … ≤ 24 * κ * ∑ a, √((∫ (x : Space) in box R, (W x + c * g x) * ‖UU p (b a).ofLp x‖ ^ 2) / (2 * R) ^ 3 - (ν - 2 * c * ε) - u ^ 2 / 2 * ∑ l, ∑ j, (p j l + k l) ^ 2 * ‖(b a).ofLp j‖ ^ 2) ^ 3
      rw [Finset.mul_sum]
      --> ⊢ … ≤ ∑ i, 24 * κ * √((∫ (x : Space) in box R, (W x + c * g x) * ‖UU p (b i).ofLp x‖ ^ 2) / (2 * R) ^ 3 - (ν - 2 * c * ε) - u ^ 2 / 2 * ∑ l, ∑ j, (p j l + k l) ^ 2 * ‖(b i).ofLp j‖ ^ 2) ^ 3
      refine Finset.sum_le_sum fun a _ => (young _ _).trans ?_
      --> a : Fin (Module.finrank ℝ (EuclideanSpace ℂ ((Fin 3 → Fin B) × (Fin 3 → Fin m))))
      --> x✝ : a ∈ Finset.univ
      --> ⊢ 24 * κ * √(… (b a) + c * …) ^ 3 ≤ 24 * κ * √((∫ (x : Space) in box R, (W x + c * g x) * ‖UU p (b a).ofLp x‖ ^ 2) / (2 * R) ^ 3 - (ν - 2 * c * ε) - u ^ 2 / 2 * ∑ l, ∑ j, (p j l + k l) ^ 2 * ‖(b a).ofLp j‖ ^ 2) ^ 3
      gcongr 3
      --> ⊢ (((torus R ν Wc p).E (u ^ 2) k) (b a)) (b a) + c * (∑ i, (torus R ν Wc p).lap i (b a) + h ^ 2 * (6 * (M - ν) + 3)) ≤ (∫ (x : Space) in box R, (W x + c * g x) * ‖UU p (b a).ofLp x‖ ^ 2) / (2 * R) ^ 3 - (ν - 2 * c * ε) - u ^ 2 / 2 * ∑ l, ∑ j, (p j l + k l) ^ 2 * ‖(b a).ofLp j‖ ^ 2
      have := cmono (μ := volume.restrict (box R)) (f := fun x => -∑ i, dd (ee i) (dd (ee i) W) x * ‖UU p (b a) x‖ ^ 2)
        (g := fun x => g x * ‖UU p (b a) x‖ ^ 2 + ε * ‖UU p (b a) x‖ ^ 2) fun x => by
          --> x : Space
          --> ⊢ -∑ i, dd (ee i) (dd (ee i) W) x * ‖UU p (b a).ofLp x‖ ^ 2 ≤ g x * ‖UU p (b a).ofLp x‖ ^ 2 + ε * ‖UU p (b a).ofLp x‖ ^ 2
          rw [← Finset.sum_mul, ← neg_mul, ← add_mul]; gcongr; /-> ⊢ -∑ i, dd (ee i) (dd (ee i) W) x ≤ g x + ε -/ exact hg x
      --> this : ∫ (y : Space) in box R, -∑ i, dd (ee i) (dd (ee i) W) y * ‖UU p (b a).ofLp y‖ ^ 2 ≤ ∫ (y : Space) in box R, g y * ‖UU p (b a).ofLp y‖ ^ 2 + ε * ‖UU p (b a).ofLp y‖ ^ 2
      lin at this
      --> this : -∑ i, ∫ (y : Space) in box R, … ≤ (∫ (y : Space) in box R, g y * ‖UU p (b a).ofLp y‖ ^ 2) + ε * ∫ (a_1 : Space) in box R, ‖UU p (b a).ofLp a_1‖ ^ 2
      rw [p1 _ (by simp)] at this
      --> this : … ≤ … + ε * (2 * R) ^ 3
      simp only [torus_lap hW fun x h => (out x (far x (nb x h))).1, ← Finset.sum_div, Finset.sum_neg_distrib]
      --> ⊢ … + c * ((-∑ x, ∫ (x_1 : Space) in box R, dd (ee x) (dd (ee x) W) x_1 * ‖UU p (b a).ofLp x_1‖ ^ 2) / (2 * R) ^ 3 + h ^ 2 * (6 * (M - ν) + 3)) ≤ … - u ^ 2 / 2 * ∑ x, ∑ x_1, (p x_1 x + k x) ^ 2 * ‖(b a).ofLp x_1‖ ^ 2
      grw [hh, this, Model.E_self, torus_T, torus_V _ _ _ (by simp)]
      --> ⊢ (∫ (x : Space) in box R, W x * ‖UU p (b a).ofLp x‖ ^ 2) / (2 * R) ^ 3 - ν - u ^ 2 / 2 * ∑ l, ∑ j, (p j l + k l) ^ 2 * ‖(b a).ofLp j‖ ^ 2 + c * (((∫ (y : Space) in box R, g y * ‖UU p (b a).ofLp y‖ ^ 2) + ε * (2 * R) ^ 3) / (2 * R) ^ 3 + ε) ≤ …
      simp only [add_mul (W _), mul_assoc c]; lin
      --> ⊢ … - … + c * (((∫ (y : Space) in box R, g y * ‖UU p (b a).ofLp y‖ ^ 2) + ε * (2 * R) ^ 3) / (2 * R) ^ 3 + ε) ≤ ((∫ (y : Space) in box R, W y * ‖UU p (b a).ofLp y‖ ^ 2) + c * ∫ (a_1 : Space) in box R, g a_1 * ‖UU p (b a).ofLp a_1‖ ^ 2) / (2 * R) ^ 3 - (ν - 2 * c * ε) - u ^ 2 / 2 * ∑ x, ∑ x_1, (p x_1 x + k x) ^ 2 * ‖(b a).ofLp x_1‖ ^ 2
      apply le_of_eq; field_simp; /-> ⊢ … - 2 ^ 3 * R ^ 3 * ν - 2 ^ 2 * R ^ 3 * u ^ 2 * … + c * (… + 2 ^ 3 * R ^ 3 * ε + 2 ^ 3 * R ^ 3 * ε) = ((∫ (x : Space) in box R, W x * ‖UU p (b a).ofLp x‖ ^ 2) + c * ∫ (y : Space) in box R, g y * ‖UU p (b a).ofLp y‖ ^ 2) - 2 ^ 3 * R ^ 3 * (ν - 2 * c * ε) - 2 ^ 2 * R ^ 3 * u ^ 2 * … -/ ring)
    (fun k b => by
      --> k : Fin 3 → ℝ
      --> b : OrthonormalBasis (Fin (Module.finrank ℝ (EuclideanSpace ℂ ((Fin 3 → Fin B) × (Fin 3 → Fin m))))) ℝ (EuclideanSpace ℂ ((Fin 3 → Fin B) × (Fin 3 → Fin m)))
      --> ⊢ ∑ a, G ((((torus R ν Wc p).E (l ^ 2) k) (b a)) (b a)) ≤ 2 * Y
      simp only [Model.E_self, torus_T, torus_V _ _ _ (b.norm_eq_one _)]
      --> ⊢ ∑ x, G ((∫ (x_1 : Space) in box R, W x_1 * ‖UU p (b x).ofLp x_1‖ ^ 2) / (2 * R) ^ 3 - ν - l ^ 2 / 2 * ∑ x_1, ∑ x_2, (p x_2 x_1 + k x_1) ^ 2 * ‖(b x).ofLp x_2‖ ^ 2) ≤ 2 * Y
      exact tr l ⟨l0.le, le_rfl⟩ (by simpa [l0.ne'] using hY) Wc (fun x h => image_eq_zero_of_notMem_tsupport (out x h).1)
        (by linarith [mul_nonneg c0 ε0.le]) (hG.zero 0 le_rfl).1 hG.t0 hG.tan k b)
    (torus_start hG hR Wc hm l0 Λ0 s0 h0 sp hs fej σc hσ S hS)
  --> key : 2 * (π / R * ↑m * ↑B / h / l) ^ 3 * ∫ (x : Space) in box R, σ x ≤ ↑S.card * (l ^ 3 * (2 * Y) + l ^ 2 * (2 * κ * J * l ^ 3))
  have card : (S.card : ℝ) ≤ (l * A) ^ 3 := by
    have : ((K : ℤ) + 1 - -(⌈A⌉₊ + K)).toNat = ⌈A⌉₊ + 2 * K + 1 := by omega
    simp only [S, Fintype.card_piFinset_const, Int.card_Icc, this]; push_cast
    --> ⊢ (↑⌈A⌉₊ + 2 * ↑K + 1) ^ 3 ≤ (l * A) ^ 3
    gcongr; /-> ⊢ ↑⌈A⌉₊ + 2 * ↑K + 1 ≤ l * A -/ linarith [Nat.ceil_lt_add_one A0.le]
  grw [card, ← hA, setIntegral_eq_integral_of_forall_compl_eq_zero fun x h => (out x (far x (nb x h))).2.2] at key
  --> key : 2 * (A / l) ^ 3 * ∫ (x : Space), σ x ≤ (l * A) ^ 3 * (l ^ 3 * (2 * Y) + l ^ 2 * (2 * κ * J * l ^ 3))
  clear_value A
  refine le_of_mul_le_mul_left (key.trans (le_of_eq ?_)) (by positivity)
  --> ⊢ (l * A) ^ 3 * (l ^ 3 * (2 * Y) + l ^ 2 * (2 * κ * J * l ^ 3)) = 2 * (A / l) ^ 3 * (l ^ 9 * Y + l ^ 11 * κ * J)
  field_simp

/-- The trace of `G` is at least its classical value, less a term with the Laplacian of the potential. -/
theorem trace_lower (hG : Trap G t n) {κ c Y d : ℝ} (κ0 : 0 ≤ κ) (c0 : 0 ≤ c) (d0 : 0 < d) (ν0 : 0 < ν)
    (young : ∀ e x, n e * x ≤ 24 * κ * √(e + c * x) ^ 3)
    {g σ : Space → ℝ} (hW : ContDiff ℝ 2 W) (gc : Continuous g) (σc : Continuous σ) (σs : HasCompactSupport σ)
    (lim : Tendsto W (cocompact _) (𝓝 0)) (bd : ∃ C, ∀ x, |W x| ≤ C ∧ ∀ l, |dd (ee l) W x| ≤ C)
    (g0 : ∀ x, 0 ≤ g x) (hg : ∀ x, -lapl W x ≤ g x) (hY : TrLe 1 (fun x => W x - ν) G Y)
    (hi : Integrable fun x => pp (W x - ν + c * g x) ^ 3)
    (hσ : ∀ x, (2 * π) ^ 3 * σ x ≤ ∫ k : Space, G (W x - ν - d - ‖k‖ ^ 2 / 2)) :
    ∫ x, σ x ≤ Y + κ * (LL * ∫ x, pp (W x - ν + c * g x) ^ 3) := by
  obtain ⟨ε, ε0, rfl⟩ : ∃ ε : ℝ, 0 < ε ∧ d = (4 + 2 * c) * ε := ⟨d / (4 + 2 * c), by positivity, by field_simp⟩
  have cε := mul_nonneg c0 ε0.le
  --> cε : 0 ≤ c * ε
  have Wc := hW.continuous
  --> Wc : Continuous W
  obtain ⟨C, hC⟩ := bd
  --> C : ℝ;  hC : ∀ (x : Space), |W x| ≤ C ∧ ∀ (l : Fin 3), |dd (ee l) W x| ≤ C
  have C0 : 0 ≤ C := (abs_nonneg _).trans (hC 0).1
  obtain ⟨K, hK, hKW⟩ := mem_cocompact.1 (lim.eventually_const_le (neg_neg_of_pos ε0))
  --> K : Set Space;  hK : IsCompact K;  hKW : Kᶜ ⊆ {x | (fun a => -ε ≤ W a) x}
  obtain ⟨R0, hR0⟩ := (hK.union σs).isBounded.exists_norm_le
  --> R0 : ℝ;  hR0 : ∀ x ∈ K ∪ tsupport σ, ‖x‖ ≤ R0
  obtain ⟨η, η0, -, hη⟩ := small_sq (9 * C) ε0
  --> η : ℝ;  η0 : 0 < η;  hη : η ^ 2 * (9 * C) ≤ ε
  obtain ⟨R, χ, hR, χ2, χs, χo, χ1, χI, χd⟩ := cutoff R0 (pow_pos η0 2)
  --> R : ℝ;  χ : Space → ℝ;  hR : 0 < R;  χ2 : ContDiff ℝ 2 χ;  χs : HasCompactSupport χ
  --> χo : ∀ (x : Space), R ≤ ‖x‖ → x ∉ tsupport χ;  χ1 : ∀ (x : Space), ‖x‖ ≤ R0 → χ x = 1
  --> χI : ∀ (x : Space), χ x ∈ Icc 0 1
  --> χd : ∀ (l : Fin 3) (x : Space), |dd (ee l) χ x| ≤ η ^ 2 ∧ |dd (ee l) (dd (ee l) χ) x| ≤ η ^ 2
  have χc := χ2.continuous
  --> χc : Continuous χ
  have le : ∀ x, χ x * W x ≤ W x + ε := fun x => by
    --> x : Space  ⊢ χ x * W x ≤ W x + ε
    by_cases h : x ∈ K
    --> h : x ∈ K
    · rw [χ1 x (hR0 x (.inl h))]; /-> ⊢ 1 * W x ≤ W x + ε -/ linarith
    --> h : x ∉ K
    · have : -ε ≤ W x := hKW h
      nlinarith [(χI x).1, (χI x).2]
  have σ1 : ∀ x, σ x = 0 ∨ χ x = 1 := fun x => or_iff_not_imp_left.2 fun h => χ1 x (hR0 x (.inr (subset_tsupport _ h)))
  have := le_at_zero (f := fun _ => ∫ x, σ x) fun e (he : 0 < e) =>
    trace_lower_compact (W := fun x => χ x * W x) (g := fun x => χ x * g x) (ν := ν + 2 * ε + 2 * c * ε) (R0 := R) (Y := Y)
      (J := LL * ∫ x, pp (W x - ν + c * g x) ^ 3) (l := min 2 (1 + e)) hG κ0 c0 ε0 (by simpa) (min_le_left _ _) young (by linarith)
      (χ2.mul hW) (by fun_prop) σc (fun x h => by
        --> e : ℝ;  he : 0 < e;  x : Space;  h : R < ‖x‖
        --> ⊢ (x ∉ tsupport fun x => χ x * W x) ∧ χ x * g x = 0 ∧ σ x = 0
        have := image_eq_zero_of_notMem_tsupport (χo x h.le)
        --> this : χ x = 0
        exact ⟨fun h' => χo x h.le (tsupport_mul_subset_left h'), by simp [this], by simpa [this] using σ1 x⟩)
      (fun x => by
        --> e : ℝ;  he : 0 < e;  x : Space  ⊢ -lapl (fun x => χ x * W x) x ≤ χ x * g x + ε
        have W1 : ContDiff ℝ 1 W := hW.of_le one_le_two
        have X1 : ContDiff ℝ 1 χ := χ2.of_le one_le_two
        have : ∀ l, χ x * dd (ee l) (dd (ee l) W) x - 3 * (η ^ 2 * C) ≤ dd (ee l) (dd (ee l) fun x => χ x * W x) x := fun l => by
          --> l : Fin 3
          --> ⊢ χ x * dd (ee l) (dd (ee l) W) x - 3 * (η ^ 2 * C) ≤ dd (ee l) (dd (ee l) fun x => χ x * W x) x
          rw [show dd (ee l) (fun x => χ x * W x) = _ from funext fun x => dd_mul X1 W1]
          --> ⊢ … ≤ dd (ee l) (fun x => dd (ee l) χ x * W x + χ x * dd (ee l) W x) x
          dsimp'
          --> ⊢ … ≤ dd (ee l) (dd (ee l) χ) x * W x + dd (ee l) χ x * dd (ee l) W x + (dd (ee l) χ x * dd (ee l) W x + χ x * dd (ee l) (dd (ee l) W) x)
          have a : |dd (ee l) (dd (ee l) χ) x * W x| ≤ η ^ 2 * C := by rw [abs_mul]; gcongr; /-> ⊢ |dd (ee l) (dd (ee l) χ) x| ≤ η ^ 2 -/ exacts [(χd l x).2, (hC x).1]
          have b : |dd (ee l) χ x * dd (ee l) W x| ≤ η ^ 2 * C := by rw [abs_mul]; gcongr; /-> ⊢ |dd (ee l) χ x| ≤ η ^ 2 -/ exacts [(χd l x).1, (hC x).2 l]
          linarith [(abs_le.1 a).1, (abs_le.1 b).1]
        have h := mul_le_mul_of_nonneg_left (hg x) (χI x).1
        --> h : χ x * -lapl W x ≤ χ x * g x
        simp only [lapl, Fin.sum_univ_three] at h ⊢
        --> h : χ x * -(dd (ee 0) (dd (ee 0) W) x + dd (ee 1) (dd (ee 1) W) x + dd (ee 2) (dd (ee 2) W) x) ≤ χ x * g x
        --> ⊢ -(dd (ee 0) (dd (ee 0) fun x => χ x * W x) x + dd (ee 1) (dd (ee 1) fun x => χ x * W x) x + dd (ee 2) (dd (ee 2) fun x => χ x * W x) x) ≤ χ x * g x + ε
        linarith [this 0, this 1, this 2])
      (hY.mono (by fun_prop) (by fun_prop) fun x => by linarith [le x])
      (fun s hs => by
        --> e : ℝ;  he : 0 < e;  s : ℝ;  hs : s > 0
        --> ⊢ TrLe (s ^ 2) (fun x => χ x * W x + c * (χ x * g x) - (ν + 2 * ε + 2 * c * ε - 2 * c * ε) + ε) (fun e => √e ^ 3) (… / s ^ 3)
        rw [mul_div_right_comm]
        --> ⊢ TrLe (s ^ 2) … (fun e => √e ^ 3) (LL / s ^ 3 * …)
        exact (trLe_lt hs (by fun_prop) hi).mono (by fun_prop) (by fun_prop) fun x => by
          --> x : Space
          --> ⊢ χ x * W x + c * (χ x * g x) - (ν + 2 * ε + 2 * c * ε - 2 * c * ε) + ε ≤ W x - ν + c * g x
          linarith [le x, mul_le_mul_of_nonneg_left (χI x).2 (mul_nonneg c0 (g0 x))])
      (fun x => by
        --> e : ℝ;  he : 0 < e;  x : Space
        --> ⊢ (2 * π) ^ 3 * σ x ≤ ∫ (k : Space), G (χ x * W x - (ν + 2 * ε + 2 * c * ε) - 2 * ε - ‖k‖ ^ 2 / 2)
        rcases σ1 x with h | h
        --> h : σ x = 0
        · rw [h, mul_zero]; /-> ⊢ 0 ≤ ∫ (k : Space), G (χ x * W x - (ν + 2 * ε + 2 * c * ε) - 2 * ε - ‖k‖ ^ 2 / 2) -/ exact integral_nonneg fun _ => hG.G0 _
        --> h : χ x = 1
        · refine (hσ x).trans (le_of_eq ?_); congr! 3; rw [h]; /-> ⊢ W x - ν - (4 + 2 * c) * ε - ‖x✝‖ ^ 2 / 2 = 1 * W x - (ν + 2 * ε + 2 * c * ε) - 2 * ε - ‖x✝‖ ^ 2 / 2 -/ ring)
  --> this : ∫ (x : Space), σ x ≤ min 2 (1 + 0) ^ 9 * Y + min 2 (1 + 0) ^ 11 * κ * (LL * ∫ (x : Space), pp (W x - ν + c * g x) ^ 3)
  simpa using this

end
end

section
/-! # Sums of Gaussians -/
open MeasureTheory Set Filter Topology
open scoped Real
noncomputable section

/-- Continuous, integrable, and vanishing at infinity. -/
@[fun_prop] structure Gd (f : Space → ℝ) : Prop where
  c : Continuous f
  i : Integrable f
  t : Tendsto f (cocompact _) (𝓝 0)

section gd
variable {f g : Space → ℝ}
lemma Gd.bd (h : Gd f) : ∃ C, ∀ x, |f x| ≤ C := by
  obtain ⟨C, hC⟩ := (ZeroAtInftyContinuousMap.mk ⟨f, h.c⟩ h.t).isBounded_range.exists_norm_le
  --> C : ℝ;  hC : ∀ x ∈ range ⇑{ toFun := f, continuous_toFun := ⋯, zero_at_infty' := ⋯ }, ‖x‖ ≤ C
  exact ⟨C, fun x => hC _ ⟨x, rfl⟩⟩
@[fun_prop] lemma Gd.add (h : Gd f) (k : Gd g) : Gd fun x => f x + g x := ⟨h.c.add k.c, h.i.add k.i, by simpa using h.t.add k.t⟩
@[fun_prop] lemma Gd.sub (h : Gd f) (k : Gd g) : Gd fun x => f x - g x := ⟨h.c.sub k.c, h.i.sub k.i, by simpa using h.t.sub k.t⟩
@[fun_prop] lemma Gd.neg (h : Gd f) : Gd fun x => -f x := ⟨h.c.neg, h.i.neg, by simpa using h.t.neg⟩
@[fun_prop] lemma Gd.cmul (h : Gd f) (c : ℝ) : Gd fun x => c * f x := ⟨h.c.const_mul c, h.i.const_mul c, by simpa using h.t.const_mul c⟩
@[fun_prop] lemma Gd.mul (h : Gd f) (k : Gd g) : Gd fun x => f x * g x :=
  h.bd.elim fun _ hC => ⟨h.c.mul k.c, k.i.bdd_mul h.c.aestronglyMeasurable (.of_forall hC), by simpa using h.t.mul k.t⟩
@[fun_prop] lemma Gd.sq (h : Gd f) : Gd fun x => f x ^ 2 := by simpa only [pow_two] using h.mul h
@[fun_prop] lemma Gd.cube (h : Gd f) : Gd fun x => f x ^ 3 := by simpa only [pow_three] using h.mul (h.mul h)
@[fun_prop] lemma Gd.sum {ι : Type*} (s : Finset ι) {f : ι → Space → ℝ} (h : ∀ i ∈ s, Gd (f i)) : Gd fun x => ∑ i ∈ s, f i x :=
  ⟨continuous_finset_sum _ fun i hi => (h i hi).c, integrable_finset_sum _ fun i hi => (h i hi).i,
    by simpa using tendsto_finset_sum s fun i hi => (h i hi).t⟩
lemma Gd.dom (k : Gd g) (c : Continuous f) (h : ∀ x, |f x| ≤ g x) : Gd f :=
  ⟨c, k.i.mono' c.aestronglyMeasurable (.of_forall h), squeeze_zero_norm h k.t⟩
lemma gadd (h : Gd f) (k : Gd g) : ∫ x, f x + g x = (∫ x, f x) + ∫ x, g x := integral_add h.i k.i
lemma gsub (h : Gd f) (k : Gd g) : ∫ x, f x - g x = (∫ x, f x) - ∫ x, g x := integral_sub h.i k.i
lemma gsum {ι : Type*} (s : Finset ι) {f : ι → Space → ℝ} (h : ∀ i, Gd (f i)) :
    ∫ x, ∑ i ∈ s, f i x = ∑ i ∈ s, ∫ x, f i x := integral_finset_sum _ fun i _ => (h i).i
lemma gmono (l : ∀ x, f x ≤ g x) (h : Gd f := by fun_prop) (k : Gd g := by fun_prop) : ∫ x, f x ≤ ∫ x, g x :=
  integral_mono h.i k.i l
lemma Gd.cs (h : Gd f) {ν : ℝ} (hν : 0 < ν) (z : ∀ x, f x < ν → g x = 0) : HasCompactSupport g := by
  obtain ⟨K, hK, h⟩ := mem_cocompact.1 (h.t.eventually_lt_const hν)
  --> K : Set Space;  hK : IsCompact K;  h : Kᶜ ⊆ {x | (fun a => f a < ν) x}
  exact .intro hK fun x hx => z x (h hx)
lemma Gd.of (h : Gd f) {ν : ℝ} (hν : 0 < ν) (z : ∀ x, f x < ν → g x = 0) (c : Continuous g := by fun_prop) : Gd g :=
  ⟨c, c.integrable_of_hasCompactSupport (h.cs hν z), (h.cs hν z).is_zero_at_infty⟩
end gd

/-- Linearity of integrals of rapidly decaying functions. -/
macro "glin" l:(Lean.Parser.Tactic.location)? : tactic =>
  `(tactic| simp (disch := intros; fun_prop) only [gadd, gsub, gsum, integral_const_mul, integral_neg] $(l)?)

lemma gauss_int {a : ℝ} (ha : 0 < a) (x : Space) : ∫ y : Space, Real.exp (-a * ‖y - x‖ ^ 2) = √(π / a) ^ 3 := by
  rw [integral_sub_right_eq_self (fun y : Space => Real.exp (-a * ‖y‖ ^ 2)), GaussianFourier.integral_rexp_neg_mul_sq_norm ha,
    Real.sqrt_eq_rpow, ← Real.rpow_natCast, ← Real.rpow_mul (by positivity)]
  norm_num

lemma gauss_gd {a : ℝ} (ha : 0 < a) (x : Space) : Gd fun y => Real.exp (-a * ‖y - x‖ ^ 2) :=
  ⟨by fun_prop, .of_integral_ne_zero (by rw [gauss_int ha]; positivity), Real.tendsto_exp_atBot.comp
    (((tendsto_pow_atTop two_ne_zero).comp (by
      --> ⊢ Tendsto (fun y => ‖y - x‖) (cocompact Space) atTop
      simpa only [dist_eq_norm] using tendsto_dist_right_cocompact_atTop x)).const_mul_atTop_of_neg (neg_neg_of_pos ha))⟩

lemma gauss_conv {a b : ℝ} (ha : 0 < a) (hb : 0 < b) (x z : Space) :
    ∫ y : Space, Real.exp (-a * ‖y - x‖ ^ 2) * Real.exp (-b * ‖y - z‖ ^ 2) =
      √(π / (a + b)) ^ 3 * Real.exp (-(a * b / (a + b)) * ‖x - z‖ ^ 2) := by
  rw [← gauss_int (add_pos ha hb) ((a + b)⁻¹ • (a • x + b • z)), ← integral_mul_const]
  simp only [← Real.exp_add]; congr! 3 with y
  simp [EuclideanSpace.real_norm_sq_eq, Fin.sum_univ_three]; field_simp; ring

/-- The function `∑ i < n, c i * exp (-a i * r ^ 2)`. -/
structure Mix where
  n : ℕ
  c : ℕ → ℝ
  a : ℕ → ℝ

namespace Mix
variable (M K : Mix)
def ev (t : ℝ) : ℝ := ∑ i ∈ Finset.range M.n, M.c i * Real.exp (-M.a i * t)
def k (x y : Space) : ℝ := M.ev (‖y - x‖ ^ 2)
def Pos : Prop := ∀ i < M.n, 0 < M.a i
def add : Mix := ⟨M.n + K.n, fun i => if i < M.n then M.c i else K.c (i - M.n), fun i => if i < M.n then M.a i else K.a (i - M.n)⟩
def sc (s : ℝ) : Mix := ⟨M.n, fun i => s * M.c i, M.a⟩
def conv : Mix := ⟨M.n * K.n, fun i => M.c (i / K.n) * K.c (i % K.n) * √(π / (M.a (i / K.n) + K.a (i % K.n))) ^ 3,
  fun i => M.a (i / K.n) * K.a (i % K.n) / (M.a (i / K.n) + K.a (i % K.n))⟩
/-- The square, divided by a Gaussian. -/
def sqr (b : ℝ) : Mix := ⟨M.n * M.n, fun i => M.c (i / M.n) * M.c (i % M.n), fun i => M.a (i / M.n) + M.a (i % M.n) - b⟩
def one (a : ℝ) : Mix := ⟨1, fun _ => 1, fun _ => a⟩
def plus : Mix := ⟨M.n, fun i => max (M.c i) 0, M.a⟩
def der : Mix := ⟨M.n, fun i => -M.a i * M.c i, M.a⟩
/-- A finite difference, which is above minus the Laplacian if `0 < s`, and below it if `s < 0`. -/
def lap (s : ℝ) : Mix := add ⟨M.n, fun i => M.c i * M.a i * (6 - 4 / if M.c i < 0 then -s else s), M.a⟩
  ⟨M.n, fun i => M.c i * M.a i * (4 / if M.c i < 0 then -s else s), fun i => M.a i * (1 + if M.c i < 0 then -s else s)⟩
/-- Minus the Laplacian. -/
def lp (x y : Space) : ℝ := -(6 * M.der.k x y + 4 * (‖y - x‖ ^ 2 * M.der.der.k x y))
/-- A kernel above that of the Dirichlet energy. -/
def dir (s : ℝ) : Mix := (M.plus.conv (M.lap s)).add (((M.sc (-1)).plus.conv (M.lap (-s))).sc (-1))

variable {M K} {x y : Space}
lemma k_symm (M : Mix) (x y : Space) : M.k x y = M.k y x := by simp only [k, norm_sub_rev]
lemma k_self : M.k x x = M.ev 0 := by simp [k]
@[simp] lemma ev_add {t : ℝ} : (M.add K).ev t = M.ev t + K.ev t := by
  simp only [ev, add, Finset.sum_range_add]; /-> ⊢ ∑ i ∈ Finset.range M.n, (if i < M.n then M.c i else K.c (i - M.n)) * rexp ((-if i < M.n then M.a i else K.a (i - M.n)) * t) + ∑ x ∈ Finset.range K.n, (if M.n + x < M.n then M.c (M.n + x) else K.c (M.n + x - M.n)) * rexp ((-if M.n + x < M.n then M.a (M.n + x) else K.a (M.n + x - M.n)) * t) = ∑ i ∈ Finset.range M.n, M.c i * rexp (-M.a i * t) + ∑ i ∈ Finset.range K.n, K.c i * rexp (-K.a i * t) -/ congr! 2 with i hi <;> simp_all
@[simp] lemma ev_sc {s t : ℝ} : (M.sc s).ev t = s * M.ev t := by simp only [ev, sc, Finset.mul_sum, mul_assoc]
@[simp] lemma k_add : (M.add K).k x y = M.k x y + K.k x y := ev_add
@[simp] lemma k_sc {s : ℝ} : (M.sc s).k x y = s * M.k x y := ev_sc
lemma k_one {a : ℝ} : (one a).k x y = Real.exp (-a * ‖y - x‖ ^ 2) := by simp [k, ev, one]
lemma k_nn (h : ∀ i < M.n, 0 ≤ M.c i) : 0 ≤ M.k x y :=
  Finset.sum_nonneg fun i hi => mul_nonneg (h i (Finset.mem_range.1 hi)) (Real.exp_pos _).le
lemma Pos.add (h : M.Pos) (k : K.Pos) : (M.add K).Pos := fun i hi => by
  --> ⊢ 0 < (M.add K).a i
  simp only [Mix.add] at hi ⊢; split_ifs with l; /-> hi : i < M.n + K.n;  l : i < M.n  ⊢ 0 < M.a i -/ exacts [h i l, k _ (by omega)]
lemma Pos.sc (h : M.Pos) (s : ℝ) : (M.sc s).Pos := h
lemma Pos.mem (h : M.Pos) {i : ℕ} (hi : i ∈ Finset.range M.n) : 0 < M.a i := h i (Finset.mem_range.1 hi)

@[fun_prop] lemma k_cont {Z : Type*} [TopologicalSpace Z] {f g : Z → Space} (hf : Continuous f) (hg : Continuous g) :
    Continuous fun z => M.k (f z) (g z) := by unfold k ev; /-> ⊢ Continuous[inst✝, _] fun z => ∑ i ∈ Finset.range M.n, M.c i * rexp (-M.a i * ‖g z - f z‖ ^ 2) -/ fun_prop
@[fun_prop] lemma k_smooth {Z : Type*} [NormedAddCommGroup Z] [NormedSpace ℝ Z] {n : WithTop ℕ∞} {f g : Z → Space}
    (hf : ContDiff ℝ n f) (hg : ContDiff ℝ n g) : ContDiff ℝ n fun z => M.k (f z) (g z) :=
  ContDiff.comp (g := M.ev) (by unfold ev; fun_prop) ((hg.sub hf).norm_sq ℝ)

lemma Pos.gd (h : M.Pos) (x : Space) : Gd fun y => M.k x y := .sum _ fun _ hi => (gauss_gd (h.mem hi) x).cmul _

lemma Pos.gd' (h : M.Pos) (x : Space) {p : Space → ℝ} (pc : Continuous p) (hp : ∀ y, |p y| ≤ 1 + ‖y - x‖ ^ 2) :
    Gd fun y => p y * M.k x y := by
  simp only [k, ev, Finset.mul_sum, mul_left_comm (p _)]
  --> ⊢ Gd fun y => ∑ x_1 ∈ Finset.range M.n, M.c x_1 * (p y * rexp (-M.a x_1 * ‖y - x‖ ^ 2))
  refine .sum _ fun i hi => Gd.cmul ?_ _
  --> i : ℕ;  hi : i ∈ Finset.range M.n  ⊢ Gd fun y => p y * rexp (-M.a i * ‖y - x‖ ^ 2)
  have a0 := h.mem hi
  --> a0 : 0 < M.a i
  generalize M.a i = a at *
  --> a : ℝ;  a0 : 0 < a  ⊢ Gd fun y => p y * rexp (-a * ‖y - x‖ ^ 2)
  refine ((gauss_gd (half_pos a0) x).cmul (1 + 2 / a)).dom (by fun_prop) fun y => ?_
  --> y : Space  ⊢ |p y * rexp (-a * ‖y - x‖ ^ 2)| ≤ (1 + 2 / a) * rexp (-(a / 2) * ‖y - x‖ ^ 2)
  rw [abs_mul, Real.abs_exp, show -(a / 2) * ‖y - x‖ ^ 2 = a / 2 * ‖y - x‖ ^ 2 + -a * ‖y - x‖ ^ 2 by ring, Real.exp_add, ← mul_assoc]
  --> ⊢ |p y| * rexp (-a * ‖y - x‖ ^ 2) ≤ (1 + 2 / a) * rexp (a / 2 * ‖y - x‖ ^ 2) * rexp (-a * ‖y - x‖ ^ 2)
  gcongr; grw [hp, ← Real.add_one_le_exp]
  --> ⊢ 1 + ‖y - x‖ ^ 2 ≤ (1 + 2 / a) * (a / 2 * ‖y - x‖ ^ 2 + 1)
  field_simp; /-> ⊢ (1 + ‖y - x‖ ^ 2) * 2 * a ≤ (a + 2) * (‖y - x‖ ^ 2 * a + 2) -/ nlinarith [sq_nonneg (a * ‖y - x‖)]

lemma sum_pairs (m n : ℕ) (f : ℕ → ℕ → ℝ) :
    ∑ i ∈ Finset.range (m * n), f (i / n) (i % n) = ∑ i ∈ Finset.range m, ∑ j ∈ Finset.range n, f i j := by
  simp only [Finset.sum_range]
  rw [← Fintype.sum_prod_type']
  exact Fintype.sum_equiv finProdFinEquiv.symm _ _ fun _ => rfl

lemma k_conv (h : M.Pos) (h' : K.Pos) (x z : Space) : ∫ y, M.k x y * K.k z y = (M.conv K).k x z := by
  refine Eq.trans ?_ (sum_pairs M.n K.n fun i j => M.c i * K.c j * √(π / (M.a i + K.a j)) ^ 3 *
    Real.exp (-(M.a i * K.a j / (M.a i + K.a j)) * ‖z - x‖ ^ 2)).symm
  --> ⊢ ∫ (y : Space), M.k x y * K.k z y = ∑ i ∈ Finset.range M.n, ∑ j ∈ Finset.range K.n, M.c i * K.c j * √(π / (M.a i + K.a j)) ^ 3 * rexp (-(M.a i * K.a j / (M.a i + K.a j)) * ‖z - x‖ ^ 2)
  simp only [k, ev, Finset.sum_mul_sum, ← Finset.sum_product', mul_mul_mul_comm _ (Real.exp _)]
  --> ⊢ ∫ (y : Space), ∑ x_1 ∈ Finset.range M.n ×ˢ Finset.range K.n, M.c x_1.1 * K.c x_1.2 * (rexp (-M.a x_1.1 * ‖y - x‖ ^ 2) * rexp (-K.a x_1.2 * ‖y - z‖ ^ 2)) = ∑ x_1 ∈ Finset.range M.n ×ˢ Finset.range K.n, M.c x_1.1 * K.c x_1.2 * √(π / (M.a x_1.1 + K.a x_1.2)) ^ 3 * rexp (-(M.a x_1.1 * K.a x_1.2 / (M.a x_1.1 + K.a x_1.2)) * ‖z - x‖ ^ 2)
  rw [integral_finset_sum _ fun i hi => (((gauss_gd (h.mem (Finset.mem_product.1 hi).1) x).mul
    (gauss_gd (h'.mem (Finset.mem_product.1 hi).2) z)).cmul _).i]
  --> ⊢ ∑ i ∈ …, ∫ (a : Space), M.c i.1 * K.c i.2 * (rexp (-M.a i.1 * ‖a - x‖ ^ 2) * rexp (-K.a i.2 * ‖a - z‖ ^ 2)) = …
  congr! 1 with i hi
  --> i : ℕ × ℕ;  hi : i ∈ Finset.range M.n ×ˢ Finset.range K.n
  --> ⊢ … = M.c i.1 * K.c i.2 * √(π / (M.a i.1 + K.a i.2)) ^ 3 * rexp (-(M.a i.1 * K.a i.2 / (M.a i.1 + K.a i.2)) * ‖z - x‖ ^ 2)
  rw [integral_const_mul, gauss_conv (h.mem (Finset.mem_product.1 hi).1) (h'.mem (Finset.mem_product.1 hi).2), norm_sub_rev]; /-> ⊢ M.c i.1 * K.c i.2 * (√(π / (M.a i.1 + K.a i.2)) ^ 3 * …) = M.c i.1 * K.c i.2 * √(π / (M.a i.1 + K.a i.2)) ^ 3 * rexp (-(M.a i.1 * K.a i.2 / (M.a i.1 + K.a i.2)) * ‖z - x‖ ^ 2) -/ ring

lemma k_sqr {b : ℝ} : (one b).k x y * (M.sqr b).k x y = M.k x y ^ 2 := by
  rw [k_one, show (M.sqr b).k x y = _ from sum_pairs M.n M.n fun i j => M.c i * M.c j * Real.exp (-(M.a i + M.a j - b) * ‖y - x‖ ^ 2),
    sq (M.k x y), k, ev, Finset.sum_mul_sum]
  --> ⊢ rexp (-b * ‖y - x‖ ^ 2) * ∑ i ∈ Finset.range M.n, ∑ j ∈ Finset.range M.n, M.c i * M.c j * rexp (-(M.a i + M.a j - b) * ‖y - x‖ ^ 2) = ∑ i ∈ Finset.range M.n, ∑ j ∈ Finset.range M.n, M.c i * rexp (-M.a i * ‖y - x‖ ^ 2) * (M.c j * rexp (-M.a j * ‖y - x‖ ^ 2))
  simp only [Finset.mul_sum]; congr! 2
  --> x✝¹ : ℕ;  a✝¹ : x✝¹ ∈ Finset.range M.n;  x✝ : ℕ;  a✝ : x✝ ∈ Finset.range M.n
  --> ⊢ rexp (-b * ‖y - x‖ ^ 2) * (M.c x✝¹ * M.c x✝ * rexp (-(M.a x✝¹ + M.a x✝ - b) * ‖y - x‖ ^ 2)) = M.c x✝¹ * rexp (-M.a x✝¹ * ‖y - x‖ ^ 2) * (M.c x✝ * rexp (-M.a x✝ * ‖y - x‖ ^ 2))
  rw [mul_left_comm, mul_mul_mul_comm _ (Real.exp _), ← Real.exp_add, ← Real.exp_add]; /-> ⊢ M.c x✝¹ * M.c x✝ * rexp (-b * ‖y - x‖ ^ 2 + -(M.a x✝¹ + M.a x✝ - b) * ‖y - x‖ ^ 2) = M.c x✝¹ * M.c x✝ * rexp (-M.a x✝¹ * ‖y - x‖ ^ 2 + -M.a x✝ * ‖y - x‖ ^ 2) -/ ring_nf

lemma lap_le {s : ℝ} (h : M.Pos) (hs : s ≠ 0) : 0 ≤ s * ((M.lap s).k x y - M.lp x y) := by
  simp only [lap, k_add, lp]
  --> ⊢ 0 ≤ s * ({ n := M.n, c := fun i => M.c i * M.a i * (6 - 4 / if M.c i < 0 then -s else s), a := M.a }.k x y + { n := M.n, c := fun i => M.c i * M.a i * (4 / if M.c i < 0 then -s else s), a := fun i => M.a i * (1 + if M.c i < 0 then -s else s) }.k x y - -(6 * M.der.k x y + 4 * (‖y - x‖ ^ 2 * M.der.der.k x y)))
  simp only [k, ev, der, Finset.mul_sum, ← Finset.sum_add_distrib, sub_neg_eq_add]
  --> ⊢ 0 ≤ ∑ i ∈ Finset.range M.n, s * (… * rexp (-M.a i * ‖y - x‖ ^ 2) + … * rexp (-(M.a i * (1 + if M.c i < 0 then -s else s)) * ‖y - x‖ ^ 2) + (6 * (-M.a i * M.c i * rexp (-M.a i * ‖y - x‖ ^ 2)) + 4 * (‖y - x‖ ^ 2 * (-M.a i * (-M.a i * M.c i) * rexp (-M.a i * ‖y - x‖ ^ 2)))))
  refine Finset.sum_nonneg fun i hi => ?_
  --> i : ℕ;  hi : i ∈ Finset.range M.n
  --> ⊢ 0 ≤ s * (M.c i * M.a i * (6 - 4 / if M.c i < 0 then -s else s) * rexp (-M.a i * ‖y - x‖ ^ 2) + M.c i * M.a i * (4 / if M.c i < 0 then -s else s) * rexp (-(M.a i * (1 + if M.c i < 0 then -s else s)) * ‖y - x‖ ^ 2) + (6 * (-M.a i * M.c i * rexp (-M.a i * ‖y - x‖ ^ 2)) + 4 * (‖y - x‖ ^ 2 * (-M.a i * (-M.a i * M.c i) * rexp (-M.a i * ‖y - x‖ ^ 2)))))
  generalize ‖y - x‖ ^ 2 = t
  --> t : ℝ
  --> ⊢ 0 ≤ s * (… * rexp (-M.a i * t) + … * rexp (… * t) + (6 * (-M.a i * M.c i * rexp (-M.a i * t)) + 4 * (t * (-M.a i * (-M.a i * M.c i) * rexp (-M.a i * t)))))
  have a := h.mem hi
  --> a : 0 < M.a i
  have e : ∀ u, Real.exp (-(M.a i * (1 + u)) * t) = Real.exp (-M.a i * t) * Real.exp (-M.a i * t * u) := fun u => by
    --> u : ℝ  ⊢ rexp (-(M.a i * (1 + u)) * t) = rexp (-M.a i * t) * rexp (-M.a i * t * u)
    rw [← Real.exp_add]; /-> ⊢ rexp (-(M.a i * (1 + u)) * t) = rexp (-M.a i * t + -M.a i * t * u) -/ ring_nf
  have p := fun u => mul_nonneg (by positivity : 0 ≤ 4 * |M.c i| * M.a i * Real.exp (-M.a i * t))
    (sub_nonneg.2 (Real.add_one_le_exp (-M.a i * t * u)))
  --> p : ∀ (u : ℝ), 0 ≤ 4 * |M.c i| * M.a i * rexp (-M.a i * t) * (rexp (-M.a i * t * u) - (-M.a i * t * u + 1))
  rw [e]; split_ifs with l
  --> l : M.c i < 0
  --> ⊢ 0 ≤ s * (M.c i * M.a i * (6 - 4 / -s) * rexp (-M.a i * t) + M.c i * M.a i * (4 / -s) * (rexp (-M.a i * t) * rexp (-M.a i * t * -s)) + …)
  · refine (p (-s)).trans (le_of_eq ?_); rw [abs_of_neg l]; field_simp; /-> ⊢ -(4 * M.c i * (rexp (M.a i * t * s) - (M.a i * t * s + 1))) = M.c i * (s * 6 - -4 + -(4 * rexp (M.a i * t * s)) + s * (-6 + 4 * M.a i * t)) -/ ring
  --> l : ¬M.c i < 0
  --> ⊢ 0 ≤ s * (M.c i * M.a i * (6 - 4 / s) * rexp (-M.a i * t) + M.c i * M.a i * (4 / s) * (rexp (-M.a i * t) * rexp (-M.a i * t * s)) + …)
  · refine (p s).trans (le_of_eq ?_); rw [abs_of_nonneg (not_lt.1 l)]; field_simp; /-> ⊢ 4 * M.c i * (rexp (-(M.a i * t * s)) - (-(M.a i * t * s) + 1)) = M.c i * (s * 6 - 4 + 4 * rexp (-(M.a i * t * s)) + s * (-6 + 4 * M.a i * t)) -/ ring

lemma k_dd (l : Fin 3) : dd (ee l) (fun y => M.k x y) y = 2 * ((y - x) l * M.der.k x y) := by
  have h : ∀ t, HasDerivAt M.ev (M.der.ev t) t := fun t => HasDerivAt.fun_sum fun i _ =>
    ((((hasDerivAt_id' t).const_mul _).exp).const_mul _).congr_deriv (by simp [der]; /-> t : ℝ;  i : ℕ;  x✝ : i ∈ Finset.range M.n  ⊢ M.c i * (rexp (-(M.a i * t)) * M.a i) = M.a i * M.c i * rexp (-(M.a i * t)) -/ ring)
  have := (((hasFDerivAt_id y).sub_const x).norm_sq).fderiv
  --> this : fderiv ℝ (fun x_1 => ‖id x_1 - x‖ ^ 2) y = 2 • (innerSL ℝ) (id y - x) ∘SL ContinuousLinearMap.id ℝ Space
  simp only [id] at this
  --> this : fderiv ℝ (fun x_1 => ‖x_1 - x‖ ^ 2) y = 2 • (innerSL ℝ) (y - x) ∘SL ContinuousLinearMap.id ℝ Space
  rw [show dd (ee l) (fun y => M.k x y) y = _ from dd_comp ((contDiff_id.sub contDiff_const).norm_sq ℝ) (h _), dd, this]
  --> ⊢ M.der.ev (‖y - x‖ ^ 2) * (2 • (innerSL ℝ) (y - x) ∘SL ContinuousLinearMap.id ℝ Space) (ee l) = 2 * ((y - x).ofLp l * M.der.k x y)
  simp [ee, EuclideanSpace.inner_single_right, k]; /-> ⊢ M.der.ev (‖y - x‖ ^ 2) * (2 * (y.ofLp l - x.ofLp l)) = 2 * ((y.ofLp l - x.ofLp l) * M.der.ev (‖y - x‖ ^ 2)) -/ ring

lemma k_dd2 (l : Fin 3) : dd (ee l) (fun y => 2 * ((y - x) l * M.der.k x y)) y =
    2 * M.der.k x y + 4 * ((y - x) l ^ 2 * M.der.der.k x y) := by
  have : dd (ee l) (fun y => (y - x) l) y = 1 := dd_eq (by fun_prop) (by simp; /-> ⊢ HasDerivAt (HAdd.hAdd (y.ofLp l)) 1 0 -/ exact (hasDerivAt_id' (0 : ℝ)).const_add _)
  dsimp'; rw [this, k_dd]; /-> ⊢ 2 * (1 * M.der.k x y + (y - x).ofLp l * (2 * ((y - x).ofLp l * M.der.der.k x y))) = … -/ ring

lemma coord_sq (z : Space) (l : Fin 3) : z l ^ 2 ≤ ‖z‖ ^ 2 := by
  rw [← sq_abs]; gcongr; exact PiLp.norm_apply_le z l

lemma Pos.gd1 (h : M.Pos) (x : Space) (l : Fin 3) : Gd fun y => (y - x) l * M.der.k x y :=
  Pos.gd' (M := M.der) h x (by fun_prop) fun y => by nlinarith [coord_sq (y - x) l, sq_abs ((y - x) l), sq_nonneg (|(y - x) l| - 1)]

lemma Pos.gd2 (h : M.Pos) (x : Space) (l : Fin 3) : Gd fun y => 2 * M.der.k x y + 4 * ((y - x) l ^ 2 * M.der.der.k x y) :=
  ((Pos.gd (M := M.der) h x).cmul _).add ((Pos.gd' (M := M.der.der) h x (by fun_prop) fun y => by
    --> ⊢ |(y - x).ofLp l ^ 2| ≤ 1 + ‖y - x‖ ^ 2
    rw [abs_sq]; linarith [coord_sq (y - x) l]).cmul _)

lemma lp_eq : M.lp x y = -∑ l, (2 * M.der.k x y + 4 * ((y - x) l ^ 2 * M.der.der.k x y)) := by
  simp only [lp, EuclideanSpace.real_norm_sq_eq, Fin.sum_univ_three]; /-> ⊢ -(6 * M.der.k x y + 4 * (((y - x).ofLp 0 ^ 2 + (y - x).ofLp 1 ^ 2 + (y - x).ofLp 2 ^ 2) * M.der.der.k x y)) = -(2 * M.der.k x y + 4 * ((y - x).ofLp 0 ^ 2 * M.der.der.k x y) + (2 * M.der.k x y + 4 * ((y - x).ofLp 1 ^ 2 * M.der.der.k x y)) + (2 * M.der.k x y + 4 * ((y - x).ofLp 2 ^ 2 * M.der.der.k x y))) -/ ring

lemma Pos.gdl (h : M.Pos) (x : Space) : Gd fun y => M.lp x y := by
  simp only [lp_eq]; /-> ⊢ Gd fun y => -∑ x_1, (2 * M.der.k x y + 4 * ((y - x).ofLp x_1 ^ 2 * M.der.der.k x y)) -/ exact (Gd.sum _ fun l _ => h.gd2 x l).neg

lemma Pos.gdd (h : M.Pos) (x : Space) (l : Fin 3) : Gd fun y => dd (ee l) (fun y => M.k x y) y := by
  simp only [k_dd]; /-> ⊢ Gd fun y => 2 * ((y - x).ofLp l * M.der.k x y) -/ exact (h.gd1 x l).cmul _

lemma parts (h : M.Pos) (x : Space) {f : Space → ℝ} (f1 : ContDiff ℝ 1 f) (f2 : Gd f) (f3 : ∀ l, Gd (dd (ee l) f)) :
    ∫ y, f y * M.lp x y = ∫ y, ∑ l, dd (ee l) f y * dd (ee l) (fun y => M.k x y) y := by
  simp only [lp_eq, mul_neg, Finset.mul_sum, integral_neg]
  --> ⊢ -∫ (a : Space), ∑ i, f a * (2 * M.der.k x a + 4 * ((a - x).ofLp i ^ 2 * M.der.der.k x a)) = …
  rw [gsum _ fun l => f2.mul (h.gd2 x l), gsum _ fun l => (f3 l).mul (h.gdd x l), ← Finset.sum_neg_distrib]
  --> ⊢ ∑ x_1, -∫ (x_2 : Space), f x_2 * (2 * M.der.k x x_2 + 4 * ((x_2 - x).ofLp x_1 ^ 2 * M.der.der.k x x_2)) = ∑ i, ∫ (x_1 : Space), dd (ee i) f x_1 * dd (ee i) (fun y => M.k x y) x_1
  congr! 1 with l
  --> l : Fin 3;  a✝ : l ∈ Finset.univ
  --> ⊢ -∫ (x_1 : Space), f x_1 * (2 * M.der.k x x_1 + 4 * ((x_1 - x).ofLp l ^ 2 * M.der.der.k x x_1)) = ∫ (x_1 : Space), dd (ee l) f x_1 * dd (ee l) (fun y => M.k x y) x_1
  have g := h.gd2 x l
  --> g : Gd fun y => 2 * M.der.k x y + 4 * ((y - x).ofLp l ^ 2 * M.der.der.k x y)
  simp only [← k_dd2, k_dd, neg_eq_iff_eq_neg] at g ⊢
  --> g : Gd fun y => dd (ee l) (fun y => 2 * ((y - x).ofLp l * M.der.k x y)) y
  --> ⊢ ∫ (x_1 : Space), f x_1 * dd (ee l) (fun y => 2 * ((y - x).ofLp l * M.der.k x y)) x_1 = -∫ (x_1 : Space), dd (ee l) f x_1 * (2 * ((x_1 - x).ofLp l * M.der.k x x_1))
  exact integral_mul_fderiv_eq_neg_fderiv_mul_of_integrable ((f3 l).mul ((h.gd1 x l).cmul 2)).i (f2.mul g).i
    (f2.mul ((h.gd1 x l).cmul 2)).i (fun _ _ => c1d f1) fun _ _ => c1d (by fun_prop)

variable {s : ℝ}
lemma Pos.lap (h : M.Pos) (s0 : -1 < s) (s1 : s < 1) : (M.lap s).Pos :=
  Pos.add h fun i hi => mul_pos (h i hi) (by split_ifs <;> linarith)

lemma lp_le (h : M.Pos) (s0 : 0 < s) : M.lp x y ≤ (M.lap s).k x y := by nlinarith [lap_le (x := x) (y := y) h s0.ne']
lemma le_lp (h : M.Pos) (s0 : 0 < s) : (M.lap (-s)).k x y ≤ M.lp x y := by
  nlinarith [lap_le (x := x) (y := y) h (neg_ne_zero.2 s0.ne')]

lemma k_dir (h : M.Pos) (s0 : 0 < s) (s1 : s < 1) (x z : Space) :
    ∫ y, ∑ l, dd (ee l) (fun y => M.k x y) y * dd (ee l) (fun y => M.k z y) y ≤ (M.dir s).k x z := by
  have a := h.lap (s := s) (by linarith) s1
  --> a : (M.lap s).Pos
  have b := h.lap (s := -s) (by linarith) (by linarith)
  --> b : (M.lap (-s)).Pos
  have c := (Pos.gd (M := M.plus) h x).mul (a.gd z)
  --> c : Gd fun x_1 => M.plus.k x x_1 * (M.lap s).k z x_1
  have d := (Pos.gd (M := (M.sc (-1)).plus) h x).mul (b.gd z)
  --> d : Gd fun x_1 => (M.sc (-1)).plus.k x x_1 * (M.lap (-s)).k z x_1
  rw [← parts h z (by fun_prop) (h.gd x) (h.gdd x), dir, k_add, k_sc, ← k_conv (M := M.plus) h a,
    ← k_conv (M := (M.sc (-1)).plus) h b, ← integral_const_mul, ← gadd c (d.cmul _)]
  --> ⊢ ∫ (y : Space), M.k x y * M.lp z y ≤ ∫ (x_1 : Space), M.plus.k x x_1 * (M.lap s).k z x_1 + -1 * ((M.sc (-1)).plus.k x x_1 * (M.lap (-s)).k z x_1)
  refine gmono (fun y => ?_) ((h.gd x).mul (h.gdl z)) (c.add (d.cmul _))
  --> y : Space
  --> ⊢ M.k x y * M.lp z y ≤ M.plus.k x y * (M.lap s).k z y + -1 * ((M.sc (-1)).plus.k x y * (M.lap (-s)).k z y)
  have e : M.k x y = M.plus.k x y - (M.sc (-1)).plus.k x y := by
    simp only [k, ev, plus, sc, ← Finset.sum_sub_distrib, ← sub_mul, neg_one_mul, max_zero_sub_max_neg_zero_eq_self]
  have n : ∀ K : Mix, 0 ≤ K.plus.k x y := fun K => k_nn fun _ _ => le_max_right _ _
  rw [e]
  --> ⊢ (M.plus.k x y - (M.sc (-1)).plus.k x y) * M.lp z y ≤ …
  linarith [mul_le_mul_of_nonneg_left (lp_le (x := z) (y := y) h s0) (n M),
    mul_le_mul_of_nonneg_left (le_lp (x := z) (y := y) h s0) (n (M.sc (-1)))]

variable {N : ℕ}
/-- The field of particles at `X`. -/
def fld (M : Mix) (X : Fin N → Space) (y : Space) : ℝ := ∑ j, M.k (X j) y
/-- The sum over all ordered pairs, including equal ones. -/
def prs (M : Mix) (X : Fin N → Space) : ℝ := ∑ i, ∑ j, M.k (X i) (X j)

variable {X : Fin N → Space}
@[simp] lemma fld_add : (M.add K).fld X y = M.fld X y + K.fld X y := by simp [fld, Finset.sum_add_distrib]
@[simp] lemma fld_sc : (M.sc s).fld X y = s * M.fld X y := by simp [fld, Finset.mul_sum]
@[simp] lemma prs_add : (M.add K).prs X = M.prs X + K.prs X := by simp [prs, Finset.sum_add_distrib]
@[simp] lemma prs_sc : (M.sc s).prs X = s * M.prs X := by simp [prs, Finset.mul_sum]
@[fun_prop] lemma fld_cont : Continuous (M.fld X) := by unfold fld; /-> ⊢ Continuous fun y => ∑ j, M.k (X j) y -/ fun_prop
@[fun_prop] lemma fld_smooth {n : WithTop ℕ∞} : ContDiff ℝ n (M.fld X) := by unfold fld; /-> ⊢ ContDiff ℝ n fun y => ∑ j, M.k (X j) y -/ fun_prop
@[fun_prop] lemma prs_cont : Continuous (M.prs (N := N)) := by unfold prs; /-> ⊢ Continuous fun X => ∑ i, ∑ j, M.k (X i) (X j) -/ fun_prop
@[fun_prop] lemma prs_smooth {n : WithTop ℕ∞} : ContDiff ℝ n (M.prs (N := N)) := by unfold prs; /-> ⊢ ContDiff ℝ n fun X => ∑ i, ∑ j, M.k (X i) (X j) -/ fun_prop
lemma Pos.fld (h : M.Pos) (X : Fin N → Space) : Gd fun y => M.fld X y := .sum _ fun _ _ => h.gd _

lemma fld_dd (l : Fin 3) : dd (ee l) (M.fld X) y = ∑ j, dd (ee l) (fun y => M.k (X j) y) y := dd_sum _ (by fun_prop)
lemma Pos.fldd (h : M.Pos) (X : Fin N → Space) (l : Fin 3) : Gd fun y => dd (ee l) (M.fld X) y := by
  simp only [fld_dd]; /-> ⊢ Gd fun y => ∑ j, dd (ee l) (fun y => M.k (X j) y) y -/ exact .sum _ fun _ _ => h.gdd _ _
lemma Pos.fldg (h : M.Pos) (X : Fin N → Space) : Gd fun y => gr (M.fld X) y := .sum _ fun l _ => (h.fldd X l).sq

lemma fld_lap : -∑ l, dd (ee l) (dd (ee l) (M.fld X)) y = ∑ j, M.lp (X j) y := by
  simp only [lp_eq, Finset.sum_neg_distrib]; rw [Finset.sum_comm]; congr! 2 with l
  --> l : Fin 3;  a✝ : l ∈ Finset.univ
  --> ⊢ dd (ee l) (dd (ee l) (M.fld X)) y = ∑ x, (2 * M.der.k (X x) y + 4 * ((y - X x).ofLp l ^ 2 * M.der.der.k (X x) y))
  rw [show dd (ee l) (M.fld X) = _ from funext fun y => fld_dd l]
  --> ⊢ dd (ee l) (fun y => ∑ j, dd (ee l) (fun y => M.k (X j) y) y) y = …
  simp only [k_dd]; rw [dd_sum _ (by fun_prop)]; /-> ⊢ ∑ i, dd (ee l) (fun y => 2 * ((y - X i).ofLp l * M.der.k (X i) y)) y = … -/ simp only [k_dd2]

lemma int_wsum (h : M.Pos) (h' : K.Pos) (X : Fin N → Space) (w : Fin N → Fin N → ℝ) :
    ∫ y, ∑ i, ∑ j, w i j * (M.k (X i) y * K.k (X j) y) = ∑ i, ∑ j, w i j * (M.conv K).k (X i) (X j) := by
  have := h.gd; have := h'.gd
  --> this✝ : ∀ (x : Space), Gd fun y => M.k x y;  this : ∀ (x : Space), Gd fun y => K.k x y
  glin; /-> ⊢ ∑ x, ∑ x_1, w x x_1 * ∫ (a : Space), M.k (X x) a * K.k (X x_1) a = ∑ i, ∑ j, w i j * (M.conv K).k (X i) (X j) -/ simp only [k_conv h h']

lemma fld_sq (h : M.Pos) (X : Fin N → Space) : ∫ y, M.fld X y ^ 2 = (M.conv M).prs X := by
  simpa [fld, prs, sq, Finset.sum_mul_sum] using int_wsum h h X fun _ _ => 1

lemma fld_dir (h : M.Pos) (s0 : 0 < s) (s1 : s < 1) (X : Fin N → Space) : ∫ y, gr (M.fld X) y ≤ (M.dir s).prs X := by
  have g := fun i j => Gd.sum .univ fun l _ => (h.gdd (X i) l).mul (h.gdd (X j) l)
  --> g : ∀ (i j : Fin N), Gd fun x => ∑ i_1, dd (ee i_1) (fun y => M.k (X i) y) x * dd (ee i_1) (fun y => M.k (X j) y) x
  refine le_trans (le_of_eq ?_) (Finset.sum_le_sum fun i _ => Finset.sum_le_sum fun j _ => k_dir h s0 s1 (X i) (X j))
  --> ⊢ ∫ (y : Space), gr (M.fld X) y = ∑ i, ∑ i_1, ∫ (y : Space), ∑ l, dd (ee l) (fun y => M.k (X i) y) y * dd (ee l) (fun y => M.k (X i_1) y) y
  simp only [← gsum _ (g _)]; rw [← gsum _ fun i => .sum _ fun j _ => g i j]
  --> ⊢ ∫ (y : Space), gr (M.fld X) y = ∫ (x : Space), ∑ i, ∑ i_1, ∑ i_2, dd (ee i_2) (fun y => M.k (X i) y) x * dd (ee i_2) (fun y => M.k (X i_1) y) x
  simp only [gr, fld_dd, sq, Finset.sum_mul_sum]
  --> ⊢ ∫ (y : Space), ∑ x, ∑ i, ∑ j, dd (ee x) (fun y => M.k (X i) y) y * dd (ee x) (fun y => M.k (X j) y) y = …
  congr! 2; rw [Finset.sum_comm]; congr! 1; /-> x✝¹ : Space;  x✝ : Fin N;  a✝ : x✝ ∈ Finset.univ  ⊢ ∑ x, ∑ j, dd (ee x) (fun y => M.k (X x✝) y) x✝¹ * dd (ee x) (fun y => M.k (X j) y) x✝¹ = ∑ i, ∑ i_1, dd (ee i_1) (fun y => M.k (X x✝) y) x✝¹ * dd (ee i_1) (fun y => M.k (X i) y) x✝¹ -/ rw [Finset.sum_comm]

lemma fld_parts (h : M.Pos) (s0 : 0 < s) (s1 : s < 1) (X : Fin N → Space) {f : Space → ℝ} (f0 : ∀ y, 0 ≤ f y)
    (f1 : ContDiff ℝ 1 f) (f2 : Gd f) (f3 : ∀ l, Gd (dd (ee l) f)) {B : ℝ} (hB : 0 < B) :
    ∫ y, f y * (M.lap (-s)).fld X y ≤ (4 * B)⁻¹ * (∫ y, gr f y) + B * (M.dir s).prs X := by
  have g := fun j => Gd.sum .univ fun l _ => (f3 l).mul (h.gdd (X j) l)
  --> g : ∀ (j : Fin N), Gd fun x => ∑ i, dd (ee i) f x * dd (ee i) (fun y => M.k (X j) y) x
  have g1 : Gd (gr f) := .sum _ fun l _ => (f3 l).sq
  grw [← fld_dir h s0 s1, ← integral_const_mul, ← integral_const_mul, ← gadd (g1.cmul _) ((h.fldg X).cmul _)]
  --> ⊢ ∫ (y : Space), f y * (M.lap (-s)).fld X y ≤ ∫ (x : Space), (4 * B)⁻¹ * gr f x + B * gr (M.fld X) x
  calc _ ≤ ∫ y, ∑ j, f y * M.lp (X j) y := gmono (fun y => by
          --> y : Space  ⊢ f y * (M.lap (-s)).fld X y ≤ ∑ j, f y * M.lp (X j) y
          rw [fld, Finset.mul_sum]; gcongr; exacts [f0 y, le_lp h s0]) (f2.mul ((h.lap (by linarith) (by linarith)).fld X))
          (.sum _ fun j _ => f2.mul (h.gdl _))
    _ ≤ _ := by
      rw [gsum _ fun j => f2.mul (h.gdl _)]; simp only [parts h _ f1 f2 f3]; rw [← gsum _ g]
      --> ⊢ ∫ (x : Space), ∑ i, ∑ i_1, dd (ee i_1) f x * dd (ee i_1) (fun y => M.k (X i) y) x ≤ …
      refine gmono (fun y => ?_) (.sum _ fun j _ => g j) ((g1.cmul _).add ((h.fldg X).cmul _))
      --> y : Space
      --> ⊢ ∑ i, ∑ i_1, dd (ee i_1) f y * dd (ee i_1) (fun y => M.k (X i) y) y ≤ (4 * B)⁻¹ * gr f y + B * gr (M.fld X) y
      rw [Finset.sum_comm, gr, gr, Finset.mul_sum, Finset.mul_sum, ← Finset.sum_add_distrib]
      --> ⊢ ∑ y_1, ∑ x, dd (ee y_1) f y * dd (ee y_1) (fun y => M.k (X x) y) y ≤ ∑ x, ((4 * B)⁻¹ * dd (ee x) f y ^ 2 + B * dd (ee x) (M.fld X) y ^ 2)
      refine Finset.sum_le_sum fun l _ => ?_
      --> l : Fin 3;  x✝ : l ∈ Finset.univ
      --> ⊢ ∑ x, dd (ee l) f y * dd (ee l) (fun y => M.k (X x) y) y ≤ (4 * B)⁻¹ * dd (ee l) f y ^ 2 + B * dd (ee l) (M.fld X) y ^ 2
      rw [← Finset.mul_sum, ← fld_dd]; field_simp
      --> ⊢ dd (ee l) f y * dd (ee l) (M.fld X) y * 4 * B ≤ dd (ee l) f y ^ 2 + dd (ee l) (M.fld X) y ^ 2 * 4 * B ^ 2
      nlinarith [sq_nonneg (dd (ee l) f y - 2 * B * dd (ee l) (M.fld X) y)]

end Mix
end
end

section
/-! # The refined Lieb-Thirring inequality -/
open MeasureTheory Set Filter Topology
open scoped Real
noncomputable section

def G1 (e : ℝ) : ℝ := if e < 1 then √e ^ 5 / 5 else √e ^ 3 - e + 1 / 5
def t1 (e : ℝ) : ℝ := if e < 1 then √e ^ 3 / 2 else 3 / 2 * √e - 1

lemma G1_cases (e : ℝ) : (∃ z > 0, e = -z ∧ √e = 0 ∧ G1 e = 0 ∧ t1 e = 0) ∨
    (∃ x ≥ 0, x < 1 ∧ e = x ^ 2 ∧ √e = x ∧ G1 e = x ^ 5 / 5 ∧ t1 e = x ^ 3 / 2) ∨
    ∃ u ≥ 0, e = (1 + u) ^ 2 ∧ √e = 1 + u ∧ G1 e = (1 + u) ^ 3 - (1 + u) ^ 2 + 1 / 5 ∧ t1 e = 3 / 2 * (1 + u) - 1 := by
  rcases lt_or_ge e 0 with h | h
  --> h : e < 0
  · exact .inl ⟨-e, by linarith, by simp [G1, t1, h.trans one_pos, Real.sqrt_eq_zero_of_nonpos h.le]⟩
  --> h : 0 ≤ e
  rcases lt_or_ge e 1 with k | k
  --> k : e < 1
  · exact .inr (.inl ⟨√e, by positivity, by rwa [Real.sqrt_lt' one_pos, one_pow], by simp [G1, t1, k, h]⟩)
  --> k : 1 ≤ e
  · exact .inr (.inr ⟨√e - 1, by simpa, by simp [G1, t1, k.not_gt, h]⟩)

lemma G1_pair (e x : ℝ) (h : e < x) : G1 e + t1 e * (x - e) ≤ G1 x ∧ G1 x + t1 x * (e - x) ≤ G1 e ∧
    (x - e) * ((t1 e + t1 x) / 2 - (15 / 16 * √x - 15 / 16 * √e) * (x - e) / 12) ≤ G1 x - G1 e := by
  rcases G1_cases e with ⟨z, z0, a, b, c, d⟩ | ⟨z, z0, z1, a, b, c, d⟩ | ⟨z, z0, a, b, c, d⟩ <;>
  rcases G1_cases x with ⟨y, y0, a', b', c', d'⟩ | ⟨y, y0, y1, a', b', c', d'⟩ | ⟨y, y0, a', b', c', d'⟩ <;>
  rw [b, c, d, b', c', d'] <;> clear b c d b' c' d' <;> subst a a'
  --> z : ℝ;  z0 : z > 0;  y : ℝ;  y0 : y > 0;  h : -z < -y
  --> ⊢ 0 + 0 * (-y - -z) ≤ 0 ∧ 0 + 0 * (-z - -y) ≤ 0 ∧ (-y - -z) * ((0 + 0) / 2 - (15 / 16 * 0 - 15 / 16 * 0) * (-y - -z) / 12) ≤ 0 - 0
  · simp
  --> z : ℝ;  z0 : z > 0;  y : ℝ;  y0 : y ≥ 0;  y1 : y < 1;  h : -z < y ^ 2
  --> ⊢ 0 + 0 * (y ^ 2 - -z) ≤ y ^ 5 / 5 ∧ y ^ 5 / 5 + y ^ 3 / 2 * (-z - y ^ 2) ≤ 0 ∧ (y ^ 2 - -z) * ((0 + y ^ 3 / 2) / 2 - (15 / 16 * y - 15 / 16 * 0) * (y ^ 2 - -z) / 12) ≤ y ^ 5 / 5 - 0
  · refine ⟨?_, ?_, by linarith [mul_nonneg y0 (sq_nonneg (3 * y ^ 2 - 5 * z))]⟩ <;> (rw [← sub_nonneg]; ring_nf; positivity)
  --> z : ℝ;  z0 : z > 0;  y : ℝ;  y0 : y ≥ 0;  h : -z < (1 + y) ^ 2
  --> ⊢ 0 + 0 * ((1 + y) ^ 2 - -z) ≤ (1 + y) ^ 3 - (1 + y) ^ 2 + 1 / 5 ∧ (1 + y) ^ 3 - (1 + y) ^ 2 + 1 / 5 + (3 / 2 * (1 + y) - 1) * (-z - (1 + y) ^ 2) ≤ 0 ∧ ((1 + y) ^ 2 - -z) * ((0 + (3 / 2 * (1 + y) - 1)) / 2 - (15 / 16 * (1 + y) - 15 / 16 * 0) * ((1 + y) ^ 2 - -z) / 12) ≤ (1 + y) ^ 3 - (1 + y) ^ 2 + 1 / 5 - 0
  · refine ⟨?_, ?_, le_of_mul_le_mul_left (a := 1 + y) (by
      --> ⊢ (1 + y) * (((1 + y) ^ 2 - -z) * …) ≤ (1 + y) * ((1 + y) ^ 3 - (1 + y) ^ 2 + 1 / 5 - 0)
      linarith [sq_nonneg (5 * (1 + y) * z + 5 * y ^ 3 + 15 * y ^ 2 - 9 * y - 3), pow_nonneg y0 2, pow_nonneg y0 3, pow_nonneg y0 4])
      (by positivity)⟩ <;> (rw [← sub_nonneg]; ring_nf; positivity)
  --> z : ℝ;  z0 : z ≥ 0;  z1 : z < 1;  y : ℝ;  y0 : y > 0;  h : z ^ 2 < -y
  --> ⊢ z ^ 5 / 5 + z ^ 3 / 2 * (-y - z ^ 2) ≤ 0 ∧ 0 + 0 * (z ^ 2 - -y) ≤ z ^ 5 / 5 ∧ (-y - z ^ 2) * ((z ^ 3 / 2 + 0) / 2 - (15 / 16 * 0 - 15 / 16 * z) * (-y - z ^ 2) / 12) ≤ 0 - z ^ 5 / 5
  · exfalso; /-> ⊢ False -/ nlinarith
  --> z : ℝ;  z0 : z ≥ 0;  z1 : z < 1;  y : ℝ;  y0 : y ≥ 0;  y1 : y < 1;  h : z ^ 2 < y ^ 2
  --> ⊢ z ^ 5 / 5 + z ^ 3 / 2 * (y ^ 2 - z ^ 2) ≤ y ^ 5 / 5 ∧ y ^ 5 / 5 + y ^ 3 / 2 * (z ^ 2 - y ^ 2) ≤ z ^ 5 / 5 ∧ (y ^ 2 - z ^ 2) * ((z ^ 3 / 2 + y ^ 3 / 2) / 2 - (15 / 16 * y - 15 / 16 * z) * (y ^ 2 - z ^ 2) / 12) ≤ y ^ 5 / 5 - z ^ 5 / 5
  · obtain ⟨u, u0, rfl⟩ : ∃ u ≥ 0, y = z + u := ⟨y - z, by nlinarith, by ring⟩
    --> ⊢ z ^ 5 / 5 + z ^ 3 / 2 * ((z + u) ^ 2 - z ^ 2) ≤ (z + u) ^ 5 / 5 ∧ (z + u) ^ 5 / 5 + (z + u) ^ 3 / 2 * (z ^ 2 - (z + u) ^ 2) ≤ z ^ 5 / 5 ∧ ((z + u) ^ 2 - z ^ 2) * ((z ^ 3 / 2 + (z + u) ^ 3 / 2) / 2 - (15 / 16 * (z + u) - 15 / 16 * z) * ((z + u) ^ 2 - z ^ 2) / 12) ≤ (z + u) ^ 5 / 5 - z ^ 5 / 5
    refine ⟨?_, ?_, ?_⟩ <;> (rw [← sub_nonneg]; ring_nf; positivity)
  --> z : ℝ;  z0 : z ≥ 0;  z1 : z < 1;  y : ℝ;  y0 : y ≥ 0;  h : z ^ 2 < (1 + y) ^ 2
  --> ⊢ z ^ 5 / 5 + z ^ 3 / 2 * ((1 + y) ^ 2 - z ^ 2) ≤ (1 + y) ^ 3 - (1 + y) ^ 2 + 1 / 5 ∧ (1 + y) ^ 3 - (1 + y) ^ 2 + 1 / 5 + (3 / 2 * (1 + y) - 1) * (z ^ 2 - (1 + y) ^ 2) ≤ z ^ 5 / 5 ∧ ((1 + y) ^ 2 - z ^ 2) * ((z ^ 3 / 2 + (3 / 2 * (1 + y) - 1)) / 2 - (15 / 16 * (1 + y) - 15 / 16 * z) * ((1 + y) ^ 2 - z ^ 2) / 12) ≤ (1 + y) ^ 3 - (1 + y) ^ 2 + 1 / 5 - z ^ 5 / 5
  · have := sub_pos.2 z1
    --> this : 0 < 1 - z
    obtain ⟨w, w0, rfl⟩ : ∃ w ≥ 0, z = w / (1 + w) := ⟨z / (1 - z), by positivity, by field_simp; /-> ⊢ z * (1 - z + z) = z -/ ring⟩
    refine ⟨?_, ?_, ?_⟩ <;> (field_simp; rw [← sub_nonneg]; ring_nf; positivity)
  --> z : ℝ;  z0 : z ≥ 0;  y : ℝ;  y0 : y > 0;  h : (1 + z) ^ 2 < -y
  --> ⊢ (1 + z) ^ 3 - (1 + z) ^ 2 + 1 / 5 + (3 / 2 * (1 + z) - 1) * (-y - (1 + z) ^ 2) ≤ 0 ∧ 0 + 0 * ((1 + z) ^ 2 - -y) ≤ (1 + z) ^ 3 - (1 + z) ^ 2 + 1 / 5 ∧ (-y - (1 + z) ^ 2) * ((3 / 2 * (1 + z) - 1 + 0) / 2 - (15 / 16 * 0 - 15 / 16 * (1 + z)) * (-y - (1 + z) ^ 2) / 12) ≤ 0 - ((1 + z) ^ 3 - (1 + z) ^ 2 + 1 / 5)
  · exfalso; nlinarith
  --> z : ℝ;  z0 : z ≥ 0;  y : ℝ;  y0 : y ≥ 0;  y1 : y < 1;  h : (1 + z) ^ 2 < y ^ 2
  --> ⊢ (1 + z) ^ 3 - (1 + z) ^ 2 + 1 / 5 + (3 / 2 * (1 + z) - 1) * (y ^ 2 - (1 + z) ^ 2) ≤ y ^ 5 / 5 ∧ y ^ 5 / 5 + y ^ 3 / 2 * ((1 + z) ^ 2 - y ^ 2) ≤ (1 + z) ^ 3 - (1 + z) ^ 2 + 1 / 5 ∧ (y ^ 2 - (1 + z) ^ 2) * ((3 / 2 * (1 + z) - 1 + y ^ 3 / 2) / 2 - (15 / 16 * y - 15 / 16 * (1 + z)) * (y ^ 2 - (1 + z) ^ 2) / 12) ≤ y ^ 5 / 5 - ((1 + z) ^ 3 - (1 + z) ^ 2 + 1 / 5)
  · exfalso; nlinarith
  --> z : ℝ;  z0 : z ≥ 0;  y : ℝ;  y0 : y ≥ 0;  h : (1 + z) ^ 2 < (1 + y) ^ 2  ⊢ (long)
  · obtain ⟨u, u0, rfl⟩ : ∃ u ≥ 0, y = z + u := ⟨y - z, by nlinarith, by ring⟩
    refine ⟨?_, ?_, ?_⟩ <;> (rw [← sub_nonneg]; ring_nf; positivity)

lemma trap1 : Trap G1 t1 fun e => 15 / 16 * √e where
  zero e h := by simp [G1, t1, h.trans_lt one_pos, Real.sqrt_eq_zero_of_nonpos h]
  t0 e := by unfold t1; split_ifs with h; positivity; /-> h : ¬e < 1  ⊢ 0 ≤ 3 / 2 * √e - 1 -/ linarith [Real.one_le_sqrt.2 (not_lt.1 h)]
  n0 e := by positivity
  tan e x := by
    --> ⊢ G1 e + t1 e * (x - e) ≤ G1 x
    rcases lt_trichotomy e x with h | h | h
    --> h : e < x
    exacts [(G1_pair _ _ h).1, by simp [h], (G1_pair _ _ h).2.1]
  pair e x h := (G1_pair e x h).2.2

/-- The function that the refinement subtracts from `√e ^ 3 / k`. -/
def GG (k e : ℝ) : ℝ := k ^ 2 * G1 (e / k ^ 2)

lemma trapG {k : ℝ} (hk : 0 < k) : Trap (GG k) (fun e => t1 (e / k ^ 2)) fun e => 15 / 16 * √(e / k ^ 2) / k ^ 2 where
  zero e h := by
    --> ⊢ GG k e = 0 ∧ t1 (e / k ^ 2) = 0 ∧ 15 / 16 * √(e / k ^ 2) / k ^ 2 = 0
    have := trap1.zero (e / k ^ 2) (div_nonpos_of_nonpos_of_nonneg h (sq_nonneg k))
    --> this : G1 (e / k ^ 2) = 0 ∧ t1 (e / k ^ 2) = 0 ∧ 15 / 16 * √(e / k ^ 2) = 0
    simp only [GG, this]; /-> ⊢ k ^ 2 * 0 = 0 ∧ True ∧ 0 / k ^ 2 = 0 -/ simp
  t0 e := trap1.t0 _
  n0 e := by positivity
  tan e x := by
    --> ⊢ GG k e + t1 (e / k ^ 2) * (x - e) ≤ GG k x
    unfold GG; grw [← trap1.tan (e / k ^ 2) (x / k ^ 2)]; apply le_of_eq; /-> ⊢ k ^ 2 * G1 (e / k ^ 2) + t1 (e / k ^ 2) * (x - e) = k ^ 2 * (G1 (e / k ^ 2) + t1 (e / k ^ 2) * (x / k ^ 2 - e / k ^ 2)) -/ field_simp
  pair e x h := by
    --> ⊢ (x - e) * ((t1 (e / k ^ 2) + t1 (x / k ^ 2)) / 2 - (15 / 16 * √(x / k ^ 2) / k ^ 2 - 15 / 16 * √(e / k ^ 2) / k ^ 2) * (x - e) / 12) ≤ GG k x - GG k e
    unfold GG; grw [← mul_sub, ← trap1.pair (e / k ^ 2) (x / k ^ 2) (by gcongr)]; apply le_of_eq; /-> ⊢ … = k ^ 2 * ((x / k ^ 2 - e / k ^ 2) * ((t1 (e / k ^ 2) + t1 (x / k ^ 2)) / 2 - (15 / 16 * √(x / k ^ 2) - 15 / 16 * √(e / k ^ 2)) * (x / k ^ 2 - e / k ^ 2) / 12)) -/ field_simp

lemma GG_le {k : ℝ} (hk : 0 < k) (e : ℝ) : pp (e - k ^ 2 / 5) + GG k e ≤ √e ^ 3 / k := by
  obtain ⟨e, rfl⟩ : ∃ x, e = k ^ 2 * x := ⟨e / k ^ 2, by field_simp⟩
  --> ⊢ pp (k ^ 2 * e - k ^ 2 / 5) + GG k (k ^ 2 * e) ≤ √(k ^ 2 * e) ^ 3 / k
  have : 0 ≤ √e ^ 3 - G1 e ∧ e - 1 / 5 ≤ √e ^ 3 - G1 e := by
    rcases G1_cases e with ⟨z, z0, a, b, c, -⟩ | ⟨z, z0, z1, a, b, c, -⟩ | ⟨z, z0, a, b, c, -⟩ <;> rw [b, c, a]
    --> z : ℝ;  z0 : z > 0;  a : e = -z;  b : √e = 0;  c : G1 e = 0  ⊢ 0 ≤ 0 ^ 3 - 0 ∧ -z - 1 / 5 ≤ 0 ^ 3 - 0
    · constructor <;> linarith
    --> z : ℝ;  z0 : z ≥ 0;  z1 : z < 1;  a : e = z ^ 2;  b : √e = z;  c : G1 e = z ^ 5 / 5
    --> ⊢ 0 ≤ z ^ 3 - z ^ 5 / 5 ∧ z ^ 2 - 1 / 5 ≤ z ^ 3 - z ^ 5 / 5
    · have := sub_pos.2 z1
      --> this : 0 < 1 - z
      constructor <;> linarith [(by positivity : 0 ≤ (1 - z) ^ 3 * (z ^ 2 + 3 * z + 1)),
        (by positivity : 0 ≤ z ^ 3 * (4 + (1 - z) * (1 + z)))]
    --> z : ℝ;  z0 : z ≥ 0;  a : e = (1 + z) ^ 2;  b : √e = 1 + z
    --> c : G1 e = (1 + z) ^ 3 - (1 + z) ^ 2 + 1 / 5
    --> ⊢ 0 ≤ (1 + z) ^ 3 - ((1 + z) ^ 3 - (1 + z) ^ 2 + 1 / 5) ∧ (1 + z) ^ 2 - 1 / 5 ≤ (1 + z) ^ 3 - ((1 + z) ^ 3 - (1 + z) ^ 2 + 1 / 5)
    · constructor <;> nlinarith
  rw [GG, mul_div_cancel_left₀ _ (by positivity), Real.sqrt_mul (sq_nonneg k), Real.sqrt_sq hk.le, ← le_sub_iff_add_le]
  --> ⊢ pp (k ^ 2 * e - k ^ 2 / 5) ≤ (k * √e) ^ 3 / k - k ^ 2 * G1 e
  refine (pp_le (y := k ^ 2 * (√e ^ 3 - G1 e)) ?_ (mul_nonneg (sq_nonneg k) this.1)).trans (le_of_eq (by field_simp))
  --> ⊢ k ^ 2 * e - k ^ 2 / 5 ≤ k ^ 2 * (√e ^ 3 - G1 e)
  grw [← this.2]; /-> ⊢ k ^ 2 * e - k ^ 2 / 5 ≤ k ^ 2 * (e - 1 / 5) -/ linarith

lemma radial (f : ℝ → ℝ) {R : ℝ} (h : ∀ r, R < r → f r = 0) :
    ∫ x : Space, f ‖x‖ = 4 * π * ∫ r in Icc 0 R, r ^ 2 * f r := by
  rw [integral_fun_norm_addHaar, integral_Icc_eq_integral_Ioc, setIntegral_eq_of_subset_of_forall_diff_eq_zero measurableSet_Ioi
    (Ioc_subset_Ioi_self : Ioc 0 R ⊆ Ioi 0) fun r hr => by rw [h r (by grind), smul_zero]]
  --> ⊢ Module.finrank ℝ Space • volume.real (Metric.ball 0 1) • ∫ (x : ℝ) in Ioc 0 R, x ^ (Module.finrank ℝ Space - 1) • f x ∂volume = 4 * π * ∫ (t : ℝ) in Ioc 0 R, t ^ 2 * f t
  simp [Measure.real, ENNReal.toReal_ofReal (by positivity : 0 ≤ π * 4 / 3)]; /-> ⊢ 3 * (π * 4 / 3 * ∫ (x : ℝ) in Ioc 0 R, x ^ 2 * f x ∂volume) = 4 * π * ∫ (x : ℝ) in Ioc 0 R, x ^ 2 * f x -/ ring

lemma momentum_int (v : ℝ) : ∫ k : Space, √(v - ‖k‖ ^ 2 / 2) ^ 3 = (2 * π) ^ 3 * (LL * pp v ^ 3) := by
  rcases le_total v 0 with h | h
  --> h : v ≤ 0
  · simp [pp_neg h, fun k : Space => Real.sqrt_eq_zero_of_nonpos (x := v - ‖k‖ ^ 2 / 2) (by nlinarith)]
  --> h : 0 ≤ v
  obtain ⟨a, a0, rfl⟩ : ∃ a ≥ 0, v = a ^ 2 := ⟨√v, by positivity, by simp [h]⟩
  --> ⊢ ∫ (k : Space), √(a ^ 2 - ‖k‖ ^ 2 / 2) ^ 3 = (2 * π) ^ 3 * (LL * pp (a ^ 2) ^ 3)
  have s2 := Real.sq_sqrt (zero_le_two)
  --> s2 : √2 ^ 2 = 2
  have z : ∀ r, √2 * a < r → √(a ^ 2 - r ^ 2 / 2) = 0 := fun r hr => Real.sqrt_eq_zero_of_nonpos (by
    --> r : ℝ;  hr : √2 * a < r  ⊢ a ^ 2 - r ^ 2 / 2 ≤ 0
    have := pow_le_pow_left₀ (by positivity) hr.le 2; rw [mul_pow, s2] at this; /-> this : 2 * a ^ 2 ≤ r ^ 2 -/ linarith)
  have w : ∀ t ∈ uIcc 0 (π / 2), √(a ^ 2 - (√2 * a * Real.sin t) ^ 2 / 2) = a * Real.cos t := fun t ht => by
    --> t : ℝ;  ht : t ∈ uIcc 0 (π / 2)  ⊢ √(a ^ 2 - (√2 * a * Real.sin t) ^ 2 / 2) = a * Real.cos t
    rw [uIcc_of_le (by positivity)] at ht
    --> ht : t ∈ Icc 0 (π / 2)
    have := Real.cos_nonneg_of_mem_Icc (x := t) ⟨by linarith [ht.1, Real.pi_pos], ht.2⟩
    --> this : 0 ≤ Real.cos t
    rw [← Real.sqrt_sq (mul_nonneg a0 this)]
    --> ⊢ √(a ^ 2 - (√2 * a * Real.sin t) ^ 2 / 2) = √((a * Real.cos t) ^ 2)
    simp only [mul_pow, Real.cos_sq', s2]; /-> ⊢ √(a ^ 2 - 2 * a ^ 2 * Real.sin t ^ 2 / 2) = √(a ^ 2 * (1 - Real.sin t ^ 2)) -/ ring_nf
  rw [radial (fun r => √(a ^ 2 - r ^ 2 / 2) ^ 3) (R := √2 * a) (by simp +contextual [z]),
    int_subst (by positivity) le_rfl (by fun_prop) (by simp +contextual [z]) (fun t => √2 * a * Real.sin t)
      (fun t => √2 * a ^ 6 * ((t + Real.sin t * Real.cos t) / 8 + Real.sin t * Real.cos t ^ 3 / 12 - Real.sin t * Real.cos t ^ 5 / 3))
      0 (π / 2) (by fun_prop) (by fun_prop) (by simp) (by simp)
      (fun t ht => by simp (disch := fun_prop) [w t ht]; have := Real.cos_sq' t; grind), pp_pos h, LL]
  --> ⊢ 4 * π * (√2 * a ^ 6 * ((π / 2 + Real.sin (π / 2) * Real.cos (π / 2)) / 8 + Real.sin (π / 2) * Real.cos (π / 2) ^ 3 / 12 - Real.sin (π / 2) * Real.cos (π / 2) ^ 5 / 3) - √2 * a ^ 6 * ((0 + Real.sin 0 * Real.cos 0) / 8 + Real.sin 0 * Real.cos 0 ^ 3 / 12 - Real.sin 0 * Real.cos 0 ^ 5 / 3)) = (2 * π) ^ 3 * (√2 / (32 * π) * (a ^ 2) ^ 3)
  simp; field_simp; /-> ⊢ 4 * a ^ 6 * 32 = a ^ 6 * 2 ^ 4 * 8 -/ ring

lemma momentum_integrable {G : ℝ → ℝ} (hG : Monotone G) (h0 : ∀ e ≤ 0, G e = 0) (v : ℝ) :
    Integrable fun k : Space => G (v - ‖k‖ ^ 2 / 2) := by
  refine IntegrableOn.integrable_of_forall_notMem_eq_zero (s := Metric.closedBall 0 √(2 * v))
    (Measure.integrableOn_of_bounded (M := G v) measure_closedBall_lt_top.ne
      (hG.measurable.comp (by fun_prop)).aestronglyMeasurable (.of_forall fun k => ?_)) fun k hk => h0 _ ?_
  --> k : Space  ⊢ ‖G (v - ‖k‖ ^ 2 / 2)‖ ≤ G v
  · rw [Real.norm_of_nonneg ((h0 _ (min_le_left _ _)).ge.trans (hG (min_le_right _ _)))]
    --> ⊢ G (v - ‖k‖ ^ 2 / 2) ≤ G v
    exact hG (by nlinarith)
  --> k : Space;  hk : k ∉ Metric.closedBall 0 √(2 * v)  ⊢ v - ‖k‖ ^ 2 / 2 ≤ 0
  · linarith [Real.lt_sq_of_sqrt_lt (show √(2 * v) < ‖k‖ by simpa using hk)]

/-- A spline with weights `S.c` and knots `S.a`. -/
def Mix.sp (S : Mix) (m : ℕ) (v : ℝ) : ℝ := ∑ i ∈ Finset.range S.n, S.c i * pp (v - S.a i) ^ m
def Mix.rt (S : Mix) (e : ℝ) : ℝ := ∑ i ∈ Finset.range S.n, S.c i * √(e - S.a i) ^ 3
def Mix.NN (S : Mix) : Prop := ∀ i < S.n, 0 ≤ S.c i ∧ 0 ≤ S.a i

@[fun_prop] lemma Mix.sp_cont (S : Mix) (m : ℕ) : Continuous (S.sp m) := by unfold Mix.sp; /-> ⊢ Continuous fun v => ∑ i ∈ Finset.range S.n, S.c i * pp (v - S.a i) ^ m -/ fun_prop
lemma Mix.NN.c {S : Mix} (h : S.NN) {i : ℕ} (hi : i ∈ Finset.range S.n) : 0 ≤ S.c i := (h i (Finset.mem_range.1 hi)).1
lemma Mix.NN.a {S : Mix} (h : S.NN) {i : ℕ} (hi : i ∈ Finset.range S.n) : 0 ≤ S.a i := (h i (Finset.mem_range.1 hi)).2
lemma Mix.NN.zero {S : Mix} (h : S.NN) (m : ℕ) {v : ℝ} (hv : v ≤ 0) : S.sp (m + 1) v = 0 :=
  Finset.sum_eq_zero fun i hi => by rw [pp_neg (by linarith [h.a hi])]; /-> ⊢ S.c i * 0 ^ (m + 1) = 0 -/ simp
lemma Mix.NN.mono {S : Mix} (h : S.NN) (m : ℕ) : Monotone (S.sp m) := fun a b hab =>
  Finset.sum_le_sum fun i hi => by have := h.c hi; /-> this : 0 ≤ S.c i  ⊢ S.c i * pp (a - S.a i) ^ m ≤ S.c i * pp (b - S.a i) ^ m -/ gcongr
lemma Mix.NN.nn {S : Mix} (h : S.NN) (m : ℕ) (v : ℝ) : 0 ≤ S.sp m v :=
  Finset.sum_nonneg fun i hi => by have := h.c hi; /-> this : 0 ≤ S.c i  ⊢ 0 ≤ S.c i * pp (v - S.a i) ^ m -/ positivity
lemma Mix.NN.gd {S : Mix} (h : S.NN) (m : ℕ) {f : Space → ℝ} (hf : Gd f) {ν : ℝ} (hν : 0 < ν) :
    Gd fun x => S.sp (m + 1) (f x - ν) := have := hf.c; hf.of hν fun x hx => h.zero m (by linarith)
lemma Gd.ramp {f : Space → ℝ} (hf : Gd f) {ν : ℝ} (hν : 0 < ν) : Gd fun x => pp (f x - ν) :=
  have := hf.c; hf.of hν fun x hx => pp_neg (by linarith)

/-- The sum of the positive eigenvalues of `V + Δ / 2` is at most `b`. -/
def Sea (V : Space → ℝ) (b : ℝ) : Prop := ∀ (ι : Type) [Fintype ι] (f : ι → Space → ℝ), Bessel f → ∑ a, Qf 1 V (f a) ≤ b

lemma Qf_shift {V V' f : Space → ℝ} (hf : Test f) (hV : Continuous V) (hV' : Continuous V') :
    Qf 1 V f = Qf 1 V' f + ∫ x, (V x - V' x) * f x ^ 2 := by
  simp only [Qf, sub_mul]; rw [integral_sub (hf.int2 hV) (hf.int2 hV')]; /-> ⊢ (∫ (x : Space), V x * f x ^ 2) - 1 / 2 * ∫ (x : Space), gr f x = ((∫ (x : Space), V' x * f x ^ 2) - 1 / 2 * ∫ (x : Space), gr f x) + ((∫ (a : Space), V a * f a ^ 2) - ∫ (a : Space), V' a * f a ^ 2) -/ ring

/-- The refined Lieb-Thirring inequality, for all potentials `V` near a smooth one, `W - ν`. -/
theorem refined_lt {S : Mix} (hS : S.NN) {k h c c1 ν E ε : ℝ} (k0 : 0 < k) (h0 : 0 < h) (c0 : 0 < c) (c10 : 0 < c1)
    (ν0 : 0 < ν) (ε0 : 0 < ε) (hE : ∀ e ≤ E, S.rt (e - 20 * h) ≤ GG k e ∧ GG k e ≤ S.rt e)
    {W g U : Space → ℝ} (hW : ContDiff ℝ 2 W) (Wg : Gd W) (Wd : ∀ l, Gd (dd (ee l) W)) (gg : Gd g) (Ug : Gd U)
    (g0 : ∀ x, 0 ≤ g x) (hg : ∀ x, -lapl W x ≤ g x) (WE : ∀ x, W x ≤ E) (UE : ∀ x, U x ≤ E) :
    ∃ ρ : Space → ℝ, Continuous ρ ∧ HasCompactSupport ρ ∧ (∀ x, 0 ≤ ρ x) ∧
      ∀ V, Continuous V → Integrable (fun x => pp (V x) ^ 3) → Sea (fun x => V x - k ^ 2 / 5)
        (LL / k * (∫ x, pp (V x) ^ 3) - (∫ x, (V x - ((1 + 1 / c) * (W x - (ν + h)) - 1 / c * (U x - ν))) * ρ x) +
          LL * (1 / c * (∫ x, S.sp 3 (U x - ν)) - (1 + 1 / c) * ((∫ x, S.sp 3 (W x - (ν + 22 * h))) -
            0.01504 / (k ^ 3 * c1) * ∫ x, pp (W x + c1 * g x - (ν + h)) ^ 3)) + ε) := by
  have T := trapG k0
  --> T : Trap (GG k) (fun e => t1 (e / k ^ 2)) fun e => 15 / 16 * √(e / k ^ 2) / k ^ 2
  have Wc := Wg.c; have Uc := Ug.c; have gc := gg.c
  --> Wc : Continuous W;  Uc : Continuous U;  gc : Continuous g
  have L0 := LL_pos
  --> L0 : 0 < LL
  have low := fun Y hY => trace_lower (W := W) (ν := ν + h) (κ := 0.01504 / (k ^ 3 * c1)) (Y := Y)
    (σ := fun x => LL * S.sp 3 (W x - (ν + 22 * h))) T (by positivity) c10.le h0 (by positivity)
    (fun e x => by
      --> Y : ℝ;  hY : TrLe 1 (fun x => W x - (ν + h)) (GG k) Y;  e x : ℝ
      --> ⊢ 15 / 16 * √(e / k ^ 2) / k ^ 2 * x ≤ 24 * (1504e-5 / (k ^ 3 * c1)) * √(e + c1 * x) ^ 3
      rw [Real.sqrt_div' _ (sq_nonneg k), Real.sqrt_sq k0.le]
      --> ⊢ 15 / 16 * (√e / k) / k ^ 2 * x ≤ 24 * (1504e-5 / (k ^ 3 * c1)) * √(e + c1 * x) ^ 3
      have a := sqrt_cube e
      --> a : √e ^ 3 = √e * e
      have b : √e * (e + c1 * x) ≤ √e * √(e + c1 * x) ^ 2 := by gcongr; rw [Real.sq_sqrt']; /-> ⊢ e + c1 * x ≤ max (e + c1 * x) 0 -/ exact le_max_left _ _
      have p := Real.sqrt_nonneg e; have q := Real.sqrt_nonneg (e + c1 * x)
      --> p : 0 ≤ √e;  q : 0 ≤ √(e + c1 * x)
      generalize √e = u at *; generalize √(e + c1 * x) = w at *
      --> u : ℝ;  a : u ^ 3 = u * e;  p : 0 ≤ u;  w : ℝ;  q : 0 ≤ w;  b : u * (e + c1 * x) ≤ u * w ^ 2
      --> ⊢ 15 / 16 * (u / k) / k ^ 2 * x ≤ 24 * (1504e-5 / (k ^ 3 * c1)) * w ^ 3
      have : u * (c1 * x) ≤ 0.385 * w ^ 3 := by
        linarith [(by positivity : 0 ≤ (u - 0.5774 * w) ^ 2 * (u + 1.1548 * w)), (by positivity : 0 ≤ u * w ^ 2), pow_nonneg q 3]
      field_simp; /-> ⊢ 15 * u * x * c1 ≤ 16 * 24 * 1504e-5 * w ^ 3 -/ linarith [pow_nonneg q 3])
    hW gc (by fun_prop) (Wg.cs ν0 fun x hx => by rw [hS.zero 2 (by linarith), mul_zero]) Wg.t
    (by
      --> Y : ℝ;  hY : TrLe 1 (fun x => W x - (ν + h)) (GG k) Y
      --> ⊢ ∃ C, ∀ (x : Space), |W x| ≤ C ∧ ∀ (l : Fin 3), |dd (ee l) W x| ≤ C
      obtain ⟨C, hC⟩ := Wg.bd; choose D hD using fun l => (Wd l).bd
      --> C : ℝ;  hC : ∀ (x : Space), |W x| ≤ C;  D : Fin 3 → ℝ
      --> hD : ∀ (l : Fin 3) (x : Space), |dd (ee l) W x| ≤ D l
      obtain ⟨B, hB⟩ := Finite.exists_le D
      --> B : ℝ;  hB : ∀ (i : Fin 3), D i ≤ B
      exact ⟨max C B, fun x => ⟨le_max_of_le_left (hC x), fun l => le_max_of_le_right ((hD l x).trans (hB l))⟩⟩)
    g0 hg hY (by simpa only [sub_add_eq_add_sub] using ((Wg.add (gg.cmul c1)).ramp (add_pos ν0 h0)).cube.i)
    (fun x => by
      --> Y : ℝ;  hY : TrLe 1 (fun x => W x - (ν + h)) (GG k) Y;  x : Space
      --> ⊢ (2 * π) ^ 3 * (LL * S.sp 3 (W x - (ν + 22 * h))) ≤ ∫ (k_1 : Space), GG k (W x - (ν + h) - h - ‖k_1‖ ^ 2 / 2)
      have i := fun v => momentum_integrable (G := fun e => √e ^ 3) (fun a b h => by dsimp only; /-> h0 : 0 < h✝;  hE : ∀ e ≤ E, S.rt (e - 20 * h✝) ≤ GG k e ∧ GG k e ≤ S.rt e;  hY : TrLe 1 (fun x => W x - (ν + h✝)) (GG k) Y;  v a b : ℝ;  h : a ≤ b  ⊢ √a ^ 3 ≤ √b ^ 3 -/ gcongr)
        (fun e h => by simp [Real.sqrt_eq_zero_of_nonpos h]) v
      --> i : ∀ (v : ℝ), Integrable (fun k => √(v - ‖k‖ ^ 2 / 2) ^ 3) volume
      calc _ = ∫ p : Space, ∑ j ∈ Finset.range S.n, S.c j * √(W x - (ν + 22 * h) - S.a j - ‖p‖ ^ 2 / 2) ^ 3 := by
            rw [integral_finset_sum _ fun j _ => (i _).const_mul _]
            --> ⊢ … = ∑ i ∈ Finset.range S.n, ∫ (a : Space), S.c i * √(W x - (ν + 22 * h) - S.a i - ‖a‖ ^ 2 / 2) ^ 3
            simp only [integral_const_mul, momentum_int, Mix.sp, Finset.mul_sum]; congr! 1; /-> x✝ : ℕ;  a✝ : x✝ ∈ Finset.range S.n  ⊢ (2 * π) ^ 3 * (LL * (S.c x✝ * pp (W x - (ν + 22 * h) - S.a x✝) ^ 3)) = S.c x✝ * ((2 * π) ^ 3 * (LL * pp (W x - (ν + 22 * h) - S.a x✝) ^ 3)) -/ ring
        _ ≤ _ := integral_mono (integrable_finset_sum _ fun j _ => (i _).const_mul _)
            (momentum_integrable T.mono (fun e h => (T.zero e h).1) _) fun p =>
              le_trans (le_of_eq (by unfold Mix.rt; beta_reduce; congr! 4; ring)) (hE _ (by nlinarith [WE x])).1)
  --> low : ∀ (Y : ℝ), TrLe 1 (fun x => W x - (ν + h)) (GG k) Y → ∫ (x : Space), LL * S.sp 3 (W x - (ν + 22 * h)) ≤ Y + 1504e-5 / (k ^ 3 * c1) * (LL * ∫ (x : Space), pp (W x - (ν + h) + c1 * g x) ^ 3)
  simp only [integral_const_mul, sub_add_eq_add_sub (W _)] at low
  --> low : ∀ (Y : ℝ), … → LL * ∫ (a : Space), S.sp 3 (W a - (ν + 22 * h)) ≤ Y + 1504e-5 / (k ^ 3 * c1) * (LL * ∫ (x : Space), pp (W x + c1 * g x - (ν + h)) ^ 3)
  set A := ∫ x, S.sp 3 (W x - (ν + 22 * h))
  --> ⊢ ∃ ρ, Continuous ρ ∧ HasCompactSupport ρ ∧ (∀ (x : Space), 0 ≤ ρ x) ∧ ∀ (V : Space → ℝ), Continuous V → … → Sea (fun x => V x - k ^ 2 / 5) (… + LL * (… - (1 + 1 / c) * (A - …)) + ε)
  set B := ∫ x, pp (W x + c1 * g x - (ν + h)) ^ 3
  --> ⊢ ∃ ρ, Continuous ρ ∧ HasCompactSupport ρ ∧ (∀ (x : Space), 0 ≤ ρ x) ∧ ∀ (V : Space → ℝ), Continuous V → … → Sea (fun x => V x - k ^ 2 / 5) (… + LL * (… - (1 + 1 / c) * (A - 1504e-5 / (k ^ 3 * c1) * B)) + ε)
  set κ := 0.01504 / (k ^ 3 * c1)
  --> ⊢ ∃ ρ, Continuous ρ ∧ HasCompactSupport ρ ∧ (∀ (x : Space), 0 ≤ ρ x) ∧ ∀ (V : Space → ℝ), Continuous V → … → Sea (fun x => V x - k ^ 2 / 5) (… + LL * (… - (1 + 1 / c) * (A - κ * B)) + ε)
  have no : ¬TrLe 1 (fun x => W x - (ν + h)) (GG k) (LL * (A - κ * B) - ε / (1 + 1 / c)) := fun hY => by
    --> hY : TrLe 1 (fun x => W x - (ν + h)) (GG k) (LL * (A - κ * B) - ε / (1 + 1 / c))  ⊢ False
    linarith [low _ hY, (by positivity : 0 < ε / (1 + 1 / c))]
  simp only [TrLe, not_forall, not_le] at no
  --> no : ∃ x x_1 x_2 x_3 x_4, ∃ (_ : Bessel x_2) (_ : ∀ (a : x), 0 ≤ x_3 a) (_ : ∀ (a : x) (x : ℝ), x_3 a * x - x_4 a ≤ GG k x), LL * (A - κ * B) - ε / (1 + 1 / c) < ∑ a, (x_3 a * Qf 1 (fun x => W x - (ν + h)) (x_2 a) - x_4 a * ∫ (x : Space), x_2 a x ^ 2)
  obtain ⟨ι, _, τ, t, d, hτ, t0, ht, lt⟩ := no
  --> ι : Type;  w✝ : Fintype ι;  τ : ι → Space → ℝ;  t d : ι → ℝ;  hτ : Bessel τ;  t0 : ∀ (a : ι), 0 ≤ t a
  --> ht : ∀ (a : ι) (x : ℝ), t a * x - d a ≤ GG k x
  --> lt : LL * (A - κ * B) - ε / (1 + 1 / c) < ∑ a, (t a * Qf 1 (fun x => W x - (ν + h)) (τ a) - d a * ∫ (x : Space), τ a x ^ 2)
  have τc := fun a => (hτ.1 a).1.continuous
  --> τc : ∀ (a : ι), Continuous (τ a)
  have up : ∑ a, (t a * Qf 1 (fun x => U x - ν) (τ a) - d a * ∫ x, τ a x ^ 2) ≤ LL * ∫ x, S.sp 3 (U x - ν) := by
    obtain ⟨n, e, r1, -, r2, r3⟩ := ritz hτ hτ one_pos (V := fun x => U x - ν) (by fun_prop)
    --> n : ℕ;  e : Fin n → ℝ;  r1 : Ritz (1 ^ 2) (fun x => U x - ν) e τ
    --> r2 : ∀ (M : ℝ), (∀ (x : Space), U x - ν ≤ M) → ∀ (b : Fin n), e b ≤ M
    --> r3 : ∀ (a : ℝ), Integrable (fun x => pp (U x - ν - a) ^ 3) volume → ∑ b, √(e b - a) ^ 3 ≤ LL / 1 ^ 3 * ∫ (x : Space), pp (U x - ν - a) ^ 3
    simp only [one_pow, div_one] at r1 r3
    --> r1 : Ritz 1 (fun x => U x - ν) e τ
    --> r3 : ∀ (a : ℝ), … → ∑ b, √(e b - a) ^ 3 ≤ LL * ∫ (x : Space), pp (U x - ν - a) ^ 3
    have i : ∀ j ∈ Finset.range S.n, Integrable fun x => pp (U x - ν - S.a j) ^ 3 := fun j hj => by
      --> j : ℕ;  hj : j ∈ Finset.range S.n  ⊢ Integrable (fun x => pp (U x - ν - S.a j) ^ 3) volume
      simpa only [sub_sub] using (Ug.ramp (add_pos_of_pos_of_nonneg ν0 (hS.a hj))).cube.i
    grw [r1 t d _ T.G0 ht, Finset.sum_le_sum fun b _ => (hE _ (r2 E (fun x => by linarith [UE x]) b)).2]
    --> ⊢ ∑ i, S.rt (e i) ≤ LL * ∫ (x : Space), S.sp 3 (U x - ν)
    unfold Mix.rt Mix.sp
    --> ⊢ ∑ i, ∑ i_1 ∈ Finset.range S.n, S.c i_1 * √(e i - S.a i_1) ^ 3 ≤ LL * ∫ (x : Space), ∑ i ∈ Finset.range S.n, S.c i * pp (U x - ν - S.a i) ^ 3
    rw [Finset.sum_comm, integral_finset_sum _ fun j hj => (i j hj).const_mul _, Finset.mul_sum]
    --> ⊢ ∑ y ∈ Finset.range S.n, ∑ x, S.c y * √(e x - S.a y) ^ 3 ≤ ∑ i ∈ Finset.range S.n, LL * ∫ (a : Space), S.c i * pp (U a - ν - S.a i) ^ 3 ∂volume
    refine Finset.sum_le_sum fun j hj => ?_
    --> j : ℕ;  hj : j ∈ Finset.range S.n
    --> ⊢ ∑ x, S.c j * √(e x - S.a j) ^ 3 ≤ LL * ∫ (a : Space), S.c j * pp (U a - ν - S.a j) ^ 3 ∂volume
    rw [← Finset.mul_sum, integral_const_mul, mul_left_comm]
    --> ⊢ S.c j * ∑ i, √(e i - S.a j) ^ 3 ≤ S.c j * (LL * ∫ (a : Space), pp (U a - ν - S.a j) ^ 3 ∂volume)
    exact mul_le_mul_of_nonneg_left (r3 _ (i j hj)) (hS.c hj)
  refine ⟨fun x => ∑ a, t a * τ a x ^ 2, by fun_prop, .intro (isCompact_iUnion fun a => (hτ.1 a).2) fun x hx =>
    Finset.sum_eq_zero fun a _ => by simp [image_eq_zero_of_notMem_tsupport fun h => hx (mem_iUnion.2 ⟨a, h⟩)],
    fun x => Finset.sum_nonneg fun a _ => mul_nonneg (t0 a) (sq_nonneg _), fun V hV hi κ' _ f hf => ?_⟩
  --> V : Space → ℝ;  hV : Continuous V;  hi : Integrable (fun x => pp (V x) ^ 3) volume;  κ' : Type
  --> x✝ : Fintype κ';  f : κ' → Space → ℝ;  hf : Bessel f
  --> ⊢ ∑ a, Qf 1 (fun x => V x - k ^ 2 / 5) (f a) ≤ (… - ∫ (x : Space), … * (fun x => ∑ a, t a * τ a x ^ 2) x) + … + ε
  obtain ⟨n, e, r1, r2, -, r3⟩ := ritz hf hτ one_pos hV
  --> n : ℕ;  e : Fin n → ℝ;  r1 : Ritz (1 ^ 2) V e f;  r2 : Ritz (1 ^ 2) V e τ
  --> r3 : ∀ (a : ℝ), Integrable (fun x => pp (V x - a) ^ 3) volume → ∑ b, √(e b - a) ^ 3 ≤ LL / 1 ^ 3 * ∫ (x : Space), pp (V x - a) ^ 3
  simp only [one_pow, div_one] at r1 r2 r3
  --> r1 : Ritz 1 V e f;  r2 : Ritz 1 V e τ
  --> r3 : ∀ (a : ℝ), … → ∑ b, √(e b - a) ^ 3 ≤ LL * ∫ (x : Space), pp (V x - a) ^ 3
  have a1 := r1 1 (fun _ => k ^ 2 / 5) (fun e => pp (e - k ^ 2 / 5)) (fun _ => pp_nn _) fun _ x => by simpa only [Pi.one_apply, one_mul] using le_pp _
  --> a1 : ∑ a, (1 a * Qf 1 V (f a) - k ^ 2 / 5 * ∫ (x : Space), f a x ^ 2) ≤ ∑ b, pp (e b - k ^ 2 / 5)
  have a2 := r2 t d _ T.G0 ht
  --> a2 : ∑ a, (t a * Qf 1 V (τ a) - d a * ∫ (x : Space), τ a x ^ 2) ≤ ∑ b, GG k (e b)
  have a3 := Finset.sum_le_sum (s := .univ) fun b _ => GG_le k0 (e b)
  --> a3 : ∑ i, (pp (e i - k ^ 2 / 5) + GG k (e i)) ≤ ∑ i, √(e i) ^ 3 / k
  have a4 := r3 0 (by simpa)
  --> a4 : ∑ b, √(e b - 0) ^ 3 ≤ LL * ∫ (x : Space), pp (V x - 0) ^ 3
  simp only [sub_zero] at a4
  --> a4 : ∑ x, √(e x) ^ 3 ≤ LL * ∫ (x : Space), pp (V x) ^ 3
  grw [Finset.sum_add_distrib, ← Finset.sum_div, a4, ← a1, ← a2] at a3
  --> a3 : ∑ a, (1 a * Qf 1 V (f a) - k ^ 2 / 5 * ∫ (x : Space), f a x ^ 2) + ∑ a, (t a * Qf 1 V (τ a) - d a * ∫ (x : Space), τ a x ^ 2) ≤ (LL * ∫ (x : Space), pp (V x) ^ 3) / k
  have e1 : ∀ a, Qf 1 (fun x => V x - k ^ 2 / 5) (f a) = (1 : κ' → ℝ) a * Qf 1 V (f a) - k ^ 2 / 5 * ∫ x, f a x ^ 2 := fun a => by
    --> a : κ'
    --> ⊢ Qf 1 (fun x => V x - k ^ 2 / 5) (f a) = 1 a * Qf 1 V (f a) - k ^ 2 / 5 * ∫ (x : Space), f a x ^ 2
    rw [Qf_shift (hf.1 a) (by fun_prop) hV]; /-> ⊢ Qf 1 V (f a) + ∫ (x : Space), (V x - k ^ 2 / 5 - V x) * f a x ^ 2 = … -/ simp [integral_neg, integral_const_mul, sub_eq_add_neg]
  have e2 : ∫ x, (V x - ((1 + 1 / c) * (W x - (ν + h)) - 1 / c * (U x - ν))) * ∑ a, t a * τ a x ^ 2 =
      ∑ a, (t a * Qf 1 V (τ a) - d a * ∫ x, τ a x ^ 2) -
      (1 + 1 / c) * ∑ a, (t a * Qf 1 (fun x => W x - (ν + h)) (τ a) - d a * ∫ x, τ a x ^ 2) +
      1 / c * ∑ a, (t a * Qf 1 (fun x => U x - ν) (τ a) - d a * ∫ x, τ a x ^ 2) := by
    simp only [Finset.mul_sum, mul_left_comm _ (t _), ← Finset.sum_sub_distrib, ← Finset.sum_add_distrib]
    --> ⊢ ∫ (x : Space), ∑ x_1, t x_1 * (… * τ x_1 x ^ 2) = ∑ x, ((t x * Qf 1 V (τ x) - d x * ∫ (x_1 : Space), τ x x_1 ^ 2) - (1 + 1 / c) * (t x * Qf 1 (fun x => W x - (ν + h)) (τ x) - d x * ∫ (x_1 : Space), τ x x_1 ^ 2) + 1 / c * (t x * Qf 1 (fun x => U x - ν) (τ x) - d x * ∫ (x_1 : Space), τ x x_1 ^ 2))
    rw [integral_finset_sum _ fun a _ => (hτ.1 a).int2.const_mul _]
    --> ⊢ ∑ i, ∫ (a : Space), t i * ((V a - ((1 + 1 / c) * (W a - (ν + h)) - 1 / c * (U a - ν))) * τ i a ^ 2) = …
    congr! 1 with a
    --> a : ι;  a✝ : a ∈ Finset.univ
    --> ⊢ ∫ (a_1 : Space), t a * ((V a_1 - ((1 + 1 / c) * (W a_1 - (ν + h)) - 1 / c * (U a_1 - ν))) * τ a a_1 ^ 2) = (t a * Qf 1 V (τ a) - d a * ∫ (x : Space), τ a x ^ 2) - (1 + 1 / c) * (t a * Qf 1 (fun x => W x - (ν + h)) (τ a) - d a * ∫ (x : Space), τ a x ^ 2) + 1 / c * (t a * Qf 1 (fun x => U x - ν) (τ a) - d a * ∫ (x : Space), τ a x ^ 2)
    have s : ∀ F H : Space → ℝ, Continuous F → Continuous H → ∫ x, (F x - H x) * τ a x ^ 2 =
        (∫ x, F x * τ a x ^ 2) - ∫ x, H x * τ a x ^ 2 := fun F H hF hH => by
      --> F H : Space → ℝ;  hF : Continuous F;  hH : Continuous H
      --> ⊢ ∫ (x : Space), (F x - H x) * τ a x ^ 2 = (∫ (x : Space), F x * τ a x ^ 2) - ∫ (x : Space), H x * τ a x ^ 2
      simp only [sub_mul]; /-> ⊢ ∫ (x : Space), F x * τ a x ^ 2 - H x * τ a x ^ 2 = … -/ exact integral_sub (hτ.1 a).int2 (hτ.1 a).int2
    simp (disch := fun_prop) only [Qf, integral_const_mul, s, mul_assoc]; ring
  simp only [e1]
  --> ⊢ ∑ x, (1 x * Qf 1 V (f x) - k ^ 2 / 5 * ∫ (x_1 : Space), f x x_1 ^ 2) ≤ (… - ∫ (x : Space), … * ∑ a, t a * τ a x ^ 2) + … + ε
  grw [e2, up, ← lt]
  --> ⊢ … ≤ … - (∑ a, (t a * Qf 1 V (τ a) - d a * ∫ (x : Space), τ a x ^ 2) - (1 + 1 / c) * (LL * (A - κ * B) - ε / (1 + 1 / c)) + 1 / c * (LL * ∫ (x : Space), S.sp 3 (U x - ν))) + … + ε
  have : (1 + 1 / c) * (ε / (1 + 1 / c)) = ε := by field_simp
  linear_combination a3 + this

end
end

section
/-! # The exclusion principle: from one-body inequalities to antisymmetric functions -/
open MeasureTheory Set Filter Topology Function
open scoped Real
noncomputable section

abbrev Cf (N : ℕ) := Fin N → Space
variable {N : ℕ}

section prob
variable (μ : Measure Space) [CS μ] [IsProbabilityMeasure μ]

lemma piece_mp (A : Finset (Fin N)) : MeasurePreserving (fun p : Cf N × Cf N => A.piecewise p.2 p.1)
    ((Measure.pi fun _ => μ).prod (.pi fun _ => μ)) (.pi fun _ => μ) := by
  have := (measurePreserving_pi (fun _ : Fin N => μ.prod μ) (fun _ => μ) (f := fun i p => if i ∈ A then p.2 else p.1)
    fun i => by split_ifs; exacts [measurePreserving_snd, measurePreserving_fst]).comp
    (measurePreserving_arrowProdEquivProdArrow Space Space (Fin N) (fun _ => μ) fun _ => μ).symm
  --> this : MeasurePreserving ((fun a i => if i ∈ A then (a i).2 else (a i).1) ∘ ⇑(MeasurableEquiv.arrowProdEquivProdArrow Space Space (Fin N)).symm) ((Measure.pi fun i => μ).prod (Measure.pi fun i => μ)) (Measure.pi fun x => μ)
  exact this

@[fun_prop] lemma piece_cont {Z : Type*} [TopologicalSpace Z] (A : Finset (Fin N)) {f g : Z → Cf N}
    (hf : Continuous f) (hg : Continuous g) : Continuous fun z => A.piecewise (f z) (g z) :=
  continuous_pi fun i => by unfold Finset.piecewise; /-> ⊢ Continuous[inst✝, _] fun a => if i ∈ A then f a i else g a i -/ split_ifs <;> fun_prop

lemma int_piece (A : Finset (Fin N)) (F : Cf N → ℝ) (hF : Continuous F) :
    ∫ Y, ∫ X, F (A.piecewise X Y) ∂.pi (fun _ => μ) ∂.pi (fun _ => μ) = ∫ X, F X ∂.pi fun _ => μ := by
  rw [← int_mp (piece_mp μ A) F, integral_prod _ cint]

lemma int_update (i : Fin N) (F : Cf N → ℝ) (hF : Continuous F) :
    ∫ X, F X ∂.pi (fun _ => μ) = ∫ X, ∫ y, F (update X i y) ∂μ ∂.pi fun _ => μ := by
  rw [← int_piece μ {i} F hF]; congr! 2 with X
  --> X : Fin N → Space
  --> ⊢ (∫ (X_1 : Fin N → Space), F ({i}.piecewise X_1 X) ∂Measure.pi fun x => μ) = ∫ (y : Space), F (update X i y) ∂μ
  simp only [Finset.piecewise_singleton]
  --> ⊢ (∫ (X_1 : Fin N → Space), F (update X i (X_1 i)) ∂Measure.pi fun x => μ) = ∫ (y : Space), F (update X i y) ∂μ
  exact int_mp (measurePreserving_eval (fun _ => μ) i) fun y => F (update X i y)

/-- No orbital is occupied more than once. -/
lemma pauli (A : Finset (Fin N)) {φ : Cf N → ℝ} (hφ : Continuous φ)
    (anti : ∀ i ∈ A, ∀ j ∈ A, i ≠ j → ∀ X, φ (X ∘ Equiv.swap i j) = -φ X) {g : Space → ℝ} (hg : Continuous g) :
    ∑ i ∈ A, ∫ X, (∫ y, g y * φ (update X i y) ∂μ) ^ 2 ∂.pi (fun _ => μ) ≤
      (∫ y, g y ^ 2 ∂μ) * ∫ X, φ X ^ 2 ∂.pi fun _ => μ := by
  obtain ⟨c, hc⟩ : ∃ c : Fin N → Cf N → ℝ, ∀ i X, ∫ y, g y * φ (update X i y) ∂μ = c i X := ⟨_, fun _ _ => rfl⟩
  have cc : ∀ i, Continuous (c i) := fun i => by rw [← funext (hc i)]; /-> i : Fin N  ⊢ Continuous fun x => ∫ (y : Space), g y * φ (update x i y) ∂μ -/ fun_prop
  have cu : ∀ i X y, c i (update X i y) = c i X := by simp [← hc]
  have h1 : ∀ i, ∫ X, g (X i) * φ X * c i X ∂.pi (fun _ => μ) = ∫ X, c i X ^ 2 ∂.pi fun _ => μ := fun i => by
    --> i : Fin N
    --> ⊢ (∫ (X : Fin N → Space), g (X i) * φ X * c i X ∂Measure.pi fun x => μ) = ∫ (X : Fin N → Space), c i X ^ 2 ∂Measure.pi fun x => μ
    rw [int_update μ i _ (by fun_prop)]; /-> ⊢ (∫ (X : Fin N → Space), ∫ (y : Space), g (update X i y i) * φ (update X i y) * c i (update X i y) ∂μ ∂Measure.pi fun x => μ) = … -/ simp only [update_self, cu, integral_mul_const, hc, sq]
  --> h1 : ∀ (i : Fin N), (∫ (X : Fin N → Space), g (X i) * φ X * c i X ∂Measure.pi fun x => μ) = ∫ (X : Fin N → Space), c i X ^ 2 ∂Measure.pi fun x => μ
  have h2 : ∀ i ∈ A, ∀ j ∈ A, ∫ X, g (X i) * c i X * (g (X j) * c j X) ∂.pi (fun _ => μ) =
      if i = j then (∫ y, g y ^ 2 ∂μ) * ∫ X, c i X ^ 2 ∂.pi (fun _ => μ) else 0 := fun i hi j hj => by
    --> i : Fin N;  hi : i ∈ A;  j : Fin N;  hj : j ∈ A
    --> ⊢ (∫ (X : Fin N → Space), g (X i) * c i X * (g (X j) * c j X) ∂Measure.pi fun x => μ) = if i = j then (∫ (y : Space), g y ^ 2 ∂μ) * ∫ (X : Fin N → Space), c i X ^ 2 ∂Measure.pi fun x => μ else 0
    rw [int_update μ i _ (by fun_prop)]
    --> ⊢ (∫ (X : Fin N → Space), ∫ (y : Space), g (update X i y i) * c i (update X i y) * (g (update X i y j) * c j (update X i y)) ∂μ ∂Measure.pi fun x => μ) = …
    split_ifs with e
    --> e : i = j
    --> ⊢ (∫ (X : Fin N → Space), ∫ (y : Space), g (update X i y i) * c i (update X i y) * (g (update X i y j) * c j (update X i y)) ∂μ ∂Measure.pi fun x => μ) = (∫ (y : Space), g y ^ 2 ∂μ) * ∫ (X : Fin N → Space), c i X ^ 2 ∂Measure.pi fun x => μ
    · simp only [← e, update_self, cu, ← sq, mul_pow, integral_mul_const, integral_const_mul]
    --> e : ¬i = j
    --> ⊢ (∫ (X : Fin N → Space), ∫ (y : Space), g (update X i y i) * c i (update X i y) * (g (update X i y j) * c j (update X i y)) ∂μ ∂Measure.pi fun x => μ) = 0
    have z : ∀ X, ∫ y, g y * c j (update X i y) ∂μ = 0 := fun X => by
      --> X : Fin N → Space  ⊢ ∫ (y : Space), g y * c j (update X i y) ∂μ = 0
      refine self_eq_neg.1 ?_
      --> ⊢ ∫ (y : Space), g y * c j (update X i y) ∂μ = -∫ (y : Space), g y * c j (update X i y) ∂μ
      simp only [← hc, ← integral_const_mul, ← integral_neg]
      --> ⊢ ∫ (y : Space), ∫ (a : Space), g y * (g a * φ (update (update X i y) j a)) ∂μ ∂μ = ∫ (a : Space), ∫ (a_1 : Space), -(g a * (g a_1 * φ (update (update X i a) j a_1))) ∂μ ∂μ
      rw [cswap (by fun_prop)]; congr 1; ext1 y; congr 1; ext1 z
      --> y z : Space
      --> ⊢ g z * (g y * φ (update (update X i z) j y)) = -(g y * (g z * φ (update (update X i y) j z)))
      have : update (update X i z) j y = update (update X i y) j z ∘ Equiv.swap i j := by
        ext1 k; simp only [comp, update_apply, Equiv.swap_apply_def]; /-> k : Fin N  ⊢ (if k = j then y else if k = i then z else X k) = if (if k = i then j else if k = j then i else k) = j then z else if (if k = i then j else if k = j then i else k) = i then y else X (if k = i then j else if k = j then i else k) -/ grind
      rw [this, anti i hi j hj e]; /-> ⊢ g z * (g y * -φ (update (update X i y) j z)) = -(g y * (g z * φ (update (update X i y) j z))) -/ ring
    have : ∀ a b c d : ℝ, a * b * (c * d) = b * c * (a * d) := by intros; /-> a✝ b✝ c✝ d✝ : ℝ  ⊢ a✝ * b✝ * (c✝ * d✝) = b✝ * c✝ * (a✝ * d✝) -/ ring
    simp only [update_self, cu, update_of_ne (Ne.symm e), this (g _), integral_const_mul, z, mul_zero, integral_zero]
  --> h2 : ∀ i ∈ A, ∀ j ∈ A, (∫ (X : Fin N → Space), g (X i) * c i X * (g (X j) * c j X) ∂Measure.pi fun x => μ) = if i = j then (∫ (y : Space), g y ^ 2 ∂μ) * ∫ (X : Fin N → Space), c i X ^ 2 ∂Measure.pi fun x => μ else 0
  simp only [hc]
  --> ⊢ (∑ x ∈ A, ∫ (X : Fin N → Space), c x X ^ 2 ∂Measure.pi fun x => μ) ≤ …
  have := discrim_le_zero (a := (∫ y, g y ^ 2 ∂μ) * ∑ i ∈ A, ∫ X, c i X ^ 2 ∂.pi fun _ => μ)
    (b := 2 * ∑ i ∈ A, ∫ X, c i X ^ 2 ∂.pi fun _ => μ) (c := ∫ X, φ X ^ 2 ∂.pi fun _ => μ) fun t => by
      --> t : ℝ
      --> ⊢ 0 ≤ ((∫ (y : Space), g y ^ 2 ∂μ) * ∑ i ∈ A, ∫ (X : Fin N → Space), c i X ^ 2 ∂Measure.pi fun x => μ) * (t * t) + (2 * ∑ i ∈ A, ∫ (X : Fin N → Space), c i X ^ 2 ∂Measure.pi fun x => μ) * t + …
      have : 0 ≤ ∫ X, t ^ 2 * ((∑ i ∈ A, g (X i) * c i X) * ∑ i ∈ A, g (X i) * c i X) +
          2 * t * ∑ i ∈ A, g (X i) * φ X * c i X + φ X ^ 2 ∂.pi fun _ => μ := integral_nonneg fun X => by
        --> X : Fin N → Space
        --> ⊢ 0 X ≤ t ^ 2 * ((∑ i ∈ A, g (X i) * c i X) * ∑ i ∈ A, g (X i) * c i X) + 2 * t * ∑ i ∈ A, g (X i) * φ X * c i X + φ X ^ 2
        simp only [mul_right_comm _ (φ X), ← Finset.sum_mul, Pi.zero_apply]
        --> ⊢ 0 ≤ … + 2 * t * ((∑ i ∈ A, g (X i) * c i X) * φ X) + φ X ^ 2
        linarith [sq_nonneg (t * ∑ i ∈ A, g (X i) * c i X + φ X)]
      --> this : 0 ≤ ∫ (X : Fin N → Space), t ^ 2 * ((∑ i ∈ A, g (X i) * c i X) * ∑ i ∈ A, g (X i) * c i X) + 2 * t * ∑ i ∈ A, g (X i) * φ X * c i X + φ X ^ 2 ∂Measure.pi fun x => μ
      simp only [Finset.sum_mul_sum] at this; lin at this
      --> this : 0 ≤ ((t ^ 2 * ∑ x ∈ A, ∑ i ∈ A, ∫ (y : Fin N → Space), g (y x) * c x y * (g (y i) * c i y) ∂Measure.pi fun x => μ) + 2 * t * ∑ i ∈ A, ∫ (y : Fin N → Space), g (y i) * φ y * c i y ∂Measure.pi fun x => μ) + ∫ (y : Fin N → Space), φ y ^ 2 ∂Measure.pi fun x => μ
      rw [Finset.sum_congr rfl fun i hi => (Finset.sum_congr rfl (h2 i hi)).trans (Finset.sum_ite_eq_of_mem A i _ hi)] at this
      --> this : 0 ≤ ((t ^ 2 * ∑ i ∈ A, (∫ (y : Space), g y ^ 2 ∂μ) * ∫ (X : Fin N → Space), c i X ^ 2 ∂Measure.pi fun x => μ) + …) + …
      simp only [h1, ← Finset.mul_sum] at this; /-> this : 0 ≤ (t ^ 2 * ((∫ (y : Space), g y ^ 2 ∂μ) * ∑ i ∈ A, …) + 2 * t * ∑ i ∈ A, ∫ (X : Fin N → Space), c i X ^ 2 ∂Measure.pi fun x => μ) + … -/ linarith
  --> this : discrim ((∫ (y : Space), g y ^ 2 ∂μ) * ∑ i ∈ A, ∫ (X : Fin N → Space), c i X ^ 2 ∂Measure.pi fun x => μ) (2 * ∑ i ∈ A, ∫ (X : Fin N → Space), c i X ^ 2 ∂Measure.pi fun x => μ) (∫ (X : Fin N → Space), φ X ^ 2 ∂Measure.pi fun x => μ) ≤ 0
  by_contra! h
  --> h : ((∫ (y : Space), g y ^ 2 ∂μ) * ∫ (X : Fin N → Space), φ X ^ 2 ∂Measure.pi fun x => μ) < ∑ x ∈ A, ∫ (X : Fin N → Space), c x X ^ 2 ∂Measure.pi fun x => μ
  --> ⊢ False
  have p := lt_of_le_of_lt (by positivity : (0 : ℝ) ≤ _) h
  --> p : 0 < ∑ x ∈ A, ∫ (X : Fin N → Space), c x X ^ 2 ∂Measure.pi fun x => μ
  unfold discrim at this; /-> this : (… ^ 2 - 4 * ((∫ (y : Space), g y ^ 2 ∂μ) * ∑ i ∈ A, ∫ (X : Fin N → Space), c i X ^ 2 ∂Measure.pi fun x => μ) * ∫ (X : Fin N → Space), φ X ^ 2 ∂Measure.pi fun x => μ) ≤ 0 -/ nlinarith

end prob

lemma Sea.nn {V : Space → ℝ} {b : ℝ} (h : Sea V b) : 0 ≤ b := by
  simpa using h (Fin 0) 0 ⟨by simp, fun g _ => by simp; /-> g : Space → ℝ;  x✝ : Test g  ⊢ 0 ≤ ∫ (x : Space), g x ^ 2 -/ positivity⟩

variable {R : ℝ}
lemma box_int {f : Space → ℝ} (h : ∀ x ∉ box R, f x = 0) : ∫ x, f x = ∫ x in box R, f x :=
  (setIntegral_eq_integral_of_forall_compl_eq_zero h).symm

lemma Sea.family {Ω : Type} [MetricSpace Ω] [MeasurableSpace Ω] [BorelSpace Ω] [SecondCountableTopology Ω] [LocallyCompactSpace Ω]
    (P : Measure Ω) [CS P] {V : Space → ℝ} {b m : ℝ} (h : Sea V b) (hR : 0 ≤ R) (hV : Continuous V) (m0 : 0 ≤ m) (A : Finset (Fin N))
    (f : Fin N → Ω → Space → ℝ) (fc : ∀ i, Continuous fun p : Ω × Space => f i p.1 p.2)
    (gc : ∀ i, Continuous fun p : Ω × Space => gr (f i p.1) p.2) (fd : ∀ i X, ContDiff ℝ 1 (f i X))
    (f0 : ∀ i ∈ A, ∀ X, ∀ y ∉ box R, f i X y = 0)
    (hb : ∀ g, Continuous g → ∑ i ∈ A, ∫ X, (∫ y in box R, g y * f i X y) ^ 2 ∂P ≤ m * ∫ y in box R, g y ^ 2) :
    ∫ X, ∑ i ∈ A, (∫ y in box R, V y * f i X y ^ 2 - 1 / 2 * gr (f i X) y) ∂P ≤ m * b := by
  let q X := ∑ i ∈ A, ∫ y in box R, V y * f i X y ^ 2 - 1 / 2 * gr (f i X) y
  have qc : Continuous q := continuous_finset_sum _ fun i _ => cont_int (.sub (by fun_prop) ((gc i).const_mul _))
  let v := volume.real (box R)
  have v0 : 0 ≤ v := measureReal_nonneg
  suffices ∀ ε > 0, ∫ X, q X ∂P ≤ (m + ε * (v + 1)) * b + ε by simpa only [zero_mul, add_zero] using le_at_zero this
  intro ε hε
  --> ε : ℝ;  hε : ε > 0
  let F (t : Bool) X (z : Space × Space) := bif t then q X else ∑ i ∈ A, f i X z.1 * f i X z.2
  have Fc : ∀ t, Continuous fun p : Ω × Space × Space => F t p.1 p.2 := by
    rintro (_ | _) <;> simp only [F, cond_true, cond_false] <;> fun_prop
  have hK := (box_compact R).prod (box_compact R)
  --> hK : IsCompact (box R ×ˢ box R)
  obtain ⟨n, w, o, ap⟩ := approx_unif (μ := P) hK F Fc (fun t => ⟨_, cint (hK.continuous_sSup (f := fun X z => |F t X z|) (Fc t).abs),
    fun X z hz => le_csSup (hK.bddAbove_image ((Fc t).abs.comp (Continuous.prodMk_right X)).continuousOn) ⟨z, hz, rfl⟩⟩) hε
  --> n : ℕ;  w : Fin n → ℝ;  o : Fin n → Ω
  --> ap : ∀ (i : Bool), ∀ z ∈ box R ×ˢ box R, |∫ (x : Ω), F i x z ∂P - ∑ a, w a ^ 2 * F i (o a) z| ≤ ε
  have M0 : 0 < m + ε * (v + 1) := by positivity
  set M := m + ε * (v + 1) with hM
  --> ⊢ ∫ (X : Ω), q X ∂P ≤ M * b + ε
  have k2 : √M⁻¹ ^ 2 = M⁻¹ := Real.sq_sqrt (by positivity)
  have f1 := fun i X => (fd i X).continuous
  --> f1 : ∀ (i : Fin N) (X : Ω), Continuous (f i X)
  have key := h (Fin n × A) (fun a y => √M⁻¹ * w a.1 * f a.2 (o a.1) y) ⟨fun a => ⟨by fun_prop,
    .intro (box_compact R) fun y hy => by simp [f0 _ a.2.2 _ y hy]⟩, fun g hg => by
      --> g : Space → ℝ;  hg : Test g
      --> ⊢ ∑ a, (∫ (x : Space), g x * (fun a y => √M⁻¹ * w a.1 * f (↑a.2) (o a.1) y) a x) ^ 2 ≤ ∫ (x : Space), g x ^ 2
      have gc := hg.1.continuous
      --> gc : Continuous g
      have e : ∀ X, ∑ i ∈ A, (∫ y in box R, g y * f i X y) ^ 2 = ∫ y in box R, ∫ z in box R, g y * g z * F false X (y, z) := fun X => by
        --> X : Ω
        --> ⊢ ∑ i ∈ A, (∫ (y : Space) in box R, g y * f i X y) ^ 2 = ∫ (y : Space) (z : Space) in box R, g y * g z * F false X (y, z)
        simp only [F, cond_false, Finset.mul_sum, mul_mul_mul_comm (g _) (g _)]; lin; /-> ⊢ … = ∑ x ∈ A, (∫ (a : Space) in box R, g a * f x X a) * ∫ (a : Space) in box R, g a * f x X a -/ simp only [sq]
      have Ff := Fc false
      --> Ff : Continuous[instTopologicalSpaceProd, _] fun p => F false p.1 p.2
      have a1 := hb g gc
      --> a1 : ∑ i ∈ A, ∫ (X : Ω), (∫ (y : Space) in box R, g y * f i X y) ^ 2 ∂P ≤ m * ∫ (y : Space) in box R, g y ^ 2
      rw [← csum _ (by fun_prop)] at a1
      --> a1 : ∫ (y : Ω), ∑ i ∈ A, (∫ (y_1 : Space) in box R, g y_1 * f i y y_1) ^ 2 ∂P ≤ m * ∫ (y : Space) in box R, g y ^ 2
      simp only [e] at a1
      --> a1 : ∫ (y : Ω), ∫ (y_1 : Space) (z : Space) in box R, g y_1 * g z * F false y (y_1, z) ∂P ≤ m * ∫ (y : Space) in box R, g y ^ 2
      rw [cswap (by fun_prop)] at a1
      --> a1 : ∫ (z : Space) in box R, ∫ (y : Ω), ∫ (z_1 : Space) in box R, g z * g z_1 * F false y (z, z_1) ∂P ≤ m * ∫ (y : Space) in box R, g y ^ 2
      have a2 : ∫ y in box R, ∫ z in box R, ∑ a, w a ^ 2 * (g y * g z * F false (o a) (y, z)) ≤
          ∫ y in box R, ∫ z in box R, ((∫ X, g y * g z * F false X (y, z) ∂P) + ε / 2 * (g y ^ 2 + g z ^ 2)) :=
        setIntegral_mono_on cint cint (box_compact R).measurableSet fun y hy =>
        setIntegral_mono_on cint cint (box_compact R).measurableSet fun z hz => by
          --> y : Space;  hy : y ∈ box R;  z : Space;  hz : z ∈ box R
          --> ⊢ ∑ a, w a ^ 2 * (g y * g z * F false (o a) (y, z)) ≤ ∫ (X : Ω), g y * g z * F false X (y, z) ∂P + ε / 2 * (g y ^ 2 + g z ^ 2)
          obtain ⟨l, u⟩ := abs_le.1 (ap false (y, z) ⟨hy, hz⟩)
          --> l : -ε ≤ ∫ (x : Ω), F false x (y, z) ∂P - ∑ a, w a ^ 2 * F false (o a) (y, z)
          --> u : ∫ (x : Ω), F false x (y, z) ∂P - ∑ a, w a ^ 2 * F false (o a) (y, z) ≤ ε
          simp only [integral_const_mul, mul_left_comm (w _ ^ 2), ← Finset.mul_sum]
          --> ⊢ g y * g z * ∑ i, w i ^ 2 * F false (o i) (y, z) ≤ g y * g z * ∫ (a : Ω), F false a (y, z) ∂P + ε / 2 * (g y ^ 2 + g z ^ 2)
          linarith [mul_le_mul_of_nonneg_left l (sq_nonneg (g y + g z)), mul_le_mul_of_nonneg_left u (sq_nonneg (g y - g z))]
      have sw : ∀ y, ∫ z in box R, ∫ X, g y * g z * F false X (y, z) ∂P = ∫ X, (∫ z in box R, g y * g z * F false X (y, z)) ∂P :=
        fun y => cswap (by fun_prop)
      simp (disch := fun_prop) only [cadd, csum, sw, integral_const_mul (w _ ^ 2), integral_const_mul (ε / 2), integral_const,
        smul_eq_mul, measureReal_restrict_apply_univ, integral_const_mul (volume.real _)] at a2
      --> a2 : ∑ x, w x ^ 2 * ∫ (a : Space) (a_1 : Space) in box R, g a * g a_1 * F false (o x) (a, a_1) ≤ (∫ (y : Space) in box R, ∫ (X : Ω), ∫ (z : Space) in box R, g y * g z * F false X (y, z) ∂P) + ε / 2 * ((volume.real (box R) * ∫ (a : Space) in box R, g a ^ 2) + volume.real (box R) * ∫ (a : Space) in box R, g a ^ 2)
      grw [a1] at a2
      --> a2 : … ≤ (m * ∫ (y : Space) in box R, g y ^ 2) + …
      have a3 : ∫ y in box R, g y ^ 2 ≤ ∫ y, g y ^ 2 :=
        setIntegral_le_integral (by simpa using hg.int2 (g := fun _ => 1)) (.of_forall fun _ => sq_nonneg _)
      calc _ = M⁻¹ * ∑ a, w a ^ 2 * ∑ i ∈ A, (∫ y in box R, g y * f i (o a) y) ^ 2 := by
            simp only [Fintype.sum_prod_type, ← Finset.sum_coe_sort A, Finset.mul_sum]; congr! 2 with a _ i
            --> a : Fin n;  a✝¹ : a ∈ Finset.univ;  i : ↥A;  a✝ : i ∈ Finset.univ
            --> ⊢ (∫ (x : Space), g x * (√M⁻¹ * w a * f (↑i) (o a) x)) ^ 2 = M⁻¹ * (w a ^ 2 * (∫ (y : Space) in box R, g y * f (↑i) (o a) y) ^ 2)
            simp only [mul_left_comm (g _), integral_const_mul, mul_pow, k2]
            --> ⊢ M⁻¹ * w a ^ 2 * (∫ (a_1 : Space), g a_1 * f (↑i) (o a) a_1) ^ 2 = …
            rw [box_int (R := R) fun y hy => by simp [f0 _ i.2 _ y hy]]; /-> ⊢ M⁻¹ * w a ^ 2 * (∫ (x : Space) in box R, g x * f (↑i) (o a) x) ^ 2 = … -/ ring
        _ ≤ _ := by grw [← a3, inv_mul_le_iff₀ M0]; simp only [e, hM, v]; /-> ⊢ ∑ x, w x ^ 2 * ∫ (y : Space) (z : Space) in box R, g y * g z * F false (o x) (y, z) ≤ (m + ε * (volume.real (box R) + 1)) * ∫ (y : Space) in box R, g y ^ 2 -/ linarith [(by positivity : 0 ≤ ε * ∫ y in box R, g y ^ 2)]⟩
  --> key : (∑ a, Qf 1 V fun y => √M⁻¹ * w a.1 * f (↑a.2) (o a.1) y) ≤ b
  have : ∑ a, w a ^ 2 * q (o a) ≤ M * b := by
    grw [← key, ← inv_mul_le_iff₀ M0]; apply le_of_eq
    --> ⊢ M⁻¹ * ∑ a, w a ^ 2 * q (o a) = ∑ a, Qf 1 V fun y => √M⁻¹ * w a.1 * f (↑a.2) (o a.1) y
    simp only [q, Fintype.sum_prod_type, ← Finset.sum_coe_sort A, Finset.mul_sum]; congr! 2 with a _ i
    --> a : Fin n;  a✝¹ : a ∈ Finset.univ;  i : ↥A;  a✝ : i ∈ Finset.univ
    --> ⊢ M⁻¹ * (w a ^ 2 * ∫ (y : Space) in box R, V y * f (↑i) (o a) y ^ 2 - 1 / 2 * gr (f (↑i) (o a)) y) = Qf 1 V fun y => √M⁻¹ * w a * f (↑i) (o a) y
    simp only [Qf, gr_smul (fd _ _), mul_pow, k2, mul_left_comm (V _), integral_const_mul]
    --> ⊢ … = (M⁻¹ * w a ^ 2 * ∫ (a_1 : Space), V a_1 * f (↑i) (o a) a_1 ^ 2) - 1 / 2 * (M⁻¹ * w a ^ 2 * ∫ (a_1 : Space), gr (f (↑i) (o a)) a_1)
    rw [box_int (R := R) fun y hy => by simp [f0 _ i.2 _ y hy], box_int (R := R) fun y hy => gr_out fun h' =>
      hy (closure_minimal (support_subset_iff'.2 (f0 _ i.2 _)) (box_compact R).isClosed h')]
    --> ⊢ … = (M⁻¹ * w a ^ 2 * ∫ (x : Space) in box R, V x * f (↑i) (o a) x ^ 2) - 1 / 2 * (M⁻¹ * w a ^ 2 * ∫ (x : Space) in box R, gr (f (↑i) (o a)) x)
    lin; /-> ⊢ M⁻¹ * (w a ^ 2 * ((∫ (y : Space) in box R, V y * f (↑i) (o a) y ^ 2) - 1 / 2 * ∫ (a_1 : Space) in box R, gr (f (↑i) (o a)) a_1)) = … - 1 / 2 * (M⁻¹ * w a ^ 2 * ∫ (a_1 : Space) in box R, gr (f (↑i) (o a)) a_1) -/ ring
  exact (sub_le_iff_le_add'.1 (abs_le.1 (ap true (0, 0) ⟨mem_box (by simpa), mem_box (by simpa)⟩)).2).trans (by grw [← this]; /-> ⊢ ∑ a, w a ^ 2 * F true (o a) (0, 0) + ε ≤ ∑ a, w a ^ 2 * q (o a) + ε -/ rfl)

/-- The best bound that one-body inequalities give for `n` fermions in the potential `-V`. -/
def Lam (R : ℝ) (n : ℕ) (V : Space → ℝ) : ℝ :=
  sInf {r | ∃ V' ν b, Continuous V' ∧ 0 ≤ ν ∧ (∀ y ∈ box R, V y ≤ V' y + ν) ∧ Sea V' b ∧ r = n * ν + b}

lemma sea_zero : Sea (fun _ => 0) 0 := fun ι _ f _ => Finset.sum_nonpos fun a _ => by
  --> ⊢ Qf 1 (fun x => 0) (f a) ≤ 0
  simpa [Qf] using integral_nonneg (gr_nn (f a))

variable {n : ℕ} {V V' : Space → ℝ}
lemma Lam_le {ν b : ℝ} (h1 : Continuous V') (h2 : 0 ≤ ν) (h3 : ∀ y ∈ box R, V y ≤ V' y + ν) (h4 : Sea V' b) :
    Lam R n V ≤ n * ν + b :=
  csInf_le ⟨0, by rintro _ ⟨_, _, _, _, _, _, h, rfl⟩; have := h.nn; positivity⟩ ⟨V', ν, b, h1, h2, h3, h4, rfl⟩

lemma le_Lam {x : ℝ} (hV : Continuous V)
    (h : ∀ V' ν b, Continuous V' → 0 ≤ ν → (∀ y ∈ box R, V y ≤ V' y + ν) → Sea V' b → x ≤ n * ν + b) : x ≤ Lam R n V := by
  obtain ⟨M, hM⟩ := (box_compact R).bddAbove_image hV.continuousOn
  --> M : ℝ;  hM : M ∈ upperBounds (V '' box R)
  refine le_csInf ⟨_, _, |M|, 0, continuous_const, abs_nonneg _, fun y hy => by
    --> y : Space;  hy : y ∈ box R  ⊢ V y ≤ 0 + |M|
    simpa using (hM ⟨y, hy, rfl⟩).trans (le_abs_self _), sea_zero, rfl⟩ ?_
  --> ⊢ ∀ b ∈ {r | ∃ V' ν b, Continuous V' ∧ 0 ≤ ν ∧ (∀ y ∈ box R, V y ≤ V' y + ν) ∧ Sea V' b ∧ r = ↑n * ν + b}, x ≤ b
  rintro _ ⟨V', ν, b, h1, h2, h3, h4, rfl⟩; /-> V' : Space → ℝ;  ν b : ℝ;  h1 : Continuous V';  h2 : 0 ≤ ν;  h3 : ∀ y ∈ box R, V y ≤ V' y + ν;  h4 : Sea V' b  ⊢ x ≤ ↑n * ν + b -/ exact h V' ν b h1 h2 h3 h4

lemma Lam_abs {M : ℝ} (hV : Continuous V) (M0 : 0 ≤ M) (h : ∀ y ∈ box R, V y ≤ M) : |Lam R n V| ≤ n * M := by
  rw [abs_of_nonneg (le_Lam hV fun _ _ _ _ _ _ h => by have := h.nn; /-> x✝² : Continuous x✝⁵;  x✝¹ : 0 ≤ x✝⁴;  x✝ : ∀ y ∈ box R, V y ≤ x✝⁵ y + x✝⁴;  h : Sea x✝⁵ x✝³;  this : 0 ≤ x✝³  ⊢ 0 ≤ ↑n * x✝⁴ + x✝³ -/ positivity)]
  --> ⊢ Lam R n V ≤ ↑n * M
  simpa using Lam_le (R := R) (V := V) (n := n) continuous_const M0 (by simpa) sea_zero

@[fun_prop] lemma Lam_cont {Z : Type*} [TopologicalSpace Z] {V : Z → Space → ℝ}
    (hV : Continuous fun p : Z × Space => V p.1 p.2) : Continuous fun z => Lam R n (V z) := by
  have lip : ∀ z z' ε, 0 ≤ ε → (∀ y ∈ box R, V z y ≤ V z' y + ε) → Lam R n (V z) - n * ε ≤ Lam R n (V z') := fun z z' ε ε0 h =>
    le_Lam (hV.comp (Continuous.prodMk_right z')) fun V' ν b h1 h2 h3 h4 => by
      --> z z' : Z;  ε : ℝ;  ε0 : 0 ≤ ε;  h : ∀ y ∈ box R, V z y ≤ V z' y + ε;  V' : Space → ℝ;  ν b : ℝ
      --> h1 : Continuous V';  h2 : 0 ≤ ν;  h3 : ∀ y ∈ box R, V z' y ≤ V' y + ν;  h4 : Sea V' b
      --> ⊢ Lam R n (V z) - ↑n * ε ≤ ↑n * ν + b
      linarith [Lam_le (R := R) (n := n) (V := V z) h1 (add_nonneg h2 ε0) (fun y hy => by linarith [h y hy, h3 y hy]) h4]
  refine Metric.continuous_iff'.2 fun z ε hε => ?_
  --> z : Z;  ε : ℝ;  hε : ε > 0  ⊢ ∀ᶠ (x : Z) in 𝓝 z, dist (Lam R n (V x)) (Lam R n (V z)) < ε
  obtain ⟨d, d0, hd⟩ := exists_pos_mul_lt hε n
  --> d : ℝ;  d0 : 0 < d;  hd : ↑n * d < ε
  filter_upwards [(box_compact R).eventually_forall_of_forall_eventually (x₀ := z) (P := fun z' y => |V z' y - V z y| < d)
    fun y _ => (isOpen_lt (by fun_prop) continuous_const).mem_nhds (by simpa)] with z' h
  --> z' : Z;  h : ∀ y ∈ box R, |V z' y - V z y| < d  ⊢ dist (Lam R n (V z')) (Lam R n (V z)) < ε
  refine abs_lt.2 ⟨?_, ?_⟩
  --> ⊢ -ε < Lam R n (V z') - Lam R n (V z)
  · linarith [lip z z' d d0.le fun y hy => by linarith [(abs_lt.1 (h y hy)).1]]
  --> ⊢ Lam R n (V z') - Lam R n (V z) < ε
  · linarith [lip z' z d d0.le fun y hy => by linarith [(abs_lt.1 (h y hy)).2]]

/-- The square of the gradient with respect to particle `i`. -/
def gri (i : Fin N) (φ : Cf N → ℝ) (X : Cf N) : ℝ := ∑ k, dd (Pi.single i (ee k)) φ X ^ 2

@[fun_prop] lemma gri_cont (i : Fin N) {φ : Cf N → ℝ} (h : ContDiff ℝ 1 φ) : Continuous fun X => gri i φ X := by
  unfold gri; /-> ⊢ Continuous fun X => ∑ k, dd (Pi.single i (ee k)) φ X ^ 2 -/ fun_prop

/-- The one-body inequality for the particles in `A`, with all the others held fixed. -/
theorem conditional (hR : 0 < R) (A : Finset (Fin N)) {φ : Cf N → ℝ} (hφ : ContDiff ℝ 1 φ)
    (anti : ∀ i ∈ A, ∀ j ∈ A, i ≠ j → ∀ X, φ (X ∘ Equiv.swap i j) = -φ X) (sup : ∀ X ∈ tsupport φ, ∀ i, X i ∈ box R)
    (V : Cf N → Space → ℝ) (hV : Continuous fun p : Cf N × Space => V p.1 p.2) (VA : ∀ X Y, V (A.piecewise X Y) = V Y) :
    ∫ X, (∑ i ∈ A, (V X (X i) * φ X ^ 2 - 1 / 2 * gri i φ X) - Lam R A.card (V X) * φ X ^ 2) ≤ 0 := by
  have v0 : volume (box R) ≠ 0 := ((Metric.measure_closedBall_pos volume (0 : Space) hR).trans_le
    (measure_mono fun x hx => mem_box (by simpa using hx))).ne'
  have v1 : volume (box R) ≠ ⊤ := (box_compact R).measure_ne_top
  let μ : Measure Space := ProbabilityTheory.cond volume (box R)
  have : IsProbabilityMeasure μ := ProbabilityTheory.cond_isProbabilityMeasure_of_finite v0 v1
  have : CS μ := { ex := ⟨_, box_compact R, ProbabilityTheory.ae_cond_mem (box_compact R).measurableSet⟩ }
  have vp := ENNReal.toReal_pos v0 v1
  --> vp : 0 < (volume (box R)).toReal
  have hμ : volume.restrict (box R) = volume (box R) • μ := by
    simp only [μ, ProbabilityTheory.cond, smul_smul, ENNReal.mul_inv_cancel v0 v1, one_smul]
  have iμ : ∀ f : Space → ℝ, ∫ y in box R, f y = (volume (box R)).toReal * ∫ y, f y ∂μ := fun f => by
    --> f : Space → ℝ  ⊢ ∫ (y : Space) in box R, f y = (volume (box R)).toReal * ∫ (y : Space), f y ∂μ
    rw [hμ, integral_smul_measure, smul_eq_mul]
  have one : ∀ (φ : Cf N → ℝ) (V : Space → ℝ), ContDiff ℝ 1 φ → Continuous V →
      (∀ i ∈ A, ∀ j ∈ A, i ≠ j → ∀ X, φ (X ∘ Equiv.swap i j) = -φ X) → (∀ i ∈ A, ∀ X, X i ∉ box R → φ X = 0) →
      ∫ X, (∑ i ∈ A, (V (X i) * φ X ^ 2 - 1 / 2 * gri i φ X) - Lam R A.card V * φ X ^ 2) ∂.pi (fun _ => μ) ≤ 0 := by
    intro φ V hφ hV anti z
    --> hφ✝ : ContDiff ℝ 1 φ✝
    --> anti✝ : ∀ i ∈ A, ∀ j ∈ A, i ≠ j → ∀ (X : Fin N → Space), φ✝ (X ∘ ⇑(Equiv.swap i j)) = -φ✝ X
    --> sup : ∀ X ∈ tsupport φ✝, ∀ (i : Fin N), X i ∈ box R;  hV✝ : Continuous fun p => V✝ p.1 p.2
    --> VA : ∀ (X Y : Fin N → Space), V✝ (A.piecewise X Y) = V✝ Y;  V : Space → ℝ;  hV : Continuous V
    --> z : ∀ i ∈ A, ∀ (X : Cf N), X i ∉ box R → φ X = 0
    have φc := hφ.continuous
    --> φc : Continuous φ
    have m0 : 0 ≤ ∫ X, φ X ^ 2 ∂.pi fun _ => μ := by positivity
    --> m0 : 0 ≤ ∫ (X : Fin N → Space), φ X ^ 2 ∂Measure.pi fun x => μ
    have key : ∀ V' ν b, Continuous V' → (∀ y ∈ box R, V y ≤ V' y + ν) → Sea V' b →
        ∫ X, ∑ i ∈ A, (V (X i) * φ X ^ 2 - 1 / 2 * gri i φ X) ∂.pi (fun _ => μ) ≤ (A.card * ν + b) * ∫ X, φ X ^ 2 ∂.pi fun _ => μ := by
      intro V' ν b h1 h3 h4
      --> V' : Space → ℝ;  ν b : ℝ;  h1 : Continuous V';  h3 : ∀ y ∈ box R, V y ≤ V' y + ν;  h4 : Sea V' b
      have g : ∀ i X y, gr (fun y => φ (update X i y)) y = gri i φ (update X i y) := fun i X y => by
        --> i : Fin N;  X : Fin N → Space;  y : Space
        --> ⊢ gr (fun y => φ (update X i y)) y = gri i φ (update X i y)
        unfold gr gri; congr! 2 with k
        --> k : Fin 3;  a✝ : k ∈ Finset.univ
        --> ⊢ dd (ee k) (fun y => φ (update X i y)) y = dd (Pi.single i (ee k)) φ (update X i y)
        exact dd_aff hφ (contDiff_update _ _ _) fun t => by ext1 j; /-> t : ℝ;  j : Fin N  ⊢ update X i (y + t • ee k) j = (update X i y + t • Pi.single i (ee k)) j -/ by_cases e : j = i <;> simp [e]
      have := h4.family (R := R) (.pi fun _ => μ) hR.le h1 (mul_nonneg vp.le m0) A (fun i X y => φ (update X i y)) (by fun_prop)
        (by simp only [g]; fun_prop) (fun i X => hφ.comp (contDiff_update _ _ _)) (fun i hi X y hy => z i hi _ (by simpa))
        fun g hg => by
          --> g : Space → ℝ;  hg : Continuous g
          --> ⊢ (∑ i ∈ A, ∫ (X : Fin N → Space), (∫ (y : Space) in box R, g y * φ (update X i y)) ^ 2 ∂Measure.pi fun x => μ) ≤ ((volume (box R)).toReal * …) * ∫ (y : Space) in box R, g y ^ 2
          simp only [iμ, mul_pow, integral_const_mul, ← Finset.mul_sum]
          --> ⊢ ((volume (box R)).toReal ^ 2 * ∑ i ∈ A, ∫ (a : Fin N → Space), (∫ (y : Space), g y * φ (update a i y) ∂μ) ^ 2 ∂Measure.pi fun x => μ) ≤ … * ((volume (box R)).toReal * ∫ (y : Space), g y ^ 2 ∂μ)
          grw [pauli μ A φc anti hg]; /-> ⊢ (volume (box R)).toReal ^ 2 * ((∫ (y : Space), g y ^ 2 ∂μ) * …) ≤ ((volume (box R)).toReal * ∫ (X : Fin N → Space), φ X ^ 2 ∂Measure.pi fun x => μ) * … -/ linarith
      --> this : (∫ (X : Fin N → Space), ∑ i ∈ A, ∫ (y : Space) in box R, V' y * φ (update X i y) ^ 2 - 1 / 2 * gr (fun y => φ (update X i y)) y ∂Measure.pi fun x => μ) ≤ ((volume (box R)).toReal * ∫ (X : Fin N → Space), φ X ^ 2 ∂Measure.pi fun x => μ) * b
      simp only [g, iμ, ← Finset.mul_sum, integral_const_mul, mul_assoc] at this
      --> this : ((volume (box R)).toReal * ∫ (a : Fin N → Space), ∑ i ∈ A, ∫ (y : Space), V' y * φ (update a i y) ^ 2 - 1 / 2 * gri i φ (update a i y) ∂μ ∂Measure.pi fun x => μ) ≤ (volume (box R)).toReal * ((∫ (X : Fin N → Space), φ X ^ 2 ∂Measure.pi fun x => μ) * b)
      have := le_of_mul_le_mul_left this vp
      --> this : (∫ (a : Fin N → Space), … ∂Measure.pi fun x => μ) ≤ … * b
      calc _ ≤ ∫ X, ∑ i ∈ A, (V' (X i) * φ X ^ 2 - 1 / 2 * gri i φ X + ν * φ X ^ 2) ∂.pi (fun _ => μ) :=
            cmono fun X => Finset.sum_le_sum fun i hi => by
              --> X : Fin N → Space;  i : Fin N;  hi : i ∈ A
              --> ⊢ V (X i) * φ X ^ 2 - 1 / 2 * gri i φ X ≤ V' (X i) * φ X ^ 2 - 1 / 2 * gri i φ X + ν * φ X ^ 2
              by_cases e : X i ∈ box R
              --> e : X i ∈ box R
              · grw [h3 _ e]; /-> ⊢ (V' (X i) + ν) * φ X ^ 2 - 1 / 2 * gri i φ X ≤ V' (X i) * φ X ^ 2 - 1 / 2 * gri i φ X + ν * φ X ^ 2 -/ linarith
              --> e : X i ∉ box R
              · simp [z i hi X e]
        _ ≤ _ := by
            rw [csum _ (by fun_prop)] at this ⊢
            --> this : (∑ i ∈ A, ∫ (y : Fin N → Space), ∫ (y_1 : Space), V' y_1 * φ (update y i y_1) ^ 2 - 1 / 2 * gri i φ (update y i y_1) ∂μ ∂Measure.pi fun x => μ) ≤ …
            --> ⊢ (∑ i ∈ A, ∫ (y : Fin N → Space), V' (y i) * φ y ^ 2 - 1 / 2 * gri i φ y + ν * φ y ^ 2 ∂Measure.pi fun x => μ) ≤ …
            simp (disch := fun_prop) only [cadd, integral_const_mul, Finset.sum_add_distrib]
            --> ⊢ ((∑ x ∈ A, ∫ (y : Fin N → Space), V' (y x) * φ y ^ 2 - 1 / 2 * gri x φ y ∂Measure.pi fun x => μ) + ∑ x ∈ A, ν * ∫ (a : Fin N → Space), φ a ^ 2 ∂Measure.pi fun x => μ) ≤ …
            rw [Finset.sum_congr rfl fun i _ => int_update μ i _ (by fun_prop)]
            --> ⊢ ((∑ i ∈ A, ∫ (X : Fin N → Space), ∫ (y : Space), V' (update X i y i) * φ (update X i y) ^ 2 - 1 / 2 * gri i φ (update X i y) ∂μ ∂Measure.pi fun x => μ) + …) ≤ …
            simp only [update_self, Finset.sum_const, nsmul_eq_mul]; /-> ⊢ (∑ x ∈ A, ∫ (X : Fin N → Space), ∫ (y : Space), V' y * φ (update X x y) ^ 2 - 1 / 2 * gri x φ (update X x y) ∂μ ∂Measure.pi fun x => μ) + ↑A.card * (ν * …) ≤ (↑A.card * ν + b) * ∫ (a : Fin N → Space), φ a ^ 2 ∂Measure.pi fun x => μ -/ linarith
    --> key : ∀ (V' : Space → ℝ) (ν b : ℝ), Continuous V' → (∀ y ∈ box R, V y ≤ V' y + ν) → Sea V' b → (∫ (X : Fin N → Space), ∑ i ∈ A, (V (X i) * φ X ^ 2 - 1 / 2 * gri i φ X) ∂Measure.pi fun x => μ) ≤ (↑A.card * ν + b) * ∫ (X : Fin N → Space), φ X ^ 2 ∂Measure.pi fun x => μ
    rw [csub (by fun_prop) (by fun_prop), integral_const_mul, sub_nonpos]
    --> ⊢ (∫ (y : Fin N → Space), ∑ i ∈ A, (V (y i) * φ y ^ 2 - 1 / 2 * gri i φ y) ∂Measure.pi fun x => μ) ≤ Lam R A.card V * ∫ (a : Fin N → Space), φ a ^ 2 ∂Measure.pi fun x => μ
    rcases m0.eq_or_lt with e | e
    --> e : 0 = ∫ (X : Fin N → Space), φ X ^ 2 ∂Measure.pi fun x => μ
    · by_contra h
      --> h : ¬(∫ (y : Fin N → Space), ∑ i ∈ A, (V (y i) * φ y ^ 2 - 1 / 2 * gri i φ y) ∂Measure.pi fun x => μ) ≤ Lam R A.card V * ∫ (a : Fin N → Space), φ a ^ 2 ∂Measure.pi fun x => μ
      --> ⊢ False
      have := le_Lam (R := R) (n := A.card) (x := Lam R A.card V + 1) hV fun V' ν b h1 _ h3 h4 =>
        (h (by simpa only [← e, mul_zero] using key V' ν b h1 h3 h4)).elim
      --> this : Lam R A.card V + 1 ≤ Lam R A.card V
      linarith
    --> e : 0 < ∫ (X : Fin N → Space), φ X ^ 2 ∂Measure.pi fun x => μ
    · exact (div_le_iff₀ e).1 (le_Lam hV fun V' ν b h1 _ h3 h4 => (div_le_iff₀ e).2 (key V' ν b h1 h3 h4))
  --> one : ∀ (φ : Cf N → ℝ) (V : Space → ℝ), ContDiff ℝ 1 φ → Continuous V → (∀ i ∈ A, ∀ j ∈ A, i ≠ j → ∀ (X : Fin N → Space), φ (X ∘ ⇑(Equiv.swap i j)) = -φ X) → (∀ i ∈ A, ∀ (X : Cf N), X i ∉ box R → φ X = 0) → (∫ (X : Fin N → Space), ∑ i ∈ A, (V (X i) * φ X ^ 2 - 1 / 2 * gri i φ X) - Lam R A.card V * φ X ^ 2 ∂Measure.pi fun x => μ) ≤ 0
  have φc := hφ.continuous
  --> φc : Continuous φ
  have hpi : (volume : Measure (Cf N)).restrict (univ.pi fun _ => box R) = volume (box R) ^ N • .pi fun _ => μ := by
    rw [volume_pi, Measure.restrict_pi_pi]
    --> ⊢ (Measure.pi fun i => volume.restrict (box R)) = volume (box R) ^ N • Measure.pi fun x => μ
    exact Measure.pi_eq fun s _ => by simp [hμ, Finset.prod_mul_distrib]
  --> hpi : volume.restrict (univ.pi fun x => box R) = volume (box R) ^ N • Measure.pi fun x => μ
  rw [← setIntegral_eq_integral_of_forall_compl_eq_zero (s := univ.pi fun _ => box R) fun X hX => by
    --> X : Fin N → Space;  hX : X ∉ univ.pi fun x => box R
    --> ⊢ ∑ i ∈ A, (V X (X i) * φ X ^ 2 - 1 / 2 * gri i φ X) - Lam R A.card (V X) * φ X ^ 2 = 0
    have : X ∉ tsupport φ := fun h => hX fun i _ => sup X h i
    simp [gri, dd_out this, image_eq_zero_of_notMem_tsupport this], hpi, integral_smul_measure]
  --> ⊢ ((volume (box R) ^ N).toReal • ∫ (x : Fin N → Space), ∑ i ∈ A, (V x (x i) * φ x ^ 2 - 1 / 2 * gri i φ x) - Lam R A.card (V x) * φ x ^ 2 ∂Measure.pi fun x => μ) ≤ 0
  refine smul_nonpos_of_nonneg_of_nonpos ENNReal.toReal_nonneg ?_
  --> ⊢ (∫ (x : Fin N → Space), … ∂Measure.pi fun x => μ) ≤ 0
  have Lc := Lam_cont (R := R) (n := A.card) hV
  --> Lc : Continuous fun z => Lam R A.card (V z)
  rw [← int_piece μ A _ (by fun_prop)]
  --> ⊢ (∫ (Y : Fin N → Space), ∫ (X : Fin N → Space), ∑ i ∈ A, (V (A.piecewise X Y) (A.piecewise X Y i) * φ (A.piecewise X Y) ^ 2 - 1 / 2 * gri i φ (A.piecewise X Y)) - Lam R A.card (V (A.piecewise X Y)) * φ (A.piecewise X Y) ^ 2 ∂Measure.pi fun x => μ ∂Measure.pi fun x => μ) ≤ 0
  refine integral_nonpos fun Y => ?_
  --> Y : Fin N → Space  ⊢ (∫ (X : Fin N → Space), … ∂Measure.pi fun x => μ) ≤ 0 Y
  have sm : ContDiff ℝ 1 fun X => A.piecewise X Y := contDiff_pi.2 fun i => by unfold Finset.piecewise; /-> i : Fin N  ⊢ ContDiff ℝ 1 fun x => if i ∈ A then x i else Y i -/ split_ifs <;> fun_prop
  refine le_trans (le_of_eq ?_) (one (fun X => φ (A.piecewise X Y)) (V Y) (hφ.comp sm) (hV.comp (Continuous.prodMk_right Y))
    (fun i hi j hj e X => by
      --> i : Fin N;  hi : i ∈ A;  j : Fin N;  hj : j ∈ A;  e : i ≠ j;  X : Fin N → Space
      --> ⊢ φ (A.piecewise (X ∘ ⇑(Equiv.swap i j)) Y) = -φ (A.piecewise X Y)
      rw [← anti i hi j hj e]; congr 1; ext1 k; simp only [comp, Finset.piecewise, Equiv.swap_apply_def]; /-> k : Fin N  ⊢ (if k ∈ A then X (if k = i then j else if k = j then i else k) else Y k) = if (if k = i then j else if k = j then i else k) ∈ A then X (if k = i then j else if k = j then i else k) else Y (if k = i then j else if k = j then i else k) -/ grind)
    fun i hi X h => image_eq_zero_of_notMem_tsupport fun h' => h (by simpa [hi] using sup _ h' i))
  --> ⊢ … = ∫ (X : Fin N → Space), ∑ i ∈ A, (V Y (X i) * φ (A.piecewise X Y) ^ 2 - 1 / 2 * gri i (fun X => φ (A.piecewise X Y)) X) - Lam R A.card (V Y) * φ (A.piecewise X Y) ^ 2 ∂Measure.pi fun x => μ
  simp only [VA]; congr! 4 with X i hi
  --> X : Fin N → Space;  i : Fin N;  hi : i ∈ A
  --> ⊢ V Y (A.piecewise X Y i) * φ (A.piecewise X Y) ^ 2 - 1 / 2 * gri i φ (A.piecewise X Y) = V Y (X i) * φ (A.piecewise X Y) ^ 2 - …
  rw [Finset.piecewise_eq_of_mem _ _ _ hi]; unfold gri; congr! 4 with k
  --> k : Fin 3;  a✝ : k ∈ Finset.univ
  --> ⊢ dd (Pi.single i (ee k)) φ (A.piecewise X Y) = dd (Pi.single i (ee k)) (fun X => φ (A.piecewise X Y)) X
  exact (dd_aff hφ sm fun t => by ext1 j; by_cases e : j = i <;> simp [Finset.piecewise, e, hi]).symm

end
end

section
/-! # Weak measurements, and other localisations -/
open MeasureTheory Set Filter Topology Function ProbabilityTheory
open scoped Real
noncomputable section

variable {N : ℕ} {κ ι : Type} [Fintype ι]

/-- A function that is antisymmetric in particles of the same colour. -/
structure Adm (c : Fin N → κ) (ψ : Cf N → ℝ) : Prop where
  d : ContDiff ℝ 1 ψ
  s : HasCompactSupport ψ
  a : ∀ i j, i ≠ j → c i = c j → ∀ X, ψ (X ∘ Equiv.swap i j) = -ψ X

def en (W ψ : Cf N → ℝ) (X : Cf N) : ℝ := W X * ψ X ^ 2 - 1 / 2 * ∑ i, gri i ψ X

/-- The kinetic energy is at least the mean of `W`, for states that live in `S`. -/
def Holds (c : Fin N → κ) (S : Set (Cf N)) (W : Cf N → ℝ) : Prop :=
  ∀ ψ, Adm c ψ → (∀ X ∉ S, ψ X = 0) → ∫ X, en W ψ X ≤ 0

variable {c : Fin N → κ} {S : Set (Cf N)} {W W' ψ : Cf N → ℝ}

lemma gri_out {i : Fin N} {X : Cf N} (h : X ∉ tsupport ψ) : gri i ψ X = 0 := by simp [gri, dd_out h]

lemma Adm.int (h : Adm c ψ) (hW : Continuous W) : Integrable (en W ψ) := have := h.d; have := h.d.continuous
  int_of h.s (fun X hX => by simp [en, gri_out hX, image_eq_zero_of_notMem_tsupport hX]) (by unfold en; /-> ⊢ Continuous fun X => W X * ψ X ^ 2 - 1 / 2 * ∑ i, gri i ψ X -/ fun_prop)

lemma Adm.mul (h : Adm c ψ) {χ : Cf N → ℝ} (hχ : ContDiff ℝ 1 χ) (hs : ∀ (p : Equiv.Perm (Fin N)) X, χ (X ∘ p) = χ X) :
    Adm c fun X => χ X * ψ X := ⟨hχ.mul h.d, h.s.mul_left, fun i j a b X => by simp only [hs, h.a i j a b, mul_neg]⟩

lemma Holds.mono (h : Holds c S W) (hW : Continuous W) (hW' : Continuous W') (l : ∀ X ∈ S, W' X ≤ W X) : Holds c S W' :=
  fun ψ hψ hS => le_trans (integral_mono (hψ.int hW') (hψ.int hW) fun X => by
    --> ⊢ en W' ψ X ≤ en W ψ X
    unfold en; by_cases e : X ∈ S
    --> e : X ∈ S  ⊢ W' X * ψ X ^ 2 - 1 / 2 * ∑ i, gri i ψ X ≤ W X * ψ X ^ 2 - 1 / 2 * ∑ i, gri i ψ X
    · grw [l X e]
    --> e : X ∉ S  ⊢ W' X * ψ X ^ 2 - 1 / 2 * ∑ i, gri i ψ X ≤ W X * ψ X ^ 2 - 1 / 2 * ∑ i, gri i ψ X
    · simp [hS X e]) (h ψ hψ hS)

/-- The standard Gaussian measure centred at `Q`. -/
def Gauss (m : Measure (ι → ℝ)) (Q : ι → ℝ) : Prop :=
  ∀ a : ι → ℝ, ∫ σ, Real.exp (∑ i, (σ i - Q i) * a i) ∂m = Real.exp ((∑ i, a i ^ 2) / 2)

section gauss
variable {m : Measure (ι → ℝ)} {Q : ι → ℝ}
lemma Gauss.prob (h : Gauss m Q) : IsProbabilityMeasure m := ⟨by simpa [Measure.real, ENNReal.toReal_eq_one_iff] using h 0⟩

lemma Gauss.mgf (h : Gauss m Q) (a : ι → ℝ) (t : ℝ) :
    ∫ σ, Real.exp (t * ∑ i, (σ i - Q i) * a i) ∂m = Real.exp ((∑ i, a i ^ 2) * t ^ 2 / 2) := by
  simpa only [← mul_assoc, mul_pow, ← Finset.sum_mul, mul_comm t] using h fun i => a i * t

lemma Gauss.ie (h : Gauss m Q) (a : ι → ℝ) (t : ℝ) : Integrable (fun σ => Real.exp (t * ∑ i, (σ i - Q i) * a i)) m :=
  .of_integral_ne_zero (by rw [h.mgf]; /-> ⊢ rexp ((∑ i, a i ^ 2) * t ^ 2 / 2) ≠ 0 -/ positivity)

lemma Gauss.mom (h : Gauss m Q) (a : ι → ℝ) : Integrable (fun σ => ∑ i, (σ i - Q i) * a i) m ∧
    Integrable (fun σ => (∑ i, (σ i - Q i) * a i) ^ 2) m ∧ ∫ σ, ∑ i, (σ i - Q i) * a i ∂m = 0 ∧
    ∫ σ, (∑ i, (σ i - Q i) * a i) ^ 2 ∂m = ∑ i, a i ^ 2 := by
  have i : 0 ∈ interior (integrableExpSet (fun σ => ∑ i, (σ i - Q i) * a i) m) := by simp [integrableExpSet, h.ie]
  have e : ProbabilityTheory.mgf (fun σ => ∑ i, (σ i - Q i) * a i) m = _ := funext (h.mgf a)
  --> e : ProbabilityTheory.mgf (fun σ => ∑ i, (σ i - Q i) * a i) m = fun x => rexp ((∑ i, a i ^ 2) * x ^ 2 / 2)
  refine ⟨integrable_of_mem_interior_integrableExpSet i, integrable_pow_of_mem_interior_integrableExpSet i 2,
    (deriv_mgf_zero i).symm.trans ?_, (iteratedDeriv_mgf_zero i 2).symm.trans ?_⟩ <;> rw [e] <;> generalize ∑ i, a i ^ 2 = v
  --> v : ℝ  ⊢ deriv (fun x => rexp (v * x ^ 2 / 2)) 0 = 0
  · simp (disch := fun_prop)
  --> v : ℝ  ⊢ iteratedDeriv 2 (fun x => rexp (v * x ^ 2 / 2)) 0 = v
  · have : deriv (fun t => Real.exp (v * t ^ 2 / 2)) = fun t => Real.exp (v * t ^ 2 / 2) * (t * v) := by
      ext t; simp (disch := fun_prop); /-> t : ℝ  ⊢ v * (2 * t) / 2 = t * v -/ ring
    rw [iteratedDeriv_succ, iteratedDeriv_one, this]; simp (disch := fun_prop); /-> ⊢ rexp (v * 0 ^ 2 / 2) * v = v -/ simp
end gauss

/-- Continuous, and of at most exponential growth in the first variable. -/
structure ExpB {Z : Type} [TopologicalSpace Z] (f : (ι → ℝ) → Z → ℝ) : Prop where
  c : Continuous fun p : (ι → ℝ) × Z => f p.1 p.2
  b : ∀ K, IsCompact K → ∃ C, ∀ σ, ∀ z ∈ K, |f σ z| ≤ Real.exp (C * (1 + ∑ i, |σ i|))

namespace ExpB
variable {Z : Type} [TopologicalSpace Z] {f g : (ι → ℝ) → Z → ℝ}
lemma const {h : Z → ℝ} (hh : Continuous h) : ExpB fun (_ : ι → ℝ) z => h z := ⟨by fun_prop, fun K hK => by
  --> ⊢ ∃ C, ∀ (σ : ι → ℝ), ∀ z ∈ K, |h z| ≤ rexp (C * (1 + ∑ i, |σ i|))
  obtain ⟨C, hC⟩ := hK.exists_bound_of_continuousOn hh.continuousOn
  --> C : ℝ;  hC : ∀ x ∈ K, ‖h x‖ ≤ C
  exact ⟨|C|, fun σ z hz => (hC z hz).trans (le_trans (by
    --> σ : ι → ℝ;  z : Z;  hz : z ∈ K  ⊢ C ≤ |C| * (1 + ∑ i, |σ i|) + 1
    linarith [le_abs_self C, (by positivity : 0 ≤ |C| * ∑ i, |σ i|)]) (Real.add_one_le_exp _))⟩⟩
lemma coord (a : ι) : ExpB fun (σ : ι → ℝ) (_ : Z) => σ a := ⟨by fun_prop, fun K _ => ⟨1, fun σ _ _ => le_trans (by
  --> ⊢ |σ a| ≤ 1 * (1 + ∑ i, |σ i|) + 1
  linarith [Finset.single_le_sum (fun i _ => abs_nonneg (σ i)) (Finset.mem_univ a)]) (Real.add_one_le_exp _)⟩⟩
lemma mul (h : ExpB f) (k : ExpB g) : ExpB fun σ z => f σ z * g σ z := ⟨h.c.mul k.c, fun K hK => by
  --> ⊢ ∃ C, ∀ (σ : ι → ℝ), ∀ z ∈ K, |f σ z * g σ z| ≤ rexp (C * (1 + ∑ i, |σ i|))
  obtain ⟨A, hA⟩ := h.b K hK; obtain ⟨B, hB⟩ := k.b K hK
  --> A : ℝ;  hA : ∀ (σ : ι → ℝ), ∀ z ∈ K, |f σ z| ≤ rexp (A * (1 + ∑ i, |σ i|));  B : ℝ
  --> hB : ∀ (σ : ι → ℝ), ∀ z ∈ K, |g σ z| ≤ rexp (B * (1 + ∑ i, |σ i|))
  exact ⟨A + B, fun σ z hz => by grw [abs_mul, hA σ z hz, hB σ z hz, add_mul, Real.exp_add]⟩⟩
lemma add (h : ExpB f) (k : ExpB g) : ExpB fun σ z => f σ z + g σ z := ⟨h.c.add k.c, fun K hK => by
  --> ⊢ ∃ C, ∀ (σ : ι → ℝ), ∀ z ∈ K, |f σ z + g σ z| ≤ rexp (C * (1 + ∑ i, |σ i|))
  obtain ⟨A, hA⟩ := h.b K hK; obtain ⟨B, hB⟩ := k.b K hK
  --> A : ℝ;  hA : ∀ (σ : ι → ℝ), ∀ z ∈ K, |f σ z| ≤ rexp (A * (1 + ∑ i, |σ i|));  B : ℝ
  --> hB : ∀ (σ : ι → ℝ), ∀ z ∈ K, |g σ z| ≤ rexp (B * (1 + ∑ i, |σ i|))
  refine ⟨max A B + 1, fun σ z hz => ?_⟩
  --> σ : ι → ℝ;  z : Z;  hz : z ∈ K  ⊢ |f σ z + g σ z| ≤ rexp ((max A B + 1) * (1 + ∑ i, |σ i|))
  have : 2 ≤ Real.exp (1 * (1 + ∑ i, |σ i|)) := le_trans (by linarith [(by positivity : 0 ≤ ∑ i, |σ i|)]) (Real.add_one_le_exp _)
  grw [abs_add_le, hA σ z hz, hB σ z hz, add_mul, Real.exp_add, ← this, mul_two]
  --> ⊢ rexp (A * (1 + ∑ i, |σ i|)) + rexp (B * (1 + ∑ i, |σ i|)) ≤ rexp (max A B * (1 + ∑ i, |σ i|)) + rexp (max A B * (1 + ∑ i, |σ i|))
  gcongr <;> simp⟩
lemma sub (h : ExpB f) (k : ExpB g) : ExpB fun σ z => f σ z - g σ z := by
  simpa only [neg_one_mul, ← sub_eq_add_neg] using h.add ((const (continuous_const (y := -1))).mul k)
lemma sum {α : Type} (s : Finset α) {f : α → (ι → ℝ) → Z → ℝ} (h : ∀ a, ExpB (f a)) : ExpB fun σ z => ∑ a ∈ s, f a σ z := by
  induction s using Finset.cons_induction with
  --> ⊢ ExpB fun σ z => ∑ a ∈ ∅, f a σ z
  | empty => simpa using const (ι := ι) (Z := Z) (continuous_const (y := 0))
  --> a : α;  h✝ : a ∉ s;  ih : ExpB fun σ z => ∑ a ∈ s, f a σ z
  --> ⊢ ExpB fun σ z => ∑ a ∈ Finset.cons a s h✝, f a σ z
  | cons a s _ ih => simpa only [Finset.sum_cons] using (h a).add ih
lemma sq (h : ExpB f) : ExpB fun σ z => f σ z ^ 2 := by simpa only [pow_two] using h.mul h
lemma dom (k : ExpB g) (hc : Continuous fun p : (ι → ℝ) × Z => f p.1 p.2) (h : ∀ σ z, |f σ z| ≤ g σ z) : ExpB f :=
  ⟨hc, fun K hK => (k.b K hK).imp fun _ hC σ z hz => ((h σ z).trans (le_abs_self _)).trans (hC σ z hz)⟩
lemma comp {Y : Type} [TopologicalSpace Y] (h : ExpB f) {u : Y → Z} (hu : Continuous u) : ExpB fun σ y => f σ (u y) :=
  ⟨by have := h.c; fun_prop, fun K hK => (h.b _ (hK.image hu)).imp fun _ hC σ z hz => hC σ _ ⟨z, hz, rfl⟩⟩
lemma exp {Q : ι → Z → ℝ} (hQ : ∀ a, Continuous (Q a)) : ExpB fun σ z => Real.exp (∑ a, σ a * Q a z) := ⟨by fun_prop, fun K hK => by
  --> ⊢ ∃ C, ∀ (σ : ι → ℝ), ∀ z ∈ K, |rexp (∑ a, σ a * Q a z)| ≤ rexp (C * (1 + ∑ i, |σ i|))
  obtain ⟨C, hC⟩ := hK.exists_bound_of_continuousOn (continuous_pi hQ).continuousOn
  --> C : ℝ;  hC : ∀ x ∈ K, ‖fun i => Q i x‖ ≤ C
  refine ⟨C, fun σ z hz => ?_⟩
  --> σ : ι → ℝ;  z : Z;  hz : z ∈ K
  rw [Real.abs_exp, Real.exp_le_exp, mul_add, mul_one, Finset.mul_sum]
  --> ⊢ ∑ a, σ a * Q a z ≤ C + ∑ i, C * |σ i|
  refine le_add_of_nonneg_of_le ((norm_nonneg _).trans (hC z hz)) (Finset.sum_le_sum fun a _ => (le_abs_self _).trans ?_)
  --> a : ι;  x✝ : a ∈ Finset.univ  ⊢ |σ a * Q a z| ≤ C * |σ a|
  rw [abs_mul, mul_comm]; gcongr; /-> ⊢ |Q a z| ≤ C -/ exact (norm_le_pi_norm (fun a => Q a z) a).trans (hC z hz)⟩
lemma lam {V : (ι → ℝ) → Z → Space → ℝ} (h : ExpB fun σ (p : Z × Space) => V σ p.1 p.2) (R : ℝ) (n : ℕ) :
    ExpB fun σ z => Lam R n (V σ z) := by
  have hc : Continuous fun p : ((ι → ℝ) × Z) × Space => V p.1.1 p.1.2 p.2 := h.c.comp (Homeomorph.prodAssoc _ _ _).continuous
  refine ⟨Lam_cont (V := fun p : (ι → ℝ) × Z => V p.1 p.2) hc, fun K hK => ?_⟩
  --> K : Set Z;  hK : IsCompact K
  --> ⊢ ∃ C, ∀ (σ : ι → ℝ), ∀ z ∈ K, |Lam R n (V σ z)| ≤ rexp (C * (1 + ∑ i, |σ i|))
  obtain ⟨A, hA⟩ := h.b _ (hK.prod (box_compact R))
  --> A : ℝ;  hA : ∀ (σ : ι → ℝ), ∀ z ∈ K ×ˢ box R, |V σ z.1 z.2| ≤ rexp (A * (1 + ∑ i, |σ i|))
  obtain ⟨B, hB⟩ := (const (ι := ι) (continuous_const (y := (n : ℝ)))).b K hK
  --> B : ℝ;  hB : ∀ (σ : ι → ℝ), ∀ z ∈ K, |↑n| ≤ rexp (B * (1 + ∑ i, |σ i|))
  refine ⟨B + A, fun σ z hz => (Lam_abs (V := V σ z) (hc.comp (Continuous.prodMk_right (σ, z))) (Real.exp_pos _).le
    fun y hy => (le_abs_self _).trans (hA σ (z, y) ⟨hz, hy⟩)).trans ?_⟩
  --> σ : ι → ℝ;  z : Z;  hz : z ∈ K
  --> ⊢ ↑n * rexp (A * (1 + ∑ i, |σ i|)) ≤ rexp ((B + A) * (1 + ∑ i, |σ i|))
  rw [add_mul, Real.exp_add]; gcongr; /-> ⊢ ↑n ≤ rexp (B * (1 + ∑ i, |σ i|)) -/ exact (le_abs_self _).trans (hB σ z hz)

lemma base (C : ℝ) : Integrable (fun σ : ι → ℝ => Real.exp (C * (1 + ∑ i, |σ i|))) (.pi fun _ => gaussianReal 0 1) := by
  simp only [mul_add, Real.exp_add, Finset.mul_sum, Real.exp_sum]
  --> ⊢ Integrable (fun σ => rexp (C * 1) * ∏ x, rexp (C * |σ x|)) (Measure.pi fun x => gaussianReal 0 1)
  exact (Integrable.fintype_prod (f := fun _ (x : ℝ) => Real.exp (C * |x|)) fun _ =>
    integrable_exp_mul_abs (X := id) (integrable_exp_mul_gaussianReal _) (integrable_exp_mul_gaussianReal _)).const_mul _
lemma int (h : ExpB f) (z : Z) : Integrable (f · z) (.pi fun _ => gaussianReal 0 1) :=
  (h.b {z} isCompact_singleton).elim fun C hC => (base C).mono' (h.c.comp (Continuous.prodMk_left z)).aestronglyMeasurable
    (.of_forall fun σ => hC σ z rfl)
end ExpB

macro "expb" : tactic => `(tactic| repeat' first
  | with_reducible assumption | (with_reducible refine ExpB.const ?_); fun_prop | with_reducible exact ExpB.coord _
  | with_reducible refine ExpB.add ?_ ?_ | with_reducible refine ExpB.sub ?_ ?_ | with_reducible refine ExpB.mul ?_ ?_
  | with_reducible refine ExpB.sq ?_ | with_reducible refine ExpB.sum _ fun _ => ?_)

/-- Measuring `Q`, in a random labelling and with Gaussian noise, costs an eighth of the square of its gradient. -/
theorem Holds.measure (Q : ι → Cf N → ℝ) (hQ : ∀ a, ContDiff ℝ 1 (Q a)) {g : (ι → ℝ) → Cf N → ℝ} (hg : ExpB g)
    (h : ∀ σ, Holds c S (g σ)) (hW : Continuous W)
    (hm : ∀ X ∈ S, ∀ (p : Equiv.Perm (Fin N)) m, Gauss m (fun a => Q a (X ∘ p)) → Integrable (g · X) m →
      W X + 1 / 8 * ∑ a, ∑ i, gri i (fun X => Q a (X ∘ p)) X ≤ ∫ σ, g σ X ∂m) : Holds c S W := by
  intro ψ hψ hS
  --> ψ : Cf N → ℝ;  hψ : Adm c ψ;  hS : ∀ X ∉ S, ψ X = 0  ⊢ ∫ (X : Cf N), en W ψ X ≤ 0
  have ψd := hψ.d; have ψc := ψd.continuous; have gc := hg.c
  --> ψd : ContDiff ℝ 1 ψ;  ψc : Continuous ψ;  gc : Continuous fun p => g p.1 p.2
  obtain ⟨q, hq⟩ : ∃ q : Equiv.Perm (Fin N) → ι → Cf N → ℝ, ∀ (p : Equiv.Perm (Fin N)) a X, Q a (X ∘ p) = q p a X := ⟨_, fun _ _ _ => rfl⟩
  have qd : ∀ p a, ContDiff ℝ 1 (q p a) := fun p a => by
    --> p : Equiv.Perm (Fin N);  a : ι  ⊢ ContDiff ℝ 1 (q p a)
    rw [← funext (hq p a)]; /-> ⊢ ContDiff ℝ 1 fun x => Q a (x ∘ ⇑p) -/ exact (hQ a).comp (contDiff_pi.2 fun i => contDiff_apply _ _ _)
  have qc := fun p a => (qd p a).continuous
  --> qc : ∀ (p : Equiv.Perm (Fin N)) (a : ι), Continuous (q p a)
  simp only [hq] at hm
  --> hm : ∀ X ∈ S, ∀ (p : Equiv.Perm (Fin N)) (m : Measure (ι → ℝ)), (Gauss m fun a => q p a X) → Integrable (fun x => g x X) m → W X + 1 / 8 * ∑ x, ∑ x_1, gri x_1 (fun X => q p x X) X ≤ ∫ (x : ι → ℝ), g x X ∂m
  let w p (σ : ι → ℝ) X := Real.exp (∑ a, (σ a * q p a X - 1 / 2 * (q p a X * q p a X)))
  have wB : ∀ p, ExpB (w p) := fun p => by
    --> p : Equiv.Perm (Fin N)  ⊢ ExpB (w p)
    simp only [w, sub_eq_add_neg, Finset.sum_add_distrib, Real.exp_add]
    --> ⊢ ExpB fun σ X => rexp (∑ x, σ x * q p x X) * rexp (∑ x, -(1 / 2 * (q p x X * q p x X)))
    exact (ExpB.exp (qc p)).mul (.const (by fun_prop))
  let L p (v : Cf N) (σ : ι → ℝ) X := ∑ a, (σ a - q p a X) * dd v (q p a) X
  let H p σ X := g σ X * ψ X ^ 2 - 1 / 2 * ∑ i, ∑ k, (dd (Pi.single i (ee k)) ψ X + ψ X / 2 * L p (Pi.single i (ee k)) σ X) ^ 2
  have HB : ∀ p, ExpB (H p) := fun p => by simp only [H, L]; /-> p : Equiv.Perm (Fin N)  ⊢ ExpB fun σ X => g σ X * ψ X ^ 2 - 1 / 2 * ∑ x, ∑ x_1, (dd (Pi.single x (ee x_1)) ψ X + ψ X / 2 * ∑ a, (σ a - q p a X) * dd (Pi.single x (ee x_1)) (q p a) X) ^ 2 -/ expb
  let F σ X := ∑ p, w p σ X * H p σ X
  have FB : ExpB F := .sum _ fun p => (wB p).mul (HB p)
  have F0 : ∀ σ, ∀ X ∉ tsupport ψ, F σ X = 0 := fun σ X hX => by simp [F, H, dd_out hX, image_eq_zero_of_notMem_tsupport hX]
  let γ : Measure (ι → ℝ) := .pi fun _ => gaussianReal 0 1
  have Fi : Integrable (uncurry F) (γ.prod volume) := by
    obtain ⟨C, hC⟩ := FB.b _ hψ.s
    --> C : ℝ;  hC : ∀ (σ : ι → ℝ), ∀ z ∈ tsupport ψ, |F σ z| ≤ rexp (C * (1 + ∑ i, |σ i|))
    refine ((ExpB.base C).mul_prod ((integrable_indicator_iff hψ.s.measurableSet).2
      (integrableOn_const (C := (1 : ℝ)) hψ.s.measure_ne_top))).mono' FB.c.aestronglyMeasurable (.of_forall fun ⟨σ, X⟩ => ?_)
    --> x✝ : (ι → ℝ) × Cf N;  σ : ι → ℝ;  X : Cf N
    --> ⊢ ‖uncurry F (σ, X)‖ ≤ rexp (C * (1 + ∑ i, |(σ, X).1 i|)) * (tsupport ψ).indicator (fun x => 1) (σ, X).2
    by_cases e : X ∈ tsupport ψ
    --> e : X ∈ tsupport ψ
    · simpa [e] using hC σ X e
    --> e : X ∉ tsupport ψ
    · simp [e, F0]
  have a1 : ∀ σ, ∫ X, F σ X ≤ 0 := fun σ => by
    --> σ : ι → ℝ  ⊢ ∫ (X : Cf N), F σ X ≤ 0
    have wd : ∀ p, ContDiff ℝ 1 (w p σ) := fun p => by simp only [w]; /-> p : Equiv.Perm (Fin N)  ⊢ ContDiff ℝ 1 fun X => rexp (∑ a, (σ a * q p a X - 1 / 2 * (q p a X * q p a X))) -/ fun_prop
    have Pd : ContDiff ℝ 1 fun X => ∑ p, w p σ X := .sum fun p _ => wd p
    have P0 : ∀ X, 0 < ∑ p, w p σ X := fun X => Finset.sum_pos (fun _ _ => Real.exp_pos _) Finset.univ_nonempty
    have Sd := Pd.sqrt fun X => (P0 X).ne'
    --> Sd : ContDiff ℝ 1 fun y => √(∑ p, w p σ y)
    have A := hψ.mul Sd fun r X => by
      --> r : Equiv.Perm (Fin N);  X : Fin N → Space  ⊢ √(∑ p, w p σ (X ∘ ⇑r)) = √(∑ p, w p σ X)
      congr 1; /-> ⊢ ∑ p, w p σ (X ∘ ⇑r) = ∑ p, w p σ X -/ exact Fintype.sum_equiv (Equiv.mulLeft r) _ _ fun p => by simp only [w, ← hq]; /-> p : Equiv.Perm (Fin N)  ⊢ rexp (∑ x, (σ x * Q x ((X ∘ ⇑r) ∘ ⇑p) - 1 / 2 * (Q x ((X ∘ ⇑r) ∘ ⇑p) * Q x ((X ∘ ⇑r) ∘ ⇑p)))) = rexp (∑ x, (σ x * Q x (X ∘ ⇑((Equiv.mulLeft r) p)) - 1 / 2 * (Q x (X ∘ ⇑((Equiv.mulLeft r) p)) * Q x (X ∘ ⇑((Equiv.mulLeft r) p))))) -/ rfl
    --> A : Adm c fun X => √(∑ p, w p σ X) * ψ X
    refine le_trans (integral_mono (int_of hψ.s (F0 σ) (Continuous.uncurry_left (f := F) σ FB.c))
      (A.int (Continuous.uncurry_left (f := g) σ gc)) fun X => ?_) (h σ _ A fun X hX => by simp [hS X hX])
    --> X : Cf N  ⊢ F σ X ≤ en (g σ) (fun X => √(∑ p, w p σ X) * ψ X) X
    have : ∀ v, dd v (fun X => √(∑ p, w p σ X) * ψ X) X ^ 2 ≤ ∑ p, w p σ X * (dd v ψ X + ψ X / 2 * L p v σ X) ^ 2 := fun v => by
      --> v : Cf N
      --> ⊢ dd v (fun X => √(∑ p, w p σ X) * ψ X) X ^ 2 ≤ ∑ p, w p σ X * (dd v ψ X + ψ X / 2 * L p v σ X) ^ 2
      have e : ∀ p, dd v (w p σ) X = w p σ X * L p v σ X := fun p => by
        --> p : Equiv.Perm (Fin N)  ⊢ dd v (w p σ) X = w p σ X * L p v σ X
        simp only [w, L]; rw [dd_comp (by fun_prop) (Real.hasDerivAt_exp _)]; dsimp'; congr! 2; /-> x✝ : ι;  a✝ : x✝ ∈ Finset.univ  ⊢ σ x✝ * dd v (q p x✝) X - 1 / 2 * (dd v (q p x✝) X * q p x✝ X + q p x✝ X * dd v (q p x✝) X) = (σ x✝ - q p x✝ X) * dd v (q p x✝) X -/ ring
      have cs := Finset.sum_sq_le_sum_mul_sum_of_sq_le_mul .univ (r := fun p => w p σ X * (dd v ψ X + ψ X / 2 * L p v σ X))
        (f := fun p => w p σ X) (g := fun p => w p σ X * (dd v ψ X + ψ X / 2 * L p v σ X) ^ 2)
        (fun _ _ => by positivity) (fun _ _ => by positivity) fun _ _ => le_of_eq (by ring)
      --> cs : (∑ i, w i σ X * (dd v ψ X + ψ X / 2 * L i v σ X)) ^ 2 ≤ (∑ i, w i σ X) * ∑ i, w i σ X * (dd v ψ X + ψ X / 2 * L i v σ X) ^ 2
      refine le_of_mul_le_mul_left (le_trans (le_of_eq ?_) cs) (P0 X)
      --> ⊢ (∑ i, w i σ X) * … = (∑ i, w i σ X * (dd v ψ X + ψ X / 2 * L i v σ X)) ^ 2
      rw [dd_mul Sd ψd, dd_comp Pd (Real.hasDerivAt_sqrt (P0 X).ne'), dd_sum _ wd]
      --> ⊢ (∑ i, w i σ X) * ((1 / (2 * √(∑ p, w p σ X)) * ∑ i, dd v (w i σ) X) * ψ X + √(∑ p, w p σ X) * dd v ψ X) ^ 2 = …
      simp only [e, mul_add (w _ _ _), Finset.sum_add_distrib, ← Finset.sum_mul, mul_left_comm (w _ _ _), ← Finset.mul_sum]
      --> ⊢ (∑ i, w i σ X) * ((1 / (2 * √(∑ i, w i σ X)) * ∑ x, w x σ X * L x v σ X) * ψ X + √(∑ i, w i σ X) * dd v ψ X) ^ 2 = ((∑ i, w i σ X) * dd v ψ X + ψ X / 2 * ∑ i, w i σ X * L i v σ X) ^ 2
      have s0 := Real.sqrt_pos.2 (P0 X)
      --> s0 : 0 < √(∑ p, w p σ X)
      have s2 := Real.sq_sqrt (P0 X).le
      --> s2 : √(∑ p, w p σ X) ^ 2 = ∑ p, w p σ X
      generalize √(∑ p, w p σ X) = s at s0 s2 ⊢
      --> s : ℝ;  s0 : 0 < s;  s2 : s ^ 2 = ∑ p, w p σ X
      --> ⊢ (∑ i, w i σ X) * ((1 / (2 * s) * ∑ x, w x σ X * L x v σ X) * ψ X + s * dd v ψ X) ^ 2 = …
      rw [← s2]; field_simp; /-> ⊢ ((∑ x, w x σ X * L x v σ X) * ψ X + s ^ 2 * 2 * dd v ψ X) ^ 2 = (s ^ 2 * 2 * dd v ψ X + (∑ x, w x σ X * L x v σ X) * ψ X) ^ 2 -/ ring
    simp only [en, gri, comp]
    --> ⊢ F σ X ≤ g σ X * (√(∑ p, w p σ X) * ψ X) ^ 2 - 1 / 2 * ∑ i, ∑ k, dd (Pi.single i (ee k)) (fun X => √(∑ p, w p σ X) * ψ X) X ^ 2
    grw [Finset.sum_le_sum fun i _ => Finset.sum_le_sum fun k _ => this (Pi.single i (ee k))]
    --> ⊢ F σ X ≤ g σ X * (√(∑ p, w p σ X) * ψ X) ^ 2 - 1 / 2 * ∑ i, ∑ i_1, ∑ p, w p σ X * (dd (Pi.single i (ee i_1)) ψ X + ψ X / 2 * L p (Pi.single i (ee i_1)) σ X) ^ 2
    simp only [F, H, mul_sub, Finset.sum_sub_distrib, ← Finset.sum_mul, mul_pow, Real.sq_sqrt (P0 X).le]
    --> ⊢ (∑ i, w i σ X) * (g σ X * ψ X ^ 2) - ∑ x, w x σ X * (1 / 2 * ∑ i, ∑ k, (dd (Pi.single i (ee k)) ψ X + ψ X / 2 * L x (Pi.single i (ee k)) σ X) ^ 2) ≤ g σ X * ((∑ i, w i σ X) * ψ X ^ 2) - …
    apply le_of_eq; congr 1; /-> ⊢ (∑ i, w i σ X) * (g σ X * ψ X ^ 2) = g σ X * ((∑ i, w i σ X) * ψ X ^ 2) -/ ring
    --> ⊢ ∑ x, w x σ X * (1 / 2 * ∑ i, ∑ k, (dd (Pi.single i (ee k)) ψ X + ψ X / 2 * L x (Pi.single i (ee k)) σ X) ^ 2) = 1 / 2 * ∑ i, ∑ i_1, ∑ p, w p σ X * (dd (Pi.single i (ee i_1)) ψ X + ψ X / 2 * L p (Pi.single i (ee i_1)) σ X) ^ 2
    simp only [Finset.mul_sum]; rw [Finset.sum_comm]; congr! 1; rw [Finset.sum_comm]; congr! 2; /-> x✝² : Fin N;  a✝² : x✝² ∈ Finset.univ;  x✝¹ : Fin 3;  a✝¹ : x✝¹ ∈ Finset.univ;  x✝ : Equiv.Perm (Fin N);  a✝ : x✝ ∈ Finset.univ  ⊢ w x✝ σ X * (1 / 2 * (dd (Pi.single x✝² (ee x✝¹)) ψ X + ψ X / 2 * L x✝ (Pi.single x✝² (ee x✝¹)) σ X) ^ 2) = 1 / 2 * (w x✝ σ X * (dd (Pi.single x✝² (ee x✝¹)) ψ X + ψ X / 2 * L x✝ (Pi.single x✝² (ee x✝¹)) σ X) ^ 2) -/ ring
  have a2 : ∀ p X, en W ψ X ≤ ∫ σ, w p σ X * H p σ X ∂γ := fun p X => by
    --> p : Equiv.Perm (Fin N);  X : Cf N  ⊢ en W ψ X ≤ ∫ (σ : ι → ℝ), w p σ X * H p σ X ∂γ
    let m := γ.withDensity fun σ => .ofReal (w p σ X)
    have wm : Measurable fun σ => ENNReal.ofReal (w p σ X) := by simp only [w]; /-> ⊢ Measurable fun σ => ENNReal.ofReal (rexp (∑ a, (σ a * q p a X - 1 / 2 * (q p a X * q p a X)))) -/ fun_prop
    have wr : ∀ σ, (ENNReal.ofReal (w p σ X)).toReal = w p σ X := fun σ => ENNReal.toReal_ofReal (Real.exp_pos _).le
    have im : ∀ f : _ → ℝ, ∫ σ, f σ ∂m = ∫ σ, w p σ X * f σ ∂γ := fun f => by
      --> f : (ι → ℝ) → ℝ  ⊢ ∫ (σ : ι → ℝ), f σ ∂m = ∫ (σ : ι → ℝ), w p σ X * f σ ∂γ
      rw [integral_withDensity_eq_integral_toReal_smul wm (by simp)]; /-> ⊢ ∫ (x : ι → ℝ), (ENNReal.ofReal (w p x X)).toReal • f x ∂γ = ∫ (σ : ι → ℝ), w p σ X * f σ ∂γ -/ simp only [wr, smul_eq_mul]
    --> im : ∀ (f : (ι → ℝ) → ℝ), ∫ (σ : ι → ℝ), f σ ∂m = ∫ (σ : ι → ℝ), w p σ X * f σ ∂γ
    have G : Gauss m fun a => q p a X := fun b => by
      --> b : ι → ℝ
      --> ⊢ ∫ (σ : ι → ℝ), rexp (∑ i, (σ i - (fun a => q p a X) i) * b i) ∂m = rexp ((∑ i, b i ^ 2) / 2)
      simp only [im, w, Finset.sum_div, Real.exp_sum, ← Finset.prod_mul_distrib]
      --> ⊢ ∫ (σ : ι → ℝ), ∏ x, rexp (σ x * q p x X - 1 / 2 * (q p x X * q p x X)) * rexp ((σ x - q p x X) * b x) ∂γ = ∏ x, rexp (b x ^ 2 / 2)
      rw [integral_fintype_prod_eq_prod fun a x => Real.exp (x * q p a X - 1 / 2 * (q p a X * q p a X)) * Real.exp ((x - q p a X) * b a)]
      --> ⊢ ∏ i, ∫ (x : ℝ), rexp (x * q p i X - 1 / 2 * (q p i X * q p i X)) * rexp ((x - q p i X) * b i) ∂gaussianReal 0 1 = ∏ x, rexp (b x ^ 2 / 2)
      congr! 1 with a
      --> a : ι;  a✝ : a ∈ Finset.univ
      --> ⊢ ∫ (x : ℝ), rexp (x * q p a X - 1 / 2 * (q p a X * q p a X)) * rexp ((x - q p a X) * b a) ∂gaussianReal 0 1 = rexp (b a ^ 2 / 2)
      have := congrFun (mgf_id_gaussianReal (μ := 0) (v := 1)) (q p a X + b a)
      --> this : mgf id (gaussianReal 0 1) (q p a X + b a) = rexp (0 * (q p a X + b a) + ↑1 * (q p a X + b a) ^ 2 / 2)
      have := congrArg (· * Real.exp (-(q p a X ^ 2 / 2 + q p a X * b a))) this
      --> this : … * rexp (-(q p a X ^ 2 / 2 + q p a X * b a)) = … * rexp (-(q p a X ^ 2 / 2 + q p a X * b a))
      simp only [mgf, ← integral_mul_const, ← Real.exp_add, id, NNReal.coe_one] at this ⊢
      --> this : ∫ (a_1 : ℝ), rexp ((q p a X + b a) * a_1 + -(q p a X ^ 2 / 2 + q p a X * b a)) ∂gaussianReal 0 1 = rexp (0 * (q p a X + b a) + 1 * (q p a X + b a) ^ 2 / 2 + -(q p a X ^ 2 / 2 + q p a X * b a))
      --> ⊢ ∫ (x : ℝ), rexp (x * q p a X - 1 / 2 * (q p a X * q p a X) + (x - q p a X) * b a) ∂gaussianReal 0 1 = rexp (b a ^ 2 / 2)
      exact Eq.trans (by congr 1; ext1 x; congr 1; ring) (this.trans (by congr 1; /-> ⊢ 0 * (q p a X + b a) + 1 * (q p a X + b a) ^ 2 / 2 + -(q p a X ^ 2 / 2 + q p a X * b a) = b a ^ 2 / 2 -/ ring))
    have gi : Integrable (g · X) m := by
      rw [integrable_withDensity_iff wm (by simp)]; simp only [wr]; /-> ⊢ Integrable (fun x => g x X * w p x X) γ -/ exact (hg.mul (wB p)).int X
    have := G.prob
    --> this : IsProbabilityMeasure m
    have sq : ∀ v (x y : ℝ), Integrable (fun σ => (x + y * L p v σ X) ^ 2) m ∧
        ∫ σ, (x + y * L p v σ X) ^ 2 ∂m = x ^ 2 + y ^ 2 * ∑ a, dd v (q p a) X ^ 2 := fun v x y => by
      --> v : Cf N;  x y : ℝ
      --> ⊢ Integrable (fun σ => (x + y * L p v σ X) ^ 2) m ∧ ∫ (σ : ι → ℝ), (x + y * L p v σ X) ^ 2 ∂m = x ^ 2 + y ^ 2 * ∑ a, dd v (q p a) X ^ 2
      obtain ⟨i1, i2, e1, e2⟩ := G.mom fun a => dd v (q p a) X
      --> i1 : Integrable (fun σ => ∑ i, (σ i - q p i X) * dd v (q p i) X) m
      --> i2 : Integrable (fun σ => (∑ i, (σ i - q p i X) * dd v (q p i) X) ^ 2) m
      --> e1 : ∫ (σ : ι → ℝ), ∑ i, (σ i - q p i X) * dd v (q p i) X ∂m = 0
      --> e2 : ∫ (σ : ι → ℝ), (∑ i, (σ i - q p i X) * dd v (q p i) X) ^ 2 ∂m = ∑ i, dd v (q p i) X ^ 2
      simp only [add_sq, mul_pow, ← mul_assoc, L]
      --> ⊢ Integrable (fun σ => x ^ 2 + 2 * x * y * ∑ a, (σ a - q p a X) * dd v (q p a) X + y ^ 2 * (∑ a, (σ a - q p a X) * dd v (q p a) X) ^ 2) m ∧ ∫ (σ : ι → ℝ), x ^ 2 + 2 * x * y * ∑ a, (σ a - q p a X) * dd v (q p a) X + y ^ 2 * (∑ a, (σ a - q p a X) * dd v (q p a) X) ^ 2 ∂m = …
      have j := (integrable_const (x ^ 2)).fun_add (i1.const_mul (2 * x * y))
      --> j : Integrable (fun i => x ^ 2 + 2 * x * y * ∑ i_1, (i i_1 - q p i_1 X) * dd v (q p i_1) X) m
      refine ⟨j.add (i2.const_mul _), ?_⟩
      --> ⊢ ∫ (σ : ι → ℝ), x ^ 2 + 2 * x * y * ∑ a, (σ a - q p a X) * dd v (q p a) X + y ^ 2 * (∑ a, (σ a - q p a X) * dd v (q p a) X) ^ 2 ∂m = x ^ 2 + y ^ 2 * ∑ a, dd v (q p a) X ^ 2
      rw [integral_add j (i2.const_mul _), integral_add (integrable_const _) (i1.const_mul _), integral_const_mul, integral_const_mul, e1, e2]
      --> ⊢ ∫ (a : ι → ℝ), x ^ 2 ∂m + 2 * x * y * 0 + y ^ 2 * ∑ i, dd v (q p i) X ^ 2 = …
      simp
    have i3 := fun i => integrable_finset_sum .univ fun k _ => (sq (Pi.single i (ee k)) (dd (Pi.single i (ee k)) ψ X) (ψ X / 2)).1
    --> i3 : ∀ (i : Fin N), Integrable (fun a => ∑ i_1, (dd (Pi.single i (ee i_1)) ψ X + ψ X / 2 * L p (Pi.single i (ee i_1)) a X) ^ 2) m
    rw [← im, integral_sub (gi.mul_const _) ((integrable_finset_sum _ fun i _ => i3 i).const_mul _), integral_mul_const,
      integral_const_mul, integral_finset_sum _ fun i _ => i3 i]
    --> ⊢ en W ψ X ≤ (∫ (a : ι → ℝ), g a X ∂m) * ψ X ^ 2 - 1 / 2 * ∑ i, ∫ (a : ι → ℝ), ∑ i_1, (dd (Pi.single i (ee i_1)) ψ X + ψ X / 2 * L p (Pi.single i (ee i_1)) a X) ^ 2 ∂m
    simp only [integral_finset_sum _ fun k _ => (sq _ _ _).1, (sq _ _ _).2, Finset.sum_add_distrib, ← Finset.mul_sum, en, gri]
    --> ⊢ W X * ψ X ^ 2 - 1 / 2 * ∑ i, ∑ k, dd (Pi.single i (ee k)) ψ X ^ 2 ≤ (∫ (a : ι → ℝ), g a X ∂m) * ψ X ^ 2 - 1 / 2 * (∑ x, ∑ x_1, dd (Pi.single x (ee x_1)) ψ X ^ 2 + (ψ X / 2) ^ 2 * ∑ i, ∑ i_1, ∑ a, dd (Pi.single i (ee i_1)) (q p a) X ^ 2)
    by_cases e : X ∈ S
    --> e : X ∈ S
    · grw [← hm X e p m G gi, Finset.sum_comm (γ := ι)]
      --> ⊢ … ≤ (W X + 1 / 8 * ∑ y, ∑ x, gri y (fun X => q p x X) X) * ψ X ^ 2 - …
      simp only [gri, Finset.sum_comm (γ := ι) (α := Fin 3)]; /-> ⊢ … ≤ (W X + 1 / 8 * ∑ y, ∑ y_1, ∑ x, dd (Pi.single y (ee y_1)) (fun X => q p x X) X ^ 2) * ψ X ^ 2 - … -/ linarith
    --> e : X ∉ S
    · simp [hS X e]
  have := integral_nonpos (μ := γ) (f := fun σ => ∫ X, F σ X) a1
  --> this : ∫ (x : ι → ℝ), ∫ (X : Cf N), F x X ∂γ ≤ 0
  rw [integral_integral_swap Fi] at this
  --> this : ∫ (y : Cf N), ∫ (x : ι → ℝ), F x y ∂γ ≤ 0
  have := (integral_mono ((hψ.int hW).const_mul (Fintype.card (Equiv.Perm (Fin N)))) Fi.integral_prod_right fun X => by
    --> X : Cf N  ⊢ ↑(Fintype.card (Equiv.Perm (Fin N))) * en W ψ X ≤ ∫ (x : ι → ℝ), uncurry F (x, X) ∂γ
    simp only [uncurry, F]
    --> ⊢ ↑(Fintype.card (Equiv.Perm (Fin N))) * en W ψ X ≤ ∫ (x : ι → ℝ), ∑ p, w p x X * H p x X ∂γ
    grw [integral_finset_sum _ fun p _ => ((wB p).mul (HB p)).int X, ← Finset.sum_le_sum fun p _ => a2 p X]; simp).trans this
  --> this : ∫ (x : Cf N), ↑(Fintype.card (Equiv.Perm (Fin N))) * en W ψ x ≤ 0
  rw [integral_const_mul] at this
  --> this : ↑(Fintype.card (Equiv.Perm (Fin N))) * ∫ (a : Cf N), en W ψ a ≤ 0
  exact nonpos_of_mul_nonpos_right this (by positivity)

/-- A very rough measurement of the positions confines the particles to a finite volume. -/
theorem Holds.window [NeZero N] {k e l : ℝ} (k0 : 0 < k) (e0 : 0 < e) (l0 : 0 < l) (hW : Continuous W)
    (h : ∀ ω : Space → ℝ, Continuous ω → (∀ y, 0 ≤ ω y) → Gd (fun y => Real.exp (-l * ω y)) →
      ∫ y, Real.exp (-l * ω y) ≤ N * √(π / (e * k ^ 2)) ^ 3 → Holds c S fun X => W X - ∑ i, ω (X i)) :
    Holds c S fun X => W X - 3 * N * (k ^ 2 / 8 + e / l) := by
  let d (σ : Fin N × Fin 3 → ℝ) (j : Fin N) (y : Space) := ∑ b, (σ (j, b) - k * y b) ^ 2
  have P0 : ∀ σ y, 0 < ∑ j, Real.exp (-e * d σ j y) := fun _ _ => Finset.sum_pos (fun _ _ => Real.exp_pos _) Finset.univ_nonempty
  let ω σ y := pp (-Real.log (∑ j, Real.exp (-e * d σ j y))) / l
  have ωc : Continuous fun p : _ × _ => ω p.1 p.2 :=
    (pp_cont.comp (Continuous.log (by simp only [d]; fun_prop) fun p => (P0 _ _).ne').neg).div_const _
  --> ωc : Continuous fun p => ω p.1 p.2
  have ω0 : ∀ σ y, 0 ≤ ω σ y := fun σ y => by positivity
  have ω1 : ∀ j σ y, ω σ y ≤ e / l * d σ j y := fun j σ y => by
    --> j : Fin N;  σ : Fin N × Fin 3 → ℝ;  y : Space  ⊢ ω σ y ≤ e / l * d σ j y
    rw [div_mul_eq_mul_div]; simp only [ω]; gcongr
    --> ⊢ pp (-Real.log (∑ j, rexp (-e * d σ j y))) ≤ e * d σ j y
    refine pp_le ?_ (by positivity)
    --> ⊢ -Real.log (∑ j, rexp (-e * d σ j y)) ≤ e * d σ j y
    rw [neg_le, Real.le_log_iff_exp_le (P0 σ y), ← neg_mul]
    --> ⊢ rexp (-e * d σ j y) ≤ ∑ j, rexp (-e * d σ j y)
    exact Finset.single_le_sum (f := fun j => Real.exp (-e * d σ j y)) (fun _ _ => by positivity) (Finset.mem_univ j)
  have ωB : ExpB ω := ExpB.dom (g := fun σ y => e / l * d σ 0 y) (by simp only [d]; expb) ωc
    fun σ y => (abs_of_nonneg (ω0 σ y)).le.trans (ω1 0 σ y)
  refine Holds.measure (fun (a : Fin N × Fin 3) X => k * X a.1 a.2) (by fun_prop) (g := fun σ X => W X - ∑ i, ω σ (X i))
    ((ExpB.const hW).sub (.sum _ fun i => ωB.comp (continuous_apply i))) (fun σ => ?_) (by fun_prop) fun X _ p m G gi => ?_
  --> σ : Fin N × Fin 3 → ℝ  ⊢ Holds c S fun X => W X - ∑ i, ω σ (X i)
  · let z j : Space := .toLp 2 fun b => σ (j, b) / k
    have a0 : 0 < e * k ^ 2 := by positivity
    have le : ∀ y, Real.exp (-l * ω σ y) ≤ ∑ j, Real.exp (-(e * k ^ 2) * ‖y - z j‖ ^ 2) := fun y => by
      --> y : Space  ⊢ rexp (-l * ω σ y) ≤ ∑ j, rexp (-(e * k ^ 2) * ‖y - z j‖ ^ 2)
      have : ∀ j, -(e * k ^ 2) * ‖y - z j‖ ^ 2 = -e * d σ j y := fun j => by
        --> j : Fin N  ⊢ -(e * k ^ 2) * ‖y - z j‖ ^ 2 = -e * d σ j y
        simp [d, z, EuclideanSpace.real_norm_sq_eq, Fin.sum_univ_three]; field_simp; /-> ⊢ (k * y.ofLp 0 - σ (j, 0)) ^ 2 + (k * y.ofLp 1 - σ (j, 1)) ^ 2 + (k * y.ofLp 2 - σ (j, 2)) ^ 2 = (σ (j, 0) - k * y.ofLp 0) ^ 2 + (σ (j, 1) - k * y.ofLp 1) ^ 2 + (σ (j, 2) - k * y.ofLp 2) ^ 2 -/ ring
      simp only [this]
      --> ⊢ rexp (-l * ω σ y) ≤ ∑ x, rexp (-e * d σ x y)
      rw [← Real.le_log_iff_exp_le (P0 σ y), neg_mul, mul_div_cancel₀ _ l0.ne', neg_le]; /-> ⊢ -Real.log (∑ j, rexp (-e * d σ j y)) ≤ pp (-Real.log (∑ j, rexp (-e * d σ j y))) -/ exact le_pp _
    have g1 := Gd.sum .univ fun j _ => gauss_gd a0 (z j)
    --> g1 : Gd fun x => ∑ i, rexp (-(e * k ^ 2) * ‖x - z i‖ ^ 2)
    have c1 : Continuous (ω σ) := Continuous.uncurry_left (f := ω) σ ωc
    have g2 := g1.dom (f := fun y => Real.exp (-l * ω σ y)) (c1.const_mul _).rexp fun y => by rw [Real.abs_exp]; /-> y : Space  ⊢ rexp (-l * ω σ y) ≤ ∑ i, rexp (-(e * k ^ 2) * ‖y - z i‖ ^ 2) -/ exact le y
    --> g2 : Gd fun y => rexp (-l * ω σ y)
    refine h _ c1 (ω0 σ) g2 ((gmono le g2 g1).trans ?_)
    --> ⊢ ∫ (x : Space), ∑ j, rexp (-(e * k ^ 2) * ‖x - z j‖ ^ 2) ≤ ↑N * √(π / (e * k ^ 2)) ^ 3
    rw [gsum _ fun j => gauss_gd a0 _]; simp only [gauss_int a0]; /-> ⊢ ∑ x, √(π / (e * k ^ 2)) ^ 3 ≤ ↑N * √(π / (e * k ^ 2)) ^ 3 -/ simp
  --> X : Cf N;  x✝ : X ∈ S;  p : Equiv.Perm (Fin N);  m : Measure (Fin N × Fin 3 → ℝ)
  --> G : Gauss m fun a => k * ((X ∘ ⇑p) a.1).ofLp a.2;  gi : Integrable (fun x => W X - ∑ i, ω x (X i)) m
  --> ⊢ W X - 3 * ↑N * (k ^ 2 / 8 + e / l) + 1 / 8 * ∑ a, ∑ i, gri i (fun X => k * ((X ∘ ⇑p) a.1).ofLp a.2) X ≤ ∫ (σ : Fin N × Fin 3 → ℝ), W X - ∑ i, ω σ (X i) ∂m
  · have := G.prob
    --> this : IsProbabilityMeasure m
    have mo := fun a => G.mom (Pi.single a 1)
    --> mo : ∀ (a : Fin N × Fin 3), Integrable (fun σ => ∑ i, (σ i - k * ((X ∘ ⇑p) i.1).ofLp i.2) * Pi.single a 1 i) m ∧ Integrable (fun σ => (∑ i, (σ i - k * ((X ∘ ⇑p) i.1).ofLp i.2) * Pi.single a 1 i) ^ 2) m ∧ ∫ (σ : Fin N × Fin 3 → ℝ), ∑ i, (σ i - k * ((X ∘ ⇑p) i.1).ofLp i.2) * Pi.single a 1 i ∂m = 0 ∧ ∫ (σ : Fin N × Fin 3 → ℝ), (∑ i, (σ i - k * ((X ∘ ⇑p) i.1).ofLp i.2) * Pi.single a 1 i) ^ 2 ∂m = ∑ i, Pi.single a 1 i ^ 2
    simp only [Pi.single_apply, mul_ite, mul_one, mul_zero, Finset.sum_ite_eq', Finset.mem_univ, if_true, ite_pow, one_pow,
      zero_pow two_ne_zero, comp] at mo
    --> mo : ∀ (a : Fin N × Fin 3), Integrable (fun σ => σ a - k * (X (p a.1)).ofLp a.2) m ∧ Integrable (fun σ => (σ a - k * (X (p a.1)).ofLp a.2) ^ 2) m ∧ ∫ (σ : Fin N × Fin 3 → ℝ), σ a - k * (X (p a.1)).ofLp a.2 ∂m = 0 ∧ ∫ (σ : Fin N × Fin 3 → ℝ), (σ a - k * (X (p a.1)).ofLp a.2) ^ 2 ∂m = 1
    have i1 := (integrable_finset_sum .univ fun a _ => (mo a).2.1).const_mul (e / l)
    --> i1 : Integrable (fun x => e / l * ∑ i, (x i - k * (X (p i.1)).ofLp i.2) ^ 2) m
    refine le_trans (le_of_eq ?_) (integral_mono ((integrable_const (W X)).sub i1) gi fun σ => ?_)
    --> ⊢ … = ∫ (x : Fin N × Fin 3 → ℝ), ((fun x => W X) - fun x => e / l * ∑ i, (x i - k * (X (p i.1)).ofLp i.2) ^ 2) x ∂m
    · have : ∀ (a : Fin N × Fin 3) i b, dd (Pi.single i (ee b)) (fun X : Cf N => k * X (p a.1) a.2) X =
          if p a.1 = i then if a.2 = b then k else 0 else 0 := fun a i b => dd_eq (by fun_prop)
        ((((hasDerivAt_mul_const _).const_add _).const_mul k).congr_deriv (by split_ifs <;> simp [*]))
      rw [integral_sub' (integrable_const _) i1, integral_const_mul, integral_finset_sum _ fun a _ => (mo a).2.1]
      --> ⊢ … = ∫ (a : Fin N × Fin 3 → ℝ), W X ∂m - e / l * ∑ i, ∫ (a : Fin N × Fin 3 → ℝ), (a i - k * (X (p i.1)).ofLp i.2) ^ 2 ∂m
      simp only [(mo _).2.2.2, gri, comp, this]; simp; /-> ⊢ W X - 3 * ↑N * (k ^ 2 / 8 + e / l) + 8⁻¹ * (↑N * 3 * k ^ 2) = W X - e / l * (↑N * 3) -/ ring
    --> σ : Fin N × Fin 3 → ℝ
    --> ⊢ ((fun x => W X) - fun x => e / l * ∑ i, (x i - k * (X (p i.1)).ofLp i.2) ^ 2) σ ≤ W X - ∑ i, ω σ (X i)
    · simp only [Pi.sub_apply, sub_le_sub_iff_left]
      --> ⊢ ∑ i, ω σ (X i) ≤ e / l * ∑ i, (σ i - k * (X (p i.1)).ofLp i.2) ^ 2
      rw [← p.sum_comp _ _ (by simp), Fintype.sum_prod_type, Finset.mul_sum]
      --> ⊢ ∑ x, ω σ (X (p x)) ≤ ∑ i, e / l * ∑ y, (σ (i, y) - k * (X (p (i, y).1)).ofLp (i, y).2) ^ 2
      exact Finset.sum_le_sum fun j _ => ω1 j σ _

lemma pp_sq_deriv (x : ℝ) : HasDerivAt (fun x => pp x ^ 2) (2 * pp x) x := by
  refine hasDerivAt_of_hasDerivAt_of_ne' (x := 0) (g := fun x => 2 * pp x) (fun y hy => ?_) (by fun_prop) (by fun_prop) x
  --> y : ℝ;  hy : y ≠ 0  ⊢ HasDerivAt (fun x => pp x ^ 2) (2 * pp y) y
  rcases hy.lt_or_gt with h | h
  --> h : y < 0
  · rw [pp_neg h.le, mul_zero]
    --> ⊢ HasDerivAt (fun x => pp x ^ 2) 0 y
    exact (hasDerivAt_const y 0).congr_of_eventuallyEq ((eventually_lt_nhds h).mono fun z hz => by simp [pp_neg hz.le])
  --> h : 0 < y
  · rw [pp_pos h.le]
    --> ⊢ HasDerivAt (fun x => pp x ^ 2) (2 * y) y
    exact ((hasDerivAt_pow 2 y).congr_deriv (by simp)).congr_of_eventuallyEq
      ((eventually_gt_nhds h).mono fun z hz => by simp [pp_pos hz.le])

lemma pp_sq_shift (a x : ℝ) : HasDerivAt (fun x => pp (x - a) ^ 2) (2 * pp (x - a)) x := (pp_sq_deriv _).comp_sub_const x a

lemma c1_of {f f' : ℝ → ℝ} (h : ∀ x, HasDerivAt f (f' x) x) (hc : Continuous f') : ContDiff ℝ 1 f :=
  contDiff_one_iff_deriv.2 ⟨fun x => (h x).differentiableAt, by rwa [funext fun x => (h x).deriv]⟩

/-- The IMS localisation formula for one symmetric function `Z`. -/
theorem Holds.ims {Z : Cf N → ℝ} (Zd : ContDiff ℝ 1 Z) (Zs : ∀ (p : Equiv.Perm (Fin N)) X, Z (X ∘ p) = Z X)
    {z lo hi B : ℝ} (lt : lo < hi) (B0 : 0 ≤ B) (hB : ∀ X, Z X ≤ hi → ∑ i, gri i Z X ≤ B) (hW : Continuous W)
    (h1 : Holds c {X | z ≤ Z X ∧ Z X ≤ hi} W) (h2 : Holds c {X | lo ≤ Z X} W) :
    Holds c {X | z ≤ Z X} fun X => W X - 1.26 * B / (hi - lo) ^ 2 := by
  intro ψ hψ hS
  --> ψ : Cf N → ℝ;  hψ : Adm c ψ;  hS : ∀ X ∉ {X | z ≤ Z X}, ψ X = 0
  --> ⊢ ∫ (X : Cf N), en (fun X => W X - 1.26 * B / (hi - lo) ^ 2) ψ X ≤ 0
  obtain ⟨d, d0, rfl⟩ : ∃ d > 0, hi = lo + 100 * d := ⟨(hi - lo) / 100, by linarith, by ring⟩
  --> ⊢ ∫ (X : Cf N), en (fun X => W X - 1.26 * B / (lo + 100 * d - lo) ^ 2) ψ X ≤ 0
  let θ x := π / (396 * d ^ 2) * (pp (x - lo) ^ 2 - pp (x - (lo + d)) ^ 2 - pp (x - (lo + 99 * d)) ^ 2 + pp (x - (lo + 100 * d)) ^ 2)
  let u x := 2 * pp (x - lo) - 2 * pp (x - (lo + d)) - 2 * pp (x - (lo + 99 * d)) + 2 * pp (x - (lo + 100 * d))
  have θd : ∀ x, HasDerivAt θ (π / (396 * d ^ 2) * u x) x := fun x =>
    ((((pp_sq_shift _ x).fun_sub (pp_sq_shift _ x)).fun_sub (pp_sq_shift _ x)).fun_add (pp_sq_shift _ x)).const_mul _
  have θ1 : ContDiff ℝ 1 fun X => θ (Z X) := (c1_of θd (by fun_prop)).comp Zd
  have A1 := hψ.mul θ1.cos (by simp [Zs])
  --> A1 : Adm c fun X => Real.cos (θ (Z X)) * ψ X
  have A2 := hψ.mul θ1.sin (by simp [Zs])
  --> A2 : Adm c fun X => Real.sin (θ (Z X)) * ψ X
  have b1 := h1 _ A1 fun X hX => by
    --> X : Cf N;  hX : X ∉ {X | z ≤ Z X ∧ Z X ≤ lo + 100 * d}  ⊢ Real.cos (θ (Z X)) * ψ X = 0
    by_cases e : z ≤ Z X
    --> e : z ≤ Z X
    · have : lo + 100 * d < Z X := lt_of_not_ge fun h => hX ⟨e, h⟩
      have : θ (Z X) = π / 2 := by simp only [θ]; (repeat rw [pp_pos (by linarith)]); field_simp; /-> ⊢ ((Z X - lo) ^ 2 - (Z X - (lo + d)) ^ 2 - (Z X - (lo + d * 99)) ^ 2 + (Z X - (lo + d * 100)) ^ 2) * 2 = 396 * d ^ 2 -/ ring
      simp [this]
    --> e : ¬z ≤ Z X
    · simp [hS X e]
  --> b1 : ∫ (X : Cf N), en W (fun X => Real.cos (θ (Z X)) * ψ X) X ≤ 0
  have b2 := h2 _ A2 fun X hX => by
    --> X : Cf N;  hX : X ∉ {X | lo ≤ Z X}  ⊢ Real.sin (θ (Z X)) * ψ X = 0
    have : Z X < lo := lt_of_not_ge hX
    simp only [θ]; (repeat rw [pp_neg (by linarith)]); /-> ⊢ Real.sin (π / (396 * d ^ 2) * (0 ^ 2 - 0 ^ 2 - 0 ^ 2 + 0 ^ 2)) * ψ X = 0 -/ simp
  --> b2 : ∫ (X : Cf N), en W (fun X => Real.sin (θ (Z X)) * ψ X) X ≤ 0
  refine le_trans ?_ (add_nonpos b1 b2)
  --> ⊢ … ≤ (∫ (X : Cf N), en W (fun X => Real.cos (θ (Z X)) * ψ X) X) + ∫ (X : Cf N), en W (fun X => Real.sin (θ (Z X)) * ψ X) X
  rw [← integral_add (A1.int hW) (A2.int hW)]
  --> ⊢ … ≤ ∫ (a : Cf N), en W (fun X => Real.cos (θ (Z X)) * ψ X) a + en W (fun X => Real.sin (θ (Z X)) * ψ X) a
  refine integral_mono (hψ.int (by fun_prop)) ((A1.int hW).add (A2.int hW)) fun X => ?_
  --> X : Cf N
  --> ⊢ … ≤ en W (fun X => Real.cos (θ (Z X)) * ψ X) X + en W (fun X => Real.sin (θ (Z X)) * ψ X) X
  have e : ∑ i, gri i (fun X => Real.cos (θ (Z X)) * ψ X) X + ∑ i, gri i (fun X => Real.sin (θ (Z X)) * ψ X) X =
      ∑ i, gri i ψ X + ψ X ^ 2 * ((π / (396 * d ^ 2) * u (Z X)) ^ 2 * ∑ i, gri i Z X) := by
    simp only [gri, Finset.mul_sum, ← Finset.sum_add_distrib]; congr! 2
    --> x✝¹ : Fin N;  a✝¹ : x✝¹ ∈ Finset.univ;  x✝ : Fin 3;  a✝ : x✝ ∈ Finset.univ
    --> ⊢ dd (Pi.single x✝¹ (ee x✝)) (fun X => Real.cos (θ (Z X)) * ψ X) X ^ 2 + dd (Pi.single x✝¹ (ee x✝)) (fun X => Real.sin (θ (Z X)) * ψ X) X ^ 2 = dd (Pi.single x✝¹ (ee x✝)) ψ X ^ 2 + ψ X ^ 2 * ((π / (396 * d ^ 2) * u (Z X)) ^ 2 * dd (Pi.single x✝¹ (ee x✝)) Z X ^ 2)
    rw [dd_mul θ1.cos hψ.d, dd_mul θ1.sin hψ.d, dd_comp Zd (θd _).cos, dd_comp Zd (θd _).sin]
    --> ⊢ (-Real.sin (θ (Z X)) * (π / (396 * d ^ 2) * u (Z X)) * dd (Pi.single x✝¹ (ee x✝)) Z X * ψ X + Real.cos (θ (Z X)) * dd (Pi.single x✝¹ (ee x✝)) ψ X) ^ 2 + (Real.cos (θ (Z X)) * (π / (396 * d ^ 2) * u (Z X)) * dd (Pi.single x✝¹ (ee x✝)) Z X * ψ X + Real.sin (θ (Z X)) * dd (Pi.single x✝¹ (ee x✝)) ψ X) ^ 2 = …
    have := Real.cos_sq' (θ (Z X))
    --> this : Real.cos (θ (Z X)) ^ 2 = 1 - Real.sin (θ (Z X)) ^ 2
    generalize π / (396 * d ^ 2) * u (Z X) = t
    --> t : ℝ
    --> ⊢ (-Real.sin (θ (Z X)) * t * dd (Pi.single x✝¹ (ee x✝)) Z X * ψ X + …) ^ 2 + (Real.cos (θ (Z X)) * t * dd (Pi.single x✝¹ (ee x✝)) Z X * ψ X + …) ^ 2 = dd (Pi.single x✝¹ (ee x✝)) ψ X ^ 2 + ψ X ^ 2 * (t ^ 2 * dd (Pi.single x✝¹ (ee x✝)) Z X ^ 2)
    generalize θ (Z X) = a at this ⊢
    --> a : ℝ;  this : Real.cos a ^ 2 = 1 - Real.sin a ^ 2
    --> ⊢ (-Real.sin a * t * dd (Pi.single x✝¹ (ee x✝)) Z X * ψ X + Real.cos a * dd (Pi.single x✝¹ (ee x✝)) ψ X) ^ 2 + (Real.cos a * t * dd (Pi.single x✝¹ (ee x✝)) Z X * ψ X + Real.sin a * dd (Pi.single x✝¹ (ee x✝)) ψ X) ^ 2 = …
    grind only
  have l : (π / (396 * d ^ 2) * u (Z X)) ^ 2 * ∑ i, gri i Z X ≤ 2 * (1.26 * B / (lo + 100 * d - lo) ^ 2) := by
    rcases le_total (Z X) (lo + 100 * d) with h | h
    --> h : Z X ≤ lo + 100 * d
    · have : u (Z X) ^ 2 ≤ (2 * d) ^ 2 := by
        generalize Z X = x; clear * - d0; /-> x : ℝ  ⊢ u x ^ 2 ≤ (2 * d) ^ 2 -/ apply sq_le_sq' <;> (simp only [u, pp]; grind)
      grw [hB X h, mul_pow, this, Real.pi_lt_d4.le, add_sub_cancel_left]; field_simp; /-> ⊢ 3.1416 ^ 2 * 2 * B * 100 ^ 2 ≤ 396 ^ 2 * B * 1.26 -/ linarith
    --> h : lo + 100 * d ≤ Z X
    · have : u (Z X) = 0 := by simp only [u]; (repeat rw [pp_pos (by linarith)]); /-> ⊢ 2 * (Z X - lo) - 2 * (Z X - (lo + d)) - 2 * (Z X - (lo + 99 * d)) + 2 * (Z X - (lo + 100 * d)) = 0 -/ ring
      rw [this, mul_zero, zero_pow two_ne_zero, zero_mul]; /-> ⊢ 0 ≤ 2 * (1.26 * B / (lo + 100 * d - lo) ^ 2) -/ positivity
  simp only [en, mul_pow (Real.cos _), mul_pow (Real.sin _), Real.cos_sq']
  --> ⊢ (W X - 1.26 * B / (lo + 100 * d - lo) ^ 2) * ψ X ^ 2 - 1 / 2 * ∑ i, gri i ψ X ≤ W X * ((1 - Real.sin (θ (Z X)) ^ 2) * ψ X ^ 2) - 1 / 2 * ∑ i, gri i (fun X => Real.cos (θ (Z X)) * ψ X) X + (W X * (Real.sin (θ (Z X)) ^ 2 * ψ X ^ 2) - 1 / 2 * ∑ i, gri i (fun X => Real.sin (θ (Z X)) * ψ X) X)
  linarith [mul_le_mul_of_nonneg_left l (sq_nonneg (ψ X))]

end
end

section
/-! # The mean effect of the noise in the measured potential -/
open MeasureTheory Set Filter Topology Function
open scoped Real
noncomputable section

/-- Chernoff's bound on the mean of `pp (ξ - a) ^ 3`. -/
def cher (s l a : ℝ) : ℝ := (3 / l) ^ 3 * Real.exp (s ^ 2 * l ^ 2 / 2 - l * a - 3)

lemma cube_taylor (v : ℝ) {z z' : ℝ} (h : z' ≤ z) :
    pp (v + z') ^ 3 ≤ pp v ^ 3 + 3 * pp v ^ 2 * z + 3 * pp v * z ^ 2 + pp (z' - pp (-v)) ^ 3 := by
  rcases le_total v 0 with v0 | v0
  --> v0 : v ≤ 0
  · simp [pp_neg v0, pp_pos (neg_nonneg.2 v0), add_comm]
  --> v0 : 0 ≤ v
  rw [pp_pos v0, pp_neg (neg_nonpos.2 v0), sub_zero]
  --> ⊢ pp (v + z') ^ 3 ≤ v ^ 3 + 3 * v ^ 2 * z + 3 * v * z ^ 2 + pp z' ^ 3
  rcases le_total 0 z' with p | p
  --> p : 0 ≤ z'
  · rw [pp_pos p, pp_pos (by positivity)]; grw [← h]; /-> ⊢ (v + z') ^ 3 ≤ v ^ 3 + 3 * v ^ 2 * z' + 3 * v * z' ^ 2 + z' ^ 3 -/ linarith
  --> p : z' ≤ 0
  rw [pp_neg p]
  --> ⊢ pp (v + z') ^ 3 ≤ v ^ 3 + 3 * v ^ 2 * z + 3 * v * z ^ 2 + 0 ^ 3
  rcases le_total (v + z') 0 with k | k
  --> k : v + z' ≤ 0
  · rw [pp_neg k]; /-> ⊢ 0 ^ 3 ≤ v ^ 3 + 3 * v ^ 2 * z + 3 * v * z ^ 2 + 0 ^ 3 -/ linarith [(by positivity : 0 ≤ v * (3 * (2 * z + v) ^ 2 + v ^ 2))]
  --> k : 0 ≤ v + z'
  rw [pp_pos k]
  --> ⊢ (v + z') ^ 3 ≤ v ^ 3 + 3 * v ^ 2 * z + 3 * v * z ^ 2 + 0 ^ 3
  rcases le_total 0 z with l | l
  --> l : 0 ≤ z
  · linarith [pow_le_pow_left₀ k (by linarith : v + z' ≤ v) 3, (by positivity : 0 ≤ v ^ 2 * z + v * z ^ 2)]
  --> l : z ≤ 0
  · linarith [pow_le_pow_left₀ k (by linarith : v + z' ≤ v + z) 3, pow_nonneg (neg_nonneg.2 l) 3]

lemma pp_sq_le (x : ℝ) : pp x ^ 2 ≤ x ^ 2 := by
  rcases le_total x 0 with h | h <;> simp [pp_neg, pp_pos, h, sq_nonneg]

lemma pp_add (x y : ℝ) : pp (x + y) ≤ pp x + pp y := pp_le (add_le_add (le_pp x) (le_pp y)) (by positivity)

variable {ι : Type} [Fintype ι] {m : Measure (ι → ℝ)} {Q : ι → ℝ}

lemma Gauss.mean_le (G : Gauss m Q) {F : ι → ℝ} {s : ℝ} (hF : ∑ a, F a ^ 2 ≤ s ^ 2) (c0 c1 c2 c3 l : ℝ) (h2 : 0 ≤ c2) (h3 : 0 ≤ c3)
    (f : ℝ → ℝ) (fc : Continuous f) (f0 : ∀ x, 0 ≤ f x) (h : ∀ x, f x ≤ c0 + c1 * x + c2 * x ^ 2 + c3 * Real.exp (l * x)) :
    Integrable (fun σ => f (∑ a, (σ a - Q a) * F a)) m ∧
      ∫ σ, f (∑ a, (σ a - Q a) * F a) ∂m ≤ c0 + c2 * s ^ 2 + c3 * Real.exp (s ^ 2 * l ^ 2 / 2) := by
  have := G.prob
  --> this : IsProbabilityMeasure m
  obtain ⟨i1, i2, e1, e2⟩ := G.mom F
  --> i1 : Integrable (fun σ => ∑ i, (σ i - Q i) * F i) m
  --> i2 : Integrable (fun σ => (∑ i, (σ i - Q i) * F i) ^ 2) m
  --> e1 : ∫ (σ : ι → ℝ), ∑ i, (σ i - Q i) * F i ∂m = 0
  --> e2 : ∫ (σ : ι → ℝ), (∑ i, (σ i - Q i) * F i) ^ 2 ∂m = ∑ i, F i ^ 2
  have j1 := (integrable_const c0).fun_add (i1.const_mul c1)
  --> j1 : Integrable (fun i => c0 + c1 * ∑ i_1, (i i_1 - Q i_1) * F i_1) m
  have j2 := j1.fun_add (i2.const_mul c2)
  --> j2 : Integrable (fun i => c0 + c1 * ∑ i_1, (i i_1 - Q i_1) * F i_1 + c2 * (∑ i_1, (i i_1 - Q i_1) * F i_1) ^ 2) m
  have j3 := j2.fun_add ((G.ie F l).const_mul c3)
  --> j3 : Integrable (fun i => c0 + c1 * ∑ i_1, (i i_1 - Q i_1) * F i_1 + c2 * (∑ i_1, (i i_1 - Q i_1) * F i_1) ^ 2 + c3 * rexp (l * ∑ i_1, (i i_1 - Q i_1) * F i_1)) m
  have i : Integrable (fun σ => f (∑ a, (σ a - Q a) * F a)) m :=
    j3.mono' (Continuous.aestronglyMeasurable (by fun_prop)) (.of_forall fun σ => (abs_of_nonneg (f0 _)).le.trans (h _))
  refine ⟨i, (integral_mono i j3 fun σ => h _).trans ?_⟩
  --> ⊢ ∫ (x : ι → ℝ), c0 + c1 * ∑ i, (x i - Q i) * F i + c2 * (∑ i, (x i - Q i) * F i) ^ 2 + c3 * rexp (l * ∑ i, (x i - Q i) * F i) ∂m ≤ …
  rw [integral_add j2 ((G.ie F l).const_mul c3), integral_add j1 (i2.const_mul c2), integral_add (integrable_const c0) (i1.const_mul c1)]
  --> ⊢ ∫ (a : ι → ℝ), c0 ∂m + ∫ (a : ι → ℝ), c1 * ∑ i, (a i - Q i) * F i ∂m + ∫ (a : ι → ℝ), c2 * (∑ i, (a i - Q i) * F i) ^ 2 ∂m + ∫ (a : ι → ℝ), c3 * rexp (l * ∑ i, (a i - Q i) * F i) ∂m ≤ …
  simp only [integral_const_mul, e1, e2, G.mgf]; simp; /-> ⊢ c0 + c2 * ∑ i, F i ^ 2 + c3 * rexp ((∑ i, F i ^ 2) * l ^ 2 / 2) ≤ … -/ gcongr

/-- The noise, with its large values reduced by `w`. -/
def clip (a w x : ℝ) : ℝ := x - min w (pp (x - a))

lemma Gauss.cube (G : Gauss m Q) {F : ι → ℝ} {s l a a2 w : ℝ} (hF : ∑ a, F a ^ 2 ≤ s ^ 2) (s0 : 0 < s) (l0 : 0 < l) (w0 : 0 ≤ w) (v D : ℝ)
    (ha : ∀ x, pp (clip a2 w x - pp (-v)) ≤ pp (x - a)) :
    Integrable (fun σ => pp (v + D + clip a2 w (∑ a, (σ a - Q a) * F a)) ^ 3) m ∧
      ∫ σ, pp (v + D + clip a2 w (∑ a, (σ a - Q a) * F a)) ^ 3 ∂m ≤
        pp v ^ 3 + 3 * pp v ^ 2 * D + 3 * s ^ 2 * pp v + 3 * pp v * D ^ 2 + pp D ^ 3 + 6 * s * D ^ 2 + 1.25 * cher s l a := by
  refine (G.mean_le hF (pp v ^ 3 + 3 * pp v ^ 2 * D + 3 * pp v * D ^ 2 + pp D ^ 3 + 3 * s * D ^ 2) (3 * pp v ^ 2 + 6 * pp v * D + 6 * D ^ 2)
    (3 * pp v + 3 * D ^ 2 / s) (1.25 * (3 / l) ^ 3 * Real.exp (-l * a - 3)) l (by positivity) (by positivity)
    (fun x => pp (v + D + clip a2 w x) ^ 3) (by unfold clip; fun_prop) (fun _ => by positivity) fun x => ?_).imp_right fun h => h.trans (le_of_eq ?_)
  --> x : ℝ
  --> ⊢ pp (v + D + clip a2 w x) ^ 3 ≤ pp v ^ 3 + 3 * pp v ^ 2 * D + 3 * pp v * D ^ 2 + pp D ^ 3 + 3 * s * D ^ 2 + (3 * pp v ^ 2 + 6 * pp v * D + 6 * D ^ 2) * x + (3 * pp v + 3 * D ^ 2 / s) * x ^ 2 + 1.25 * (3 / l) ^ 3 * rexp (-l * a - 3) * rexp (l * x)
  · have le : clip a2 w x ≤ x := sub_le_self _ (by positivity)
    have b1 : pp (clip a2 w x - pp (-v)) ≤ (x + s) ^ 2 / (4 * s) :=
      pp_le (by grw [le, ← pp_nn]; field_simp; linarith [sq_nonneg (x - s)]) (by positivity)
    have b2 : pp (clip a2 w x - pp (-v)) ^ 3 ≤ (3 / l) ^ 3 * (Real.exp (-l * a - 3) * Real.exp (l * x)) := by
      grw [ha, pp_le (y := 3 / l * Real.exp (l * (x - a) / 3 - 1)) (by grw [← Real.add_one_le_exp]; apply le_of_eq; field_simp; ring) (by positivity)]
      --> ⊢ (3 / l * rexp (l * (x - a) / 3 - 1)) ^ 3 ≤ (3 / l) ^ 3 * (rexp (-l * a - 3) * rexp (l * x))
      rw [mul_pow, ← Real.exp_nat_mul, ← Real.exp_add]; gcongr; push_cast; /-> ⊢ 3 * (l * (x - a) / 3 - 1) ≤ -l * a - 3 + l * x -/ linarith
    grw [add_assoc, cube_taylor v (show D + clip a2 w x ≤ D + x by linarith), add_sub_assoc, pp_add D]
    --> ⊢ pp v ^ 3 + 3 * pp v ^ 2 * (D + x) + 3 * pp v * (D + x) ^ 2 + (pp D + pp (clip a2 w x - pp (-v))) ^ 3 ≤ …
    have e0 := pp_nn (clip a2 w x - pp (-v))
    --> e0 : 0 ≤ pp (clip a2 w x - pp (-v))
    generalize pp (clip a2 w x - pp (-v)) = e at *
    --> e : ℝ;  b1 : e ≤ (x + s) ^ 2 / (4 * s);  b2 : e ^ 3 ≤ (3 / l) ^ 3 * (rexp (-l * a - 3) * rexp (l * x))
    --> e0 : 0 ≤ e  ⊢ … + (pp D + e) ^ 3 ≤ …
    have : (pp D + e) ^ 3 ≤ pp D ^ 3 + 12 * pp D ^ 2 * e + 1.25 * e ^ 3 := by linarith [mul_nonneg e0 (sq_nonneg (6 * pp D - e))]
    grw [this, b2, pp_sq_le D, b1]; apply le_of_eq; field_simp; /-> ⊢ pp v * (pp v * (pp v + 3 * (D + x)) + 3 * (D + x) ^ 2) * s * 4 * l ^ 3 + ((pp D ^ 3 * s * 4 + D ^ 2 * 12 * (x + s) ^ 2) * l ^ 3 + 3 ^ 3 * s * 4 * 1.25 * rexp (-(l * a) - 3) * rexp (x * l)) = 4 * (l ^ 3 * (s * (pp v * (pp v * (pp v + 3 * D) + 3 * D ^ 2) + pp D ^ 3 + 3 * D ^ 2 * s + x * (pp v * (pp v * 3 + D * 6) + D ^ 2 * 6)) + 3 * x ^ 2 * (pp v * s + D ^ 2)) + 3 ^ 3 * s * 1.25 * rexp (-(l * a) - 3) * rexp (x * l)) -/ ring
  --> h : ∫ (σ : ι → ℝ), pp (v + D + clip a2 w (∑ a, (σ a - Q a) * F a)) ^ 3 ∂m ≤ pp v ^ 3 + 3 * pp v ^ 2 * D + 3 * pp v * D ^ 2 + pp D ^ 3 + 3 * s * D ^ 2 + (3 * pp v + 3 * D ^ 2 / s) * s ^ 2 + 1.25 * (3 / l) ^ 3 * rexp (-l * a - 3) * rexp (s ^ 2 * l ^ 2 / 2)
  --> ⊢ pp v ^ 3 + 3 * pp v ^ 2 * D + 3 * pp v * D ^ 2 + pp D ^ 3 + 3 * s * D ^ 2 + (3 * pp v + 3 * D ^ 2 / s) * s ^ 2 + 1.25 * (3 / l) ^ 3 * rexp (-l * a - 3) * rexp (s ^ 2 * l ^ 2 / 2) = …
  · rw [cher, show s ^ 2 * l ^ 2 / 2 - l * a - 3 = -l * a - 3 + s ^ 2 * l ^ 2 / 2 by ring, Real.exp_add]; field_simp; /-> ⊢ (pp v * (pp v * (pp v + 3 * D) + 3 * D ^ 2) + pp D ^ 3 + 3 * D ^ 2 * s + 3 * s * (pp v * s + D ^ 2)) * l ^ 3 + 3 ^ 3 * 1.25 * rexp (-(l * a) - 3) * rexp (s ^ 2 * l ^ 2 / 2) = l ^ 3 * (pp v * (pp v * (pp v + 3 * D) + 3 * s ^ 2 + 3 * D ^ 2) + pp D ^ 3 + D ^ 2 * s * 6) + 3 ^ 3 * 1.25 * rexp (-(l * a) - 3) * rexp (s ^ 2 * l ^ 2 / 2) -/ ring

lemma tonelli [SFinite m] {F : (ι → ℝ) → Space → ℝ} {B : Space → ℝ} (c : Continuous fun p : _ × _ => F p.1 p.2)
    (F0 : ∀ σ y, 0 ≤ F σ y) (hB : Integrable B) (h : ∀ y, Integrable (F · y) m ∧ ∫ σ, F σ y ∂m ≤ B y) :
    (∀ᵐ σ ∂m, Integrable (F σ)) ∧ Integrable (fun σ => ∫ y, F σ y) m ∧ ∫ σ, (∫ y, F σ y) ∂m ≤ ∫ y, B y := by
  have i : Integrable (uncurry F) (m.prod volume) := (integrable_prod_iff' c.aestronglyMeasurable).2 ⟨.of_forall fun y => (h y).1,
    hB.mono' c.norm.stronglyMeasurable.integral_prod_left'.aestronglyMeasurable (.of_forall fun y => by
      --> y : Space  ⊢ ‖∫ (x : ι → ℝ), ‖F (x, y).1 (x, y).2‖ ∂m‖ ≤ B y
      simpa only [Real.norm_of_nonneg (F0 _ y), Real.norm_of_nonneg (integral_nonneg fun σ => F0 σ y)] using (h y).2)⟩
  exact ⟨i.prod_right_ae, i.integral_prod_left, (integral_integral_swap i).trans_le (integral_mono i.integral_prod_right hB fun y => (h y).2)⟩

lemma Gauss.lam (G : Gauss m Q) {F : ι → Space → ℝ} (Fc : ∀ a, Continuous (F a)) {s l a2 e C μ b ν R : ℝ} {n : ℕ}
    (hF : ∀ y, ∑ a, F a y ^ 2 ≤ s ^ 2) (l0 : 0 < l) (C0 : 0 ≤ C) (ν0 : 0 ≤ ν) (he : Real.exp (s ^ 2 * l ^ 2 / 2 - l * a2) / l ≤ e)
    {ρ ω v Vm B : Space → ℝ} (ρc : Continuous ρ) (ρs : HasCompactSupport ρ) (ρ0 : ∀ y, 0 ≤ ρ y) (ωc : Continuous ω) (ω0 : ∀ y, 0 ≤ ω y)
    (vc : Continuous v) (Vc : Continuous Vm)
    (sea : ∀ V, Continuous V → Integrable (fun x => pp (V x) ^ 3) →
      Sea (fun x => V x - μ) (C * (∫ x, pp (V x) ^ 3) - (∫ x, (V x - Vm x) * ρ x) + b))
    (Bi : Integrable B) (hB : ∀ y, Integrable (fun σ => pp (v y + clip a2 (ω y) (∑ a, (σ a - Q a) * F a y)) ^ 3) m ∧
      ∫ σ, pp (v y + clip a2 (ω y) (∑ a, (σ a - Q a) * F a y)) ^ 3 ∂m ≤ B y)
    (P : (ι → ℝ) → Space → ℝ) (hP : ∀ σ, ∀ y ∈ box R, P σ y ≤ v y + ∑ a, (σ a - Q a) * F a y - ω y - μ + ν) :
    ∃ L, Integrable L m ∧ (∀ᵐ σ ∂m, Lam R n (P σ) ≤ L σ) ∧
      ∫ σ, L σ ∂m ≤ n * ν + b + C * (∫ y, B y) - ∫ y, (v y - Vm y - e) * ρ y := by
  have := G.prob
  --> this : IsProbabilityMeasure m
  have iρ : ∀ f : Space → ℝ, Continuous f → Integrable fun y => f y * ρ y := fun f hf => (hf.mul ρc).integrable_of_hasCompactSupport ρs.mul_left
  obtain ⟨a1, a2', a3⟩ := tonelli (m := m) (F := fun σ y => pp (v y + clip a2 (ω y) (∑ a, (σ a - Q a) * F a y)) ^ 3)
    (by unfold clip; fun_prop) (fun _ _ => by positivity) Bi hB
  --> a1 : ∀ᵐ (σ : ι → ℝ) ∂m, Integrable (fun y => pp (v y + clip a2 (ω y) (∑ a, (σ a - Q a) * F a y)) ^ 3) volume
  --> a2' : Integrable (fun σ => ∫ (y : Space), pp (v y + clip a2 (ω y) (∑ a, (σ a - Q a) * F a y)) ^ 3) m
  --> a3 : ∫ (σ : ι → ℝ), ∫ (y : Space), pp (v y + clip a2 (ω y) (∑ a, (σ a - Q a) * F a y)) ^ 3 ∂m ≤ ∫ (y : Space), B y
  obtain ⟨-, b2, b3⟩ := tonelli (m := m) (F := fun σ y => min (ω y) (pp (∑ a, (σ a - Q a) * F a y - a2)) * ρ y)
    (by fun_prop) (fun _ y => mul_nonneg (le_min (ω0 y) (pp_nn _)) (ρ0 y)) (iρ (fun _ => e) (by fun_prop)) fun y => by
      --> y : Space
      --> ⊢ Integrable (fun x => min (ω y) (pp (∑ a, (x a - Q a) * F a y - a2)) * ρ y) m ∧ ∫ (σ : ι → ℝ), min (ω y) (pp (∑ a, (σ a - Q a) * F a y - a2)) * ρ y ∂m ≤ e * ρ y
      obtain ⟨i, h⟩ := G.mean_le (hF y) 0 0 0 (Real.exp (-(l * a2)) / l) l le_rfl (by positivity) (fun x => min (ω y) (pp (x - a2)))
        (by fun_prop) (fun _ => le_min (ω0 y) (pp_nn _)) fun x => min_le_of_right_le (by
          --> x : ℝ  ⊢ pp (x - a2) ≤ 0 + 0 * x + 0 * x ^ 2 + rexp (-(l * a2)) / l * rexp (l * x)
          simp only [zero_mul, zero_add]; refine pp_le ?_ (by positivity)
          --> ⊢ x - a2 ≤ rexp (-(l * a2)) / l * rexp (l * x)
          grw [div_mul_eq_mul_div, ← Real.exp_add, ← Real.add_one_le_exp, le_div_iff₀ l0]; /-> ⊢ (x - a2) * l ≤ -(l * a2) + l * x + 1 -/ linarith)
      --> i : Integrable (fun σ => min (ω y) (pp (∑ a, (σ a - Q a) * F a y - a2))) m
      --> h : ∫ (σ : ι → ℝ), min (ω y) (pp (∑ a, (σ a - Q a) * F a y - a2)) ∂m ≤ 0 + 0 * s ^ 2 + rexp (-(l * a2)) / l * rexp (s ^ 2 * l ^ 2 / 2)
      refine ⟨i.mul_const _, ?_⟩
      --> ⊢ ∫ (σ : ι → ℝ), min (ω y) (pp (∑ a, (σ a - Q a) * F a y - a2)) * ρ y ∂m ≤ e * ρ y
      rw [integral_mul_const]; refine mul_le_mul_of_nonneg_right (h.trans (le_trans (le_of_eq ?_) he)) (ρ0 y)
      --> ⊢ 0 + 0 * s ^ 2 + rexp (-(l * a2)) / l * rexp (s ^ 2 * l ^ 2 / 2) = rexp (s ^ 2 * l ^ 2 / 2 - l * a2) / l
      rw [sub_eq_add_neg, Real.exp_add]; /-> ⊢ … = rexp (s ^ 2 * l ^ 2 / 2) * rexp (-(l * a2)) / l -/ ring
  --> b2 : Integrable (fun σ => ∫ (y : Space), min (ω y) (pp (∑ a, (σ a - Q a) * F a y - a2)) * ρ y) m
  --> b3 : ∫ (σ : ι → ℝ), ∫ (y : Space), min (ω y) (pp (∑ a, (σ a - Q a) * F a y - a2)) * ρ y ∂m ≤ ∫ (y : Space), e * ρ y
  have j := (a2'.const_mul C).fun_add b2
  --> j : Integrable (fun i => (C * ∫ (y : Space), pp (v y + clip a2 (ω y) (∑ a, (i a - Q a) * F a y)) ^ 3) + ∫ (y : Space), min (ω y) (pp (∑ a, (i a - Q a) * F a y - a2)) * ρ y) m
  obtain ⟨c1, -, c2, -⟩ := G.mom fun a => ∫ y, F a y * ρ y
  --> c1 : Integrable (fun σ => ∑ i, (σ i - Q i) * ∫ (y : Space), F i y * ρ y) m
  --> c2 : ∫ (σ : ι → ℝ), ∑ i, (σ i - Q i) * ∫ (y : Space), F i y * ρ y ∂m = 0
  have k := (integrable_const (n * ν + b - ∫ y, (v y - Vm y) * ρ y)).fun_add j
  --> k : Integrable (fun i => (↑n * ν + b - ∫ (y : Space), (v y - Vm y) * ρ y) + ((C * ∫ (y : Space), pp (v y + clip a2 (ω y) (∑ a, (i a - Q a) * F a y)) ^ 3) + ∫ (y : Space), min (ω y) (pp (∑ a, (i a - Q a) * F a y - a2)) * ρ y)) m
  refine ⟨_, k.sub c1, a1.mono fun σ hσ => ?_, ?_⟩
  --> σ : ι → ℝ;  hσ : Integrable (fun y => pp (v y + clip a2 (ω y) (∑ a, (σ a - Q a) * F a y)) ^ 3) volume
  --> ⊢ Lam R n (P σ) ≤ ((fun i => (↑n * ν + b - ∫ (y : Space), (v y - Vm y) * ρ y) + ((C * ∫ (y : Space), pp (v y + clip a2 (ω y) (∑ a, (i a - Q a) * F a y)) ^ 3) + ∫ (y : Space), min (ω y) (pp (∑ a, (i a - Q a) * F a y - a2)) * ρ y)) - fun σ => ∑ i, (σ i - Q i) * ∫ (y : Space), F i y * ρ y) σ
  · refine (Lam_le (by unfold clip; fun_prop) ν0 (fun y hy => (hP σ y hy).trans ?_) (sea _ (by unfold clip; fun_prop) hσ)).trans (le_of_eq ?_)
    --> y : Space;  hy : y ∈ box R
    --> ⊢ v y + ∑ a, (σ a - Q a) * F a y - ω y - μ + ν ≤ v y + clip a2 (ω y) (∑ a, (σ a - Q a) * F a y) - μ + ν
    · unfold clip; grw [min_le_left]; /-> ⊢ v y + ∑ a, (σ a - Q a) * F a y - ω y - μ + ν ≤ v y + (∑ a, (σ a - Q a) * F a y - ω y) - μ + ν -/ linarith
    --> ⊢ ↑n * ν + (((C * ∫ (x : Space), pp (v x + clip a2 (ω x) (∑ a, (σ a - Q a) * F a x)) ^ 3) - ∫ (x : Space), (v x + clip a2 (ω x) (∑ a, (σ a - Q a) * F a x) - Vm x) * ρ x) + b) = …
    · have : ∀ a b c d e : ℝ, (a + (b - c) - d) * e = (a - d) * e + b * e - c * e := by intros; /-> ⊢ (a✝ + (b✝ - c✝) - d✝) * e✝ = (a✝ - d✝) * e✝ + b✝ * e✝ - c✝ * e✝ -/ ring
      simp only [Pi.sub_apply, clip, this]
      rw [integral_sub ((iρ _ (by fun_prop)).fun_add (iρ _ (by fun_prop))) (iρ _ (by fun_prop)), integral_add (iρ _ (by fun_prop)) (iρ _ (by fun_prop))]
      simp only [Finset.sum_mul, mul_assoc]
      rw [integral_finset_sum _ fun a _ => (iρ _ (Fc a)).const_mul _]; simp only [integral_const_mul]; ring
  --> ⊢ ∫ (σ : ι → ℝ), ((fun i => (↑n * ν + b - ∫ (y : Space), (v y - Vm y) * ρ y) + ((C * ∫ (y : Space), pp (v y + clip a2 (ω y) (∑ a, (i a - Q a) * F a y)) ^ 3) + ∫ (y : Space), min (ω y) (pp (∑ a, (i a - Q a) * F a y - a2)) * ρ y)) - fun σ => ∑ i, (σ i - Q i) * ∫ (y : Space), F i y * ρ y) σ ∂m ≤ …
  rw [integral_sub' k c1, integral_add (integrable_const _) j, integral_add (a2'.const_mul C) b2, integral_const_mul, c2]
  --> ⊢ ∫ (a : ι → ℝ), ↑n * ν + b - ∫ (y : Space), (v y - Vm y) * ρ y ∂m + (C * ∫ (a : ι → ℝ), ∫ (y : Space), pp (v y + clip a2 (ω y) (∑ a_1, (a a_1 - Q a_1) * F a_1 y)) ^ 3 ∂m + ∫ (a : ι → ℝ), ∫ (y : Space), min (ω y) (pp (∑ a_1, (a a_1 - Q a_1) * F a_1 y - a2)) * ρ y ∂m) - 0 ≤ …
  grw [a3, b3]; simp only [sub_mul _ e]
  --> ⊢ … + ((C * ∫ (y : Space), B y) + ∫ (y : Space), e * ρ y) - 0 ≤ … - ∫ (y : Space), (v y - Vm y) * ρ y - e * ρ y
  rw [integral_sub (iρ _ (by fun_prop)) (iρ _ (by fun_prop))]; simp; /-> ⊢ (↑n * ν + b - ∫ (y : Space), (v y - Vm y) * ρ y) + … ≤ … - (∫ (y : Space), (v y - Vm y) * ρ y ∂volume - ∫ (y : Space), e * ρ y ∂volume) -/ linarith

lemma Mix.Pos.envelope {M : Mix} (h : M.Pos) {K : Set Space} (hK : IsCompact K) {P : Space → ℝ} (hP : Gd P) :
    ∃ b, Integrable b ∧ ∀ c z, ∀ x ∈ K, |P z * M.k x c| ≤ b c := by
  obtain ⟨R, hR⟩ := hK.isBounded.exists_norm_le
  --> R : ℝ;  hR : ∀ x ∈ K, ‖x‖ ≤ R
  obtain ⟨C, hC⟩ := hP.bd
  --> C : ℝ;  hC : ∀ (x : Space), |P x| ≤ C
  refine ⟨_, ((Gd.sum (Finset.range M.n) fun i hi => (gauss_gd (half_pos (h.mem hi)) 0).cmul (|M.c i| * Real.exp (M.a i * R ^ 2))).cmul C).i,
    fun c z x hx => ?_⟩
  --> c z x : Space;  hx : x ∈ K
  --> ⊢ |P z * M.k x c| ≤ C * ∑ i ∈ Finset.range M.n, |M.c i| * rexp (M.a i * R ^ 2) * rexp (-(M.a i / 2) * ‖c - 0‖ ^ 2)
  rw [abs_mul, Mix.k, Mix.ev]
  --> ⊢ |P z| * |∑ i ∈ Finset.range M.n, M.c i * rexp (-M.a i * ‖c - x‖ ^ 2)| ≤ …
  refine mul_le_mul (hC z) ((Finset.abs_sum_le_sum_abs _ _).trans (Finset.sum_le_sum fun i hi => ?_)) (abs_nonneg _) ((abs_nonneg _).trans (hC z))
  --> i : ℕ;  hi : i ∈ Finset.range M.n
  --> ⊢ |M.c i * rexp (-M.a i * ‖c - x‖ ^ 2)| ≤ |M.c i| * rexp (M.a i * R ^ 2) * rexp (-(M.a i / 2) * ‖c - 0‖ ^ 2)
  rw [abs_mul, Real.abs_exp, mul_assoc, ← Real.exp_add, sub_zero]; gcongr
  --> ⊢ -M.a i * ‖c - x‖ ^ 2 ≤ M.a i * R ^ 2 + -(M.a i / 2) * ‖c‖ ^ 2
  have : ‖c‖ ^ 2 ≤ 2 * R ^ 2 + 2 * ‖c - x‖ ^ 2 := by grw [norm_le_insert' c x, hR x hx]; /-> ⊢ (R + ‖c - x‖) ^ 2 ≤ 2 * R ^ 2 + 2 * ‖c - x‖ ^ 2 -/ linarith [sq_nonneg (R - ‖c - x‖)]
  linarith [mul_le_mul_of_nonneg_left this (h.mem hi).le]

/-- Finitely many observables, from which the potential `h * f` can be read off. -/
lemma features {f h : Mix} (fp : f.Pos) (hp : h.Pos) {s J d ε : ℝ} (d0 : 0 < d) (d1 : d < 1) (hs : (f.conv f).ev 0 < s ^ 2)
    (hJ : (h.dir d).ev 0 < J) (ε0 : 0 < ε) (R : ℝ) : ∃ (n : ℕ) (F H : Fin n → Space → ℝ), (∀ a, Continuous (F a)) ∧
      (∀ a, ContDiff ℝ 1 (H a)) ∧ (∀ y, ∑ a, F a y ^ 2 ≤ s ^ 2) ∧ (∀ x ∈ box R, ∑ a, gr (H a) x ≤ J) ∧
      ∀ x ∈ box R, ∀ y ∈ box R, |(h.conv f).k x y - ∑ a, H a x * F a y| ≤ ε := by
  obtain ⟨χ, χ1, -, χs, χI⟩ := exists_continuous_one_zero_of_isCompact (box_compact R) isClosed_empty (disjoint_empty _)
  --> χ : C(Space, ℝ);  χ1 : EqOn (⇑χ) 1 (box R);  χs : HasCompactSupport ⇑χ
  --> χI : ∀ (x : Space), χ x ∈ Icc 0 1
  have hK := ((box_compact R).union χs).insert 0
  --> hK : IsCompact (insert 0 (box R ∪ tsupport ⇑χ))
  obtain ⟨e, e0, e1, e2, e3⟩ : ∃ e > 0, e ≤ ε ∧ e ≤ s ^ 2 - (f.conv f).ev 0 ∧ e ≤ J - (h.dir d).ev 0 :=
    ⟨min ε (min (s ^ 2 - (f.conv f).ev 0) (J - (h.dir d).ev 0)), by simp [*], by simp, by simp, by simp⟩
  have g : ∀ x c, gr (fun y => h.k x y) c = 4 * (‖c - x‖ ^ 2 * h.der.k x c) * h.der.k x c := fun x c => by
    --> x c : Space  ⊢ gr (fun y => h.k x y) c = 4 * (‖c - x‖ ^ 2 * h.der.k x c) * h.der.k x c
    simp only [gr, Mix.k_dd, EuclideanSpace.real_norm_sq_eq, Fin.sum_univ_three]; /-> ⊢ (2 * ((c - x).ofLp 0 * h.der.k x c)) ^ 2 + (2 * ((c - x).ofLp 1 * h.der.k x c)) ^ 2 + (2 * ((c - x).ofLp 2 * h.der.k x c)) ^ 2 = 4 * (((c - x).ofLp 0 ^ 2 + (c - x).ofLp 1 ^ 2 + (c - x).ofLp 2 ^ 2) * h.der.k x c) * h.der.k x c -/ ring
  obtain ⟨n, w, o, ap⟩ := approx_unif (μ := volume) (hK.prod hK) ![fun c z => h.k z.1 c * f.k z.2 c, fun c z => f.k z.1 c * f.k z.1 c,
    fun c z => gr (fun y => h.k z.1 y) c] (fun i => by fin_cases i <;> simp [g] <;> fun_prop) (fun i => by
      --> i : Fin (Nat.succ 0).succ.succ
      --> ⊢ ∃ b, Integrable b volume ∧ ∀ (x : Space), ∀ z ∈ insert 0 (box R ∪ tsupport ⇑χ) ×ˢ insert 0 (box R ∪ tsupport ⇑χ), |![fun c z => h.k z.1 c * f.k z.2 c, fun c z => f.k z.1 c * f.k z.1 c, fun c z => gr (fun y => h.k z.1 y) c] i x z| ≤ b x
      fin_cases i
      --> ⊢ ∃ b, Integrable b volume ∧ ∀ (x : Space), ∀ z ∈ …, |… ((fun i => i) ⟨0, ⋯⟩) x z| ≤ b x
      · exact (fp.envelope hK (hp.gd 0)).imp fun b hb => ⟨hb.1, fun c z hz => by simpa [Mix.k] using hb.2 c (c - z.1) _ hz.2⟩
      --> ⊢ ∃ b, Integrable b volume ∧ ∀ (x : Space), ∀ z ∈ …, |… ((fun i => i) ⟨1, ⋯⟩) x z| ≤ b x
      · exact (fp.envelope hK (fp.gd 0)).imp fun b hb => ⟨hb.1, fun c z hz => by simpa [Mix.k] using hb.2 c (c - z.1) _ hz.1⟩
      --> ⊢ ∃ b, Integrable b volume ∧ ∀ (x : Space), ∀ z ∈ …, |… ((fun i => i) ⟨2, ⋯⟩) x z| ≤ b x
      · simp only [g]
        --> ⊢ ∃ b, Integrable b volume ∧ ∀ (x : Space), ∀ z ∈ …, |![fun c z => h.k z.1 c * f.k z.2 c, fun c z => f.k z.1 c * f.k z.1 c, fun c z => 4 * (‖c - z.1‖ ^ 2 * h.der.k z.1 c) * h.der.k z.1 c] ⟨2, ⋯⟩ x z| ≤ b x
        exact (Mix.Pos.envelope (M := h.der) hp hK ((Mix.Pos.gd' (M := h.der) hp 0 (p := fun y => ‖y‖ ^ 2) (by fun_prop) (by simp)).cmul 4)).imp
          fun b hb => ⟨hb.1, fun c z hz => by simpa [Mix.k] using hb.2 c (c - z.1) _ hz.1⟩) e0
  --> n : ℕ;  w : Fin n → ℝ;  o : Fin n → Space
  --> ap : ∀ (i : Fin (Nat.succ 0).succ.succ), ∀ z ∈ insert 0 (box R ∪ tsupport ⇑χ) ×ˢ insert 0 (box R ∪ tsupport ⇑χ), |(∫ (x : Space), ![fun c z => h.k z.1 c * f.k z.2 c, fun c z => f.k z.1 c * f.k z.1 c, fun c z => gr (fun y => h.k z.1 y) c] i x z) - ∑ a, w a ^ 2 * ![fun c z => h.k z.1 c * f.k z.2 c, fun c z => f.k z.1 c * f.k z.1 c, fun c z => gr (fun y => h.k z.1 y) c] i (o a) z| ≤ e
  refine ⟨n, fun a y => χ y * (w a * f.k y (o a)), fun a x => w a * h.k (o a) x, by fun_prop, by fun_prop, fun y => ?_, fun x hx => ?_, fun x hx y hy => ?_⟩
  --> y : Space  ⊢ ∑ a, (fun a y => χ y * (w a * f.k y (o a))) a y ^ 2 ≤ s ^ 2
  · by_cases hy : y ∈ tsupport χ
    swap; /-> hy : y ∉ tsupport ⇑χ -/ simp [image_eq_zero_of_notMem_tsupport hy, sq_nonneg]
    --> hy : y ∈ tsupport ⇑χ
    have := (abs_le.1 (ap 1 (y, y) (by simp [hy]))).1
    --> this : -e ≤ (∫ (x : Space), ![fun c z => h.k z.1 c * f.k z.2 c, fun c z => f.k z.1 c * f.k z.1 c, fun c z => gr (fun y => h.k z.1 y) c] 1 x (y, y)) - ∑ a, w a ^ 2 * ![fun c z => h.k z.1 c * f.k z.2 c, fun c z => f.k z.1 c * f.k z.1 c, fun c z => gr (fun y => h.k z.1 y) c] 1 (o a) (y, y)
    simp only [Matrix.cons_val, Mix.k_conv fp fp, Mix.k_self] at this
    --> this : -e ≤ (f.conv f).ev 0 - ∑ a, w a ^ 2 * (f.k y (o a) * f.k y (o a))
    simp only [mul_pow, ← Finset.mul_sum]
    --> ⊢ χ y ^ 2 * ∑ i, w i ^ 2 * f.k y (o i) ^ 2 ≤ s ^ 2
    grw [pow_le_one₀ (χI y).1 (χI y).2]; simp only [← sq] at this; /-> this : -e ≤ (f.conv f).ev 0 - ∑ x, w x ^ 2 * f.k y (o x) ^ 2  ⊢ 1 * ∑ i, w i ^ 2 * f.k y (o i) ^ 2 ≤ s ^ 2 -/ linarith
  --> x : Space;  hx : x ∈ box R  ⊢ ∑ a, gr ((fun a x => w a * h.k (o a) x) a) x ≤ J
  · have := (abs_le.1 (ap 2 (x, x) (by simp [hx]))).1
    --> this : -e ≤ (∫ (x_1 : Space), ![fun c z => h.k z.1 c * f.k z.2 c, fun c z => f.k z.1 c * f.k z.1 c, fun c z => gr (fun y => h.k z.1 y) c] 2 x_1 (x, x)) - ∑ a, w a ^ 2 * ![fun c z => h.k z.1 c * f.k z.2 c, fun c z => f.k z.1 c * f.k z.1 c, fun c z => gr (fun y => h.k z.1 y) c] 2 (o a) (x, x)
    have k := Mix.k_dir hp d0 d1 x x
    --> k : ∫ (y : Space), ∑ l, dd (ee l) (fun y => h.k x y) y * dd (ee l) (fun y => h.k x y) y ≤ (h.dir d).k x x
    simp only [← sq, Mix.k_self] at k
    --> k : ∫ (y : Space), ∑ x_1, dd (ee x_1) (fun y => h.k x y) y ^ 2 ≤ (h.dir d).ev 0
    change ∫ c, gr _ c ≤ _ at k
    --> k : ∫ (c : Space), gr (fun y => h.k x y) c ≤ (h.dir d).ev 0
    simp only [Matrix.cons_val] at this
    --> this : -e ≤ (∫ (x_1 : Space), gr (fun y => h.k x y) x_1) - ∑ a, w a ^ 2 * gr (fun y => h.k x y) (o a)
    grw [k] at this
    --> this : -e ≤ (h.dir d).ev 0 - ∑ a, w a ^ 2 * gr (fun y => h.k x y) (o a)
    simp (disch := fun_prop) only [gr_smul]
    --> ⊢ ∑ x_1, w x_1 ^ 2 * gr (h.k (o x_1)) x ≤ J
    simp only [g, norm_sub_rev x, h.der.k_symm _ x] at this ⊢; /-> this : -e ≤ (h.dir d).ev 0 - ∑ x_1, w x_1 ^ 2 * (4 * (‖o x_1 - x‖ ^ 2 * h.der.k x (o x_1)) * h.der.k x (o x_1))  ⊢ ∑ x_1, w x_1 ^ 2 * (4 * (‖o x_1 - x‖ ^ 2 * h.der.k x (o x_1)) * h.der.k x (o x_1)) ≤ J -/ linarith
  --> x : Space;  hx : x ∈ box R;  y : Space;  hy : y ∈ box R
  --> ⊢ |(h.conv f).k x y - ∑ a, (fun a x => w a * h.k (o a) x) a x * (fun a y => χ y * (w a * f.k y (o a))) a y| ≤ ε
  · have := (ap 0 (x, y) (by simp [hx, hy])).trans e1
    --> this : |(∫ (x_1 : Space), ![fun c z => h.k z.1 c * f.k z.2 c, fun c z => f.k z.1 c * f.k z.1 c, fun c z => gr (fun y => h.k z.1 y) c] 0 x_1 (x, y)) - ∑ a, w a ^ 2 * ![fun c z => h.k z.1 c * f.k z.2 c, fun c z => f.k z.1 c * f.k z.1 c, fun c z => gr (fun y => h.k z.1 y) c] 0 (o a) (x, y)| ≤ ε
    simp only [Matrix.cons_val, Mix.k_conv hp fp] at this
    --> this : |(h.conv f).k x y - ∑ a, w a ^ 2 * (h.k x (o a) * f.k y (o a))| ≤ ε
    convert! this using 4 with a
    --> a : Fin n;  a✝ : a ∈ Finset.univ  ⊢ … = w a ^ 2 * (h.k x (o a) * f.k y (o a))
    simp [χ1 hy, h.k_symm x]; /-> ⊢ w a * h.k (o a) x * (w a * f.k y (o a)) = w a ^ 2 * (h.k (o a) x * f.k y (o a)) -/ ring

end
end

section
/-! # The many-body inequality for one certificate -/
open MeasureTheory Set Filter Topology Function
open scoped Real
noncomputable section

structure Par where
  (f h w s t b y S : Mix)
  (q k hs c c1 Xg X0 X2 X3 Xb sig a2 gG nu1 nu2 Vmax gmax dmax pmax ng an sg sd J l Cmf Bx eps : ℝ)

namespace Par
variable (P : Par) {N : ℕ}
def u : Mix := P.h.conv P.f
def U : Mix := P.u.add P.w
def r : Mix := (P.s.sc (1 - 1 / P.q)).add (P.w.sc (-1))
def r0 : Mix := P.r.add ((P.b.lap (-P.sg)).sc (-1))
def g : Mix := P.U.lap P.sg
def vc : ℝ := P.Vmax - P.nu2
def C : ℝ := LL / P.k
def kg : ℝ := P.q * LL * (1 + 1 / P.c) * (0.01504 / (P.k ^ 3 * P.c1))
def XD : ℝ := P.C * (3 * P.vc + 6 * P.sig + 3 * P.dmax)
def Xr : ℝ := P.q * P.XD + P.q * LL * P.c * (3 * P.S.sp 1 P.vc + P.c * P.pmax / P.k)
def XG : ℝ := P.kg * P.c1 ^ 2 * (P.Xg + 3 * P.vc + P.c1 * P.gmax)
def vr (v : ℝ) : ℝ := 3 * P.q * LL * (pp v ^ 2 / P.k - P.S.sp 2 v)
def Fm (v : ℝ) : ℝ := P.q * P.C * (pp v ^ 3 + 3 * P.sig ^ 2 * pp v) +
  P.q * LL * (1 / P.c * P.S.sp 3 v - (1 + 1 / P.c) * P.S.sp 3 (v - 22 * P.hs)) +
  P.kg * (pp v ^ 3 + 9 * pp v ^ 4 / (4 * (P.Xg + 3 * pp (P.vc - pp v)))) + P.vr v ^ 2 / (4 * P.X0)
def Kd : Mix := (((P.y.conv P.y).sc P.X2).add ((P.y.dir P.sg).sc P.X3)).add (((P.U.add (P.y.sc (-1))).dir P.sd).sc (1 / (8 * π)))
def K : Mix := P.u.add (((((P.Kd.add ((P.b.dir P.sg).sc P.Xb)).add ((P.r0.conv P.r0).sc P.X0)).add
  ((P.r.conv P.r).sc P.Xr)).add ((P.g.conv P.g).sc P.XG)).sc (-1))
def Kx : Mix := ((P.r.conv P.r).sc (3 * P.q * P.C * (1 + P.c))).add ((P.g.conv P.g).sc (3 * P.kg * P.c1 ^ 2))
def ss : Mix := P.s.conv P.s
def tt : Mix := (P.t.sqr P.an).conv P.t
/-- The part of the pair kernel that depends on the probability `x` of equal colours. -/
def Ks (x m : ℝ) : Mix := ((P.s.sc (1 - x)).add (P.ss.sc (-P.XD * (x - 1 / P.q)))).add (P.tt.sc (-P.C * m * (P.q - 2 + x)))

structure Ok : Prop where
  f : P.f.Pos
  h : P.h.Pos
  w : P.w.Pos
  s : P.s.Pos
  t : P.t.Pos
  b : P.b.Pos
  U : P.U.Pos
  t2 : (P.t.sqr P.an).Pos
  tn : P.t.NN
  S : P.S.NN
  pos : 0 < P.q ∧ 0 < P.k ∧ 0 < P.hs ∧ 0 < P.c ∧ 0 < P.c1 ∧ 0 < P.Xg ∧ 0 < P.X0 ∧ 0 < P.Xb ∧ 0 < P.sig ∧ 0 < P.a2 ∧ 0 < P.l ∧
    0 < P.eps ∧ 0 < P.vc ∧ 0 < P.gmax ∧ 0 < P.dmax ∧ 0 < P.pmax ∧ 0 ≤ P.an ∧ 0 < P.sg ∧ 0 < P.sd
  noise : (P.f.conv P.f).ev 0 < P.sig ^ 2 ∧ (P.h.dir P.sd).ev 0 < P.J
  small : P.sg < 1 ∧ P.sd < 1 ∧ P.a2 < P.nu1 ∧ P.S.sp 0 0 ≤ 1 / P.k ∧ Real.exp (P.sig ^ 2 * P.l ^ 2 / 2 - P.l * P.a2) / P.l ≤ P.hs

set_option hygiene false in
macro "unpack" : tactic => `(tactic| (
  obtain ⟨q0, k0, h0, c0, c10, Xg0, X00, Xb0, s0, a0, l0, e0, vc0, g0, d0, p0, an0, sg0, sd0⟩ := ok.pos
  obtain ⟨sg1, sd1, an1, Sk, eh⟩ := ok.small
  have L0 := LL_pos
  have C0 : 0 < P.C := by unfold Par.C; positivity
  have kg0 : 0 < P.kg := by unfold Par.kg; positivity))

/-- What the certificate needs to know about a configuration. -/
structure Good (X : Cf N) : Prop where
  U : ∀ y, P.U.fld X y ≤ P.Vmax
  g : ∀ y, P.g.fld X y ≤ P.gmax
  r : ∀ y, -P.r.fld X y ≤ P.pmax
  n : ∀ y, (Mix.one P.an).fld X y ≤ P.ng
  d : ∀ y, ∑ j, pp (P.s.k (X j) y - P.t.k (X j) y) - P.w.fld X y ≤ P.dmax
  x : P.Kx.prs X + 3 * P.C * ∑ i, ∑ j, |P.ss.k (X i) (X j)| ≤ P.Bx
  rt : ∀ e ≤ P.Vmax + P.c * P.pmax, P.S.rt (e - 20 * P.hs) ≤ GG P.k e ∧ GG P.k e ≤ P.S.rt e
  slope : ∀ v ≤ P.Vmax - P.nu1, (6 * P.q * LL * (pp v / P.k - P.S.sp 1 v)) ^ 2 ≤ 4 * P.Xb * P.gG * pp v
  mf : ∃ ν ≥ P.nu1, ∃ T : ℝ → ℝ, Continuous T ∧ (∀ v ≤ -P.a2, 0 ≤ T v) ∧ (∃ a < ν, ∀ v ≤ -a, T v = 0) ∧
    (∀ v ∈ Icc (-P.a2) (P.Vmax - P.nu1), ∃ l > 0, 1.25 * cher P.sig l (pp (-v)) ≤ T v) ∧
    (∫ y, P.Fm (P.U.fld X y - ν) + P.q * P.C * T (P.U.fld X y - ν)) + P.gG * (∫ y, pp (P.U.fld X y - ν) * gr (P.U.fld X) y) +
      N * ν + P.Bx * pp (P.nu2 - ν) ≤ P.Kd.prs X + P.Cmf

variable {P}
lemma Fm_cont (ok : P.Ok) : Continuous P.Fm := by
  unpack; unfold Fm vr; fun_prop (disch := intros; positivity)
lemma vr_zero (ok : P.Ok) {v : ℝ} (h : v ≤ 0) : P.vr v = 0 := by simp [vr, pp_neg h, ok.S.zero 1 h]
lemma Fm_zero (ok : P.Ok) {v : ℝ} (h : v ≤ 0) : P.Fm v = 0 := by
  unpack; simp [Fm, vr_zero ok h, pp_neg h, ok.S.zero 2 h, ok.S.zero 2 (by linarith : v - 22 * P.hs ≤ 0)]
lemma sp_le (ok : P.Ok) (m : ℕ) (v : ℝ) : P.S.sp m v ≤ pp v ^ m / P.k := by
  unpack
  --> q0 : 0 < P.q;  k0 : 0 < P.k;  h0 : 0 < P.hs;  c0 : 0 < P.c;  c10 : 0 < P.c1;  Xg0 : 0 < P.Xg
  --> X00 : 0 < P.X0;  Xb0 : 0 < P.Xb;  s0 : 0 < P.sig;  a0 : 0 < P.a2;  l0 : 0 < P.l;  e0 : 0 < P.eps
  --> vc0 : 0 < P.vc;  g0 : 0 < P.gmax;  d0 : 0 < P.dmax;  p0 : 0 < P.pmax;  an0 : 0 ≤ P.an;  sg0 : 0 < P.sg
  --> sd0 : 0 < P.sd;  sg1 : P.sg < 1;  sd1 : P.sd < 1;  an1 : P.a2 < P.nu1;  Sk : P.S.sp 0 0 ≤ 1 / P.k
  --> eh : rexp (P.sig ^ 2 * P.l ^ 2 / 2 - P.l * P.a2) / P.l ≤ P.hs;  L0 : 0 < LL;  C0 : 0 < P.C
  --> kg0 : 0 < P.kg
  grw [div_eq_mul_one_div, ← Sk]; simp only [Mix.sp, Finset.sum_mul, pow_zero, mul_one, mul_comm (pp v ^ m)]
  --> ⊢ ∑ i ∈ Finset.range P.S.n, P.S.c i * pp (v - P.S.a i) ^ m ≤ ∑ i ∈ Finset.range P.S.n, P.S.c i * pp v ^ m
  gcongr with i hi; /-> i : ℕ;  hi : i ∈ Finset.range P.S.n  ⊢ 0 ≤ P.S.c i -/ exacts [ok.S.c hi, sub_le_self _ (ok.S.a hi)]
lemma vr_nn (ok : P.Ok) (v : ℝ) : 0 ≤ P.vr v := by
  unpack; exact mul_nonneg (by positivity) (sub_nonneg.2 (sp_le ok 2 v))

lemma crowd_cube (t t2 g : Fin N → ℝ) {n : ℝ} (t0 : ∀ i, 0 ≤ t i) (t20 : ∀ i, 0 ≤ t2 i) (g0 : ∀ i, 0 ≤ g i) (g1 : ∀ i, g i ≤ 1)
    (e : ∀ i, g i * t2 i = t i ^ 2) (hn : ∑ i, g i ≤ n) :
    (∑ i, t i) ^ 3 ≤ ∑ i, ∑ j, (if i = j then 1 else n + 2) * (t2 i * t j) := by
  have : ∀ j, (∑ i, t i) ^ 2 - 2 * (t j * ∑ i, t i - ∑ i, t i ^ 2) ≤ ∑ i, (if i = j then 1 else n + 2) * t2 i := fun j => by
    --> j : Fin N
    --> ⊢ (∑ i, t i) ^ 2 - 2 * (t j * ∑ i, t i - ∑ i, t i ^ 2) ≤ ∑ i, (if i = j then 1 else n + 2) * t2 i
    have le : ∀ i, t i ^ 2 ≤ t2 i := fun i => e i ▸ mul_le_of_le_one_left (t20 i) (g1 i)
    have a := Finset.sum_sq_le_sum_mul_sum_of_sq_le_mul (Finset.univ.erase j) (fun i _ => g0 i) (fun i _ => t20 i) fun i _ => (e i).ge
    --> a : (∑ i ∈ Finset.univ.erase j, t i) ^ 2 ≤ (∑ i ∈ Finset.univ.erase j, g i) * ∑ i ∈ Finset.univ.erase j, t2 i
    have b := Finset.sum_le_sum (s := Finset.univ.erase j) fun i _ => le i
    --> b : ∑ i ∈ Finset.univ.erase j, t i ^ 2 ≤ ∑ i ∈ Finset.univ.erase j, t2 i
    have c : ∑ i ∈ Finset.univ.erase j, (if i = j then 1 else n + 2) * t2 i = (n + 2) * ∑ i ∈ Finset.univ.erase j, t2 i := by
      rw [Finset.mul_sum]; /-> ⊢ ∑ i ∈ Finset.univ.erase j, (if i = j then 1 else n + 2) * t2 i = ∑ i ∈ Finset.univ.erase j, (n + 2) * t2 i -/ exact Finset.sum_congr rfl fun i hi => by rw [if_neg (Finset.ne_of_mem_erase hi)]
    simp only [← Finset.add_sum_erase _ _ (Finset.mem_univ j), c, if_true] at hn ⊢
    --> hn : g j + ∑ i ∈ Finset.univ.erase j, g i ≤ n
    --> ⊢ (t j + ∑ i ∈ Finset.univ.erase j, t i) ^ 2 - 2 * (t j * (t j + ∑ i ∈ Finset.univ.erase j, t i) - (t j ^ 2 + ∑ i ∈ Finset.univ.erase j, t i ^ 2)) ≤ 1 * t2 j + (n + 2) * ∑ i ∈ Finset.univ.erase j, t2 i
    nlinarith [le j, g0 j, Finset.sum_nonneg (s := Finset.univ.erase j) fun i _ => t20 i]
  rw [Finset.sum_comm]; simp only [← mul_assoc, ← Finset.sum_mul]
  --> ⊢ (∑ i, t i) ^ 3 ≤ ∑ x, (∑ i, (if i = x then 1 else n + 2) * t2 i) * t x
  refine le_trans (le_of_eq ?_) (Finset.sum_le_sum fun j _ => mul_le_mul_of_nonneg_right (this j) (t0 j))
  --> ⊢ (∑ i, t i) ^ 3 = ∑ i, ((∑ i, t i) ^ 2 - 2 * (t i * ∑ i, t i - ∑ i, t i ^ 2)) * t i
  have : ∀ a b x : ℝ, (a ^ 2 - 2 * (x * a - b)) * x = (a ^ 2 + 2 * b) * x - 2 * a * x ^ 2 := by intros; /-> ⊢ (a✝ ^ 2 - 2 * (x✝ * a✝ - b✝)) * x✝ = (a✝ ^ 2 + 2 * b✝) * x✝ - 2 * a✝ * x✝ ^ 2 -/ ring
  simp only [this, Finset.sum_sub_distrib, ← Finset.mul_sum]; /-> ⊢ (∑ i, t i) ^ 3 = ((∑ i, t i) ^ 2 + 2 * ∑ i, t i ^ 2) * ∑ i, t i - (2 * ∑ i, t i) * ∑ i, t i ^ 2 -/ ring

/-- The terms that come from the refinement of the kinetic inequality. -/
lemma smooth_part (ok : P.Ok) {v r g Δ : ℝ} (Δ0 : 0 ≤ Δ) (hv : v ≤ P.vc + Δ) (hr : -r ≤ P.pmax) (hg : g ≤ P.gmax) (z : ℝ) :
    P.q * P.C * (pp v ^ 3 + 3 * pp v ^ 2 * r + 3 * P.sig ^ 2 * pp v) +
      P.q * LL * (1 / P.c * P.S.sp 3 (v - P.c * r) - (1 + 1 / P.c) * P.S.sp 3 (v - 22 * P.hs)) + P.kg * pp (v - P.hs + P.c1 * pp g) ^ 3 ≤
    P.Fm v + P.vr v * z + P.X0 * (r - z) ^ 2 + (P.Xr - P.q * P.XD + 3 * P.q * P.C * P.c * Δ) * r ^ 2 + (P.XG + 3 * P.kg * P.c1 ^ 2 * Δ) * g ^ 2 := by
  unpack
  --> q0 : 0 < P.q;  k0 : 0 < P.k;  h0 : 0 < P.hs;  c0 : 0 < P.c;  c10 : 0 < P.c1;  Xg0 : 0 < P.Xg
  --> X00 : 0 < P.X0;  Xb0 : 0 < P.Xb;  s0 : 0 < P.sig;  a0 : 0 < P.a2;  l0 : 0 < P.l;  e0 : 0 < P.eps
  --> vc0 : 0 < P.vc;  g0 : 0 < P.gmax;  d0 : 0 < P.dmax;  p0 : 0 < P.pmax;  an0 : 0 ≤ P.an;  sg0 : 0 < P.sg
  --> sd0 : 0 < P.sd;  sg1 : P.sg < 1;  sd1 : P.sd < 1;  an1 : P.a2 < P.nu1;  Sk : P.S.sp 0 0 ≤ 1 / P.k
  --> eh : rexp (P.sig ^ 2 * P.l ^ 2 / 2 - P.l * P.a2) / P.l ≤ P.hs;  L0 : 0 < LL;  C0 : 0 < P.C
  --> kg0 : 0 < P.kg
  have a : P.S.sp 3 (v - P.c * r) ≤ P.S.sp 3 v - 3 * P.c * r * P.S.sp 2 v +
      (P.c * r) ^ 2 * (3 * P.S.sp 1 P.vc + (3 * Δ + P.c * P.pmax) * (1 / P.k)) := by
    grw [← Sk]; simp only [Mix.sp, Finset.mul_sum, ← Finset.sum_add_distrib, ← Finset.sum_sub_distrib]
    --> ⊢ ∑ i ∈ Finset.range P.S.n, P.S.c i * pp (v - P.c * r - P.S.a i) ^ 3 ≤ ∑ x ∈ Finset.range P.S.n, (P.S.c x * pp (v - P.S.a x) ^ 3 - 3 * P.c * r * (P.S.c x * pp (v - P.S.a x) ^ 2) + (P.c * r) ^ 2 * (3 * (P.S.c x * pp (P.vc - P.S.a x) ^ 1) + (3 * Δ + P.c * P.pmax) * (P.S.c x * pp (0 - P.S.a x) ^ 0)))
    refine Finset.sum_le_sum fun i hi => ?_
    --> i : ℕ;  hi : i ∈ Finset.range P.S.n
    --> ⊢ … ≤ P.S.c i * pp (v - P.S.a i) ^ 3 - 3 * P.c * r * (P.S.c i * pp (v - P.S.a i) ^ 2) + (P.c * r) ^ 2 * (3 * (P.S.c i * pp (P.vc - P.S.a i) ^ 1) + (3 * Δ + P.c * P.pmax) * (P.S.c i * pp (0 - P.S.a i) ^ 0))
    have t := cube_taylor (v - P.S.a i) (le_refl (P.c * -r))
    --> t : pp (v - P.S.a i + P.c * -r) ^ 3 ≤ pp (v - P.S.a i) ^ 3 + 3 * pp (v - P.S.a i) ^ 2 * (P.c * -r) + 3 * pp (v - P.S.a i) * (P.c * -r) ^ 2 + pp (P.c * -r - pp (-(v - P.S.a i))) ^ 3
    have u : pp (v - P.S.a i) ≤ pp (P.vc - P.S.a i) + Δ := pp_le (by linarith [le_pp (P.vc - P.S.a i)]) (by positivity)
    have w : pp (P.c * -r - pp (-(v - P.S.a i))) ^ 3 ≤ (P.c * -r) ^ 2 * (P.c * P.pmax) := by
      grw [sub_le_self _ (pp_nn _), pow_succ, pp_sq_le]; gcongr; /-> ⊢ pp (P.c * -r) ≤ P.c * P.pmax -/ exact pp_le (by gcongr) (by positivity)
    rw [show v - P.c * r - P.S.a i = v - P.S.a i + P.c * -r by ring]
    --> ⊢ P.S.c i * pp (v - P.S.a i + P.c * -r) ^ 3 ≤ …
    have := ok.S.c hi
    --> this : 0 ≤ P.S.c i
    linear_combination P.S.c i * (t + w + 3 * (P.c * r) ^ 2 * u)
  have b : pp (v - P.hs + P.c1 * pp g) ^ 3 ≤ pp v ^ 3 + 9 * pp v ^ 4 / (4 * (P.Xg + 3 * pp (P.vc - pp v))) +
      P.c1 ^ 2 * (P.Xg + 3 * P.vc + 3 * Δ + P.c1 * P.gmax) * g ^ 2 := by
    have u : pp v ≤ P.vc + Δ := pp_le hv (by positivity)
    have w : pp (P.vc - pp v) ≤ P.vc + Δ - pp v := pp_le (by linarith) (by linarith)
    have x : 3 * pp v ^ 2 * (P.c1 * pp g) - (P.Xg + 3 * pp (P.vc - pp v)) * (P.c1 * pp g) ^ 2 ≤ 9 * pp v ^ 4 / (4 * (P.Xg + 3 * pp (P.vc - pp v))) := by
      rw [le_div_iff₀ (by positivity)]; /-> ⊢ (3 * pp v ^ 2 * (P.c1 * pp g) - …) * (4 * (P.Xg + 3 * pp (P.vc - pp v))) ≤ 9 * pp v ^ 4 -/ linarith [sq_nonneg (3 * pp v ^ 2 - 2 * (P.Xg + 3 * pp (P.vc - pp v)) * (P.c1 * pp g))]
    grw [← pp_sq_le g, pp_le (x := v - P.hs + P.c1 * pp g) (y := pp v + P.c1 * pp g) (by linarith [le_pp v]) (by positivity)]
    --> ⊢ (pp v + P.c1 * pp g) ^ 3 ≤ … + … * pp g ^ 2
    linear_combination x + (P.c1 * pp g) ^ 2 * (3 * w + P.c1 * pp_le hg g0.le)
  have c : P.vr v * (r - z) - P.X0 * (r - z) ^ 2 ≤ P.vr v ^ 2 / (4 * P.X0) := by
    rw [le_div_iff₀ (by positivity)]; /-> ⊢ (P.vr v * (r - z) - P.X0 * (r - z) ^ 2) * (4 * P.X0) ≤ P.vr v ^ 2 -/ linarith [sq_nonneg (P.vr v - 2 * P.X0 * (r - z))]
  grw [a, b, Fm, ← c]
  generalize 9 * pp v ^ 4 / _ = t
  --> t : ℝ  ⊢ (long)
  simp only [vr, Xr, XG, C]; apply le_of_eq; field_simp; ring

lemma by_parts (ok : P.Ok) {X : Cf N} (good : P.Good X) {ν : ℝ} (hν : P.nu1 ≤ ν) :
    ∫ y, P.vr (P.U.fld X y - ν) * (P.b.lap (-P.sg)).fld X y ≤
      P.gG * (∫ y, pp (P.U.fld X y - ν) * gr (P.U.fld X) y) + P.Xb * (P.b.dir P.sg).prs X := by
  unpack
  --> q0 : 0 < P.q;  k0 : 0 < P.k;  h0 : 0 < P.hs;  c0 : 0 < P.c;  c10 : 0 < P.c1;  Xg0 : 0 < P.Xg
  --> X00 : 0 < P.X0;  Xb0 : 0 < P.Xb;  s0 : 0 < P.sig;  a0 : 0 < P.a2;  l0 : 0 < P.l;  e0 : 0 < P.eps
  --> vc0 : 0 < P.vc;  g0 : 0 < P.gmax;  d0 : 0 < P.dmax;  p0 : 0 < P.pmax;  an0 : 0 ≤ P.an;  sg0 : 0 < P.sg
  --> sd0 : 0 < P.sd;  sg1 : P.sg < 1;  sd1 : P.sd < 1;  an1 : P.a2 < P.nu1;  Sk : P.S.sp 0 0 ≤ 1 / P.k
  --> eh : rexp (P.sig ^ 2 * P.l ^ 2 / 2 - P.l * P.a2) / P.l ≤ P.hs;  L0 : 0 < LL;  C0 : 0 < P.C
  --> kg0 : 0 < P.kg
  have ν0 : 0 < ν := by linarith
  have d : ∀ v, HasDerivAt (fun v => P.vr (v - ν)) (6 * P.q * LL * (pp (v - ν) / P.k - P.S.sp 1 (v - ν))) v := fun v =>
    HasDerivAt.comp_sub_const (f := P.vr) _ _ (((((pp_sq_deriv _).div_const P.k).fun_sub (HasDerivAt.fun_sum fun i _ =>
      (pp_sq_shift (P.S.a i) _).const_mul (P.S.c i))).const_mul _).congr_deriv (by
        --> v : ℝ
        --> ⊢ 3 * P.q * LL * (2 * pp (v - ν) / P.k - ∑ i ∈ Finset.range P.S.n, P.S.c i * (2 * pp (v - ν - P.S.a i))) = 6 * P.q * LL * (pp (v - ν) / P.k - P.S.sp 1 (v - ν))
        simp only [Mix.sp, pow_one, mul_left_comm (P.S.c _), ← Finset.mul_sum]; /-> ⊢ 3 * P.q * LL * (2 * pp (v - ν) / P.k - 2 * ∑ i ∈ Finset.range P.S.n, P.S.c i * pp (v - ν - P.S.a i)) = 6 * P.q * LL * (pp (v - ν) / P.k - ∑ x ∈ Finset.range P.S.n, P.S.c x * pp (v - ν - P.S.a x)) -/ ring))
  have e := fun l y => dd_comp (v := ee l) (x := y) (f := P.U.fld X) (by fun_prop) (d _)
  --> e : ∀ (l : Fin 3) (y : Space), dd (ee l) (fun x => P.vr (P.U.fld X x - ν)) y = 6 * P.q * LL * (pp (P.U.fld X y - ν) / P.k - P.S.sp 1 (P.U.fld X y - ν)) * dd (ee l) (P.U.fld X) y
  have Ug := ok.U.fld X
  --> Ug : Gd fun y => P.U.fld X y
  have f1 : ContDiff ℝ 1 fun y => P.vr (P.U.fld X y - ν) := (c1_of d (by fun_prop)).comp (f := P.U.fld X) (by fun_prop)
  have f3 : ∀ l, Gd (dd (ee l) fun y => P.vr (P.U.fld X y - ν)) := fun l => Ug.of ν0 (fun y h => by
    --> l : Fin 3;  y : Space;  h : P.U.fld X y < ν  ⊢ dd (ee l) (fun y => P.vr (P.U.fld X y - ν)) y = 0
    simp [e, pp_neg (sub_nonpos.2 h.le), ok.S.zero 0 (sub_nonpos.2 h.le)]) (dd_cont f1 continuous_id)
  refine (Mix.fld_parts ok.b sg0 sg1 X (fun _ => vr_nn ok _) f1 (Ug.of ν0 (fun y h => vr_zero ok (by linarith)) f1.continuous) f3 Xb0).trans ?_
  --> ⊢ ((4 * P.Xb)⁻¹ * ∫ (y : Space), gr (fun x => P.vr (P.U.fld X x - ν)) y) + P.Xb * (P.b.dir P.sg).prs X ≤ …
  rw [add_le_add_iff_right, inv_mul_le_iff₀ (by positivity), ← mul_assoc, ← integral_const_mul]
  --> ⊢ … ≤ ∫ (a : Space), 4 * P.Xb * P.gG * (pp (P.U.fld X a - ν) * gr (P.U.fld X) a)
  refine gmono (fun y => ?_) (.sum _ fun l _ => (f3 l).sq) (((Ug.ramp ν0).mul (ok.U.fldg X)).cmul _)
  --> y : Space
  --> ⊢ gr (fun x => P.vr (P.U.fld X x - ν)) y ≤ 4 * P.Xb * P.gG * (pp (P.U.fld X y - ν) * gr (P.U.fld X) y)
  simp only [gr, e, mul_pow _ (dd _ _ _), ← Finset.mul_sum]
  --> ⊢ (6 * P.q * LL * (pp (P.U.fld X y - ν) / P.k - P.S.sp 1 (P.U.fld X y - ν))) ^ 2 * ∑ i, dd (ee i) (P.U.fld X) y ^ 2 ≤ 4 * P.Xb * P.gG * (pp (P.U.fld X y - ν) * ∑ k, dd (ee k) (P.U.fld X) y ^ 2)
  grw [good.slope _ (by linarith [good.U y]), mul_assoc]

/-- Each particle is in sets of total weight one. -/
structure Cover (N : ℕ) (q : ℝ) (T : Type) [Fintype T] where
  A : T → Finset (Fin N)
  wt : T → ℝ
  kap : Fin N → Fin N → ℝ
  w0 : ∀ m, 0 ≤ wt m
  w1 : ∑ m, wt m = q
  w2 : ∀ i j, ∑ m, wt m * ((if i ∈ A m then 1 else 0) * if j ∈ A m then 1 else 0) = kap i j
  k1 : ∀ i, kap i i = 1
  kb : ∀ i j, |kap i j - 1 / q| ≤ 1

variable {T : Type} [Fintype T] {q : ℝ}
def Cover.o (V : Cover N q T) (m : T) (j : Fin N) : ℝ := 1 - if j ∈ V.A m then 1 else 0

lemma Cover.mom (V : Cover N q T) (i j : Fin N) (a b c d : ℝ) :
    ∑ m, V.wt m * ((a + b * V.o m i) * (c + d * V.o m j)) = a * c * q + (a * d + b * c) * (q - 1) + b * d * (q - 2 + V.kap i j) := by
  trans (a + b) * (c + d) * q - b * (c + d) * V.kap i i - d * (a + b) * V.kap j j + b * d * V.kap i j
  --> ⊢ … = (a + b) * (c + d) * q - b * (c + d) * V.kap i i - d * (a + b) * V.kap j j + b * d * V.kap i j
  · conv_rhs => enter [1, 1, 1]; rw [← V.w1]
    --> ⊢ … = (a + b) * (c + d) * ∑ m, V.wt m - b * (c + d) * V.kap i i - d * (a + b) * V.kap j j + b * d * V.kap i j
    simp only [← V.w2, Finset.mul_sum, ← Finset.sum_add_distrib, ← Finset.sum_sub_distrib, Cover.o]
    --> ⊢ ∑ m, V.wt m * ((a + b * (1 - if i ∈ V.A m then 1 else 0)) * (c + d * (1 - if j ∈ V.A m then 1 else 0))) = ∑ x, ((a + b) * (c + d) * V.wt x - b * (c + d) * (V.wt x * ((if i ∈ V.A x then 1 else 0) * if i ∈ V.A x then 1 else 0)) - d * (a + b) * (V.wt x * ((if j ∈ V.A x then 1 else 0) * if j ∈ V.A x then 1 else 0)) + b * d * (V.wt x * ((if i ∈ V.A x then 1 else 0) * if j ∈ V.A x then 1 else 0)))
    congr! 1; split_ifs <;> ring
  --> ⊢ (a + b) * (c + d) * q - b * (c + d) * V.kap i i - d * (a + b) * V.kap j j + b * d * V.kap i j = …
  · simp only [V.k1]; /-> ⊢ (a + b) * (c + d) * q - b * (c + d) * 1 - d * (a + b) * 1 + b * d * V.kap i j = … -/ ring

lemma Cover.quad (V : Cover N q T) (F : Fin N → Fin N → ℝ) (a b c d : ℝ) :
    ∑ m, V.wt m * ∑ i, ∑ j, (a + b * V.o m i) * (c + d * V.o m j) * F i j =
      ∑ i, ∑ j, (a * c * q + (a * d + b * c) * (q - 1) + b * d * (q - 2 + V.kap i j)) * F i j := by
  simp only [← V.mom, Finset.mul_sum, Finset.sum_mul]
  --> ⊢ ∑ x, ∑ x_1, ∑ i, V.wt x * ((a + b * V.o x x_1) * (c + d * V.o x i) * F x_1 i) = ∑ x, ∑ x_1, ∑ i, V.wt i * ((a + b * V.o i x) * (c + d * V.o i x_1)) * F x x_1
  rw [Finset.sum_comm]; congr! 1; rw [Finset.sum_comm]; congr! 2; /-> x✝² : Fin N;  a✝² : x✝² ∈ Finset.univ;  x✝¹ : Fin N;  a✝¹ : x✝¹ ∈ Finset.univ;  x✝ : T;  a✝ : x✝ ∈ Finset.univ  ⊢ V.wt x✝ * ((a + b * V.o x✝ x✝²) * (c + d * V.o x✝ x✝¹) * F x✝² x✝¹) = V.wt x✝ * ((a + b * V.o x✝ x✝²) * (c + d * V.o x✝ x✝¹)) * F x✝² x✝¹ -/ ring

lemma Cover.one (V : Cover N q T) (F : Fin N → ℝ) : ∑ m, V.wt m * ∑ i ∈ V.A m, F i = ∑ i, F i := by
  simp only [← Fintype.sum_ite_mem (V.A _), Finset.mul_sum]
  --> ⊢ (∑ x, ∑ i, V.wt x * if i ∈ V.A x then F i else 0) = ∑ i, F i
  rw [Finset.sum_comm]; congr! 1 with i
  --> i : Fin N;  a✝ : i ∈ Finset.univ  ⊢ (∑ x, V.wt x * if i ∈ V.A x then F i else 0) = F i
  conv_rhs => rw [← one_mul (F i), ← V.k1 i, ← V.w2, Finset.sum_mul]
  --> ⊢ … = ∑ i_1, V.wt i_1 * ((if i ∈ V.A i_1 then 1 else 0) * if i ∈ V.A i_1 then 1 else 0) * F i
  congr! 1; /-> x✝ : T;  a✝ : x✝ ∈ Finset.univ  ⊢ (V.wt x✝ * if i ∈ V.A x✝ then F i else 0) = V.wt x✝ * ((if i ∈ V.A x✝ then 1 else 0) * if i ∈ V.A x✝ then 1 else 0) * F i -/ split_ifs <;> ring

lemma Cover.card (V : Cover N q T) (a : ℝ) : ∑ m, V.wt m * ((V.A m).card * a) = N * a := by simpa using V.one fun _ => a

lemma Cover.sum_o (V : Cover N q T) (m : T) (F : Fin N → ℝ) : ∑ j, V.o m j * F j = ∑ j, F j - ∑ j ∈ V.A m, F j := by
  simp [Cover.o, sub_mul]

def const (P : Par) (N : ℕ) (Vol : ℝ) : ℝ :=
  N * (P.k ^ 2 / 5) + P.Cmf + P.q * P.C * (1.25 * cher P.sig P.l P.a2) * Vol + N * P.J / 8 + (2 * N ^ 2 + P.q) * P.eps

set_option maxHeartbeats 1000000 in
/-- The mean of the one-body bounds, for a fixed configuration. -/
lemma mean_lam (ok : P.Ok) {X : Cf N} (good : P.Good X) (V : Cover N P.q T) {ι : Type} [Fintype ι] {μ : Measure (ι → ℝ)} {Q : ι → ℝ}
    (G : Gauss μ Q) {F : ι → Space → ℝ} (Fc : ∀ a, Continuous (F a)) (hF : ∀ y, ∑ a, F a y ^ 2 ≤ P.sig ^ 2) {ω : Space → ℝ} {Vol R : ℝ}
    (ωc : Continuous ω) (ω0 : ∀ y, 0 ≤ ω y) (ωg : Gd fun y => Real.exp (-P.l * ω y)) (ωv : ∫ y, Real.exp (-P.l * ω y) ≤ Vol)
    (Pot : T → (ι → ℝ) → Space → ℝ) (hP : ∀ m σ, ∀ y ∈ box R,
      Pot m σ y ≤ P.u.fld X y + N * P.eps + ∑ a, (σ a - Q a) * F a y - ω y + ∑ j, V.o m j * P.s.k (X j) y) :
    ∃ L, Integrable L μ ∧ (∀ᵐ σ ∂μ, ∑ m, V.wt m * Lam R (V.A m).card (Pot m σ) ≤ L σ) ∧
      ∫ σ, L σ ∂μ ≤ P.const N Vol - N * P.J / 8 - N ^ 2 * P.eps + P.u.prs X - P.K.prs X +
        P.XD * ∑ i, ∑ j, (V.kap i j - 1 / P.q) * P.ss.k (X i) (X j) +
        P.C * ∑ i, ∑ j, (P.q - 2 + V.kap i j) * (if i = j then 1 else P.ng + 2) * P.tt.k (X i) (X j) := by
  unpack
  --> q0 : 0 < P.q;  k0 : 0 < P.k;  h0 : 0 < P.hs;  c0 : 0 < P.c;  c10 : 0 < P.c1;  Xg0 : 0 < P.Xg
  --> X00 : 0 < P.X0;  Xb0 : 0 < P.Xb;  s0 : 0 < P.sig;  a0 : 0 < P.a2;  l0 : 0 < P.l;  e0 : 0 < P.eps
  --> vc0 : 0 < P.vc;  g0 : 0 < P.gmax;  d0 : 0 < P.dmax;  p0 : 0 < P.pmax;  an0 : 0 ≤ P.an;  sg0 : 0 < P.sg
  --> sd0 : 0 < P.sd;  sg1 : P.sg < 1;  sd1 : P.sd < 1;  an1 : P.a2 < P.nu1;  Sk : P.S.sp 0 0 ≤ 1 / P.k
  --> eh : rexp (P.sig ^ 2 * P.l ^ 2 / 2 - P.l * P.a2) / P.l ≤ P.hs;  L0 : 0 < LL;  C0 : 0 < P.C
  --> kg0 : 0 < P.kg
  obtain ⟨ν, hν, Tm, Tc, Tn, ⟨a3, a3ν, T0⟩, T1, mf⟩ := good.mf
  --> ν : ℝ;  hν : ν ≥ P.nu1;  Tm : ℝ → ℝ;  Tc : Continuous Tm;  Tn : ∀ v ≤ -P.a2, 0 ≤ Tm v;  a3 : ℝ
  --> a3ν : a3 < ν;  T0 : ∀ v ≤ -a3, Tm v = 0
  --> T1 : ∀ v ∈ Icc (-P.a2) (P.Vmax - P.nu1), ∃ l > 0, 1.25 * cher P.sig l (pp (-v)) ≤ Tm v
  --> mf : ((∫ (y : Space), P.Fm (P.U.fld X y - ν) + P.q * P.C * Tm (P.U.fld X y - ν)) + P.gG * ∫ (y : Space), pp (P.U.fld X y - ν) * gr (P.U.fld X) y) + ↑N * ν + P.Bx * pp (P.nu2 - ν) ≤ P.Kd.prs X + P.Cmf
  have ν0 : 0 < ν := by linarith
  have rp : P.r.Pos := (ok.s.sc _).add (ok.w.sc _)
  have lp := ok.b.lap (s := -P.sg) (by linarith) (by linarith)
  --> lp : (P.b.lap (-P.sg)).Pos
  have r0p : P.r0.Pos := rp.add (lp.sc _)
  have gp : P.g.Pos := ok.U.lap (by linarith) sg1
  have Ug := ok.U.fld X; have rg := rp.fld X; have gg := gp.fld X; have lg := lp.fld X; have r0g := r0p.fld X
  --> Ug : Gd fun y => P.U.fld X y;  rg : Gd fun y => P.r.fld X y;  gg : Gd fun y => P.g.fld X y
  --> lg : Gd fun y => (P.b.lap (-P.sg)).fld X y;  r0g : Gd fun y => P.r0.fld X y
  have sg := ok.s.gd; have tg := ok.t.gd; have t2g := ok.t2.gd
  --> sg : ∀ (x : Space), Gd fun y => P.s.k x y;  tg : ∀ (x : Space), Gd fun y => P.t.k x y
  --> t2g : ∀ (x : Space), Gd fun y => (P.t.sqr P.an).k x y
  have pg : Gd fun y => pp (P.g.fld X y) := ⟨by fun_prop, gg.i.pos_part, by simpa [pp] using gg.t.max (tendsto_const_nhds (x := 0))⟩
  obtain ⟨ρ, ρc, ρs, ρ0, sea⟩ := refined_lt (W := P.U.fld X) ok.S k0 h0 c0 c10 ν0 e0 good.rt (by fun_prop) Ug (ok.U.fldd X) pg (Ug.sub (rg.cmul P.c))
    (fun _ => pp_nn _) (fun y => Mix.fld_lap.trans_le ((Finset.sum_le_sum fun j _ => Mix.lp_le ok.U sg0).trans (le_pp _)))
    (fun y => le_add_of_le_of_nonneg (good.U y) (by positivity)) fun y => by linear_combination good.U y + P.c * good.r y
  --> ρ : Space → ℝ;  ρc : Continuous ρ;  ρs : HasCompactSupport ρ;  ρ0 : ∀ (x : Space), 0 ≤ ρ x
  have Δ0 := pp_nn (P.nu2 - ν)
  --> Δ0 : 0 ≤ pp (P.nu2 - ν)
  have hv : ∀ y, P.U.fld X y - ν ≤ P.vc + pp (P.nu2 - ν) := fun y => by unfold vc; /-> y : Space  ⊢ P.U.fld X y - ν ≤ P.Vmax - P.nu2 + pp (P.nu2 - ν) -/ linarith [good.U y, le_pp (P.nu2 - ν)]
  generalize pp (P.nu2 - ν) = Δ at Δ0 hv mf
  --> Δ : ℝ;  Δ0 : 0 ≤ Δ;  hv : ∀ (y : Space), P.U.fld X y - ν ≤ P.vc + Δ
  --> mf : … + P.Bx * Δ ≤ P.Kd.prs X + P.Cmf
  have ug := Ug.ramp ν0
  --> ug : Gd fun x => pp (P.U.fld X x - ν)
  have Tg : Gd fun y => Tm (P.U.fld X y - ν) := Ug.of (by linarith : 0 < ν - a3) fun y h => T0 _ (by linarith)
  have Fc' := Fm_cont ok
  --> Fc' : Continuous P.Fm
  have Fg : Gd fun y => P.Fm (P.U.fld X y - ν) := Ug.of ν0 fun y h => Fm_zero ok (by linarith)
  have vg : Gd fun y => P.vr (P.U.fld X y - ν) := Ug.of ν0 (fun y h => vr_zero ok (by linarith)) (by unfold vr; /-> ⊢ Continuous fun y => 3 * P.q * LL * (pp (P.U.fld X y - ν) ^ 2 / P.k - P.S.sp 2 (P.U.fld X y - ν)) -/ fun_prop)
  let e m y := ∑ j, (1 / P.q - 1 + 1 * V.o m j) * P.s.k (X j) y
  have eg : ∀ m, Gd (e m) := fun m => .sum _ fun _ _ => (sg _).cmul _
  have ee : ∀ m y, P.r.fld X y + e m y = ∑ j, V.o m j * P.s.k (X j) y - P.w.fld X y := fun m y => by
    --> m : T;  y : Space  ⊢ P.r.fld X y + e m y = ∑ j, V.o m j * P.s.k (X j) y - P.w.fld X y
    simp only [e, r, Mix.fld_add, Mix.fld_sc, add_mul, one_mul, Finset.sum_add_distrib, ← Finset.mul_sum]; unfold Mix.fld; /-> ⊢ (1 - 1 / P.q) * ∑ j, P.s.k (X j) y + -1 * ∑ j, P.w.k (X j) y + ((1 / P.q - 1) * ∑ i, P.s.k (X i) y + ∑ x, V.o m x * P.s.k (X x) y) = ∑ x, V.o m x * P.s.k (X x) y - ∑ j, P.w.k (X j) y -/ ring
  have e1 : ∀ y, ∑ m, V.wt m * e m y = 0 := fun y => by
    --> y : Space  ⊢ ∑ m, V.wt m * e m y = 0
    simp only [e, add_mul, one_mul, Finset.sum_add_distrib, ← Finset.mul_sum, V.sum_o, mul_add, mul_sub, Finset.sum_sub_distrib, V.one, ← Finset.sum_mul, V.w1]
    --> ⊢ P.q * ((1 / P.q - 1) * ∑ i, P.s.k (X i) y) + (P.q * ∑ i, P.s.k (X i) y - ∑ i, P.s.k (X i) y) = 0
    field_simp; /-> ⊢ (∑ i, P.s.k (X i) y) * (1 - P.q + (P.q - 1)) = 0 -/ ring
  let E2 y := ∑ i, ∑ j, (V.kap i j - 1 / P.q) * (P.s.k (X i) y * P.s.k (X j) y)
  have e2 : ∀ y, ∑ m, V.wt m * e m y ^ 2 = E2 y := fun y => by
    --> y : Space  ⊢ ∑ m, V.wt m * e m y ^ 2 = E2 y
    simp only [e, E2, sq, Finset.sum_mul_sum, mul_mul_mul_comm _ (P.s.k _ _), V.quad]; congr! 3; field_simp; /-> x✝¹ : Fin N;  a✝¹ : x✝¹ ∈ Finset.univ;  x✝ : Fin N;  a✝ : x✝ ∈ Finset.univ  ⊢ (1 - P.q) * (1 - P.q + (1 + 1) * (P.q - 1)) + P.q * (P.q - 2 + V.kap x✝¹ x✝) = P.q * V.kap x✝¹ x✝ - 1 -/ ring
  let T3 y := ∑ i, ∑ j, (P.q - 2 + V.kap i j) * (if i = j then 1 else P.ng + 2) * ((P.t.sqr P.an).k (X i) y * P.t.k (X j) y)
  have o01 : ∀ m j, V.o m j = 0 ∨ V.o m j = 1 := fun m j => by unfold Cover.o; /-> m : T;  j : Fin N  ⊢ (1 - if j ∈ V.A m then 1 else 0) = 0 ∨ (1 - if j ∈ V.A m then 1 else 0) = 1 -/ split_ifs <;> simp
  have o0 : ∀ m j, 0 ≤ V.o m j := fun m j => by rcases o01 m j with h | h <;> simp [h]
  have t0 : ∀ x y, 0 ≤ P.t.k x y := fun x y => Mix.k_nn fun i hi => (ok.tn i hi).1
  have e3 : ∀ y, ∑ m, V.wt m * (∑ j, V.o m j * P.t.k (X j) y) ^ 3 ≤ T3 y := fun y => by
    --> y : Space  ⊢ ∑ m, V.wt m * (∑ j, V.o m j * P.t.k (X j) y) ^ 3 ≤ T3 y
    have g0 : ∀ x, 0 < (Mix.one P.an).k x y := fun x => by rw [Mix.k_one]; /-> x : Space  ⊢ 0 < rexp (-P.an * ‖y - x‖ ^ 2) -/ positivity
    refine (Finset.sum_le_sum fun m _ => mul_le_mul_of_nonneg_left (crowd_cube _ (fun j => V.o m j * (P.t.sqr P.an).k (X j) y) _
      (fun j => mul_nonneg (o0 m j) (t0 _ _)) (fun j => mul_nonneg (o0 m j) (nonneg_of_mul_nonneg_right (by rw [Mix.k_sqr]; positivity) (g0 (X j))))
      (fun j => (g0 (X j)).le) (fun j => by rw [Mix.k_one, Real.exp_le_one_iff, neg_mul, neg_nonpos]; /-> m : T;  x✝ : m ∈ Finset.univ;  j : Fin N  ⊢ 0 ≤ P.an * ‖y - X j‖ ^ 2 -/ positivity)
      (fun j => by rcases o01 m j with h | h <;> simp [h, Mix.k_sqr]) (good.n y)) (V.w0 m)).trans (le_of_eq ?_)
    --> ⊢ ∑ i, V.wt i * ∑ i_1, ∑ j, (if i_1 = j then 1 else P.ng + 2) * (V.o i i_1 * (P.t.sqr P.an).k (X i_1) y * (V.o i j * P.t.k (X j) y)) = T3 y
    refine Eq.trans ?_ ((V.quad (fun i j => (if i = j then 1 else P.ng + 2) * ((P.t.sqr P.an).k (X i) y * P.t.k (X j) y)) 0 1 0 1).trans ?_)
    --> ⊢ … = ∑ m, V.wt m * ∑ i, ∑ j, (0 + 1 * V.o m i) * (0 + 1 * V.o m j) * ((if i = j then 1 else P.ng + 2) * ((P.t.sqr P.an).k (X i) y * P.t.k (X j) y))
    · congr! 4; /-> x✝² : T;  a✝² : x✝² ∈ Finset.univ;  x✝¹ : Fin N;  a✝¹ : x✝¹ ∈ Finset.univ;  x✝ : Fin N;  a✝ : x✝ ∈ Finset.univ  ⊢ (if x✝¹ = x✝ then 1 else P.ng + 2) * (V.o x✝² x✝¹ * (P.t.sqr P.an).k (X x✝¹) y * (V.o x✝² x✝ * P.t.k (X x✝) y)) = (0 + 1 * V.o x✝² x✝¹) * (0 + 1 * V.o x✝² x✝) * ((if x✝¹ = x✝ then 1 else P.ng + 2) * ((P.t.sqr P.an).k (X x✝¹) y * P.t.k (X x✝) y)) -/ ring
    --> ⊢ ∑ i, ∑ j, (0 * 0 * P.q + (0 * 1 + 1 * 0) * (P.q - 1) + 1 * 1 * (P.q - 2 + V.kap i j)) * ((if i = j then 1 else P.ng + 2) * ((P.t.sqr P.an).k (X i) y * P.t.k (X j) y)) = T3 y
    · simp only [T3]; congr! 2; /-> x✝¹ : Fin N;  a✝¹ : x✝¹ ∈ Finset.univ;  x✝ : Fin N;  a✝ : x✝ ∈ Finset.univ  ⊢ (… + 1 * 1 * (P.q - 2 + V.kap x✝¹ x✝)) * ((if x✝¹ = x✝ then 1 else P.ng + 2) * ((P.t.sqr P.an).k (X x✝¹) y * P.t.k (X x✝) y)) = ((P.q - 2 + V.kap x✝¹ x✝) * if x✝¹ = x✝ then 1 else P.ng + 2) * ((P.t.sqr P.an).k (X x✝¹) y * P.t.k (X x✝) y) -/ ring
  let x := 3 * (P.vc + Δ) + 6 * P.sig + 3 * P.dmax
  let A y := pp (P.U.fld X y - ν) ^ 3 + 3 * pp (P.U.fld X y - ν) ^ 2 * P.r.fld X y + 3 * P.sig ^ 2 * pp (P.U.fld X y - ν) + x * P.r.fld X y ^ 2 +
    (Tm (P.U.fld X y - ν) + 1.25 * cher P.sig P.l P.a2 * Real.exp (-P.l * ω y))
  let B m y := A y + (3 * pp (P.U.fld X y - ν) ^ 2 + 2 * x * P.r.fld X y) * e m y + x * e m y ^ 2 + (∑ j, V.o m j * P.t.k (X j) y) ^ 3
  have Ag : Gd A := (((ug.cube.add ((ug.sq.cmul _).mul rg)).add (ug.cmul _)).add (rg.sq.cmul _)).add (Tg.add (ωg.cmul _))
  have Bg : ∀ m, Gd (B m) := fun m => ((Ag.add (((ug.sq.cmul _).add (rg.cmul _)).mul (eg m))).add ((eg m).sq.cmul _)).add
    (Gd.sum _ fun _ _ => (tg _).cmul _).cube
  have each := fun m => G.lam (R := R) (μ := P.k ^ 2 / 5)
    (b := LL * (1 / P.c * (∫ y, P.S.sp 3 (P.U.fld X y - P.c * P.r.fld X y - ν)) - (1 + 1 / P.c) * ((∫ y, P.S.sp 3 (P.U.fld X y - (ν + 22 * P.hs))) -
      0.01504 / (P.k ^ 3 * P.c1) * ∫ y, pp (P.U.fld X y + P.c1 * pp (P.g.fld X y) - (ν + P.hs)) ^ 3)) + P.eps)
    (Vm := fun y => (1 + 1 / P.c) * (P.U.fld X y - (ν + P.hs)) - 1 / P.c * (P.U.fld X y - P.c * P.r.fld X y - ν))
    (n := (V.A m).card) (ν := ν + P.k ^ 2 / 5 + N * P.eps) (e := (1 + 1 / P.c) * P.hs)
    (v := fun y => P.U.fld X y - ν + (P.r.fld X y + e m y)) Fc hF l0 C0.le (by positivity)
    (eh.trans (le_mul_of_one_le_left h0.le (le_add_of_nonneg_right (by positivity)))) ρc ρs ρ0 ωc ω0
    (by have := (eg m).c; fun_prop) (by fun_prop) (fun V a b => (congrArg _ (add_assoc _ _ _)).mp (sea V a b)) (Bg m).i (fun y => by
      --> m : T;  y : Space
      --> ⊢ Integrable (fun σ => pp (P.U.fld X y - ν + (P.r.fld X y + e m y) + clip P.a2 (ω y) (∑ a, (σ a - Q a) * F a y)) ^ 3) μ ∧ ∫ (σ : ι → ℝ), pp (P.U.fld X y - ν + (P.r.fld X y + e m y) + clip P.a2 (ω y) (∑ a, (σ a - Q a) * F a y)) ^ 3 ∂μ ≤ B m y
      obtain ⟨l, l0, a, ha, hl⟩ : ∃ l > 0, ∃ a, (∀ x, pp (clip P.a2 (ω y) x - pp (-(P.U.fld X y - ν))) ≤ pp (x - a)) ∧
          1.25 * cher P.sig l a ≤ Tm (P.U.fld X y - ν) + 1.25 * cher P.sig P.l P.a2 * Real.exp (-P.l * ω y) := by
        have w0 := ω0 y
        --> w0 : 0 ≤ ω y
        rcases le_total (P.U.fld X y - ν) (-P.a2) with h | h
        --> h : P.U.fld X y - ν ≤ -P.a2
        · refine ⟨P.l, l0, P.a2 + ω y, fun x => ?_, le_add_of_nonneg_of_le (Tn _ h) (le_of_eq ?_)⟩
          --> ⊢ pp (clip P.a2 (ω y) x - pp (-(P.U.fld X y - ν))) ≤ pp (x - (P.a2 + ω y))
          · generalize P.U.fld X y - ν = v at h; clear * - h w0; unfold clip pp; /-> v : ℝ;  h : v ≤ -P.a2  ⊢ max (x - min (ω y) (max (x - P.a2) 0) - max (-v) 0) 0 ≤ max (x - (P.a2 + ω y)) 0 -/ grind
          --> ⊢ 1.25 * cher P.sig P.l (P.a2 + ω y) = 1.25 * cher P.sig P.l P.a2 * rexp (-P.l * ω y)
          · simp only [cher, mul_assoc, ← Real.exp_add]; /-> ⊢ 1.25 * ((3 / P.l) ^ 3 * rexp (P.sig ^ 2 * P.l ^ 2 / 2 - P.l * (P.a2 + ω y) - 3)) = 1.25 * ((3 / P.l) ^ 3 * rexp (P.sig ^ 2 * P.l ^ 2 / 2 - P.l * P.a2 - 3 + -P.l * ω y)) -/ ring_nf
        --> h : -P.a2 ≤ P.U.fld X y - ν
        · obtain ⟨l, l1, hl⟩ := T1 _ ⟨h, by linarith [good.U y]⟩
          --> l : ℝ;  l1 : l > 0;  hl : 1.25 * cher P.sig l (pp (-(P.U.fld X y - ν))) ≤ Tm (P.U.fld X y - ν)
          exact ⟨l, l1, _, fun x => pp_mono (sub_le_sub_right (sub_le_self _ (by positivity)) _),
            le_add_of_le_of_nonneg hl (by unfold cher; /-> ⊢ 0 ≤ 1.25 * ((3 / P.l) ^ 3 * rexp (P.sig ^ 2 * P.l ^ 2 / 2 - P.l * P.a2 - 3)) * rexp (-P.l * ω y) -/ positivity)⟩
      refine (G.cube (hF y) s0 l0 (ω0 y) _ _ ha).imp_right fun h => h.trans ?_
      --> h : ∫ (σ : ι → ℝ), pp (P.U.fld X y - ν + (P.r.fld X y + e m y) + clip P.a2 (ω y) (∑ a, (σ a - Q a) * F a y)) ^ 3 ∂μ ≤ pp (P.U.fld X y - ν) ^ 3 + 3 * pp (P.U.fld X y - ν) ^ 2 * (P.r.fld X y + e m y) + 3 * P.sig ^ 2 * pp (P.U.fld X y - ν) + 3 * pp (P.U.fld X y - ν) * (P.r.fld X y + e m y) ^ 2 + pp (P.r.fld X y + e m y) ^ 3 + 6 * P.sig * (P.r.fld X y + e m y) ^ 2 + 1.25 * cher P.sig l a
      --> ⊢ pp (P.U.fld X y - ν) ^ 3 + 3 * pp (P.U.fld X y - ν) ^ 2 * (P.r.fld X y + e m y) + 3 * P.sig ^ 2 * pp (P.U.fld X y - ν) + 3 * pp (P.U.fld X y - ν) * (P.r.fld X y + e m y) ^ 2 + pp (P.r.fld X y + e m y) ^ 3 + 6 * P.sig * (P.r.fld X y + e m y) ^ 2 + 1.25 * cher P.sig l a ≤ B m y
      have u : pp (P.U.fld X y - ν) ≤ P.vc + Δ := pp_le (hv y) (by positivity)
      have d : pp (P.r.fld X y + e m y) ^ 3 ≤ (∑ j, V.o m j * P.t.k (X j) y) ^ 3 + 3 * P.dmax * (P.r.fld X y + e m y) ^ 2 := by
        have a : 0 ≤ ∑ j, V.o m j * P.t.k (X j) y := Finset.sum_nonneg fun j _ => mul_nonneg (o0 m j) (t0 _ _)
        have b : ∑ j, V.o m j * P.s.k (X j) y ≤ ∑ j, (V.o m j * P.t.k (X j) y + pp (P.s.k (X j) y - P.t.k (X j) y)) :=
          Finset.sum_le_sum fun j _ => by
            --> j : Fin N;  x✝ : j ∈ Finset.univ
            --> ⊢ V.o m j * P.s.k (X j) y ≤ V.o m j * P.t.k (X j) y + pp (P.s.k (X j) y - P.t.k (X j) y)
            rcases o01 m j with h | h <;> rw [h]
            --> h : V.o m j = 0  ⊢ 0 * P.s.k (X j) y ≤ 0 * P.t.k (X j) y + pp (P.s.k (X j) y - P.t.k (X j) y)
            · simpa using pp_nn _
            --> h : V.o m j = 1  ⊢ 1 * P.s.k (X j) y ≤ 1 * P.t.k (X j) y + pp (P.s.k (X j) y - P.t.k (X j) y)
            · linarith only [le_pp (P.s.k (X j) y - P.t.k (X j) y)]
        rw [Finset.sum_add_distrib] at b
        --> b : ∑ j, V.o m j * P.s.k (X j) y ≤ ∑ x, V.o m x * P.t.k (X x) y + ∑ x, pp (P.s.k (X x) y - P.t.k (X x) y)
        have c : pp (P.r.fld X y + e m y) ≤ ∑ j, V.o m j * P.t.k (X j) y + P.dmax := pp_le (by linarith only [ee m y, b, good.d y]) (by positivity)
        grw [← pp_sq_le (_ + e m y)]
        --> ⊢ pp (P.r.fld X y + e m y) ^ 3 ≤ (∑ j, V.o m j * P.t.k (X j) y) ^ 3 + 3 * P.dmax * pp (P.r.fld X y + e m y) ^ 2
        have z0 := pp_nn (P.r.fld X y + e m y)
        --> z0 : 0 ≤ pp (P.r.fld X y + e m y)
        generalize pp (P.r.fld X y + e m y) = z at c z0 ⊢; generalize ∑ j, V.o m j * P.t.k (X j) y = t at a c ⊢
        --> z : ℝ;  z0 : 0 ≤ z;  t : ℝ;  a : 0 ≤ t;  c : z ≤ t + P.dmax  ⊢ z ^ 3 ≤ t ^ 3 + 3 * P.dmax * z ^ 2
        linear_combination 3 * z ^ 2 * c + (by positivity : 0 ≤ (z - t) ^ 2 * (2 * z + t))
      simp only [B, A, x]
      linear_combination d + hl + 3 * (P.r.fld X y + e m y) ^ 2 * u)
    (Pot m) fun σ y hy => by
      --> m : T;  σ : ι → ℝ;  y : Space;  hy : y ∈ box R
      --> ⊢ Pot m σ y ≤ P.U.fld X y - ν + (P.r.fld X y + e m y) + ∑ a, (σ a - Q a) * F a y - ω y - P.k ^ 2 / 5 + (ν + P.k ^ 2 / 5 + ↑N * P.eps)
      have : P.U.fld X y = _ := Mix.fld_add
      --> this : P.U.fld X y = P.u.fld X y + P.w.fld X y
      linarith only [hP m σ y hy, ee m y, this]
  choose L Li Lae Lm using each
  --> L : T → (ι → ℝ) → ℝ;  Li : ∀ (m : T), Integrable (L m) μ
  --> Lae : ∀ (m : T), ∀ᵐ (σ : ι → ℝ) ∂μ, Lam R (V.A m).card (Pot m σ) ≤ L m σ
  refine ⟨fun σ => ∑ m, V.wt m * L m σ, integrable_finset_sum _ fun m _ => (Li m).const_mul _,
    (ae_all_iff.2 Lae).mono fun σ h => Finset.sum_le_sum fun m _ => mul_le_mul_of_nonneg_left (h m) (V.w0 m), ?_⟩
  --> ⊢ ∫ (σ : ι → ℝ), (fun σ => ∑ m, V.wt m * L m σ) σ ∂μ ≤ …
  have z : ∀ u r e : ℝ, u - ν + (r + e) - ((1 + 1 / P.c) * (u - (ν + P.hs)) - 1 / P.c * (u - P.c * r - ν)) - (1 + 1 / P.c) * P.hs = e := by
    intros; field_simp; /-> ⊢ (u✝ - ν + (r✝ + e✝)) * P.c - ((P.c + 1) * (u✝ - (ν + P.hs)) - (u✝ - r✝ * P.c - ν)) - (P.c + 1) * P.hs = e✝ * P.c -/ ring
  simp only [z] at Lm
  --> Lm : ∀ (m : T), ∫ (σ : ι → ℝ), L m σ ∂μ ≤ (↑(V.A m).card * (ν + P.k ^ 2 / 5 + ↑N * P.eps) + (LL * ((1 / P.c * ∫ (y : Space), P.S.sp 3 (P.U.fld X y - P.c * P.r.fld X y - ν)) - (1 + 1 / P.c) * ((∫ (y : Space), P.S.sp 3 (P.U.fld X y - (ν + 22 * P.hs))) - 1504e-5 / (P.k ^ 3 * P.c1) * ∫ (y : Space), pp (P.U.fld X y + P.c1 * pp (P.g.fld X y) - (ν + P.hs)) ^ 3)) + P.eps) + P.C * ∫ (y : Space), B m y) - ∫ (y : Space), e m y * ρ y
  have z1 : ∑ m, V.wt m * ∫ y, e m y * ρ y = 0 := by
    simp only [← integral_const_mul]
    --> ⊢ ∑ x, ∫ (a : Space), V.wt x * (e x a * ρ a) = 0
    rw [← integral_finset_sum _ fun m _ => (((eg m).c.fun_mul ρc).integrable_of_hasCompactSupport ρs.mul_left).const_mul _]
    --> ⊢ ∫ (a : Space), ∑ i, V.wt i * (e i a * ρ a) ∂volume = 0
    simp only [← mul_assoc, ← Finset.sum_mul, e1, zero_mul, integral_zero]
  have z2 : ∑ m, V.wt m * ((V.A m).card * (ν + P.k ^ 2 / 5 + N * P.eps)) = N * (ν + P.k ^ 2 / 5 + N * P.eps) := by
    exact V.card _
  rw [integral_finset_sum _ fun m _ => (Li m).const_mul _]; simp only [integral_const_mul]
  --> ⊢ ∑ x, V.wt x * ∫ (a : ι → ℝ), L x a ∂μ ≤ …
  refine (Finset.sum_le_sum fun m _ => mul_le_mul_of_nonneg_left (Lm m) (V.w0 m)).trans ?_
  --> ⊢ ∑ i, V.wt i * ((↑(V.A i).card * (ν + P.k ^ 2 / 5 + ↑N * P.eps) + (LL * ((1 / P.c * ∫ (y : Space), P.S.sp 3 (P.U.fld X y - P.c * P.r.fld X y - ν)) - (1 + 1 / P.c) * ((∫ (y : Space), P.S.sp 3 (P.U.fld X y - (ν + 22 * P.hs))) - 1504e-5 / (P.k ^ 3 * P.c1) * ∫ (y : Space), pp (P.U.fld X y + P.c1 * pp (P.g.fld X y) - (ν + P.hs)) ^ 3)) + P.eps) + P.C * ∫ (y : Space), B i y) - ∫ (y : Space), e i y * ρ y) ≤ …
  conv_lhs => simp only [mul_sub (V.wt _), mul_add (V.wt _), Finset.sum_sub_distrib, Finset.sum_add_distrib, z1, z2,
    ← Finset.sum_mul, V.w1, mul_left_comm (V.wt _) P.C, ← Finset.mul_sum]
  --> ⊢ (↑N * (ν + P.k ^ 2 / 5 + ↑N * P.eps) + (P.q * (LL * …) + P.q * P.eps) + P.C * ∑ i, V.wt i * ∫ (y : Space), B i y) - 0 ≤ …
  have g1 := ok.S.gd 2 (Ug.sub (rg.cmul P.c)) ν0
  --> g1 : Gd fun x => P.S.sp (2 + 1) (P.U.fld X x - P.c * P.r.fld X x - ν)
  have g2 := ok.S.gd 2 Ug (by positivity : 0 < ν + 22 * P.hs)
  --> g2 : Gd fun x => P.S.sp (2 + 1) (P.U.fld X x - (ν + 22 * P.hs))
  have g3 := ((Ug.add (pg.cmul P.c1)).ramp (add_pos ν0 h0)).cube
  --> g3 : Gd fun x => pp (P.U.fld X x + P.c1 * pp (P.g.fld X x) - (ν + P.hs)) ^ 3
  have g4 := Fg.add (Tg.cmul (P.q * P.C))
  --> g4 : Gd fun x => P.Fm (P.U.fld X x - ν) + P.q * P.C * Tm (P.U.fld X x - ν)
  have g5 := vg.mul lg
  --> g5 : Gd fun x => P.vr (P.U.fld X x - ν) * (P.b.lap (-P.sg)).fld X x
  have Eg : Gd E2 := .sum _ fun _ _ => .sum _ fun _ _ => ((sg _).mul (sg _)).cmul _
  have T3g : Gd T3 := .sum _ fun _ _ => .sum _ fun _ _ => ((t2g _).mul (tg _)).cmul _
  have SB := Gd.sum .univ fun m _ => (Bg m).cmul (V.wt m)
  --> SB : Gd fun x => ∑ i, V.wt i * B i x
  have comb : ∀ l : List (ℝ × {f // Gd f}), (∀ y, 0 ≤ (l.map fun p => p.1 * p.2.1 y).sum) → 0 ≤ (l.map fun p => p.1 * ∫ y, p.2.1 y).sum := fun l h => by
    --> l : List (ℝ × { f // Gd f });  h : ∀ (y : Space), 0 ≤ (List.map (fun p => p.1 * ↑p.2 y) l).sum
    --> ⊢ 0 ≤ (List.map (fun p => p.1 * ∫ (y : Space), ↑p.2 y) l).sum
    simp only [← Fin.sum_univ_fun_getElem, ← integral_const_mul] at h ⊢
    --> h : ∀ (y : Space), 0 ≤ ∑ i, l[↑i].1 * ↑l[↑i].2 y  ⊢ 0 ≤ ∑ i, ∫ (a : Space), l[↑i].1 * ↑l[↑i].2 a
    rw [← gsum _ fun i => Gd.cmul (Subtype.property _) _]; /-> ⊢ 0 ≤ ∫ (x : Space), ∑ i, l[↑i].1 * ↑l[↑i].2 x -/ exact integral_nonneg h
  have main := comb [(-P.C, ⟨_, SB⟩), (-(P.q * LL * (1 / P.c)), ⟨_, g1⟩), (P.q * LL * (1 + 1 / P.c), ⟨_, g2⟩), (-P.kg, ⟨_, g3⟩), (1, ⟨_, g4⟩), (1, ⟨_, g5⟩),
    (P.X0, ⟨_, r0g.sq⟩), (P.Xr + 3 * P.q * P.C * (1 + P.c) * Δ, ⟨_, rg.sq⟩), (P.XG + 3 * P.kg * P.c1 ^ 2 * Δ, ⟨_, gg.sq⟩),
    (P.XD + 3 * P.C * Δ, ⟨_, Eg⟩), (P.C, ⟨_, T3g⟩), (P.q * P.C * (1.25 * cher P.sig P.l P.a2), ⟨_, ωg⟩)] fun y => by
      --> y : Space  ⊢ (long)
      have : P.r0.fld X y = P.r.fld X y - (P.b.lap (-P.sg)).fld X y := by simp only [r0, Mix.fld_add, Mix.fld_sc]; /-> ⊢ P.r.fld X y + -1 * (P.b.lap (-P.sg)).fld X y = P.r.fld X y - (P.b.lap (-P.sg)).fld X y -/ ring
      simp only [List.map, List.sum_cons, List.sum_nil, B, mul_add (V.wt _), Finset.sum_add_distrib, mul_left_comm (V.wt _),
        ← Finset.mul_sum, ← Finset.sum_mul, e1, e2, V.w1, this]
      have := smooth_part ok Δ0 (hv y) (good.r y) (good.g y) ((P.b.lap (-P.sg)).fld X y)
      rw [sub_right_comm _ ν, sub_sub _ ν, sub_sub _ ν, sub_add_eq_add_sub _ (ν + _)] at this
      simp only [A, x, XD] at this ⊢
      linear_combination this + P.C * e3 y
  simp only [List.map, List.sum_cons, List.sum_nil, Mix.fld_sq r0p, Mix.fld_sq rp, Mix.fld_sq gp, E2, T3, Mix.int_wsum ok.s ok.s,
    Mix.int_wsum ok.t2 ok.t, gsum _ fun m => (Bg m).cmul (V.wt m), integral_const_mul] at main
  have bx := good.x
  --> bx : P.Kx.prs X + 3 * P.C * ∑ i, ∑ j, |P.ss.k (X i) (X j)| ≤ P.Bx
  have ab : ∑ i, ∑ j, (V.kap i j - 1 / P.q) * P.ss.k (X i) (X j) ≤ ∑ i, ∑ j, |P.ss.k (X i) (X j)| := by
    gcongr with i _ j; /-> i : Fin N;  a✝¹ : i ∈ Finset.univ;  j : Fin N;  a✝ : j ∈ Finset.univ  ⊢ (V.kap i j - 1 / P.q) * P.ss.k (X i) (X j) ≤ |P.ss.k (X i) (X j)| -/ grw [le_abs_self (_ * _), abs_mul, V.kb, one_mul]
  have kk : P.kg = _ := rfl
  --> kk : P.kg = P.kg
  conv_rhs at kk => unfold kg
  --> kk : P.kg = P.q * LL * (1 + 1 / P.c) * (1504e-5 / (P.k ^ 3 * P.c1))
  simp only [K, Kx, Mix.prs_add, Mix.prs_sc, const, ss, tt] at bx ab ⊢
  --> ab : ∑ i, ∑ j, (V.kap i j - 1 / P.q) * (P.s.conv P.s).k (X i) (X j) ≤ ∑ i, ∑ j, |(P.s.conv P.s).k (X i) (X j)|
  --> bx : 3 * P.q * P.C * (1 + P.c) * (P.r.conv P.r).prs X + 3 * P.kg * P.c1 ^ 2 * (P.g.conv P.g).prs X + 3 * P.C * ∑ i, ∑ j, |(P.s.conv P.s).k (X i) (X j)| ≤ P.Bx
  --> ⊢ (long)
  have ch : 0 ≤ cher P.sig P.l P.a2 := by unfold cher; /-> ⊢ 0 ≤ (3 / P.l) ^ 3 * rexp (P.sig ^ 2 * P.l ^ 2 / 2 - P.l * P.a2 - 3) -/ positivity
  linear_combination P.q * P.C * (1.25 * cher P.sig P.l P.a2) * ωv + main + mf + by_parts ok good hν + Δ * (bx + 3 * P.C * ab) -
    (∫ y, pp (P.U.fld X y + P.c1 * pp (P.g.fld X y) - (ν + P.hs)) ^ 3) * kk

lemma dd_particle {H : Space → ℝ} (h : ContDiff ℝ 1 H) (i : Fin N) (v : Space) (X : Cf N) :
    dd (Pi.single i v) (fun X : Cf N => ∑ j, H (X j)) X = dd v H (X i) := by
  have : ∀ j, dd (Pi.single i v) (fun X : Cf N => H (X j)) X = dd ((Pi.single i v : Cf N) j) H (X j) := fun j =>
    dd_aff (A := fun X : Cf N => X j) h (by fun_prop) fun _ => rfl
  rw [dd_sum _ (by fun_prop)]; simp only [this]
  --> ⊢ ∑ x, dd (Pi.single i v x) H (X x) = dd v H (X i)
  rw [Finset.sum_eq_single i] <;> simp +contextual [dd]

theorem holds (ok : P.Ok) {κ : Type} {c : Fin N → κ} (V : Cover N P.q T) (hc : ∀ m, ∀ i ∈ V.A m, ∀ j ∈ V.A m, c i = c j)
    {S : Set (Cf N)} (good : ∀ X ∈ S, P.Good X) {ω : Space → ℝ} {Vol : ℝ}
    (ωc : Continuous ω) (ω0 : ∀ y, 0 ≤ ω y) (ωg : Gd fun y => Real.exp (-P.l * ω y)) (ωv : ∫ y, Real.exp (-P.l * ω y) ≤ Vol) :
    Holds c S fun X => P.K.prs X + ∑ i, ∑ j, (P.Ks (V.kap i j) (if i = j then 1 else P.ng + 2)).k (X i) (X j) - P.const N Vol - ∑ i, ω (X i) := by
  unpack
  --> q0 : 0 < P.q;  k0 : 0 < P.k;  h0 : 0 < P.hs;  c0 : 0 < P.c;  c10 : 0 < P.c1;  Xg0 : 0 < P.Xg
  --> X00 : 0 < P.X0;  Xb0 : 0 < P.Xb;  s0 : 0 < P.sig;  a0 : 0 < P.a2;  l0 : 0 < P.l;  e0 : 0 < P.eps
  --> vc0 : 0 < P.vc;  g0 : 0 < P.gmax;  d0 : 0 < P.dmax;  p0 : 0 < P.pmax;  an0 : 0 ≤ P.an;  sg0 : 0 < P.sg
  --> sd0 : 0 < P.sd;  sg1 : P.sg < 1;  sd1 : P.sd < 1;  an1 : P.a2 < P.nu1;  Sk : P.S.sp 0 0 ≤ 1 / P.k
  --> eh : rexp (P.sig ^ 2 * P.l ^ 2 / 2 - P.l * P.a2) / P.l ≤ P.hs;  L0 : 0 < LL;  C0 : 0 < P.C
  --> kg0 : 0 < P.kg
  intro ψ hψ ψS
  --> ψ : Cf N → ℝ;  hψ : Adm c ψ;  ψS : ∀ X ∉ S, ψ X = 0  ⊢ ∫ (X : Cf N), en (fun X => …) ψ X ≤ 0
  obtain ⟨R, R0, hR⟩ := hψ.s.isBounded.exists_pos_norm_le
  --> R : ℝ;  R0 : R > 0;  hR : ∀ x ∈ tsupport ψ, ‖x‖ ≤ R
  suffices Holds c (S ∩ univ.pi fun _ => box R) _ from this ψ hψ fun X hX => by_contra fun h =>
    hX ⟨by_contra fun k => h (ψS X k), fun i _ => mem_box ((norm_le_pi_norm X i).trans (hR X (subset_tsupport _ h)))⟩
  --> ⊢ Holds c (S ∩ univ.pi fun x => box R) fun X => …
  clear hR ψS hψ ψ
  obtain ⟨n, F, H, Fc, Hd, hF, hH, ap⟩ := features ok.f ok.h sd0 sd1 ok.noise.1 ok.noise.2 e0 R
  --> n : ℕ;  F H : Fin n → Space → ℝ;  Fc : ∀ (a : Fin n), Continuous (F a)
  --> Hd : ∀ (a : Fin n), ContDiff ℝ 1 (H a);  hF : ∀ (y : Space), ∑ a, F a y ^ 2 ≤ P.sig ^ 2
  --> hH : ∀ x ∈ box R, ∑ a, gr (H a) x ≤ P.J
  --> ap : ∀ x ∈ box R, ∀ y ∈ box R, |(P.h.conv P.f).k x y - ∑ a, H a x * F a y| ≤ P.eps
  have Hc := fun a => (Hd a).continuous
  --> Hc : ∀ (a : Fin n), Continuous (H a)
  let Pot m (σ : Fin n → ℝ) (X : Cf N) y := ∑ a, σ a * F a y - ω y + ∑ j, V.o m j * P.s.k (X j) y
  have PB : ∀ m, ExpB fun σ (p : Cf N × Space) => Pot m σ p.1 p.2 := fun m => by simp only [Pot]; /-> m : T  ⊢ ExpB fun σ p => ∑ a, σ a * F a p.2 - ω p.2 + ∑ j, V.o m j * P.s.k (p.1 j) p.2 -/ expb
  refine Holds.measure (fun a X => ∑ j, H a (X j)) (by fun_prop)
    (g := fun σ X => ∑ m, V.wt m * (∑ i ∈ V.A m, Pot m σ X (X i) - Lam R (V.A m).card (Pot m σ X)))
    (.sum _ fun m => (ExpB.const continuous_const).mul (.sub (by simp only [Pot]; expb) (ExpB.lam (V := Pot m) (PB m) _ _)))
    (fun σ ψ hψ ψS => ?_) (by fun_prop) fun X ⟨XS, XR⟩ p μ G gi => ?_
  --> σ : Fin n → ℝ;  ψS : ∀ X ∉ S ∩ univ.pi fun x => box R, ψ X = 0
  --> ⊢ ∫ (X : Cf N), en (fun X => ∑ m, V.wt m * (∑ i ∈ V.A m, Pot m σ X (X i) - Lam R (V.A m).card (Pot m σ X))) ψ X ≤ 0
  · have ψd := hψ.d; have ψc := ψd.continuous
    --> ψd : ContDiff ℝ 1 ψ;  ψc : Continuous ψ
    have Pc : ∀ m, Continuous fun p : Cf N × Space => Pot m σ p.1 p.2 := fun m => by simp only [Pot]; /-> m : T  ⊢ Continuous fun p => ∑ a, σ a * F a p.2 - ω p.2 + ∑ j, V.o m j * P.s.k (p.1 j) p.2 -/ fun_prop
    have sub := closure_minimal (support_subset_iff'.2 fun X (h : X ∉ univ.pi fun _ => box R) => ψS X fun k => h k.2)
      (isClosed_set_pi fun _ _ => (box_compact R).isClosed)
    --> sub : closure (support ψ) ⊆ univ.pi fun x => box R
    refine le_trans (le_of_eq ?_) (Finset.sum_nonpos (s := .univ) fun m _ => mul_nonpos_of_nonneg_of_nonpos (V.w0 m)
      (conditional R0 (V.A m) hψ.d (fun i hi j hj e => hψ.a i j e (hc m i hi j hj)) (fun X hX i => sub hX i trivial) (Pot m σ) (Pc m) fun X Y => by
        --> m : T;  x✝ : m ∈ Finset.univ;  X Y : Fin N → Space  ⊢ Pot m σ ((V.A m).piecewise X Y) = Pot m σ Y
        ext y; simp only [Pot]; congr! 2 with j; /-> y : Space;  j : Fin N;  a✝ : j ∈ Finset.univ  ⊢ V.o m j * P.s.k ((V.A m).piecewise X Y j) y = V.o m j * P.s.k (Y j) y -/ by_cases e : j ∈ V.A m <;> simp [Cover.o, e]))
    --> ⊢ … = ∑ i, V.wt i * ∫ (X : Cf N), ∑ i_1 ∈ V.A i, (Pot i σ X (X i_1) * ψ X ^ 2 - 1 / 2 * gri i_1 ψ X) - Lam R (V.A i).card (Pot i σ X) * ψ X ^ 2
    simp only [← integral_const_mul]
    --> ⊢ … = ∑ x, ∫ (a : Cf N), V.wt x * (∑ i ∈ V.A x, (Pot x σ a (a i) * ψ a ^ 2 - 1 / 2 * gri i ψ a) - Lam R (V.A x).card (Pot x σ a) * ψ a ^ 2)
    rw [← integral_finset_sum _ fun m _ => int_of hψ.s (fun X hX => by simp [gri_out hX, image_eq_zero_of_notMem_tsupport hX]) (by
      --> m : T;  x✝ : m ∈ Finset.univ
      --> ⊢ Continuous fun a => V.wt m * (∑ i ∈ V.A m, (Pot m σ a (a i) * ψ a ^ 2 - 1 / 2 * gri i ψ a) - Lam R (V.A m).card (Pot m σ a) * ψ a ^ 2)
      have := Lam_cont (R := R) (n := (V.A m).card) (Pc m)
      --> this : Continuous fun z => Lam R (V.A m).card (Pot m σ z)
      exact (Continuous.sub (by simp only [Pot]; fun_prop) (this.mul (ψc.pow 2))).const_mul _)]
    --> ⊢ … = ∫ (a : Cf N), ∑ i, V.wt i * (∑ i_1 ∈ V.A i, (Pot i σ a (a i_1) * ψ a ^ 2 - 1 / 2 * gri i_1 ψ a) - Lam R (V.A i).card (Pot i σ a) * ψ a ^ 2) ∂volume
    congr 1; ext1 X
    --> X : Cf N
    --> ⊢ … = ∑ i, V.wt i * (∑ i_1 ∈ V.A i, (Pot i σ X (X i_1) * ψ X ^ 2 - 1 / 2 * gri i_1 ψ X) - Lam R (V.A i).card (Pot i σ X) * ψ X ^ 2)
    rw [en, ← V.one (gri · ψ X), Finset.sum_mul, Finset.mul_sum, ← Finset.sum_sub_distrib]; congr! 1 with m
    --> m : T;  a✝ : m ∈ Finset.univ
    --> ⊢ … * ψ X ^ 2 - 1 / 2 * (V.wt m * ∑ i ∈ V.A m, gri i ψ X) = V.wt m * (∑ i ∈ V.A m, (Pot m σ X (X i) * ψ X ^ 2 - 1 / 2 * gri i ψ X) - Lam R (V.A m).card (Pot m σ X) * ψ X ^ 2)
    rw [Finset.sum_sub_distrib, ← Finset.sum_mul, ← Finset.mul_sum]; /-> ⊢ … = V.wt m * ((∑ i ∈ V.A m, Pot m σ X (X i)) * ψ X ^ 2 - 1 / 2 * ∑ i ∈ V.A m, gri i ψ X - …) -/ ring
  --> X : Cf N;  x✝ : X ∈ S ∩ univ.pi fun x => box R;  p : Equiv.Perm (Fin N);  μ : Measure (Fin n → ℝ)
  --> G : Gauss μ fun a => ∑ j, H a ((X ∘ ⇑p) j)
  --> gi : Integrable (fun x => ∑ m, V.wt m * (∑ i ∈ V.A m, Pot m x X (X i) - Lam R (V.A m).card (Pot m x X))) μ
  --> XS : X ∈ S;  XR : X ∈ univ.pi fun x => box R
  --> ⊢ … + 1 / 8 * ∑ a, ∑ i, gri i (fun X => ∑ j, H a ((X ∘ ⇑p) j)) X ≤ ∫ (σ : Fin n → ℝ), ∑ m, V.wt m * (∑ i ∈ V.A m, Pot m σ X (X i) - Lam R (V.A m).card (Pot m σ X)) ∂μ
  have sym : ∀ a (X : Cf N), ∑ j, H a ((X ∘ p) j) = ∑ j, H a (X j) := fun a X => Equiv.sum_comp p fun j => H a (X j)
  simp only [sym] at G ⊢
  --> G : Gauss μ fun a => ∑ j, H a (X j)
  --> ⊢ … + 1 / 8 * ∑ x, ∑ x_1, gri x_1 (fun X => ∑ j, H x (X j)) X ≤ …
  have := G.prob
  --> this : IsProbabilityMeasure μ
  have near : ∀ σ : Fin n → ℝ, ∀ y ∈ box R, |P.u.fld X y + ∑ a, (σ a - ∑ j, H a (X j)) * F a y - ∑ a, σ a * F a y| ≤ N * P.eps := fun σ y hy => by
    --> σ : Fin n → ℝ;  y : Space;  hy : y ∈ box R
    --> ⊢ |P.u.fld X y + ∑ a, (σ a - ∑ j, H a (X j)) * F a y - ∑ a, σ a * F a y| ≤ ↑N * P.eps
    refine le_trans (le_of_eq ?_) (((Finset.abs_sum_le_sum_abs _ .univ).trans (Finset.sum_le_sum fun j _ => ap _ (XR j trivial) y hy)).trans (by simp))
    --> ⊢ … = |∑ i, ((P.h.conv P.f).k (X i) y - ∑ a, H a (X i) * F a y)|
    simp only [sub_mul, Finset.sum_sub_distrib, Finset.sum_mul, Mix.fld, u]; rw [Finset.sum_comm]; /-> ⊢ |∑ j, (P.h.conv P.f).k (X j) y + (∑ x, σ x * F x y - ∑ y_1, ∑ x, H x (X y_1) * F x y) - ∑ a, σ a * F a y| = |∑ j, (P.h.conv P.f).k (X j) y - ∑ x, ∑ a, H a (X x) * F a y| -/ ring_nf
  obtain ⟨L, Li, Lae, Lm⟩ := mean_lam (R := R) ok (good X XS) V G Fc hF ωc ω0 ωg ωv (fun m σ => Pot m σ X) fun m σ y hy => by
    --> m : T;  σ : Fin n → ℝ;  y : Space;  hy : y ∈ box R
    --> ⊢ Pot m σ X y ≤ P.u.fld X y + ↑N * P.eps + ∑ a, (σ a - ∑ j, H a (X j)) * F a y - ω y + ∑ j, V.o m j * P.s.k (X j) y
    simp only [Pot]; /-> ⊢ ∑ a, σ a * F a y - ω y + ∑ j, V.o m j * P.s.k (X j) y ≤ … -/ linarith [(abs_le.1 (near σ y hy)).1]
  --> L : (Fin n → ℝ) → ℝ;  Li : Integrable L μ
  --> Lae : ∀ᵐ (σ : Fin n → ℝ) ∂μ, ∑ m, V.wt m * Lam R (V.A m).card (Pot m σ X) ≤ L σ
  --> Lm : ∫ (σ : Fin n → ℝ), L σ ∂μ ≤ P.const N Vol - ↑N * P.J / 8 - ↑N ^ 2 * P.eps + P.u.prs X - P.K.prs X + P.XD * ∑ i, ∑ j, (V.kap i j - 1 / P.q) * P.ss.k (X i) (X j) + P.C * ∑ i, ∑ j, ((P.q - 2 + V.kap i j) * if i = j then 1 else P.ng + 2) * P.tt.k (X i) (X j)
  obtain ⟨i1, -, m1, -⟩ := G.mom fun a => ∑ i, F a (X i)
  --> i1 : Integrable (fun σ => ∑ i, (σ i - ∑ j, H i (X j)) * ∑ i_1, F i (X i_1)) μ
  --> m1 : ∫ (σ : Fin n → ℝ), ∑ i, (σ i - ∑ j, H i (X j)) * ∑ i_1, F i (X i_1) ∂μ = 0
  have i2 := (integrable_const (P.u.prs X - N ^ 2 * P.eps - ∑ i, ω (X i) + ∑ i, ∑ j, (1 - V.kap i j) * P.s.k (X i) (X j))).fun_add i1
  --> i2 : Integrable (fun i => P.u.prs X - ↑N ^ 2 * P.eps - ∑ i, ω (X i) + ∑ i, ∑ j, (1 - V.kap i j) * P.s.k (X i) (X j) + ∑ i_1, (i i_1 - ∑ j, H i_1 (X j)) * ∑ i, F i_1 (X i)) μ
  refine le_trans ?_ (integral_mono_ae (i2.sub Li) gi (Lae.mono fun σ hσ => ?_))
  --> ⊢ … ≤ ∫ (x : Fin n → ℝ), ((fun i => P.u.prs X - ↑N ^ 2 * P.eps - ∑ i, ω (X i) + ∑ i, ∑ j, (1 - V.kap i j) * P.s.k (X i) (X j) + ∑ i_1, (i i_1 - ∑ j, H i_1 (X j)) * ∑ i, F i_1 (X i)) - L) x ∂μ
  · have a : ∑ a, ∑ i, gri i (fun X : Cf N => ∑ j, H a (X j)) X ≤ N * P.J := by
      rw [Finset.sum_comm]; simp only [gri, dd_particle (Hd _)]
      --> ⊢ ∑ x, ∑ x_1, ∑ x_2, dd (ee x_2) (H x_1) (X x) ^ 2 ≤ ↑N * P.J
      exact (Finset.sum_le_sum fun i _ => hH _ (XR i trivial)).trans (by simp)
    have b : ∑ i, ∑ j, (P.Ks (V.kap i j) (if i = j then 1 else P.ng + 2)).k (X i) (X j) = ∑ i, ∑ j, (1 - V.kap i j) * P.s.k (X i) (X j) -
        P.XD * ∑ i, ∑ j, (V.kap i j - 1 / P.q) * P.ss.k (X i) (X j) -
        P.C * ∑ i, ∑ j, (P.q - 2 + V.kap i j) * (if i = j then 1 else P.ng + 2) * P.tt.k (X i) (X j) := by
      simp only [Ks, Mix.k_add, Mix.k_sc, Finset.mul_sum, ← Finset.sum_sub_distrib]; congr! 2; ring
    rw [integral_sub' i2 Li, integral_add (integrable_const _) i1, m1, integral_const, probReal_univ, one_smul]
    --> ⊢ … ≤ … + 0 - ∫ (a : Fin n → ℝ), L a ∂μ
    linarith
  --> σ : Fin n → ℝ;  hσ : ∑ m, V.wt m * Lam R (V.A m).card (Pot m σ X) ≤ L σ
  --> ⊢ ((fun i => P.u.prs X - ↑N ^ 2 * P.eps - ∑ i, ω (X i) + ∑ i, ∑ j, (1 - V.kap i j) * P.s.k (X i) (X j) + ∑ i_1, (i i_1 - ∑ j, H i_1 (X j)) * ∑ i, F i_1 (X i)) - L) σ ≤ (fun σ => …) σ
  · have a : ∑ m, V.wt m * ∑ i ∈ V.A m, ∑ j, V.o m j * P.s.k (X j) (X i) = ∑ i, ∑ j, (1 - V.kap i j) * P.s.k (X i) (X j) := by
      refine Eq.trans ?_ ((V.quad (fun i j => P.s.k (X i) (X j)) 1 (-1) 0 1).trans (by congr! 3; /-> x✝¹ : Fin N;  a✝¹ : x✝¹ ∈ Finset.univ;  x✝ : Fin N;  a✝ : x✝ ∈ Finset.univ  ⊢ 1 * 0 * P.q + (1 * 1 + -1 * 0) * (P.q - 1) + -1 * 1 * (P.q - 2 + V.kap x✝¹ x✝) = 1 - V.kap x✝¹ x✝ -/ ring))
      --> ⊢ … = ∑ m, V.wt m * ∑ i, ∑ j, (1 + -1 * V.o m i) * (0 + 1 * V.o m j) * P.s.k (X i) (X j)
      congr! 2 with m; rw [← Fintype.sum_ite_mem]; congr! 1 with i
      --> m : T;  a✝¹ : m ∈ Finset.univ;  i : Fin N;  a✝ : i ∈ Finset.univ
      --> ⊢ (if i ∈ V.A m then ∑ j, V.o m j * P.s.k (X j) (X i) else 0) = …
      split_ifs with e <;> simp [Cover.o, e, P.s.k_symm (X i)]
    have b := Finset.sum_le_sum (s := .univ) fun i _ => (abs_le.1 (near σ _ (XR i trivial))).2
    --> b : ∑ i, (P.u.fld X (X i) + ∑ a, (σ a - ∑ j, H a (X j)) * F a (X i) - ∑ a, σ a * F a (X i)) ≤ ∑ i, ↑N * P.eps
    rw [Finset.sum_sub_distrib, Finset.sum_add_distrib, Finset.sum_comm, show ∑ i, P.u.fld X (X i) = P.u.prs X from Finset.sum_comm] at b
    --> b : P.u.prs X + ∑ y, ∑ x, (σ y - ∑ j, H y (X j)) * F y (X x) - ∑ x, ∑ a, σ a * F a (X x) ≤ ∑ i, ↑N * P.eps
    simp only [← Finset.mul_sum, Finset.sum_const, Finset.card_fin, nsmul_eq_mul] at b
    --> b : P.u.prs X + ∑ x, (σ x - ∑ j, H x (X j)) * ∑ i, F x (X i) - ∑ x, ∑ a, σ a * F a (X x) ≤ ↑N * (↑N * P.eps)
    simp only [Pi.sub_apply, mul_sub (V.wt _), Finset.sum_sub_distrib]
    --> ⊢ … + ∑ i, (σ i - ∑ j, H i (X j)) * ∑ i_1, F i (X i_1) - L σ ≤ ∑ x, V.wt x * ∑ i ∈ V.A x, Pot x σ X (X i) - ∑ x, V.wt x * Lam R (V.A x).card (Pot x σ X)
    refine sub_le_sub ?_ hσ
    --> ⊢ P.u.prs X - ↑N ^ 2 * P.eps - ∑ i, ω (X i) + ∑ i, ∑ j, (1 - V.kap i j) * P.s.k (X i) (X j) + ∑ i, (σ i - ∑ j, H i (X j)) * ∑ i_1, F i (X i_1) ≤ ∑ x, V.wt x * ∑ i ∈ V.A x, Pot x σ X (X i)
    simp only [Pot, Finset.sum_add_distrib, mul_add, a, V.one]
    --> ⊢ … ≤ ∑ x, (∑ a, σ a * F a (X x) - ω (X x)) + ∑ i, ∑ j, (1 - V.kap i j) * P.s.k (X i) (X j)
    rw [Finset.sum_sub_distrib]; /-> ⊢ … ≤ ∑ x, ∑ a, σ a * F a (X x) - ∑ x, ω (X x) + … -/ linarith

end Par
end
end

section
/-! # Averaging over the axis of spin quantisation, and Hardy's inequality -/
open MeasureTheory Set Filter Topology Function
open scoped Real ComplexConjugate
noncomputable section

def chi (M : ℕ) (n : ℤ) : ℂ := Complex.exp (2 * π * Complex.I / M) ^ n

lemma chi_mul (M : ℕ) (a b : ℤ) : chi M a * chi M b = chi M (a + b) := (zpow_add₀ (Complex.exp_ne_zero _) _ _).symm
lemma chi_conj (M : ℕ) (a : ℤ) : conj (chi M a) = chi M (-a) := by
  simp [chi, ← Complex.exp_conj, map_ofNat, neg_div, Complex.exp_neg]

lemma chi_sum {M : ℕ} {n : ℤ} (h : |n| < M) : ∑ k : Fin M, chi M (n * k) = if n = 0 then (M : ℂ) else 0 := by
  have p := Complex.isPrimitiveRoot_exp M (by have := abs_nonneg n; /-> this : 0 ≤ |n|  ⊢ M ≠ 0 -/ omega)
  --> p : IsPrimitiveRoot (Complex.exp (2 * ↑π * Complex.I / ↑M)) M
  split_ifs with e
  --> e : n = 0  ⊢ ∑ k, chi M (n * ↑↑k) = ↑M
  · simp [chi, e]
  --> e : ¬n = 0  ⊢ ∑ k, chi M (n * ↑↑k) = 0
  simp only [chi, zpow_mul, zpow_natCast]
  --> ⊢ ∑ k, (Complex.exp (2 * ↑π * Complex.I / ↑M) ^ n) ^ ↑k = 0
  rw [Fin.sum_univ_eq_sum_range, geom_sum_eq fun k => e (Int.eq_zero_of_abs_lt_dvd ((p.zpow_eq_one_iff_dvd n).1 k) h),
    ← zpow_natCast, zpow_comm, p.zpow_eq_one]
  --> ⊢ (1 ^ n - 1) / (Complex.exp (2 * ↑π * Complex.I / ↑M) ^ n - 1) = 0
  simp

/-- Finitely many bases that have the same second moments as a random one. -/
lemma design {q : ℕ} (q0 : 0 < q) : ∃ (T : Type) (_ : Fintype T) (w : T → ℝ) (U : T → Fin q → Fin q → ℂ), (∀ t, 0 ≤ w t) ∧ ∑ t, w t = 1 ∧
    (∀ t b d, ∑ a, U t a b * conj (U t a d) = if b = d then 1 else 0) ∧
    ∀ b d b' d', ∑ t, w t * ∑ a, U t a b * conj (U t a d) * (U t a b' * conj (U t a d')) =
      ((if b = d ∧ b' = d' then 1 else 0) + if b = d' ∧ b' = d then 1 else 0) / (q + 1) := by
  obtain ⟨M, hM⟩ : ∃ M, M = 2 * q ^ 2 := ⟨_, rfl⟩
  have M0 : 0 < M := by rw [hM]; /-> ⊢ 0 < 2 * q ^ 2 -/ positivity
  have qc : (q : ℂ) ≠ 0 := by simp [q0.ne']
  have Mc : (M : ℂ) ≠ 0 := by simp [M0.ne']
  have q1 : (q + 1 : ℂ) ≠ 0 := by norm_cast
  let F (t : Fin M × Fin M) (a b : Fin q) : ℂ := √(q : ℝ)⁻¹ * (chi q (b * a) * (chi M (b * t.1) * chi M (b ^ 2 * t.2)))
  have FF : ∀ t a b d, F t a b * conj (F t a d) =
      (q : ℂ)⁻¹ * (chi q ((b - d) * a) * (chi M ((b - d) * t.1) * chi M ((b ^ 2 - d ^ 2) * t.2))) := fun t a b d => by
    --> t : Fin M × Fin M;  a b d : Fin q
    --> ⊢ F t a b * (starRingEnd ℂ) (F t a d) = (↑q)⁻¹ * (chi q ((↑↑b - ↑↑d) * ↑↑a) * (chi M ((↑↑b - ↑↑d) * ↑↑t.1) * chi M ((↑↑b ^ 2 - ↑↑d ^ 2) * ↑↑t.2)))
    simp only [F, map_mul, chi_conj, Complex.conj_ofReal]
    --> ⊢ ↑√(↑q)⁻¹ * (chi q (↑↑b * ↑↑a) * (chi M (↑↑b * ↑↑t.1) * chi M (↑↑b ^ 2 * ↑↑t.2))) * (↑√(↑q)⁻¹ * (chi q (-(↑↑d * ↑↑a)) * (chi M (-(↑↑d * ↑↑t.1)) * chi M (-(↑↑d ^ 2 * ↑↑t.2))))) = …
    rw [mul_mul_mul_comm, mul_mul_mul_comm (chi q _), mul_mul_mul_comm (chi M _), ← Complex.ofReal_mul, Real.mul_self_sqrt (by positivity)]
    --> ⊢ ↑(↑q)⁻¹ * (chi q (↑↑b * ↑↑a) * chi q (-(↑↑d * ↑↑a)) * (chi M (↑↑b * ↑↑t.1) * chi M (-(↑↑d * ↑↑t.1)) * (chi M (↑↑b ^ 2 * ↑↑t.2) * chi M (-(↑↑d ^ 2 * ↑↑t.2))))) = …
    simp [chi_mul, sub_eq_add_neg, add_mul]
  refine ⟨Option (Fin M × Fin M), inferInstance, fun t => t.elim (1 / (q + 1)) fun _ => q / (q + 1) / M ^ 2,
    fun t => t.elim (fun a b => if a = b then 1 else 0) F, ?_, ?_, ?_, fun b d b' d' => ?_⟩
  --> ⊢ ∀ (t : Option (Fin M × Fin M)), 0 ≤ (fun t => t.elim (1 / (↑q + 1)) fun x => ↑q / (↑q + 1) / ↑M ^ 2) t
  · rintro (_ | _) <;> simp only [Option.elim] <;> positivity
  --> ⊢ ∑ t, (fun t => t.elim (1 / (↑q + 1)) fun x => ↑q / (↑q + 1) / ↑M ^ 2) t = 1
  · simp; field_simp; /-> ⊢ 1 + ↑q = ↑q + 1 -/ ring
  --> ⊢ ∀ (t : Option (Fin M × Fin M)) (b d : Fin q), ∑ a, (fun t => t.elim (fun a b => if a = b then 1 else 0) F) t a b * (starRingEnd ℂ) ((fun t => t.elim (fun a b => if a = b then 1 else 0) F) t a d) = if b = d then 1 else 0
  · rintro (_ | t) b d
    --> b d : Fin q  ⊢ ∑ a, … none a b * (starRingEnd ℂ) (… none a d) = if b = d then 1 else 0
    · simp [apply_ite, eq_comm]
    --> t : Fin M × Fin M;  b d : Fin q
    --> ⊢ ∑ a, … (some t) a b * (starRingEnd ℂ) (… (some t) a d) = if b = d then 1 else 0
    · simp only [Option.elim, FF, ← Finset.mul_sum, ← Finset.sum_mul]
      --> ⊢ (↑q)⁻¹ * ((∑ i, chi q ((↑↑b - ↑↑d) * ↑↑i)) * (chi M ((↑↑b - ↑↑d) * ↑↑t.1) * chi M ((↑↑b ^ 2 - ↑↑d ^ 2) * ↑↑t.2))) = if b = d then 1 else 0
      rw [chi_sum (by rw [abs_lt]; /-> ⊢ -↑q < ↑↑b - ↑↑d ∧ ↑↑b - ↑↑d < ↑q -/ omega)]
      --> ⊢ (↑q)⁻¹ * ((if ↑↑b - ↑↑d = 0 then ↑q else 0) * …) = if b = d then 1 else 0
      by_cases e : b = d <;> simp [e, chi, qc, sub_eq_zero, Fin.val_inj]
  --> b d b' d' : Fin q
  --> ⊢ ∑ t, ↑((fun t => t.elim (1 / (↑q + 1)) fun x => ↑q / (↑q + 1) / ↑M ^ 2) t) * ∑ a, (fun t => t.elim (fun a b => if a = b then 1 else 0) F) t a b * (starRingEnd ℂ) ((fun t => t.elim (fun a b => if a = b then 1 else 0) F) t a d) * ((fun t => t.elim (fun a b => if a = b then 1 else 0) F) t a b' * (starRingEnd ℂ) ((fun t => t.elim (fun a b => if a = b then 1 else 0) F) t a d')) = …
  have e : ∀ t a, F t a b * conj (F t a d) * (F t a b' * conj (F t a d')) = (q : ℂ)⁻¹ * (q : ℂ)⁻¹ * (chi q ((b - d + (b' - d')) * a) *
      (chi M ((b - d + (b' - d')) * t.1) * chi M ((b ^ 2 - d ^ 2 + (b' ^ 2 - d' ^ 2)) * t.2))) := fun t a => by
    --> t : Fin M × Fin M;  a : Fin q
    --> ⊢ F t a b * (starRingEnd ℂ) (F t a d) * (F t a b' * (starRingEnd ℂ) (F t a d')) = (↑q)⁻¹ * (↑q)⁻¹ * (chi q ((↑↑b - ↑↑d + (↑↑b' - ↑↑d')) * ↑↑a) * (chi M ((↑↑b - ↑↑d + (↑↑b' - ↑↑d')) * ↑↑t.1) * chi M ((↑↑b ^ 2 - ↑↑d ^ 2 + (↑↑b' ^ 2 - ↑↑d' ^ 2)) * ↑↑t.2)))
    rw [FF, FF, mul_mul_mul_comm, mul_mul_mul_comm (chi q _), mul_mul_mul_comm (chi M _)]; /-> ⊢ (↑q)⁻¹ * (↑q)⁻¹ * (chi q ((↑↑b - ↑↑d) * ↑↑a) * chi q ((↑↑b' - ↑↑d') * ↑↑a) * (chi M ((↑↑b - ↑↑d) * ↑↑t.1) * chi M ((↑↑b' - ↑↑d') * ↑↑t.1) * (chi M ((↑↑b ^ 2 - ↑↑d ^ 2) * ↑↑t.2) * chi M ((↑↑b' ^ 2 - ↑↑d' ^ 2) * ↑↑t.2)))) = … -/ simp only [chi_mul, add_mul]
  have sq : ∀ b : Fin q, 0 ≤ (b : ℤ) ^ 2 ∧ (b : ℤ) ^ 2 < (q : ℤ) ^ 2 := fun b => ⟨sq_nonneg _, by gcongr; /-> e : ∀ (t : Fin M × Fin M) (a : Fin q), F t a b✝ * (starRingEnd ℂ) (F t a d) * … = (↑q)⁻¹ * (↑q)⁻¹ * (chi q ((↑↑b✝ - ↑↑d + (↑↑b' - ↑↑d')) * ↑↑a) * (chi M ((↑↑b✝ - ↑↑d + (↑↑b' - ↑↑d')) * ↑↑t.1) * chi M ((↑↑b✝ ^ 2 - ↑↑d ^ 2 + (↑↑b' ^ 2 - ↑↑d' ^ 2)) * ↑↑t.2)))  ⊢ ↑b < q -/ exact b.2⟩
  have qq : q ≤ q ^ 2 := by nlinarith
  simp only [Fintype.sum_option, Option.elim, e, ← Finset.mul_sum, ← Finset.sum_mul, Fintype.sum_prod_type]
  --> ⊢ ↑(1 / (↑q + 1)) * ∑ x, (if x = b then 1 else 0) * (starRingEnd ℂ) (if x = d then 1 else 0) * ((if x = b' then 1 else 0) * (starRingEnd ℂ) (if x = d' then 1 else 0)) + ↑(↑q / (↑q + 1) / ↑M ^ 2) * ((↑q)⁻¹ * (↑q)⁻¹ * ((∑ i, chi q ((↑↑b - ↑↑d + (↑↑b' - ↑↑d')) * ↑↑i)) * ((∑ i, chi M ((↑↑b - ↑↑d + (↑↑b' - ↑↑d')) * ↑↑i)) * ∑ i, chi M ((↑↑b ^ 2 - ↑↑d ^ 2 + (↑↑b' ^ 2 - ↑↑d' ^ 2)) * ↑↑i)))) = …
  rw [chi_sum (M := M) (by rw [abs_lt]; omega), chi_sum (M := M) (by
    --> ⊢ |↑↑b ^ 2 - ↑↑d ^ 2 + (↑↑b' ^ 2 - ↑↑d' ^ 2)| < ↑M
    rw [abs_lt, hM]; push_cast; constructor <;> linarith [sq b, sq d, sq b', sq d']), Finset.sum_eq_single b (by simp +contextual) (by simp)]
  --> ⊢ ↑(1 / (↑q + 1)) * ((if b = b then 1 else 0) * (starRingEnd ℂ) (if b = d then 1 else 0) * ((if b = b' then 1 else 0) * (starRingEnd ℂ) (if b = d' then 1 else 0))) + ↑(↑q / (↑q + 1) / ↑M ^ 2) * ((↑q)⁻¹ * (↑q)⁻¹ * (… * ((if ↑↑b - ↑↑d + (↑↑b' - ↑↑d') = 0 then ↑M else 0) * if ↑↑b ^ 2 - ↑↑d ^ 2 + (↑↑b' ^ 2 - ↑↑d' ^ 2) = 0 then ↑M else 0))) = …
  by_cases h : (b = d ∧ b' = d') ∨ (b = d' ∧ b' = d)
  --> h : b = d ∧ b' = d' ∨ b = d' ∧ b' = d
  · by_cases k : b = b' <;> rcases h with ⟨rfl, rfl⟩ | ⟨rfl, rfl⟩ <;> simp [chi, k] <;> field_simp
  --> h : ¬(b = d ∧ b' = d' ∨ b = d' ∧ b' = d)
  · have : ¬((b - d + (b' - d') : ℤ) = 0 ∧ (b ^ 2 - d ^ 2 + (b' ^ 2 - d' ^ 2) : ℤ) = 0) := fun ⟨x, y⟩ => by
      --> x✝ : ↑↑b - ↑↑d + (↑↑b' - ↑↑d') = 0 ∧ ↑↑b ^ 2 - ↑↑d ^ 2 + (↑↑b' ^ 2 - ↑↑d' ^ 2) = 0
      --> x : ↑↑b - ↑↑d + (↑↑b' - ↑↑d') = 0;  y : ↑↑b ^ 2 - ↑↑d ^ 2 + (↑↑b' ^ 2 - ↑↑d' ^ 2) = 0  ⊢ False
      have : (b - d : ℤ) * (b - d') = 0 := by grind
      rcases mul_eq_zero.1 this with z | z <;> omega
    rw [if_neg fun k => h (.inl k), if_neg fun k => h (.inr k), ite_zero_mul_ite_zero, if_neg this]
    --> ⊢ … + ↑(↑q / (↑q + 1) / ↑M ^ 2) * ((↑q)⁻¹ * (↑q)⁻¹ * (… * 0)) = (0 + 0) / (↑q + 1)
    split_ifs <;> simp; /-> h✝³ : b = b;  h✝² : b = d;  h✝¹ : b = b';  h✝ : b = d'  ⊢ ↑q + 1 = 0 -/ omega

variable {N : ℕ} {κ : Type}

lemma frames {q : ℕ} (q0 : 0 < q) : ∃ (T : Type) (_ : Fintype T) (col : T → Fin N → Fin q) (r : T → (Fin N → Fin q) → ℝ),
    (∀ t i j c, col t i = col t j → r t (c ∘ Equiv.swap i j) = r t c) ∧ ∀ v : (Fin N → Fin q) → ℝ,
    ∑ t, (∑ c, r t c * v c) ^ 2 = ∑ c, v c ^ 2 ∧ ∀ i j, i ≠ j →
      ∑ t, (if col t i = col t j then 1 else 0) * (∑ c, r t c * v c) ^ 2 ≤ 2 / (q + 1) * ∑ c, v c ^ 2 := by
  obtain ⟨T, _, w, U, w0, w1, U1, U2⟩ := design q0
  --> T : Type;  w✝ : Fintype T;  w : T → ℝ;  U : T → Fin q → Fin q → ℂ;  w0 : ∀ (t : T), 0 ≤ w t
  --> w1 : ∑ t, w t = 1
  --> U1 : ∀ (t : T) (b d : Fin q), ∑ a, U t a b * (starRingEnd ℂ) (U t a d) = if b = d then 1 else 0
  --> U2 : ∀ (b d b' d' : Fin q), ∑ t, ↑(w t) * ∑ a, U t a b * (starRingEnd ℂ) (U t a d) * (U t a b' * (starRingEnd ℂ) (U t a d')) = ((if b = d ∧ b' = d' then 1 else 0) + if b = d' ∧ b' = d then 1 else 0) / (↑q + 1)
  let P t (c d : Fin N → Fin q) := ∏ l, U t (c l) (d l)
  let r (t : T × (Fin N → Fin q) × Bool) d := √(w t.1) * bif t.2.2 then (P t.1 t.2.1 d).re else (P t.1 t.2.1 d).im
  refine ⟨_, inferInstance, fun t => t.2.1, r, fun t i j d h => ?_, fun v => ?_⟩
  --> t : T × (Fin N → Fin q) × Bool;  i j : Fin N;  d : Fin N → Fin q
  --> h : (fun t => t.2.1) t i = (fun t => t.2.1) t j  ⊢ r t (d ∘ ⇑(Equiv.swap i j)) = r t d
  · have : P t.1 t.2.1 (d ∘ Equiv.swap i j) = P t.1 t.2.1 d :=
      Fintype.prod_equiv (Equiv.swap i j) _ _ fun l => by rw [Equiv.apply_swap_eq_self h]; /-> l : Fin N  ⊢ U t.1 (t.2.1 l) ((d ∘ ⇑(Equiv.swap i j)) l) = U t.1 (t.2.1 l) (d ((Equiv.swap i j) l)) -/ rfl
    simp only [r, this]
  --> v : (Fin N → Fin q) → ℝ
  --> ⊢ … ∧ ∀ (i j : Fin N), i ≠ j → ∑ t, (if (fun t => t.2.1) t i = (fun t => t.2.1) t j then 1 else 0) * (∑ c, r t c * v c) ^ 2 ≤ 2 / (↑q + 1) * ∑ c, v c ^ 2
  have key : ∀ f : (Fin N → Fin q) → ℝ, ((∑ t, f t.2.1 * (∑ c, r t c * v c) ^ 2 : ℝ) : ℂ) =
      ∑ b, ∑ d, v b * v d * ∑ t, w t * ∑ c, f c * ∏ l, U t (c l) (b l) * conj (U t (c l) (d l)) := fun f => by
    --> f : (Fin N → Fin q) → ℝ
    --> ⊢ ↑(∑ t, f t.2.1 * (∑ c, r t c * v c) ^ 2) = ∑ b, ∑ d, ↑(v b) * ↑(v d) * ∑ t, ↑(w t) * ∑ c, ↑(f c) * ∏ l, U t (c l) (b l) * (starRingEnd ℂ) (U t (c l) (d l))
    calc _ = ∑ t, ∑ c, (w t * f c : ℂ) * ((∑ b, P t c b * v b) * conj (∑ b, P t c b * v b)) := by
          simp only [Complex.mul_conj]; norm_cast
          --> ⊢ ∑ t, f t.2.1 * (∑ c, r t c * v c) ^ 2 = ∑ i, ∑ i_1, w i * f i_1 * Complex.normSq (∑ b, P i i_1 b * ↑(v b))
          simp only [Fintype.sum_prod_type]; congr! 2 with t _ c
          --> t : T;  a✝¹ : t ∈ Finset.univ;  c : Fin N → Fin q;  a✝ : c ∈ Finset.univ
          --> ⊢ ∑ x, f c * (∑ c_1, r (t, c, x) c_1 * v c_1) ^ 2 = w t * f c * Complex.normSq (∑ b, P t c b * ↑(v b))
          simp [r, mul_assoc, ← Finset.mul_sum, mul_pow, w0, Complex.normSq_apply]; /-> ⊢ f c * (w t * ((∑ x, (P t c x).re * v x) ^ 2 + (∑ x, (P t c x).im * v x) ^ 2)) = w t * (f c * ((∑ x, (P t c x).re * v x) * ∑ x, (P t c x).re * v x + (∑ x, (P t c x).im * v x) * ∑ x, (P t c x).im * v x)) -/ ring
      _ = _ := by
          simp only [map_sum, Finset.sum_mul_sum]; simp only [Finset.mul_sum, ← Finset.sum_product']
          --> ⊢ ∑ x ∈ Finset.univ ×ˢ Finset.univ ×ˢ Finset.univ ×ˢ Finset.univ, ↑(w x.1) * ↑(f x.2.1) * (P x.1 x.2.1 x.2.2.1 * ↑(v x.2.2.1) * (starRingEnd ℂ) (P x.1 x.2.1 x.2.2.2 * ↑(v x.2.2.2))) = ∑ x ∈ Finset.univ ×ˢ Finset.univ ×ˢ Finset.univ ×ˢ Finset.univ, ↑(v x.1) * ↑(v x.2.1) * (↑(w x.2.2.1) * (↑(f x.2.2.2) * ∏ l, U x.2.2.1 (x.2.2.2 l) (x.1 l) * (starRingEnd ℂ) (U x.2.2.1 (x.2.2.2 l) (x.2.1 l))))
          refine Finset.sum_equiv ⟨fun x => (x.2.2.1, x.2.2.2, x.1, x.2.1), fun x => (x.2.2.1, x.2.2.2, x.1, x.2.1), fun _ => rfl, fun _ => rfl⟩
            (by simp) fun x _ => ?_
          --> x : T × (Fin N → Fin q) × (Fin N → Fin q) × (Fin N → Fin q)
          --> x✝ : x ∈ Finset.univ ×ˢ Finset.univ ×ˢ Finset.univ ×ˢ Finset.univ  ⊢ (long)
          simp [P, Finset.prod_mul_distrib]; /-> ⊢ ↑(w x.1) * ↑(f x.2.1) * ((∏ l, U x.1 (x.2.1 l) (x.2.2.1 l)) * ↑(v x.2.2.1) * ((∏ x_1, (starRingEnd ℂ) (U x.1 (x.2.1 x_1) (x.2.2.2 x_1))) * ↑(v x.2.2.2))) = ↑(v x.2.2.1) * ↑(v x.2.2.2) * (↑(w x.1) * (↑(f x.2.1) * ((∏ l, U x.1 (x.2.1 l) (x.2.2.1 l)) * ∏ x_1, (starRingEnd ℂ) (U x.1 (x.2.1 x_1) (x.2.2.2 x_1))))) -/ ring
  refine ⟨Complex.ofReal_injective ?_, fun i j ij => ?_⟩
  --> ⊢ ↑(∑ t, (∑ c, r t c * v c) ^ 2) = ↑(∑ c, v c ^ 2)
  · have := key 1
    --> this : ↑(∑ t, 1 t.2.1 * (∑ c, r t c * v c) ^ 2) = ∑ b, ∑ d, ↑(v b) * ↑(v d) * ∑ t, ↑(w t) * ∑ c, ↑(1 c) * ∏ l, U t (c l) (b l) * (starRingEnd ℂ) (U t (c l) (d l))
    simp only [Pi.one_apply, one_mul, Complex.ofReal_one] at this
    --> this : ↑(∑ x, (∑ c, r x c * v c) ^ 2) = ∑ x, ∑ x_1, ↑(v x) * ↑(v x_1) * ∑ x_2, ↑(w x_2) * ∑ x_3, ∏ l, U x_2 (x_3 l) (x l) * (starRingEnd ℂ) (U x_2 (x_3 l) (x_1 l))
    simp only [this, ← fun t (b d : Fin N → Fin q) => Fintype.prod_sum fun l a => U t a (b l) * conj (U t a (d l)), U1, Finset.prod_ite_zero]
    --> ⊢ (∑ x, ∑ x_1, ↑(v x) * ↑(v x_1) * ∑ x_2, ↑(w x_2) * if ∀ i ∈ Finset.univ, x i = x_1 i then ∏ i, 1 else 0) = ↑(∑ c, v c ^ 2)
    simp [← funext_iff, sq, (by exact_mod_cast w1 : ∑ t, (w t : ℂ) = 1)]
  --> i j : Fin N;  ij : i ≠ j
  have e : ∀ b d : Fin N → Fin q, ∑ t, w t * ∑ c : Fin N → Fin q, ((if c i = c j then 1 else 0 : ℝ) : ℂ) * ∏ l, U t (c l) (b l) * conj (U t (c l) (d l)) =
      ((if d = b then 1 else 0) + if d = b ∘ Equiv.swap i j then 1 else 0) / (q + 1) := fun b d => by
    --> b d : Fin N → Fin q
    --> ⊢ ∑ t, ↑(w t) * ∑ c, ↑(if c i = c j then 1 else 0) * ∏ l, U t (c l) (b l) * (starRingEnd ℂ) (U t (c l) (d l)) = ((if d = b then 1 else 0) + if d = b ∘ ⇑(Equiv.swap i j) then 1 else 0) / (↑q + 1)
    have : ∀ G : Fin N → Fin q → ℂ, ∑ c : Fin N → Fin q, ((if c i = c j then 1 else 0 : ℝ) : ℂ) * ∏ l, G l (c l) =
        (∑ a, G i a * G j a) * ∏ l ∈ {i, j}ᶜ, ∑ a, G l a := fun G => by
      --> G : Fin N → Fin q → ℂ
      --> ⊢ ∑ c, ↑(if c i = c j then 1 else 0) * ∏ l, G l (c l) = (∑ a, G i a * G j a) * ∏ l ∈ {i, j}ᶜ, ∑ a, G l a
      calc _ = ∑ a, ∏ l, ∑ x, if (l = i ∨ l = j → x = a) then G l x else 0 := by
            simp only [Fintype.prod_sum, Finset.prod_ite_zero]; rw [Finset.sum_comm]; congr! 1 with c
            --> c : Fin N → Fin q;  a✝ : c ∈ Finset.univ
            --> ⊢ … = ∑ x, if ∀ i_1 ∈ Finset.univ, i_1 = i ∨ i_1 = j → c i_1 = x then ∏ i, G i (c i) else 0
            by_cases h : c i = c j <;> simp [ite_and, h, Ne.symm]
        _ = _ := by
            rw [Finset.sum_mul]; congr! 1 with a
            --> a : Fin q;  a✝ : a ∈ Finset.univ
            --> ⊢ (∏ l, ∑ x, if l = i ∨ l = j → x = a then G l x else 0) = G i a * G j a * ∏ l ∈ {i, j}ᶜ, ∑ a, G l a
            rw [← Finset.prod_mul_prod_compl {i, j}, Finset.prod_pair ij]; congr 1; /-> ⊢ ((∑ x, if i = i ∨ i = j → x = a then G i x else 0) * ∑ x, if j = i ∨ j = j → x = a then G j x else 0) = G i a * G j a -/ simp
            --> ⊢ (∏ i_1 ∈ {i, j}ᶜ, ∑ x, if i_1 = i ∨ i_1 = j → x = a then G i_1 x else 0) = ∏ l ∈ {i, j}ᶜ, ∑ a, G l a
            exact Finset.prod_congr rfl (by simp +contextual)
    simp only [fun t => this fun l a => U t a (b l) * conj (U t a (d l)), U1, ← mul_assoc (w _ : ℂ)]
    --> ⊢ (∑ x, (↑(w x) * ∑ a, U x a (b i) * (starRingEnd ℂ) (U x a (d i)) * (U x a (b j) * (starRingEnd ℂ) (U x a (d j)))) * ∏ x ∈ {i, j}ᶜ, if b x = d x then 1 else 0) = …
    rw [← Finset.sum_mul, U2, Finset.prod_boole, div_mul_eq_mul_div, add_mul, ite_zero_mul_ite_zero, ite_zero_mul_ite_zero, mul_one]
    --> ⊢ ((if (b i = d i ∧ b j = d j) ∧ ∀ i_1 ∈ {i, j}ᶜ, b i_1 = d i_1 then 1 else 0) + if (b i = d j ∧ b j = d i) ∧ ∀ i_1 ∈ {i, j}ᶜ, b i_1 = d i_1 then 1 else 0) / (↑q + 1) = …
    congr! 3 <;> simp only [funext_iff, comp, Finset.mem_compl, Finset.mem_insert, Finset.mem_singleton]
    --> ⊢ ((b i = d i ∧ b j = d j) ∧ ∀ (i_1 : Fin N), ¬(i_1 = i ∨ i_1 = j) → b i_1 = d i_1) ↔ ∀ (x : Fin N), d x = b x
    · grind
    --> ⊢ ((b i = d j ∧ b j = d i) ∧ ∀ (i_1 : Fin N), ¬(i_1 = i ∨ i_1 = j) → b i_1 = d i_1) ↔ ∀ (x : Fin N), d x = b ((Equiv.swap i j) x)
    · exact ⟨by grind, fun h => ⟨by simp [h], by grind⟩⟩
  have : ∑ t, (if t.2.1 i = t.2.1 j then 1 else 0) * (∑ c, r t c * v c) ^ 2 = (∑ c, (v c * v c + v c * v (c ∘ Equiv.swap i j))) / (q + 1) := by
    refine Complex.ofReal_injective ((key fun c => if c i = c j then 1 else 0).trans ?_)
    --> ⊢ ∑ b, ∑ d, ↑(v b) * ↑(v d) * ∑ t, ↑(w t) * ∑ c, ↑(if c i = c j then 1 else 0) * ∏ l, U t (c l) (b l) * (starRingEnd ℂ) (U t (c l) (d l)) = ↑(… / (↑q + 1))
    simp only [e, ← mul_div_assoc, ← Finset.sum_div]; /-> ⊢ (∑ i_1, ∑ i_2, ↑(v i_1) * ↑(v i_2) * ((if i_2 = i_1 then 1 else 0) + if i_2 = i_1 ∘ ⇑(Equiv.swap i j) then 1 else 0)) / (↑q + 1) = … -/ simp [mul_add, Finset.sum_add_distrib]
  have s : ∑ c, v (c ∘ Equiv.swap i j) ^ 2 = ∑ c, v c ^ 2 := Fintype.sum_bijective _ (Equiv.swap i j).bijective.comp_right _ _ fun _ => rfl
  rw [this, div_mul_eq_mul_div]; gcongr 1
  --> ⊢ ∑ c, (v c * v c + v c * v (c ∘ ⇑(Equiv.swap i j))) ≤ 2 * ∑ c, v c ^ 2
  calc _ ≤ ∑ c, (3 / 2 * v c ^ 2 + 1 / 2 * v (c ∘ Equiv.swap i j) ^ 2) :=
        Finset.sum_le_sum fun c _ => by linarith [sq_nonneg (v c - v (c ∘ Equiv.swap i j))]
    _ = _ := by simp only [Finset.sum_add_distrib, ← Finset.mul_sum, s]; /-> ⊢ 3 / 2 * ∑ i, v i ^ 2 + 1 / 2 * ∑ i, v i ^ 2 = 2 * ∑ i, v i ^ 2 -/ ring

lemma Adm.perm {c : Fin N → κ} {ψ : Cf N → ℝ} (h : Adm c ψ) (p : Equiv.Perm (Fin N)) (hp : ∀ i, c (p i) = c i) (X : Cf N) :
    ψ (X ∘ p) = (p.sign : ℤ) * ψ X := by
  induction n : p.support.card using Nat.strong_induction_on generalizing p X with
  | _ k ih =>
    --> k : ℕ
    --> ih : ∀ m < k, ∀ (p : Equiv.Perm (Fin N)), (∀ (i : Fin N), c (p i) = c i) → ∀ (X : Cf N), p.support.card = m → ψ (X ∘ ⇑p) = ↑↑(Equiv.Perm.sign p) * ψ X
    --> n : p.support.card = k
    by_cases! e : ∀ i, p i = i
    --> e : ∀ (i : Fin N), p i = i
    · obtain rfl : p = 1 := Equiv.ext e
      --> ⊢ ψ (X ∘ ⇑1) = ↑↑(Equiv.Perm.sign 1) * ψ X
      simp
    --> e : ∃ i, p i ≠ i
    obtain ⟨i, hi⟩ := e
    --> i : Fin N;  hi : p i ≠ i
    have := ih _ (n ▸ p.card_support_swap_mul hi) (Equiv.swap i (p i) * p) (fun j => (Equiv.apply_swap_eq_self (hp i).symm _).trans (hp j)) (X ∘ Equiv.swap i (p i)) rfl
    --> this : ψ ((X ∘ ⇑(Equiv.swap i (p i))) ∘ ⇑(Equiv.swap i (p i) * p)) = ↑↑(Equiv.Perm.sign (Equiv.swap i (p i) * p)) * ψ (X ∘ ⇑(Equiv.swap i (p i)))
    rw [h.a _ _ hi.symm (hp i).symm] at this
    --> this : ψ ((X ∘ ⇑(Equiv.swap i (p i))) ∘ ⇑(Equiv.swap i (p i) * p)) = ↑↑(Equiv.Perm.sign (Equiv.swap i (p i) * p)) * -ψ X
    simpa [comp_def, hi.symm] using this

lemma gri_perm {ψ : Cf N → ℝ} (h : ContDiff ℝ 1 ψ) (p : Equiv.Perm (Fin N)) (X : Cf N) :
    ∑ i, gri i (fun X => ψ (X ∘ p)) X = ∑ i, gri i ψ (X ∘ p) := by
  rw [← Equiv.sum_comp p]; unfold gri; congr! 3 with i _ k
  --> i : Fin N;  a✝¹ : i ∈ Finset.univ;  k : Fin 3;  a✝ : k ∈ Finset.univ
  --> ⊢ dd (Pi.single (p i) (ee k)) (fun X => ψ (X ∘ ⇑p)) X = dd (Pi.single i (ee k)) ψ (X ∘ ⇑p)
  exact dd_aff (A := fun X : Cf N => X ∘ p) h (contDiff_pi.2 fun i => contDiff_apply _ _ _) fun t => by ext1 j; /-> t : ℝ;  j : Fin N  ⊢ ((X + t • Pi.single (p i) (ee k)) ∘ ⇑p) j = (X ∘ ⇑p + t • Pi.single i (ee k)) j -/ simp [Pi.single_apply]

/-- Two particles have the same spin along a random axis with a probability of at most `2 / (q + 1)`. -/
theorem Holds.spin {q : ℕ} (q0 : 0 < q) {S : Set (Cf N)} (hS : ∀ (p : Equiv.Perm (Fin N)) X, X ∘ p ∈ S → X ∈ S)
    {W W0 : Cf N → ℝ} {K : Fin N → Fin N → Cf N → ℝ} (Wc : Continuous W) (W0c : Continuous W0) (Kc : ∀ i j, Continuous (K i j))
    (Ws : ∀ (p : Equiv.Perm (Fin N)) X, W (X ∘ p) = W X)
    (h : ∀ c : Fin N → Fin q, Holds c S fun X => W0 X + ∑ i, ∑ j, (if c i = c j then 1 else 0) * K i j X)
    (le : ∀ X (k : Fin N → Fin N → ℝ), (∀ i, k i i = 1) → (∀ i j, i ≠ j → k i j ∈ Icc 0 (2 / (q + 1 : ℝ))) →
      W X ≤ W0 X + ∑ i, ∑ j, k i j * K i j X) (c0 : Fin N → Fin q) : Holds c0 S W := by
  classical
  intro ψ hψ ψS
  --> ψ : Cf N → ℝ;  hψ : Adm c0 ψ;  ψS : ∀ X ∉ S, ψ X = 0  ⊢ ∫ (X : Cf N), en W ψ X ≤ 0
  obtain ⟨T, _, col, r, r1, r2⟩ := frames (N := N) q0
  --> T : Type;  w✝ : Fintype T;  col : T → Fin N → Fin q;  r : T → (Fin N → Fin q) → ℝ
  --> r1 : ∀ (t : T) (i j : Fin N) (c : Fin N → Fin q), col t i = col t j → r t (c ∘ ⇑(Equiv.swap i j)) = r t c
  --> r2 : ∀ (v : (Fin N → Fin q) → ℝ), ∑ t, (∑ c, r t c * v c) ^ 2 = ∑ c, v c ^ 2 ∧ ∀ (i j : Fin N), i ≠ j → ∑ t, (if col t i = col t j then 1 else 0) * (∑ c, r t c * v c) ^ 2 ≤ 2 / (↑q + 1) * ∑ c, v c ^ 2
  have : ∀ c : Fin N → Fin q, ∃ (s : ℝ) (p : Equiv.Perm (Fin N)), ((∀ p : Equiv.Perm (Fin N), c ∘ p ≠ c0) → s = 0) ∧
      ∀ p' : Equiv.Perm (Fin N), c ∘ p' = c0 → s ≠ 0 ∧ ∀ X, s * ψ (X ∘ p) = (p'.sign : ℤ) * ψ (X ∘ p') := fun c => by
    --> c : Fin N → Fin q
    --> ⊢ ∃ s p, ((∀ (p : Equiv.Perm (Fin N)), c ∘ ⇑p ≠ c0) → s = 0) ∧ ∀ (p' : Equiv.Perm (Fin N)), c ∘ ⇑p' = c0 → s ≠ 0 ∧ ∀ (X : Fin N → Space), s * ψ (X ∘ ⇑p) = ↑↑(Equiv.Perm.sign p') * ψ (X ∘ ⇑p')
    by_cases! e : ∀ p : Equiv.Perm (Fin N), c ∘ p ≠ c0
    --> e : ∀ (p : Equiv.Perm (Fin N)), c ∘ ⇑p ≠ c0
    · exact ⟨0, 1, fun _ => rfl, fun p h => (e p h).elim⟩
    --> e : ∃ p, c ∘ ⇑p = c0
    obtain ⟨p, hp⟩ := e
    --> p : Equiv.Perm (Fin N);  hp : c ∘ ⇑p = c0
    refine ⟨(p.sign : ℤ), p, fun h => (h p hp).elim, fun p' h => ⟨by simp, fun X => ?_⟩⟩
    --> p' : Equiv.Perm (Fin N);  h : c ∘ ⇑p' = c0;  X : Fin N → Space
    --> ⊢ ↑↑(Equiv.Perm.sign p) * ψ (X ∘ ⇑p) = ↑↑(Equiv.Perm.sign p') * ψ (X ∘ ⇑p')
    have := hψ.perm (p⁻¹ * p') (fun i => (congrFun hp _).symm.trans (by simp [← h])) (X ∘ p)
    --> this : ψ ((X ∘ ⇑p) ∘ ⇑(p⁻¹ * p')) = ↑↑(Equiv.Perm.sign (p⁻¹ * p')) * ψ (X ∘ ⇑p)
    rw [show (X ∘ p) ∘ ⇑(p⁻¹ * p') = X ∘ p' by ext1; simp] at this
    --> this : ψ (X ∘ ⇑p') = ↑↑(Equiv.Perm.sign (p⁻¹ * p')) * ψ (X ∘ ⇑p)
    rw [this]; /-> ⊢ ↑↑(Equiv.Perm.sign p) * ψ (X ∘ ⇑p) = ↑↑(Equiv.Perm.sign p') * (↑↑(Equiv.Perm.sign (p⁻¹ * p')) * ψ (X ∘ ⇑p)) -/ rcases Int.units_eq_one_or p'.sign with e | e <;> simp [e]
  choose s p s0 s1 using this
  --> s : (Fin N → Fin q) → ℝ;  p : (Fin N → Fin q) → Equiv.Perm (Fin N)
  --> s0 : ∀ (c : Fin N → Fin q), (∀ (p : Equiv.Perm (Fin N)), c ∘ ⇑p ≠ c0) → s c = 0
  --> s1 : ∀ (c : Fin N → Fin q) (p' : Equiv.Perm (Fin N)), c ∘ ⇑p' = c0 → s c ≠ 0 ∧ ∀ (X : Fin N → Space), s c * ψ (X ∘ ⇑(p c)) = ↑↑(Equiv.Perm.sign p') * ψ (X ∘ ⇑p')
  let Ψ c (X : Cf N) := s c * ψ (X ∘ p c)
  have pd : ∀ c, ContDiff ℝ 1 fun X : Cf N => ψ (X ∘ p c) := fun c => hψ.d.comp (contDiff_pi.2 fun i => contDiff_apply _ _ _)
  have Ψd : ∀ c, ContDiff ℝ 1 (Ψ c) := fun c => contDiff_const.mul (pd c)
  have Ψs : ∀ c, HasCompactSupport (Ψ c) := fun c =>
    (hψ.s.comp_homeomorph (Homeomorph.piCongrLeft (Y := fun _ => Space) (p c)).symm).mul_left
  have Ψa : ∀ i j, i ≠ j → ∀ c X, Ψ (c ∘ Equiv.swap i j) (X ∘ Equiv.swap i j) = -Ψ c X := fun i j ij c X => by
    --> i j : Fin N;  ij : i ≠ j;  c : Fin N → Fin q;  X : Fin N → Space
    --> ⊢ Ψ (c ∘ ⇑(Equiv.swap i j)) (X ∘ ⇑(Equiv.swap i j)) = -Ψ c X
    by_cases! e : ∀ p : Equiv.Perm (Fin N), c ∘ p ≠ c0
    --> e : ∀ (p : Equiv.Perm (Fin N)), c ∘ ⇑p ≠ c0
    · simp [Ψ, s0 c e, s0 (c ∘ Equiv.swap i j) fun p => e (Equiv.swap i j * p)]
    --> e : ∃ p, c ∘ ⇑p = c0
    obtain ⟨u, hu⟩ := e
    --> u : Equiv.Perm (Fin N);  hu : c ∘ ⇑u = c0
    simp only [Ψ]
    --> ⊢ s (c ∘ ⇑(Equiv.swap i j)) * ψ ((X ∘ ⇑(Equiv.swap i j)) ∘ ⇑(p (c ∘ ⇑(Equiv.swap i j)))) = -(s c * ψ (X ∘ ⇑(p c)))
    rw [(s1 c u hu).2, (s1 _ (Equiv.swap i j * u) (by simp [← hu, comp_def])).2]; /-> ⊢ ↑↑(Equiv.Perm.sign (Equiv.swap i j * u)) * ψ ((X ∘ ⇑(Equiv.swap i j)) ∘ ⇑(Equiv.swap i j * u)) = -(↑↑(Equiv.Perm.sign u) * ψ (X ∘ ⇑u)) -/ simp [comp_def, ij]
  have A : ∀ t, Adm (col t) fun X => ∑ c, r t c * Ψ c X := fun t => ⟨.sum fun c _ => contDiff_const.mul (Ψd c),
    .intro (isCompact_iUnion Ψs) fun X hX => Finset.sum_eq_zero fun c _ => by
      --> t : T;  X : Cf N;  hX : X ∉ ⋃ i, tsupport (Ψ i);  c : Fin N → Fin q;  x✝ : c ∈ Finset.univ
      --> ⊢ r t c * Ψ c X = 0
      rw [image_eq_zero_of_notMem_tsupport fun h => hX (mem_iUnion.2 ⟨c, h⟩), mul_zero], fun i j ij e X => by
      --> t : T;  i j : Fin N;  ij : i ≠ j;  e : col t i = col t j;  X : Fin N → Space
      --> ⊢ ∑ c, r t c * Ψ c (X ∘ ⇑(Equiv.swap i j)) = -∑ c, r t c * Ψ c X
      rw [← Finset.sum_neg_distrib]
      --> ⊢ ∑ c, r t c * Ψ c (X ∘ ⇑(Equiv.swap i j)) = ∑ x, -(r t x * Ψ x X)
      exact (Fintype.sum_bijective _ (Equiv.swap i j).bijective.comp_right _ _ fun c => by rw [r1 t i j c e, Ψa i j ij, mul_neg]).symm⟩
  have i1 := fun t => (A t).int (W := fun X => W0 X + ∑ i, ∑ j, (if col t i = col t j then 1 else 0) * K i j X) (by fun_prop)
  --> i1 : ∀ (t : T), Integrable (en (fun X => W0 X + ∑ i, ∑ j, (if col t i = col t j then 1 else 0) * K i j X) fun X => ∑ c, r t c * Ψ c X) volume
  have mp := fun c => (volume_measurePreserving_piCongrLeft (fun _ => Space) (p c)).symm
  --> mp : ∀ (c : Fin N → Fin q), MeasurePreserving (⇑(MeasurableEquiv.piCongrLeft (fun x => Space) (p c)).symm) volume volume
  have i2 : ∀ c, Integrable fun X : Cf N => s c ^ 2 * en W ψ (X ∘ p c) := fun c => ((mp c).integrable_comp_of_integrable (hψ.int Wc)).const_mul _
  have := integral_mono (integrable_finset_sum .univ fun c _ => i2 c) (integrable_finset_sum .univ fun t _ => i1 t) fun X => by
    --> X : Cf N
    --> ⊢ ∑ i, s i ^ 2 * en W ψ (X ∘ ⇑(p i)) ≤ ∑ i, en (fun X => W0 X + ∑ i_1, ∑ j, (if col i i_1 = col i j then 1 else 0) * K i_1 j X) (fun X => ∑ c, r i c * Ψ c X) X
    have kin : ∑ t, ∑ i, gri i (fun X => ∑ c, r t c * Ψ c X) X = ∑ c, s c ^ 2 * ∑ i, gri i ψ (X ∘ p c) := by
      simp only [← gri_perm hψ.d, Finset.mul_sum]; simp only [gri, Finset.mul_sum]
      --> ⊢ ∑ t, ∑ i, ∑ k, dd (Pi.single i (ee k)) (fun X => ∑ c, r t c * Ψ c X) X ^ 2 = ∑ x, ∑ i, ∑ i_1, s x ^ 2 * dd (Pi.single i (ee i_1)) (fun X => ψ (X ∘ ⇑(p x))) X ^ 2
      simp only [dd_sum _ fun c => contDiff_const.mul (Ψd c), dd_mul contDiff_const (Ψd _), dd_const, zero_mul, zero_add]
      --> ⊢ ∑ x, ∑ x_1, ∑ x_2, (∑ x_3, r x x_3 * dd (Pi.single x_1 (ee x_2)) (Ψ x_3) X) ^ 2 = …
      rw [Finset.sum_comm, Finset.sum_comm (γ := Fin N → Fin q)]; congr! 1
      --> x✝ : Fin N;  a✝ : x✝ ∈ Finset.univ
      --> ⊢ ∑ x, ∑ x_1, (∑ x_2, r x x_2 * dd (Pi.single x✝ (ee x_1)) (Ψ x_2) X) ^ 2 = ∑ x, ∑ i, s x ^ 2 * dd (Pi.single x✝ (ee i)) (fun X => ψ (X ∘ ⇑(p x))) X ^ 2
      rw [Finset.sum_comm, Finset.sum_comm (γ := Fin N → Fin q)]; congr! 1
      --> a✝¹ : x✝¹ ∈ Finset.univ;  x✝ : Fin 3
      --> ⊢ ∑ x, (∑ x_1, r x x_1 * dd (Pi.single x✝¹ (ee x✝)) (Ψ x_1) X) ^ 2 = ∑ x, s x ^ 2 * dd (Pi.single x✝¹ (ee x✝)) (fun X => ψ (X ∘ ⇑(p x))) X ^ 2
      rw [(r2 _).1]; /-> ⊢ ∑ c, dd (Pi.single x✝¹ (ee x✝)) (Ψ c) X ^ 2 = … -/ simp only [Ψ, dd_mul contDiff_const (pd _), dd_const, zero_mul, zero_add, mul_pow]
    obtain ⟨n1, n2⟩ := r2 (Ψ · X)
    --> n1 : ∑ t, (∑ c, r t c * Ψ c X) ^ 2 = ∑ c, Ψ c X ^ 2
    --> n2 : ∀ (i j : Fin N), i ≠ j → ∑ t, (if col t i = col t j then 1 else 0) * (∑ c, r t c * Ψ c X) ^ 2 ≤ 2 / (↑q + 1) * ∑ c, Ψ c X ^ 2
    simp only [en, mul_sub, Finset.sum_sub_distrib, mul_left_comm (s _ ^ 2), ← Finset.mul_sum, Ws, kin, ← mul_pow]
    --> ⊢ W X * ∑ i, (s i * ψ (X ∘ ⇑(p i))) ^ 2 - 1 / 2 * ∑ i, s i ^ 2 * ∑ i_1, gri i_1 ψ (X ∘ ⇑(p i)) ≤ ∑ x, (W0 X + ∑ i, ∑ j, (if col x i = col x j then 1 else 0) * K i j X) * (∑ c, r x c * Ψ c X) ^ 2 - 1 / 2 * ∑ c, s c ^ 2 * ∑ i, gri i ψ (X ∘ ⇑(p c))
    refine sub_le_sub_right ?_ _
    --> ⊢ W X * ∑ i, (s i * ψ (X ∘ ⇑(p i))) ^ 2 ≤ ∑ x, (W0 X + ∑ i, ∑ j, (if col x i = col x j then 1 else 0) * K i j X) * (∑ c, r x c * Ψ c X) ^ 2
    change W X * ∑ c, Ψ c X ^ 2 ≤ _
    --> ⊢ W X * ∑ c, Ψ c X ^ 2 ≤ …
    rw [← n1] at n2 ⊢
    --> n2 : ∀ (i j : Fin N), i ≠ j → … ≤ 2 / (↑q + 1) * ∑ t, (∑ c, r t c * Ψ c X) ^ 2
    --> ⊢ W X * ∑ t, (∑ c, r t c * Ψ c X) ^ 2 ≤ …
    obtain ⟨w, hw⟩ : ∃ w : T → ℝ, ∀ t, (∑ c, r t c * Ψ c X) ^ 2 = w t := ⟨_, fun _ => rfl⟩
    have w0 : ∀ t, 0 ≤ w t := fun t => hw t ▸ sq_nonneg _
    simp only [hw] at n2 ⊢
    --> n2 : ∀ (i j : Fin N), i ≠ j → ∑ x, (if col x i = col x j then 1 else 0) * w x ≤ 2 / (↑q + 1) * ∑ x, w x
    --> ⊢ W X * ∑ x, w x ≤ ∑ x, (W0 X + ∑ i, ∑ j, (if col x i = col x j then 1 else 0) * K i j X) * w x
    rcases (Finset.sum_nonneg (s := .univ) fun t _ => w0 t).eq_or_lt with z | z
    --> z : 0 = ∑ i, w i
    · simp [(Fintype.sum_eq_zero_iff_of_nonneg w0).1 z.symm]
    --> z : 0 < ∑ i, w i
    grw [le X (fun i j => (∑ t, (if col t i = col t j then 1 else 0) * w t) / ∑ t, w t) (by simp [z.ne']) fun i j ij =>
      ⟨div_nonneg (Finset.sum_nonneg fun t _ => mul_nonneg (by positivity) (w0 t)) z.le, (div_le_iff₀ z).2 (n2 i j ij)⟩]
    --> ⊢ (W0 X + ∑ i, ∑ j, ((∑ t, (if col t i = col t j then 1 else 0) * w t) / ∑ t, w t) * K i j X) * ∑ x, w x ≤ …
    simp only [div_mul_eq_mul_div, ← Finset.sum_div, add_mul, Finset.sum_add_distrib, ← Finset.mul_sum, mul_div_cancel_right₀ _ z.ne']
    --> ⊢ W0 X * ∑ t, w t + ∑ i, ∑ i_1, (∑ t, (if col t i = col t i_1 then 1 else 0) * w t) * K i i_1 X ≤ W0 X * ∑ t, w t + ∑ x, (∑ i, …) * w x
    apply le_of_eq; congr 1; simp only [Finset.sum_mul]
    --> ⊢ ∑ x, ∑ x_1, ∑ i, (if col i x = col i x_1 then 1 else 0) * w i * K x x_1 X = ∑ x, ∑ x_1, ∑ i, (if col x x_1 = col x i then 1 else 0) * K x_1 i X * w x
    symm; rw [Finset.sum_comm]; congr! 1; rw [Finset.sum_comm]; congr! 2; /-> x✝² : Fin N;  a✝² : x✝² ∈ Finset.univ;  x✝¹ : Fin N;  a✝¹ : x✝¹ ∈ Finset.univ;  x✝ : T;  a✝ : x✝ ∈ Finset.univ  ⊢ (if col x✝ x✝² = col x✝ x✝¹ then 1 else 0) * K x✝² x✝¹ X * w x✝ = (if col x✝ x✝² = col x✝ x✝¹ then 1 else 0) * w x✝ * K x✝² x✝¹ X -/ ring
  --> this : ∫ (x : Cf N), ∑ i, s i ^ 2 * en W ψ (x ∘ ⇑(p i)) ∂volume ≤ ∫ (x : Cf N), ∑ i, en (fun X => W0 X + ∑ i_1, ∑ j, (if col i i_1 = col i j then 1 else 0) * K i_1 j X) (fun X => ∑ c, r i c * Ψ c X) x ∂volume
  rw [integral_finset_sum _ fun c _ => i2 c, integral_finset_sum _ fun t _ => i1 t] at this
  --> this : ∑ i, ∫ (a : Cf N), s i ^ 2 * en W ψ (a ∘ ⇑(p i)) ∂volume ≤ ∑ i, ∫ (a : Cf N), en … (fun X => ∑ c, r i c * Ψ c X) a
  have := this.trans (Finset.sum_nonpos fun t _ => h _ _ (A t) fun X hX => Finset.sum_eq_zero fun c _ => by
    --> t : T;  x✝¹ : t ∈ Finset.univ;  X : Cf N;  hX : X ∉ S;  c : Fin N → Fin q;  x✝ : c ∈ Finset.univ
    --> ⊢ r t c * Ψ c X = 0
    simp [Ψ, ψS (X ∘ p c) fun h => hX (hS _ _ h)])
  --> this : ∑ i, ∫ (a : Cf N), s i ^ 2 * en W ψ (a ∘ ⇑(p i)) ∂volume ≤ 0
  have e : ∀ c, ∫ X : Cf N, en W ψ (X ∘ p c) = ∫ X, en W ψ X := fun c => (mp c).integral_comp' _
  simp only [integral_const_mul, e, ← Finset.sum_mul] at this
  --> this : (∑ i, s i ^ 2) * ∫ (X : Cf N), en W ψ X ≤ 0
  exact nonpos_of_mul_nonpos_right this (Finset.sum_pos' (fun _ _ => sq_nonneg _) ⟨c0, by simp, sq_pos_iff.2 (s1 c0 1 rfl).1⟩)

lemma hardy {c : Fin N → κ} {ψ : Cf N → ℝ} (h : Adm c ψ) {e : ℝ} (e0 : 0 < e) {i j : Fin N} (ij : j ≠ i) :
    ∫ X, (‖X i - X j‖ ^ 2 + e)⁻¹ * ψ X ^ 2 ≤ 4 * ∫ X, gri i ψ X := by
  have ψd := h.d; have ψc := ψd.continuous
  --> ψd : ContDiff ℝ 1 ψ;  ψc : Continuous ψ
  obtain ⟨z, hz⟩ : ∃ z : Fin 3 → Cf N → ℝ, ∀ k X, (X i - X j) k = z k X := ⟨_, fun _ _ => rfl⟩
  obtain ⟨u, hu⟩ : ∃ u : Cf N → ℝ, ∀ X : Cf N, (‖X i - X j‖ ^ 2 + e)⁻¹ = u X := ⟨_, fun _ => rfl⟩
  have zd : ∀ k, ContDiff ℝ 1 (z k) := fun k => by rw [← funext (hz k)]; /-> k : Fin 3  ⊢ ContDiff ℝ 1 fun x => (x i - x j).ofLp k -/ fun_prop
  have zz : ∀ k l X, dd (Pi.single i (ee k)) (z l) X = if l = k then 1 else 0 := fun k l X => dd_eq (zd l) (by
    --> k l : Fin 3;  X : Fin N → Space
    --> ⊢ HasDerivAt (fun t => z l (X + t • Pi.single i (ee k))) (if l = k then 1 else 0) 0
    simp only [← hz, Pi.add_apply, Pi.smul_apply, Pi.single_eq_same, Pi.single_eq_of_ne ij, smul_zero, add_zero, ← ee_apply]
    --> ⊢ HasDerivAt (fun t => (X i + t • ee k - X j).ofLp l) ((ee k).ofLp l) 0
    exact ((hasDerivAt_mul_const _).const_add _).sub_const _)
  have n : ∀ X : Cf N, ‖X i - X j‖ ^ 2 = ∑ k, z k X * z k X := fun X => by rw [EuclideanSpace.real_norm_sq_eq]; /-> X : Cf N  ⊢ ∑ i_1, (X i - X j).ofLp i_1 ^ 2 = ∑ k, z k X * z k X -/ simp only [hz, sq]
  have p : ∀ X, 0 < ∑ k, z k X * z k X + e := fun X => by rw [← n]; /-> X : Cf N  ⊢ 0 < ‖X i - X j‖ ^ 2 + e -/ positivity
  simp only [hu]; simp only [n] at hu
  --> hu : ∀ (X : Cf N), (∑ k, z k X * z k X + e)⁻¹ = u X
  --> ⊢ ∫ (X : Cf N), u X * ψ X ^ 2 ≤ 4 * ∫ (X : Cf N), gri i ψ X
  have ud : ContDiff ℝ 1 u := by rw [← funext hu]; /-> ⊢ ContDiff ℝ 1 fun x => (∑ k, z k x * z k x + e)⁻¹ -/ exact ContDiff.inv (by fun_prop) fun X => (p X).ne'
  have uc := ud.continuous
  --> uc : Continuous u
  have uu : ∀ k X, dd (Pi.single i (ee k)) u X = -2 * z k X * u X ^ 2 := fun k X => by
    --> k : Fin 3;  X : Fin N → Space  ⊢ dd (Pi.single i (ee k)) u X = -2 * z k X * u X ^ 2
    rw [← funext hu, dd_comp (f := fun X => ∑ k, z k X * z k X + e) (by fun_prop) (hasDerivAt_inv (p X).ne')]; dsimp'; simp [zz, Finset.sum_add_distrib]; /-> ⊢ ((∑ k, z k X * z k X + e) ^ 2)⁻¹ * (z k X + z k X) = 2 * z k X * ((∑ k, z k X * z k X + e) ^ 2)⁻¹ -/ ring
  let F k X := z k X * u X * ψ X * ψ X
  have Fd : ∀ k, ContDiff ℝ 1 (F k) := by intro k; simp only [F]; /-> k : Fin 3  ⊢ ContDiff ℝ 1 fun X => z k X * u X * ψ X * ψ X -/ fun_prop
  have i0 : ∀ k, Integrable (dd (Pi.single i (ee k)) (F k)) := fun k =>
    (dd_cont (Fd k) continuous_id).integrable_of_hasCompactSupport (dd_cs h.s.mul_left)
  have i1 : Integrable (gri i ψ) := int_of h.s (fun _ => gri_out) (gri_cont i ψd)
  have i2 := (integrable_finset_sum .univ fun k _ => i0 k).const_mul 2
  --> i2 : Integrable (fun x => 2 * ∑ i_1, dd (Pi.single i (ee i_1)) (F i_1) x) volume
  refine (integral_mono (int_of h.s fun X hX => by simp [image_eq_zero_of_notMem_tsupport hX]) ((i1.const_mul 4).add i2) fun X => ?_).trans ?_
  --> X : Cf N
  --> ⊢ u X * ψ X ^ 2 ≤ ((fun x => 4 * gri i ψ x) + fun x => 2 * ∑ i_1, dd (Pi.single i (ee i_1)) (F i_1) x) X
  · have a : 0 ≤ ∑ k, (2 * dd (Pi.single i (ee k)) ψ X + z k X * u X * ψ X) ^ 2 + 5 * e * (u X * ψ X) ^ 2 := by positivity
    have b : u X * (∑ k, z k X * z k X + e) = 1 := by rw [← hu, inv_mul_cancel₀ (p X).ne']
    simp only [Pi.add_apply, F, gri]; dsimp'
    --> ⊢ u X * ψ X ^ 2 ≤ 4 * ∑ k, dd (Pi.single i (ee k)) ψ X ^ 2 + 2 * ∑ x, (((dd (Pi.single i (ee x)) (z x) X * u X + z x X * dd (Pi.single i (ee x)) u X) * ψ X + z x X * u X * dd (Pi.single i (ee x)) ψ X) * ψ X + z x X * u X * ψ X * dd (Pi.single i (ee x)) ψ X)
    simp only [zz, uu, if_true, Fin.sum_univ_three] at a b ⊢
    --> a : 0 ≤ (2 * dd (Pi.single i (ee 0)) ψ X + z 0 X * u X * ψ X) ^ 2 + (2 * dd (Pi.single i (ee 1)) ψ X + z 1 X * u X * ψ X) ^ 2 + (2 * dd (Pi.single i (ee 2)) ψ X + z 2 X * u X * ψ X) ^ 2 + 5 * e * (u X * ψ X) ^ 2
    --> b : u X * (z 0 X * z 0 X + z 1 X * z 1 X + z 2 X * z 2 X + e) = 1  ⊢ (long)
    linear_combination a + 5 * u X * ψ X ^ 2 * b
  --> ⊢ ∫ (x : Cf N), ((fun x => 4 * gri i ψ x) + fun x => 2 * ∑ i_1, dd (Pi.single i (ee i_1)) (F i_1) x) x ∂volume ≤ 4 * ∫ (X : Cf N), gri i ψ X
  · rw [integral_add' (i1.const_mul 4) i2, integral_const_mul, integral_const_mul, integral_finset_sum _ fun k _ => i0 k]
    --> ⊢ (4 * ∫ (a : Cf N), gri i ψ a) + 2 * ∑ i_1, ∫ (a : Fin N → Space), dd (Pi.single i (ee i_1)) (F i_1) a ∂volume ≤ 4 * ∫ (X : Cf N), gri i ψ X
    simp [int_dd volume _ (Fd _) h.s.mul_left]

/-- From a smooth bound on the Newtonian kernel to the energy. -/
theorem Holds.energy {c : Fin N → κ} {ψ : Cf N → ℝ} {η E : ℝ} (η0 : 0 < η) (η1 : 0 < 1 - 4 * η * N) (E0 : 0 ≤ E)
    (H : Holds c univ fun X => (1 - 4 * η * N)⁻¹ * ∑ i, ∑ j ∈ Finset.Iio i, (√(‖X i - X j‖ ^ 2 + η ^ 2))⁻¹ - E)
    (h : Adm c ψ) (n : ∫ X, ψ X ^ 2 = 1) : -E ≤ energy gravity ψ := by
  have ψc := h.d.continuous
  --> ψc : Continuous ψ
  have K : kinetic ψ = 1 / 2 * ∫ X, ∑ i, gri i ψ X := rfl
  have K0 : 0 ≤ kinetic ψ := by unfold kinetic; /-> ⊢ 0 ≤ 1 / 2 * ∫ (x : Fin N → Space), ∑ i, ∑ k, (fderiv ℝ ψ x) (Pi.single i (EuclideanSpace.single k 1)) ^ 2 -/ positivity
  unfold _root_.energy
  --> ⊢ -E ≤ kinetic ψ + ∫ (x : Fin N → Space), gravity x * ψ x ^ 2
  by_cases gi : Integrable fun X => gravity X * ψ X ^ 2
  swap; rw [integral_undef gi]; /-> gi : ¬Integrable (fun X => gravity X * ψ X ^ 2) volume  ⊢ -E ≤ kinetic ψ + 0 -/ linarith
  --> gi : Integrable (fun X => gravity X * ψ X ^ 2) volume
  have iw : ∀ w : Cf N → ℝ, Continuous w → Integrable fun X => w X * ψ X ^ 2 := fun w hw =>
    int_of h.s fun X hX => by simp [image_eq_zero_of_notMem_tsupport hX]
  have i1 : ∀ i, Integrable (gri i ψ) := fun i => int_of h.s (fun _ => gri_out) (gri_cont i h.d)
  let w (X : Cf N) := ∑ i, ∑ j ∈ Finset.Iio i, (√(‖X i - X j‖ ^ 2 + η ^ 2))⁻¹
  have wc : Continuous w := by fun_prop (disch := intros; /-> i✝ : Fin N;  a✝¹ : i✝ ∈ Finset.univ;  i : Fin N;  a✝ : i ∈ Finset.Iio i✝;  x✝ : Cf N  ⊢ √(‖x✝ i✝ - x✝ i‖ ^ 2 + η ^ 2) ≠ 0 -/ positivity)
  have a : ∫ X, w X * ψ X ^ 2 ≤ (1 - 4 * η * N) * (kinetic ψ + E) := by
    have := H ψ h (by simp)
    --> this : ∫ (X : Cf N), en (fun X => (1 - 4 * η * ↑N)⁻¹ * ∑ i, ∑ j < i, (√(‖X i - X j‖ ^ 2 + η ^ 2))⁻¹ - E) ψ X ≤ 0
    change ∫ X, ((1 - 4 * η * N)⁻¹ * w X - E) * ψ X ^ 2 - _ ≤ 0 at this
    --> this : ∫ (X : Cf N), ((1 - 4 * η * ↑N)⁻¹ * w X - E) * ψ X ^ 2 - 1 / 2 * ∑ i, gri i ψ X ≤ 0
    rw [integral_sub (iw _ (by fun_prop)) ((integrable_finset_sum _ fun i _ => i1 i).const_mul _)] at this
    --> this : ∫ (a : Cf N), ((1 - 4 * η * ↑N)⁻¹ * w a - E) * ψ a ^ 2 ∂volume - ∫ (a : Cf N), 1 / 2 * ∑ i, gri i ψ a ∂volume ≤ 0
    simp only [sub_mul] at this
    --> this : ∫ (a : Cf N), (1 - 4 * η * ↑N)⁻¹ * w a * ψ a ^ 2 - E * ψ a ^ 2 ∂volume - … ≤ 0
    rw [integral_sub (iw _ (by fun_prop)) (iw _ (by fun_prop))] at this
    --> this : ∫ (a : Cf N), (1 - 4 * η * ↑N)⁻¹ * w a * ψ a ^ 2 ∂volume - ∫ (a : Cf N), E * ψ a ^ 2 ∂volume - … ≤ 0
    simp only [mul_assoc _ (w _), integral_const_mul, n] at this
    --> this : (1 - 4 * η * ↑N)⁻¹ * ∫ (a : Cf N), w a * ψ a ^ 2 ∂volume - E * 1 - 1 / 2 * ∫ (a : Cf N), ∑ i, gri i ψ a ∂volume ≤ 0
    rw [← inv_mul_le_iff₀ η1]; /-> ⊢ (1 - 4 * η * ↑N)⁻¹ * ∫ (X : Cf N), w X * ψ X ^ 2 ≤ kinetic ψ + E -/ linarith
  let g (e : ℝ) (X : Cf N) := -∑ i, ∑ j ∈ Finset.Iio i, ‖X i - X j‖ / (‖X i - X j‖ ^ 2 + e)
  have gc : ∀ e > 0, Continuous (g e) := fun e e0 => by simp only [g]; /-> e : ℝ;  e0 : e > 0  ⊢ Continuous fun X => -∑ i, ∑ j < i, ‖X i - X j‖ / (‖X i - X j‖ ^ 2 + e) -/ fun_prop (disch := intros; /-> i✝ : Fin N;  a✝¹ : i✝ ∈ Finset.univ;  i : Fin N;  a✝ : i ∈ Finset.Iio i✝;  x✝ : Cf N  ⊢ ‖x✝ i✝ - x✝ i‖ ^ 2 + e ≠ 0 -/ positivity)
  have lim : Tendsto (fun e => ∫ X, g e X * ψ X ^ 2) (𝓝[>] 0) (𝓝 (∫ X, gravity X * ψ X ^ 2)) := by
    refine tendsto_integral_filter_of_dominated_convergence _ (eventually_nhdsWithin_of_forall fun e e0 => (iw _ (gc e e0)).1)
      (eventually_nhdsWithin_of_forall fun e (e0 : 0 < e) => .of_forall fun X => ?_) gi.neg (.of_forall fun X => ?_)
    --> e : ℝ;  e0 : 0 < e;  X : Cf N  ⊢ ‖g e X * ψ X ^ 2‖ ≤ (-fun X => gravity X * ψ X ^ 2) X
    · simp only [g, gravity, Pi.neg_apply, neg_mul, norm_neg, neg_neg]
      --> ⊢ ‖(∑ i, ∑ j < i, ‖X i - X j‖ / (‖X i - X j‖ ^ 2 + e)) * ψ X ^ 2‖ ≤ (∑ i, ∑ j < i, 1 / ‖X i - X j‖) * ψ X ^ 2
      rw [Real.norm_of_nonneg (by positivity)]; gcongr 3 with i _ j
      --> i : Fin N;  a✝¹ : i ∈ Finset.univ;  j : Fin N;  a✝ : j ∈ Finset.Iio i
      --> ⊢ ‖X i - X j‖ / (‖X i - X j‖ ^ 2 + e) ≤ 1 / ‖X i - X j‖
      rcases (norm_nonneg (X i - X j)).eq_or_lt with z | z
      --> z : 0 = ‖X i - X j‖
      · simp [← z]
      --> z : 0 < ‖X i - X j‖
      · field_simp; /-> ⊢ ‖X i - X j‖ ^ 2 ≤ ‖X i - X j‖ ^ 2 + e -/ linarith
    --> X : Cf N  ⊢ Tendsto (fun n => g n X * ψ X ^ 2) (𝓝[>] 0) (𝓝 (gravity X * ψ X ^ 2))
    · refine (tendsto_finset_sum _ fun i _ => tendsto_finset_sum _ fun j _ => ?_).neg.mul_const _
      --> i : Fin N;  x✝¹ : i ∈ Finset.univ;  j : Fin N;  x✝ : j ∈ Finset.Iio i
      --> ⊢ Tendsto (fun n => ‖X i - X j‖ / (‖X i - X j‖ ^ 2 + n)) (𝓝[>] 0) (𝓝 (1 / ‖X i - X j‖))
      rcases (norm_nonneg (X i - X j)).eq_or_lt with z | z
      --> z : 0 = ‖X i - X j‖
      · simp [← z]
      --> z : 0 < ‖X i - X j‖
      · have : ContinuousAt (fun e => ‖X i - X j‖ / (‖X i - X j‖ ^ 2 + e)) 0 := by fun_prop (disch := positivity)
        convert this.tendsto.mono_left nhdsWithin_le_nhds using 2; field_simp; /-> ⊢ ‖X i - X j‖ ^ 2 + 0 = ‖X i - X j‖ ^ 2 -/ ring
  refine ge_of_tendsto (lim.const_add _) (eventually_nhdsWithin_of_forall fun e (e0 : 0 < e) => ?_)
  --> e : ℝ;  e0 : 0 < e  ⊢ -E ≤ kinetic ψ + ∫ (X : Cf N), g e X * ψ X ^ 2
  have i2 : ∀ i j : Fin N, Integrable fun X : Cf N => (‖X i - X j‖ ^ 2 + e)⁻¹ * ψ X ^ 2 := fun i j =>
    iw _ (by fun_prop (disch := intros; /-> i j : Fin N;  x✝ : Cf N  ⊢ ‖x✝ i - x✝ j‖ ^ 2 + e ≠ 0 -/ positivity))
  have i3 := fun i => integrable_finset_sum (Finset.Iio i) fun j _ => i2 i j
  --> i3 : ∀ (i : Fin N), Integrable (fun a => ∑ i_1 < i, (‖a i - a i_1‖ ^ 2 + e)⁻¹ * ψ a ^ 2) volume
  have i4 := (integrable_finset_sum .univ fun i _ => i3 i).const_mul (η / 2)
  --> i4 : Integrable (fun x => η / 2 * ∑ i, ∑ i_1 < i, (‖x i - x i_1‖ ^ 2 + e)⁻¹ * ψ x ^ 2) volume
  have b := integral_mono (iw _ (gc e e0)).neg ((iw w wc).add i4) fun X => by
    --> X : Cf N
    --> ⊢ (-fun X => g e X * ψ X ^ 2) X ≤ ((fun X => w X * ψ X ^ 2) + fun x => η / 2 * ∑ i, ∑ i_1 < i, (‖x i - x i_1‖ ^ 2 + e)⁻¹ * ψ x ^ 2) X
    simp only [Pi.neg_apply, Pi.add_apply, g, w, neg_mul, neg_neg, Finset.sum_mul, Finset.mul_sum, ← Finset.sum_add_distrib, ← mul_assoc, ← add_mul]
    --> ⊢ ∑ x, ∑ i < x, ‖X x - X i‖ / (‖X x - X i‖ ^ 2 + e) * ψ X ^ 2 ≤ ∑ x, ∑ x_1 < x, ((√(‖X x - X x_1‖ ^ 2 + η ^ 2))⁻¹ + η / 2 * (‖X x - X x_1‖ ^ 2 + e)⁻¹) * ψ X ^ 2
    gcongr 3 with i _ j
    --> i : Fin N;  a✝¹ : i ∈ Finset.univ;  j : Fin N;  a✝ : j ∈ Finset.Iio i
    --> ⊢ ‖X i - X j‖ / (‖X i - X j‖ ^ 2 + e) ≤ (√(‖X i - X j‖ ^ 2 + η ^ 2))⁻¹ + η / 2 * (‖X i - X j‖ ^ 2 + e)⁻¹
    have r0 := norm_nonneg (X i - X j)
    --> r0 : 0 ≤ ‖X i - X j‖
    generalize ‖X i - X j‖ = r at *
    --> r : ℝ;  r0 : 0 ≤ r  ⊢ r / (r ^ 2 + e) ≤ (√(r ^ 2 + η ^ 2))⁻¹ + η / 2 * (r ^ 2 + e)⁻¹
    have s0 : 0 < √(r ^ 2 + η ^ 2) := by positivity
    have s1 : η ≤ √(r ^ 2 + η ^ 2) := Real.le_sqrt_of_sq_le (by nlinarith)
    have s2 := Real.sq_sqrt (by positivity : 0 ≤ r ^ 2 + η ^ 2)
    --> s2 : √(r ^ 2 + η ^ 2) ^ 2 = r ^ 2 + η ^ 2
    generalize √(r ^ 2 + η ^ 2) = s at *
    --> s : ℝ;  s0 : 0 < s;  s1 : η ≤ s;  s2 : s ^ 2 = r ^ 2 + η ^ 2
    --> ⊢ r / (r ^ 2 + e) ≤ s⁻¹ + η / 2 * (r ^ 2 + e)⁻¹
    field_simp; /-> ⊢ r * s * 2 ≤ (r ^ 2 + e) * 2 + s * η -/ linarith [sq_nonneg (r - s), mul_le_mul_of_nonneg_left s1 η0.le]
  --> b : ∫ (x : Cf N), (-fun X => g e X * ψ X ^ 2) x ∂volume ≤ ∫ (x : Cf N), ((fun X => w X * ψ X ^ 2) + fun x => η / 2 * ∑ i, ∑ i_1 < i, (‖x i - x i_1‖ ^ 2 + e)⁻¹ * ψ x ^ 2) x ∂volume
  rw [integral_add' (iw w wc) i4, integral_neg', integral_const_mul, integral_finset_sum _ fun i _ => i3 i] at b
  --> b : -∫ (a : Cf N), g e a * ψ a ^ 2 ∂volume ≤ ∫ (a : Cf N), w a * ψ a ^ 2 ∂volume + η / 2 * ∑ i, ∫ (a : Cf N), ∑ i_1 < i, (‖a i - a i_1‖ ^ 2 + e)⁻¹ * ψ a ^ 2 ∂volume
  have d : ∀ i, ∫ X : Cf N, ∑ j ∈ Finset.Iio i, (‖X i - X j‖ ^ 2 + e)⁻¹ * ψ X ^ 2 ≤ N * (4 * ∫ X, gri i ψ X) := fun i => by
    --> i : Fin N
    --> ⊢ ∫ (X : Cf N), ∑ j < i, (‖X i - X j‖ ^ 2 + e)⁻¹ * ψ X ^ 2 ≤ ↑N * (4 * ∫ (X : Cf N), gri i ψ X)
    grw [integral_finset_sum _ fun j _ => i2 i j, Finset.sum_le_sum fun j hj => hardy h e0 (Finset.mem_Iio.1 hj).ne]
    --> ⊢ ∑ i_1 < i, 4 * ∫ (X : Cf N), gri i ψ X ≤ ↑N * (4 * ∫ (X : Cf N), gri i ψ X)
    rw [Finset.sum_const, nsmul_eq_mul]; gcongr; (unfold gri; positivity); /-> ⊢ (Finset.Iio i).card ≤ N -/ simp
  grw [Finset.sum_le_sum fun i _ => d i, ← Finset.mul_sum, ← Finset.mul_sum, ← integral_finset_sum _ fun i _ => i1 i, a] at b
  --> b : … ≤ (1 - 4 * η * ↑N) * (kinetic ψ + E) + η / 2 * (↑N * (4 * ∫ (a : Cf N), ∑ i, gri i ψ a ∂volume))
  rw [K] at b ⊢; /-> b : … ≤ (1 - 4 * η * ↑N) * ((1 / 2 * ∫ (X : Cf N), ∑ i, gri i ψ X) + E) + …  ⊢ -E ≤ (1 / 2 * ∫ (X : Cf N), ∑ i, gri i ψ X) + ∫ (X : Cf N), g e X * ψ X ^ 2 -/ linarith [(by positivity : 0 ≤ η * N * E)]

end
end

section
/-! # The Brunn-Minkowski inequality, and the sharp bound on the mean-field energy -/
open MeasureTheory Set Filter Topology
open scoped Real ENNReal
noncomputable section

section bm
variable {a b : ℝ}

lemma vol_aff (ha : 0 < a) (c : ℝ) (K : Set ℝ) : volume ((fun x => a * x + c) '' K) = .ofReal a * volume K := by
  rw [← image_image (· + c) (a * ·), image_add_right, measure_preimage_add_right]
  --> ⊢ volume ((fun x => a * x) '' K) = ENNReal.ofReal a * volume K
  exact (Measure.addHaar_smul volume a K).trans (by simp [abs_of_pos ha])

lemma bm_line (ha : 0 < a) (hb : 0 < b) {A B C : Set ℝ} (hA : MeasurableSet A) (hB : MeasurableSet B)
    (nA : A.Nonempty) (nB : B.Nonempty) (h : ∀ x ∈ A, ∀ y ∈ B, a * x + b * y ∈ C) :
    .ofReal a * volume A + .ofReal b * volume B ≤ volume C := by
  obtain ⟨x0, hx0⟩ := nA; obtain ⟨y0, hy0⟩ := nB
  --> x0 : ℝ;  hx0 : x0 ∈ A;  y0 : ℝ;  hy0 : y0 ∈ B
  rw [hA.measure_eq_iSup_isCompact, hB.measure_eq_iSup_isCompact]
  --> ⊢ (ENNReal.ofReal a * ⨆ K, ⨆ (_ : K ⊆ A), ⨆ (_ : IsCompact K), volume K) + ENNReal.ofReal b * ⨆ K, ⨆ (_ : K ⊆ B), ⨆ (_ : IsCompact K), volume K ≤ volume C
  simp only [iSup_and', ENNReal.mul_iSup]
  --> ⊢ (⨆ i, ⨆ (_ : i ⊆ A ∧ IsCompact i), ENNReal.ofReal a * volume i) + ⨆ i, ⨆ (_ : i ⊆ B ∧ IsCompact i), ENNReal.ofReal b * volume i ≤ volume C
  refine ENNReal.biSup_add_biSup_le' ⟨∅, by simp⟩ ⟨∅, by simp⟩ fun K hK L hL => ?_
  --> K : Set ℝ;  hK : K ⊆ A ∧ IsCompact K;  L : Set ℝ;  hL : L ⊆ B ∧ IsCompact L
  --> ⊢ ENNReal.ofReal a * volume K + ENNReal.ofReal b * volume L ≤ volume C
  obtain ⟨x, hx, mx⟩ := (hK.2.insert x0).exists_isGreatest (insert_nonempty _ _)
  --> x : ℝ;  hx : x ∈ insert x0 K;  mx : x ∈ upperBounds (insert x0 K)
  obtain ⟨y, hy, my⟩ := (hL.2.insert y0).exists_isLeast (insert_nonempty _ _)
  --> y : ℝ;  hy : y ∈ insert y0 L;  my : y ∈ lowerBounds (insert y0 L)
  rw [← vol_aff ha (b * y), ← vol_aff hb (a * x), ← measure_union₀ (hL.2.image (by fun_prop)).measurableSet.nullMeasurableSet]
  --> ⊢ volume ((fun x => a * x + b * y) '' K ∪ (fun x_1 => b * x_1 + a * x) '' L) ≤ volume C
  · refine measure_mono ?_
    --> ⊢ (fun x => a * x + b * y) '' K ∪ (fun x_1 => b * x_1 + a * x) '' L ⊆ C
    rintro _ (⟨z, hz, rfl⟩ | ⟨z, hz, rfl⟩)
    --> z : ℝ;  hz : z ∈ K  ⊢ (fun x => a * x + b * y) z ∈ C
    · exact h z (hK.1 hz) y (insert_subset hy0 hL.1 hy)
    --> z : ℝ;  hz : z ∈ L  ⊢ (fun x_1 => b * x_1 + a * x) z ∈ C
    · simpa only [add_comm] using h x (insert_subset hx0 hK.1 hx) z (hL.1 hz)
  --> ⊢ AEDisjoint volume ((fun x => a * x + b * y) '' K) ((fun x_1 => b * x_1 + a * x) '' L)
  · refine measure_mono_null ?_ (measure_singleton (a * x + b * y))
    --> ⊢ (fun x => a * x + b * y) '' K ∩ (fun x_1 => b * x_1 + a * x) '' L ⊆ {a * x + b * y}
    rintro _ ⟨⟨z, hz, rfl⟩, w, hw, e⟩
    --> z : ℝ;  hz : z ∈ K;  w : ℝ;  hw : w ∈ L
    --> e : (fun x_1 => b * x_1 + a * x) w = (fun x => a * x + b * y) z
    --> ⊢ (fun x => a * x + b * y) z ∈ {a * x + b * y}
    have := mx (.inr hz); have := my (.inr hw)
    --> this✝ : z ≤ x;  this : y ≤ w
    simp only [mem_singleton_iff] at e ⊢; /-> e : b * w + a * x = a * z + b * y  ⊢ a * z + b * y = a * x + b * y -/ nlinarith

lemma am_gm (ha : 0 < a) (hb : 0 < b) (hab : a + b = 1) (x y : ℝ≥0∞) : x ^ a * y ^ b ≤ .ofReal a * x + .ofReal b * y := by
  have := ENNReal.young_inequality (x ^ a) (y ^ b) (Real.HolderConjugate.inv_inv ha hb hab)
  --> this : x ^ a * y ^ b ≤ (x ^ a) ^ a⁻¹ / ENNReal.ofReal a⁻¹ + (y ^ b) ^ b⁻¹ / ENNReal.ofReal b⁻¹
  simpa [ha.ne', hb.ne', ENNReal.ofReal_inv_of_pos, ha, hb, div_eq_mul_inv, mul_comm] using this

lemma layer {f : ℝ → ℝ≥0∞} (hf : Measurable f) : ∫⁻ x, f x = ∫⁻ t in Ioi (0 : ℝ), volume {x | .ofReal t < f x} := by
  have m : MeasurableSet {p : ℝ × ℝ | .ofReal p.2 < f p.1} := measurableSet_lt (by fun_prop) (by fun_prop)
  refine Eq.trans ?_ ((Measure.prod_apply (μ := volume) (ν := volume.restrict (Ioi 0)) m).symm.trans (Measure.prod_apply_symm m))
  --> ⊢ ∫⁻ (x : ℝ), f x = ∫⁻ (x : ℝ), (volume.restrict (Ioi 0)) (Prod.mk x ⁻¹' {p | ENNReal.ofReal p.2 < f p.1})
  congr! 2 with x
  --> x : ℝ  ⊢ f x = (volume.restrict (Ioi 0)) (Prod.mk x ⁻¹' {p | ENNReal.ofReal p.2 < f p.1})
  rw [Measure.restrict_apply' measurableSet_Ioi]
  --> ⊢ f x = volume (Prod.mk x ⁻¹' {p | ENNReal.ofReal p.2 < f p.1} ∩ Ioi 0)
  by_cases e : f x = ⊤
  --> e : f x = ∞
  · simp [e]
  --> e : ¬f x = ∞
  · rw [show _ ∩ _ = Ioo 0 (f x).toReal from ?_]
    --> ⊢ f x = volume (Ioo 0 (f x).toReal)
    · simp [e]
    --> ⊢ Prod.mk x ⁻¹' {p | ENNReal.ofReal p.2 < f p.1} ∩ Ioi 0 = Ioo 0 (f x).toReal
    · ext t; simp only [mem_inter_iff, mem_preimage, mem_setOf, mem_Ioi, mem_Ioo, and_comm (a := 0 < t)]
      --> t : ℝ  ⊢ ENNReal.ofReal t < f x ∧ 0 < t ↔ t < (f x).toReal ∧ 0 < t
      exact and_congr_left fun h => ENNReal.ofReal_lt_iff_lt_toReal h.le e

lemma prekopa (ha : 0 < a) (hb : 0 < b) (hab : a + b = 1) {f g h : ℝ → ℝ≥0∞} (hf : Measurable f) (hg : Measurable g)
    (hh : Measurable h) (bf : ⨆ x, f x ≠ ⊤) (bg : ⨆ x, g x ≠ ⊤) (H : ∀ x y, f x ^ a * g y ^ b ≤ h (a * x + b * y)) :
    (∫⁻ x, f x) ^ a * (∫⁻ x, g x) ^ b ≤ ∫⁻ x, h x := by
  by_cases f0 : ⨆ x, f x = 0
  --> f0 : ⨆ x, f x = 0
  · simp [ENNReal.iSup_eq_zero.1 f0, ha]
  --> f0 : ¬⨆ x, f x = 0
  by_cases g0 : ⨆ x, g x = 0
  --> g0 : ⨆ x, g x = 0
  · simp [ENNReal.iSup_eq_zero.1 g0, hb]
  --> g0 : ¬⨆ x, g x = 0
  have sf : ⨆ x, f x * (⨆ x, f x)⁻¹ = 1 := by rw [← ENNReal.iSup_mul, ENNReal.mul_inv_cancel f0 bf]
  have sg : ⨆ x, g x * (⨆ x, g x)⁻¹ = 1 := by rw [← ENNReal.iSup_mul, ENNReal.mul_inv_cancel g0 bg]
  generalize ⨆ x, f x = F at *; generalize ⨆ x, g x = G at *
  --> F : ℝ≥0∞;  bf : F ≠ ∞;  f0 : ¬F = 0;  sf : ⨆ x, f x * F⁻¹ = 1;  G : ℝ≥0∞;  bg : G ≠ ∞;  g0 : ¬G = 0
  --> sg : ⨆ x, g x * G⁻¹ = 1
  have e : ∀ x y : ℝ≥0∞, x ^ a * y ^ b * (F⁻¹ ^ a * G⁻¹ ^ b) = (x * F⁻¹) ^ a * (y * G⁻¹) ^ b := fun x y => by
    --> x y : ℝ≥0∞  ⊢ x ^ a * y ^ b * (F⁻¹ ^ a * G⁻¹ ^ b) = (x * F⁻¹) ^ a * (y * G⁻¹) ^ b
    rw [ENNReal.mul_rpow_of_nonneg _ _ ha.le, ENNReal.mul_rpow_of_nonneg _ _ hb.le]; /-> ⊢ x ^ a * y ^ b * (F⁻¹ ^ a * G⁻¹ ^ b) = x ^ a * F⁻¹ ^ a * (y ^ b * G⁻¹ ^ b) -/ ring
  rw [← ENNReal.mul_le_mul_iff_left (c := F⁻¹ ^ a * G⁻¹ ^ b) (by simp [*]) (by simp [ENNReal.mul_eq_top, *]), e]
  --> ⊢ ((∫⁻ (x : ℝ), f x) * F⁻¹) ^ a * ((∫⁻ (x : ℝ), g x) * G⁻¹) ^ b ≤ (∫⁻ (x : ℝ), h x) * (F⁻¹ ^ a * G⁻¹ ^ b)
  grw [am_gm ha hb hab]
  --> ⊢ ENNReal.ofReal a * ((∫⁻ (x : ℝ), f x) * F⁻¹) + ENNReal.ofReal b * ((∫⁻ (x : ℝ), g x) * G⁻¹) ≤ …
  rw [← lintegral_mul_const _ hf, ← lintegral_mul_const _ hg, ← lintegral_mul_const _ hh, layer (hf.mul_const _),
    layer (hg.mul_const _), layer (hh.mul_const _), ← lintegral_const_mul' _ _ ENNReal.ofReal_ne_top,
    ← lintegral_const_mul' _ _ ENNReal.ofReal_ne_top]
  --> ⊢ (∫⁻ (a_1 : ℝ) in Ioi 0, ENNReal.ofReal a * volume {x | ENNReal.ofReal a_1 < f x * F⁻¹}) + ∫⁻ (a : ℝ) in Ioi 0, ENNReal.ofReal b * volume {x | ENNReal.ofReal a < g x * G⁻¹} ≤ ∫⁻ (t : ℝ) in Ioi 0, volume {x | ENNReal.ofReal t < h x * (F⁻¹ ^ a * G⁻¹ ^ b)}
  refine (le_lintegral_add _ _).trans (lintegral_mono fun t => ?_)
  --> t : ℝ
  --> ⊢ ENNReal.ofReal a * volume {x | ENNReal.ofReal t < f x * F⁻¹} + ENNReal.ofReal b * volume {x | ENNReal.ofReal t < g x * G⁻¹} ≤ …
  generalize ENNReal.ofReal t = t
  --> t : ℝ≥0∞
  --> ⊢ ENNReal.ofReal a * volume {x | t < f x * F⁻¹} + ENNReal.ofReal b * volume {x | t < g x * G⁻¹} ≤ volume {x | t < h x * (F⁻¹ ^ a * G⁻¹ ^ b)}
  rcases lt_or_ge t 1 with l | l
  --> l : t < 1
  · refine bm_line ha hb (measurableSet_lt measurable_const (hf.mul_const _)) (measurableSet_lt measurable_const (hg.mul_const _))
      (lt_iSup_iff.1 (l.trans_eq sf.symm) :) (lt_iSup_iff.1 (l.trans_eq sg.symm) :) fun x hx y hy => ?_
    --> x : ℝ;  hx : x ∈ {x | t < f x * F⁻¹};  y : ℝ;  hy : y ∈ {x | t < g x * G⁻¹}
    --> ⊢ a * x + b * y ∈ {x | t < h x * (F⁻¹ ^ a * G⁻¹ ^ b)}
    simp only [mem_setOf] at hx hy ⊢
    --> hx : t < f x * F⁻¹;  hy : t < g y * G⁻¹  ⊢ t < h (a * x + b * y) * (F⁻¹ ^ a * G⁻¹ ^ b)
    grw [← H, e]
    --> ⊢ t < (f x * F⁻¹) ^ a * (g y * G⁻¹) ^ b
    calc t = t ^ a * t ^ b := by rw [← ENNReal.rpow_add_of_nonneg _ _ ha.le hb.le, hab, ENNReal.rpow_one]
      _ < _ := ENNReal.mul_lt_mul (ENNReal.rpow_lt_rpow hx ha) (ENNReal.rpow_lt_rpow hy hb)
  --> l : 1 ≤ t
  · simp [fun x => (iSup_le_iff.1 (sf.le.trans l) x).not_gt, fun x => (iSup_le_iff.1 (sg.le.trans l) x).not_gt]

def BM {Y : Type} [NormedAddCommGroup Y] [NormedSpace ℝ Y] [MeasurableSpace Y] (a b : ℝ) (μ : Measure Y) : Prop :=
  ∀ A B C : Set Y, MeasurableSet A → MeasurableSet B → MeasurableSet C → Bornology.IsBounded A → Bornology.IsBounded B →
    (∀ x ∈ A, ∀ y ∈ B, a • x + b • y ∈ C) → μ A ^ a * μ B ^ b ≤ μ C

lemma bm_space (ha : 0 < a) (hb : 0 < b) (hab : a + b = 1) : BM a b (volume : Measure Space) := by
  have one : BM a b (volume : Measure ℝ) := fun A B C hA hB _ _ _ h => by
    --> A B C : Set ℝ;  hA : MeasurableSet A;  hB : MeasurableSet B;  x✝² : MeasurableSet C
    --> x✝¹ : Bornology.IsBounded A;  x✝ : Bornology.IsBounded B;  h : ∀ x ∈ A, ∀ y ∈ B, a • x + b • y ∈ C
    --> ⊢ volume A ^ a * volume B ^ b ≤ volume C
    rcases A.eq_empty_or_nonempty with rfl | nA; /-> hA : MeasurableSet ∅;  x✝ : Bornology.IsBounded ∅;  h : ∀ x ∈ ∅, ∀ y ∈ B, a • x + b • y ∈ C  ⊢ volume ∅ ^ a * volume B ^ b ≤ volume C -/ simp [ha]
    --> nA : A.Nonempty
    rcases B.eq_empty_or_nonempty with rfl | nB; /-> hB : MeasurableSet ∅;  x✝ : Bornology.IsBounded ∅;  h : ∀ x ∈ A, ∀ y ∈ ∅, a • x + b • y ∈ C  ⊢ volume A ^ a * volume ∅ ^ b ≤ volume C -/ simp [hb]
    --> nB : B.Nonempty
    exact (am_gm ha hb hab _ _).trans (bm_line ha hb hA hB nA nB h)
  have step : ∀ {Y : Type} [NormedAddCommGroup Y] [NormedSpace ℝ Y] [MeasurableSpace Y] [ProperSpace Y] (μ : Measure Y) [SFinite μ]
      [IsFiniteMeasureOnCompacts μ], BM a b μ → BM a b ((volume : Measure ℝ).prod μ) := by
    intro Y _ _ _ _ μ _ _ ih A B C hA hB hC bA bB h
    --> Y : Type;  μ : Measure Y;  ih : BM a b μ;  A B C : Set (ℝ × Y);  hA : MeasurableSet A
    --> hB : MeasurableSet B;  hC : MeasurableSet C;  bA : Bornology.IsBounded A;  bB : Bornology.IsBounded B
    --> h : ∀ x ∈ A, ∀ y ∈ B, a • x + b • y ∈ C
    --> ⊢ (volume.prod μ) A ^ a * (volume.prod μ) B ^ b ≤ (volume.prod μ) C
    have sub : ∀ (A : Set (ℝ × Y)) x, Prod.mk x ⁻¹' A ⊆ Prod.snd '' A := fun A x y h => ⟨_, h, rfl⟩
    rw [Measure.prod_apply hA, Measure.prod_apply hB, Measure.prod_apply hC]
    --> ⊢ (∫⁻ (x : ℝ), μ (Prod.mk x ⁻¹' A)) ^ a * (∫⁻ (x : ℝ), μ (Prod.mk x ⁻¹' B)) ^ b ≤ ∫⁻ (x : ℝ), μ (Prod.mk x ⁻¹' C)
    exact prekopa ha hb hab (measurable_measure_prodMk_left hA) (measurable_measure_prodMk_left hB) (measurable_measure_prodMk_left hC)
      ((iSup_le fun x => measure_mono (sub A x)).trans_lt bA.image_snd.measure_lt_top).ne
      ((iSup_le fun x => measure_mono (sub B x)).trans_lt bB.image_snd.measure_lt_top).ne
      fun x y => ih _ _ _ (measurable_prodMk_left hA) (measurable_prodMk_left hB) (measurable_prodMk_left hC)
        (bA.image_snd.subset (sub A x)) (bB.image_snd.subset (sub B y)) fun u hu v hv => h _ hu _ hv
  intro A B C hA hB hC bA bB h
  --> A B C : Set Space;  hA : MeasurableSet A;  hB : MeasurableSet B;  hC : MeasurableSet C
  --> bA : Bornology.IsBounded A;  bB : Bornology.IsBounded B;  h : ∀ x ∈ A, ∀ y ∈ B, a • x + b • y ∈ C
  --> ⊢ volume A ^ a * volume B ^ b ≤ volume C
  have bd : ∀ A : Set Space, Bornology.IsBounded A → Bornology.IsBounded ((fun p : ℝ × ℝ × ℝ => pt p.1 p.2.1 p.2.2) ⁻¹' A) := fun A hA => by
    --> hA✝ : MeasurableSet A✝;  bA : Bornology.IsBounded A✝;  h : ∀ x ∈ A✝, ∀ y ∈ B, a • x + b • y ∈ C
    --> hA : Bornology.IsBounded A  ⊢ Bornology.IsBounded ((fun p => pt p.1 p.2.1 p.2.2) ⁻¹' A)
    obtain ⟨R, hR⟩ := hA.exists_norm_le
    --> R : ℝ;  hR : ∀ x ∈ A, ‖x‖ ≤ R
    refine isBounded_iff_forall_norm_le.2 ⟨R, fun p hp => ?_⟩
    --> p : ℝ × ℝ × ℝ;  hp : p ∈ (fun p => pt p.1 p.2.1 p.2.2) ⁻¹' A  ⊢ ‖p‖ ≤ R
    simpa [Fin.forall_fin_succ, Prod.norm_def] using fun k => (PiLp.norm_apply_le _ k).trans (hR _ hp)
  rw [← pt_mp.measure_preimage hA.nullMeasurableSet, ← pt_mp.measure_preimage hB.nullMeasurableSet, ← pt_mp.measure_preimage hC.nullMeasurableSet]
  --> ⊢ volume ((fun p => pt p.1 p.2.1 p.2.2) ⁻¹' A) ^ a * volume ((fun p => pt p.1 p.2.1 p.2.2) ⁻¹' B) ^ b ≤ volume ((fun p => pt p.1 p.2.1 p.2.2) ⁻¹' C)
  refine step _ (step _ one) _ _ _ (pt_mp.measurable hA) (pt_mp.measurable hB) (pt_mp.measurable hC) (bd A bA) (bd B bB) fun x hx y hy => ?_
  --> x : ℝ × ℝ × ℝ;  hx : x ∈ (fun p => pt p.1 p.2.1 p.2.2) ⁻¹' A;  y : ℝ × ℝ × ℝ
  --> hy : y ∈ (fun p => pt p.1 p.2.1 p.2.2) ⁻¹' B  ⊢ a • x + b • y ∈ (fun p => pt p.1 p.2.1 p.2.2) ⁻¹' C
  rw [mem_preimage]; convert h _ hx _ hy using 1; simp [pt]; /-> ⊢ (a * x.1 + b * y.1) • ee 0 + (a * x.2.1 + b * y.2.1) • ee 1 + (a * x.2.2 + b * y.2.2) • ee 2 = a • x.1 • ee 0 + a • x.2.1 • ee 1 + a • x.2.2 • ee 2 + (b • y.1 • ee 0 + b • y.2.1 • ee 1 + b • y.2.2 • ee 2) -/ module

end bm

lemma ball_vol {R : ℝ} (h : 0 ≤ R) : volume (Metric.closedBall (0 : Space) R) = .ofReal (4 * π / 3 * R ^ 3) := by
  rw [EuclideanSpace.volume_closedBall_fin_three, ← ENNReal.ofReal_pow h, ← ENNReal.ofReal_mul (by positivity)]; /-> ⊢ ENNReal.ofReal (R ^ 3 * (π * 4 / 3)) = ENNReal.ofReal (4 * π / 3 * R ^ 3) -/ ring_nf

/-- The isoperimetric inequality. -/
lemma iso {A C : Set Space} (hA : IsCompact A) (hC : MeasurableSet C) (fin : volume C ≠ ⊤) {R r : ℝ} (R0 : 0 < R) (r0 : 0 < r)
    (hR : 4 * π / 3 * R ^ 3 ≤ volume.real A) (h : ∀ x ∈ A, ∀ y, ‖y‖ ≤ r → x + y ∈ C) :
    volume.real A + 4 * π * R ^ 2 * r ≤ volume.real C := by
  obtain ⟨S, S0, hS⟩ : ∃ S ≥ 0, volume.real A = 4 * π / 3 * S ^ 3 :=
    ⟨cbr (3 * volume.real A / (4 * π)), cbr_nn (by positivity), by rw [cbr_cube (by positivity)]; /-> ⊢ volume.real A = 4 * π / 3 * (3 * volume.real A / (4 * π)) -/ field_simp⟩
  have RS : R ≤ S := le_of_pow_le_pow_left₀ three_ne_zero S0 (le_of_mul_le_mul_left (hS ▸ hR) (by positivity))
  have S0 := R0.trans_le RS
  --> S0 : 0 < S
  have ab : S / (S + r) + r / (S + r) = 1 := by field_simp
  have := bm_space (by positivity) (by positivity) ab A (Metric.closedBall 0 S) ((((S + r) / S) • ·) ⁻¹' C) hA.measurableSet
    measurableSet_closedBall (measurable_const_smul _ hC) hA.isBounded Metric.isBounded_closedBall fun x hx y hy => by
      --> x : Space;  hx : x ∈ A;  y : Space;  hy : y ∈ Metric.closedBall 0 S
      --> ⊢ (S / (S + r)) • x + (r / (S + r)) • y ∈ (fun x => ((S + r) / S) • x) ⁻¹' C
      rw [mem_preimage]
      --> ⊢ ((S + r) / S) • ((S / (S + r)) • x + (r / (S + r)) • y) ∈ C
      convert h x hx ((r / S) • y) (by
        --> ⊢ ‖(r / S) • y‖ ≤ r
        grw [norm_smul, mem_closedBall_zero_iff.1 hy, Real.norm_of_nonneg (by positivity), div_mul_cancel₀ _ S0.ne']) using 1
      --> ⊢ ((S + r) / S) • ((S / (S + r)) • x + (r / (S + r)) • y) = x + (r / S) • y
      match_scalars <;> field_simp
  --> this : volume A ^ (S / (S + r)) * volume (Metric.closedBall 0 S) ^ (r / (S + r)) ≤ volume ((fun x => ((S + r) / S) • x) ⁻¹' C)
  rw [ball_vol S0.le, ← hS, ofReal_measureReal hA.measure_ne_top, ← ENNReal.rpow_add_of_nonneg _ _ (by positivity) (by positivity), ab,
    ENNReal.rpow_one, Measure.addHaar_preimage_smul _ (by positivity)] at this
  --> this : volume A ≤ ENNReal.ofReal |(((S + r) / S) ^ Module.finrank ℝ Space)⁻¹| * volume C
  have := ENNReal.toReal_mono (by finiteness) this
  --> this : (volume A).toReal ≤ (ENNReal.ofReal |(((S + r) / S) ^ Module.finrank ℝ Space)⁻¹| * volume C).toReal
  rw [ENNReal.toReal_mul, ENNReal.toReal_ofReal (abs_nonneg _), abs_of_pos (by positivity), le_inv_mul_iff₀ (by positivity),
    ← measureReal_def, finrank_euclideanSpace_fin] at this
  --> this : ((S + r) / S) ^ 3 * volume.real A ≤ (volume C).toReal
  refine le_trans ?_ this
  --> ⊢ volume.real A + 4 * π * R ^ 2 * r ≤ ((S + r) / S) ^ 3 * volume.real A
  grw [RS, hS]; field_simp; rw [← sub_nonneg]; ring_nf; /-> ⊢ 0 ≤ S * r ^ 2 * 3 + r ^ 3 -/ positivity

lemma Gd.level {V : Space → ℝ} (h : Gd V) {t : ℝ} (t0 : 0 < t) : IsCompact {x | t ≤ V x} := by
  obtain ⟨K, hK, k⟩ := mem_cocompact.1 (h.t.eventually_lt_const t0)
  --> K : Set Space;  hK : IsCompact K;  k : Kᶜ ⊆ {x | (fun a => V a < t) x}
  exact hK.of_isClosed_subset (isClosed_le continuous_const h.c) fun x hx => by_contra fun e => (show V x < t from k e).not_ge hx

lemma shell_iso {V : Space → ℝ} (V1 : ContDiff ℝ 1 V) (Vg : Gd V) (Vd : ∀ l, Gd (dd (ee l) V)) {t t' R : ℝ} (t0 : 0 < t)
    (tt : t ≤ t') (R0 : 0 ≤ R) (hR : 4 * π / 3 * R ^ 3 ≤ volume.real {x | t' ≤ V x}) :
    4 * π * R ^ 2 * (t' - t) ≤ ∫ x in {x | t ≤ V x} \ {x | t' ≤ V x}, √(gr V x) := by
  rcases R0.eq_or_lt with rfl | R0
  --> R0 : 0 ≤ 0;  hR : 4 * π / 3 * 0 ^ 3 ≤ volume.real {x | t' ≤ V x}
  --> ⊢ 4 * π * 0 ^ 2 * (t' - t) ≤ ∫ (x : Space) in {x | t ≤ V x} \ {x | t' ≤ V x}, √(gr V x)
  · simp; /-> ⊢ 0 ≤ ∫ (x : Space) in {x | t ≤ V x} \ {x | t' ≤ V x}, √(gr V x) -/ positivity
  --> R0 : 0 < R
  have Vc := Vg.c
  --> Vc : Continuous V
  let D (x : Space) : Space := .toLp 2 fun l => dd (ee l) V x
  have Dn : ∀ x, √(gr V x) = ‖D x‖ := by simp [D, EuclideanSpace.norm_eq, gr]
  have Dc : Continuous D := by fun_prop
  have Dt : Tendsto D (cocompact _) (𝓝 0) := ((PiLp.continuous_toLp 2 _).tendsto 0).comp (tendsto_pi_nhds.2 fun l => (Vd l).t)
  --> Dt : Tendsto D (cocompact Space) (𝓝 0)
  have Dd : ∀ v x, dd v V x = inner ℝ v (D x) := fun v x => by
    --> v x : Space  ⊢ dd v V x = inner ℝ v (D x)
    conv_lhs => rw [← (EuclideanSpace.basisFun (Fin 3) ℝ).sum_repr v]
    --> ⊢ dd (∑ i, ((EuclideanSpace.basisFun (Fin 3) ℝ).repr v).ofLp i • (EuclideanSpace.basisFun (Fin 3) ℝ) i) V x = inner ℝ v (D x)
    simp [dd, D, PiLp.inner_apply, ee, mul_comm]
  obtain ⟨C, hC⟩ := (ZeroAtInftyContinuousMap.mk ⟨D, Dc⟩ Dt).isBounded_range.exists_norm_le
  --> C : ℝ;  hC : ∀ x ∈ range ⇑{ toFun := D, continuous_toFun := Dc, zero_at_infty' := Dt }, ‖x‖ ≤ C
  have hC : ∀ x, ‖D x‖ ≤ C := fun x => hC _ ⟨x, rfl⟩
  simp only [Dn]
  --> ⊢ 4 * π * R ^ 2 * (t' - t) ≤ ∫ (x : Space) in {x | t ≤ V x} \ {x | t' ≤ V x}, ‖D x‖
  set S := {x | t ≤ V x} \ {x | t' ≤ V x} with hS
  --> ⊢ 4 * π * R ^ 2 * (t' - t) ≤ ∫ (x : Space) in S, ‖D x‖
  have Sm : MeasurableSet S := (Vg.level t0).measurableSet.diff (Vg.level (t0.trans_le tt)).measurableSet
  have Si : ∀ f : Space → ℝ, Continuous f → IntegrableOn f S := fun f hf =>
    (hf.continuousOn.integrableOn_compact (Vg.level t0)).mono_set diff_subset
  suffices ∀ e > 0, 4 * π * R ^ 2 * (t' - (t + e)) ≤ (∫ x in S, ‖D x‖) + volume.real S * e by simpa using le_at_zero this
  intro e e0
  --> e : ℝ;  e0 : e > 0
  obtain ⟨d, d0, hd⟩ := Metric.uniformContinuous_iff.1 (Dc.uniformContinuous_of_tendsto_cocompact Dt) e e0
  --> d : ℝ;  d0 : d > 0;  hd : ∀ ⦃a b : Space⦄, dist a b < d → dist (D a) (D b) < e
  have : Tendsto (fun r : ℝ => r * (C + e)) (𝓝 0) (𝓝 0) := (by fun_prop : Continuous _).tendsto' _ _ (by simp)
  obtain ⟨r, hr, r0, rd⟩ := (((this.eventually_le_const e0).filter_mono nhdsWithin_le_nhds).and (Ioo_mem_nhdsGT d0)).exists
  --> r : ℝ;  hr : r * (C + e) ≤ e;  r0 : 0 < r;  rd : r < d
  have re : ∀ x, r * (‖D x‖ + e) ≤ e := fun x => by grw [hC x, hr]
  have tay : ∀ x y, ‖y‖ ≤ r → V x ≤ V (x + y) + r * (‖D (x + y)‖ + e) := fun x y hy => by
    --> x y : Space;  hy : ‖y‖ ≤ r  ⊢ V x ≤ V (x + y) + r * (‖D (x + y)‖ + e)
    obtain ⟨s, hs, k⟩ := exists_hasDerivAt_eq_slope (fun s : ℝ => V (x + s • y)) _ one_pos (by fun_prop) fun s _ => dd_line V1 x y s
    --> s : ℝ;  hs : s ∈ Ioo 0 1;  k : dd y V (x + s • y) = (V (x + 1 • y) - V (x + 0 • y)) / (1 - 0)
    have a : ‖D (x + s • y)‖ ≤ ‖D (x + y)‖ + e := norm_le_norm_add_const_of_dist_le (hd (by
      --> ⊢ dist (x + s • y) (x + y) < d
      rw [dist_eq_norm', show x + y - (x + s • y) = (1 - s) • y by module, norm_smul, Real.norm_of_nonneg (by linarith [hs.2])]
      --> ⊢ (1 - s) * ‖y‖ < d
      nlinarith [hs.1, norm_nonneg y])).le
    have b := abs_real_inner_le_norm y (D (x + s • y))
    --> b : |inner ℝ y (D (x + s • y))| ≤ ‖y‖ * ‖D (x + s • y)‖
    grw [hy, a, ← Dd, k] at b
    --> b : |(V (x + 1 • y) - V (x + 0 • y)) / (1 - 0)| ≤ r * (‖D (x + y)‖ + e)
    simp at b; /-> b : |V (x + y) - V x| ≤ r * (‖D (x + y)‖ + e) -/ linarith [(abs_le.1 b).1]
  let T := {p : ℝ × Space | V p.2 < p.1 ∧ p.1 ≤ V p.2 + r * (‖D p.2‖ + e)}
  have Tm : MeasurableSet T := by
    simp only [T, setOf_and]; /-> ⊢ MeasurableSet ({a | V a.2 < a.1} ∩ {a | a.1 ≤ V a.2 + r * (‖D a.2‖ + e)}) -/ exact (measurableSet_lt (by fun_prop) (by fun_prop)).inter (measurableSet_le (by fun_prop) (by fun_prop))
  have k : ENNReal.ofReal (4 * π * R ^ 2 * r) * volume (Icc (t + e) t') ≤ ∫⁻ x in S, .ofReal (r * (‖D x‖ + e)) := by
    calc _ ≤ (volume.restrict (Icc (t + e) t')).prod volume T := by
          rw [Measure.prod_apply Tm, ← setLIntegral_const]
          --> ⊢ ∫⁻ (x : ℝ) in Icc (t + e) t', ENNReal.ofReal (4 * π * R ^ 2 * r) ≤ ∫⁻ (x : ℝ) in Icc (t + e) t', volume (Prod.mk x ⁻¹' T) ∂volume
          refine setLIntegral_mono' measurableSet_Icc fun s hs => ENNReal.ofReal_le_of_le_toReal ?_
          --> s : ℝ;  hs : s ∈ Icc (t + e) t'  ⊢ 4 * π * R ^ 2 * r ≤ (volume (Prod.mk s ⁻¹' T)).toReal
          have cs := Vg.level (t := s) (by linarith [hs.1])
          --> cs : IsCompact {x | s ≤ V x}
          have := iso (C := {x | s ≤ V x + r * (‖D x‖ + e)}) cs (measurableSet_le (by fun_prop) (by fun_prop))
            (measure_ne_top_of_subset (fun x (hx : s ≤ _) => show t ≤ V x by linarith [re x, hs.1]) (Vg.level t0).measure_ne_top) R0 r0
            (hR.trans (measureReal_mono (fun x hx => hs.2.trans hx) cs.measure_ne_top)) fun x hx y hy => le_trans hx (tay x y hy)
          --> this : volume.real {x | s ≤ V x} + 4 * π * R ^ 2 * r ≤ volume.real {x | s ≤ V x + r * (‖D x‖ + e)}
          refine (le_sub_iff_add_le'.2 this).trans ((le_measureReal_diff cs.measure_ne_top).trans (le_of_eq ?_))
          --> ⊢ volume.real ({x | s ≤ V x + r * (‖D x‖ + e)} \ {x | s ≤ V x}) = (volume (Prod.mk s ⁻¹' T)).toReal
          rw [measureReal_def]; congr 2; ext x; /-> x : Space  ⊢ x ∈ {x | s ≤ V x + r * (‖D x‖ + e)} \ {x | s ≤ V x} ↔ x ∈ Prod.mk s ⁻¹' T -/ simp [T, and_comm]
      _ ≤ _ := by
          rw [Measure.prod_apply_symm Tm, ← lintegral_indicator Sm]
          --> ⊢ ∫⁻ (y : Space), (volume.restrict (Icc (t + e) t')) ((fun x => (x, y)) ⁻¹' T) ∂volume ≤ ∫⁻ (a : Space), S.indicator (fun x => ENNReal.ofReal (r * (‖D x‖ + e))) a ∂volume
          refine lintegral_mono fun x => ?_
          --> x : Space  ⊢ (volume.restrict (Icc (t + e) t')) ((fun x_1 => (x_1, x)) ⁻¹' T) ≤ S.indicator … x
          change volume.restrict _ (Ioc (V x) (V x + r * (‖D x‖ + e))) ≤ _
          --> ⊢ (volume.restrict (Icc (t + e) t')) (Ioc (V x) (V x + r * (‖D x‖ + e))) ≤ …
          by_cases m : x ∈ S
          --> m : x ∈ S
          · exact (Measure.restrict_apply_le _ _).trans (by simp [m])
          --> m : x ∉ S
          · rw [Measure.restrict_apply measurableSet_Ioc, show _ ∩ _ = ∅ from eq_empty_of_forall_notMem fun s hs =>
              m ⟨show t ≤ V x by linarith [hs.1.2, hs.2.1, re x], (hs.1.1.trans_le hs.2.2).not_ge⟩]
            --> ⊢ volume ∅ ≤ S.indicator (fun x => ENNReal.ofReal (r * (‖D x‖ + e))) x
            simp
  rw [Real.volume_Icc, ← ENNReal.ofReal_mul (by positivity), ← ofReal_integral_eq_lintegral_ofReal (Si _ (by fun_prop))
    (.of_forall fun x => by simp only [Pi.zero_apply]; positivity), ENNReal.ofReal_le_ofReal_iff (by positivity), integral_const_mul,
    integral_add (Si _ (by fun_prop)) (Si _ (by fun_prop)), setIntegral_const, smul_eq_mul] at k
  --> k : 4 * π * R ^ 2 * r * (t' - (t + e)) ≤ r * (∫ (a : Space) in S, ‖D a‖ ∂volume + volume.real S * e)
  exact le_of_mul_le_mul_left (by linarith) r0

/-- The inverse radius of a ball of volume `w`. -/
def yy (w : ℝ) : ℝ := cbr (4 * π / (3 * w))

lemma yy_spec {w : ℝ} (h : 0 < w) : 0 < yy w ∧ w = 4 * π / (3 * yy w ^ 3) :=
  ⟨Real.rpow_pos_of_pos (by positivity) _, by rw [yy, cbr_cube (by positivity)]; /-> ⊢ w = 4 * π / (3 * (4 * π / (3 * w))) -/ field_simp⟩

lemma yy_step {w a : ℝ} (h : 0 < w) (a0 : 0 ≤ a) : a * yy (w + a) ^ 4 / (4 * π) ≤ yy w - yy (w + a) := by
  obtain ⟨p, e⟩ := yy_spec h; obtain ⟨p', e'⟩ := yy_spec (add_pos_of_pos_of_nonneg h a0)
  --> p : 0 < yy w;  e : w = 4 * π / (3 * yy w ^ 3);  p' : 0 < yy (w + a)
  --> e' : w + a = 4 * π / (3 * yy (w + a) ^ 3)
  generalize yy w = x at *; generalize yy (w + a) = y at *
  --> x : ℝ;  p : 0 < x;  e : w = 4 * π / (3 * x ^ 3);  y : ℝ;  p' : 0 < y
  --> e' : w + a = 4 * π / (3 * y ^ 3)  ⊢ a * y ^ 4 / (4 * π) ≤ x - y
  obtain rfl : a = 4 * π / (3 * y ^ 3) - 4 * π / (3 * x ^ 3) := by linarith
  --> ⊢ (4 * π / (3 * y ^ 3) - 4 * π / (3 * x ^ 3)) * y ^ 4 / (4 * π) ≤ x - y
  have : 0 ≤ (x - y) ^ 2 * (3 * x ^ 2 + 2 * x * y + y ^ 2) := by positivity
  field_simp; /-> ⊢ y * (x ^ 3 - y ^ 3) ≤ 3 * x ^ 3 * (x - y) -/ linarith

/-- A certificate for the radial problem, on a grid of enclosed masses. -/
structure Cal where
  n : ℕ
  M : ℕ → ℝ
  α : ℕ → ℝ
  β : ℕ → ℝ
  H : ℕ → ℝ
  n0 : 0 < n
  M0 : M 0 = 0
  β0 : β 0 = 0
  inc : ∀ i < n, M i < M (i + 1)
  α0 : ∀ i ≤ n, 0 ≤ α i
  H0 : ∀ i < n, 0 ≤ H i
  βs : ∀ i < n, β (i + 1) = β i + H i * (M (i + 1) - M i)

namespace Cal
variable (C : Cal)
def s (i : ℕ) : ℝ := (C.α (i + 1) - C.α i) / (C.M (i + 1) - C.M i)
def Fits (m a P : ℝ) : Prop := ∀ i < C.n, ∀ y ≥ 0,
  (C.M (i + 1) + C.s i) * y * m ≤ P + C.H i * m + a * (min (C.α i) (C.α (i + 1)) * y ^ 4 / (4 * π))
def At (i : ℕ) (M w E : ℝ) : Prop := i < C.n ∧ C.M i ≤ M ∧ M ≤ C.M (i + 1) ∧
  E + M ^ 2 * yy w / 2 ≤ C.β i + C.H i * (M - C.M i) - (C.α i + C.s i * (M - C.M i)) * yy w

lemma s_eq {i : ℕ} (hi : i < C.n) : C.α (i + 1) = C.α i + C.s i * (C.M (i + 1) - C.M i) := by
  rw [s, div_mul_cancel₀ _ (sub_pos.2 (C.inc i hi)).ne']; /-> ⊢ C.α (i + 1) = C.α i + (C.α (i + 1) - C.α i) -/ ring

lemma min_le {i : ℕ} {M : ℝ} (hi : i < C.n) (h1 : C.M i ≤ M) (h2 : M ≤ C.M (i + 1)) :
    0 ≤ min (C.α i) (C.α (i + 1)) ∧ min (C.α i) (C.α (i + 1)) ≤ C.α i + C.s i * (M - C.M i) := by
  refine ⟨le_min (C.α0 i hi.le) (C.α0 _ hi), ?_⟩
  --> ⊢ min (C.α i) (C.α (i + 1)) ≤ C.α i + C.s i * (M - C.M i)
  rcases le_total 0 (C.s i) with h | h
  --> h : 0 ≤ C.s i
  · exact min_le_of_left_le (by nlinarith)
  --> h : C.s i ≤ 0
  · exact min_le_of_right_le (by rw [C.s_eq hi]; /-> ⊢ C.α i + C.s i * (C.M (i + 1) - C.M i) ≤ C.α i + C.s i * (M - C.M i) -/ nlinarith)

lemma cell {i : ℕ} {M w E m a P : ℝ} (h : C.At i M w E) (w0 : 0 < w) (m0 : 0 ≤ m) (a0 : 0 ≤ a) (f : C.Fits m a P)
    (l : M + m ≤ C.M (i + 1)) : C.At i (M + m) (w + a) (E + M ^ 2 * (yy w - yy (w + a)) / 2 - P) := by
  obtain ⟨hi, h1, h2, h3⟩ := h
  --> hi : i < C.n;  h1 : C.M i ≤ M;  h2 : M ≤ C.M (i + 1)
  --> h3 : E + M ^ 2 * yy w / 2 ≤ C.β i + C.H i * (M - C.M i) - (C.α i + C.s i * (M - C.M i)) * yy w
  have y0 := (yy_spec (add_pos_of_pos_of_nonneg w0 a0)).1
  --> y0 : 0 < yy (w + a)
  obtain ⟨b0, b1⟩ := C.min_le hi h1 h2
  --> b0 : 0 ≤ min (C.α i) (C.α (i + 1));  b1 : min (C.α i) (C.α (i + 1)) ≤ C.α i + C.s i * (M - C.M i)
  refine ⟨hi, by linarith, l, ?_⟩
  --> ⊢ E + M ^ 2 * (yy w - yy (w + a)) / 2 - P + (M + m) ^ 2 * yy (w + a) / 2 ≤ C.β i + C.H i * (M + m - C.M i) - (C.α i + C.s i * (M + m - C.M i)) * yy (w + a)
  linear_combination h3 + f i hi _ y0.le + mul_le_mul b1 (yy_step w0 a0) (by positivity) (b0.trans b1) +
    mul_le_mul_of_nonneg_left (by linarith : M + m / 2 ≤ C.M (i + 1)) (mul_nonneg y0.le m0)

lemma At.mono {C : Cal} {i : ℕ} {M w E E' : ℝ} (h : C.At i M w E) (l : E' ≤ E) : C.At i M w E' :=
  ⟨h.1, h.2.1, h.2.2.1, by linarith [h.2.2.2]⟩

lemma step {i : ℕ} {M w E m a P : ℝ} (h : C.At i M w E) (M0 : 0 ≤ M) (w0 : 0 < w) (m0 : 0 ≤ m) (a0 : 0 ≤ a) (f : C.Fits m a P)
    (l : M + m ≤ C.M C.n) : ∃ j, C.At j (M + m) (w + a) (E + M ^ 2 * (yy w - yy (w + a)) / 2 - P) := by
  induction k : C.n - i generalizing i M w E m a P with
  --> k : C.n - i = 0
  | zero => have := h.1; /-> this : i < C.n -/ omega
  | succ k ih =>
    --> ih : ∀ {i : ℕ} {M w E m a P : ℝ}, C.At i M w E → 0 ≤ M → 0 < w → 0 ≤ m → 0 ≤ a → C.Fits m a P → M + m ≤ C.M C.n → C.n - i = k✝ → ∃ j, C.At j (M + m) (w + a) (E + M ^ 2 * (yy w - yy (w + a)) / 2 - P)
    --> k : C.n - i = k✝ + 1
    rcases le_or_gt (M + m) (C.M (i + 1)) with g | g
    --> g : M + m ≤ C.M (i + 1)
    · exact ⟨i, C.cell h w0 m0 a0 f g⟩
    --> g : C.M (i + 1) < M + m
    have mp : 0 < m := by linarith [h.2.2.1]
    obtain ⟨θ, θ0, e⟩ : ∃ θ ≥ 0, M + θ * m = C.M (i + 1) :=
      ⟨(C.M (i + 1) - M) / m, div_nonneg (sub_nonneg.2 h.2.2.1) m0, by field_simp; /-> ⊢ M + (C.M (i + 1) - M) = C.M (i + 1) -/ ring⟩
    have θ1 : 0 ≤ 1 - θ := by nlinarith
    have sc : ∀ θ ≥ 0, C.Fits (θ * m) (θ * a) (θ * P) := fun θ h i hi y hy => by linear_combination θ * f i hi y hy
    have hi : i + 1 < C.n := lt_of_le_of_ne h.1 fun e => by rw [e] at g; /-> g : C.M C.n < M + m;  e : i + 1 = C.n  ⊢ False -/ linarith
    have c := (C.cell h w0 (by positivity) (by positivity) (sc θ θ0) e.le).2.2.2
    --> c : E + M ^ 2 * (yy w - yy (w + θ * a)) / 2 - θ * P + (M + θ * m) ^ 2 * yy (w + θ * a) / 2 ≤ C.β i + C.H i * (M + θ * m - C.M i) - (C.α i + C.s i * (M + θ * m - C.M i)) * yy (w + θ * a)
    obtain ⟨j, hj⟩ := ih (i := i + 1) (M := M + θ * m) (w := w + θ * a) (E := E + M ^ 2 * (yy w - yy (w + θ * a)) / 2 - θ * P)
      ⟨hi, e.ge, e.le.trans (C.inc _ hi).le, c.trans (by rw [e, C.βs i h.1, C.s_eq h.1]; /-> ⊢ C.β i + C.H i * (C.M (i + 1) - C.M i) - (C.α i + C.s i * (C.M (i + 1) - C.M i)) * yy (w + θ * a) ≤ C.β i + C.H i * (C.M (i + 1) - C.M i) + C.H (i + 1) * (C.M (i + 1) - C.M (i + 1)) - (C.α i + C.s i * (C.M (i + 1) - C.M i) + C.s (i + 1) * (C.M (i + 1) - C.M (i + 1))) * yy (w + θ * a) -/ linarith)⟩
      (by positivity) (by positivity) (by positivity) (by positivity) (sc _ θ1) (by linarith) (by omega)
    --> j : ℕ
    --> hj : C.At j (M + θ * m + (1 - θ) * m) (w + θ * a + (1 - θ) * a) (E + M ^ 2 * (yy w - yy (w + θ * a)) / 2 - θ * P + (M + θ * m) ^ 2 * (yy (w + θ * a) - yy (w + θ * a + (1 - θ) * a)) / 2 - (1 - θ) * P)
    have y := le_trans (by positivity : (0 : ℝ) ≤ _) (yy_step (w := w + θ * a) (a := (1 - θ) * a) (by positivity) (by positivity))
    --> y : 0 ≤ yy (w + θ * a) - yy (w + θ * a + (1 - θ) * a)
    rw [show w + θ * a + (1 - θ) * a = w + a by ring] at y hj
    --> hj : C.At j (M + θ * m + (1 - θ) * m) (w + a) (… + (M + θ * m) ^ 2 * (yy (w + θ * a) - yy (w + a)) / 2 - (1 - θ) * P)
    --> y : 0 ≤ yy (w + θ * a) - yy (w + a)
    rw [show M + θ * m + (1 - θ) * m = M + m by ring] at hj
    --> hj : C.At j (M + m) (w + a) …
    exact ⟨j, hj.mono (by linarith [mul_nonneg y (by positivity : 0 ≤ θ * m * (2 * M + θ * m))])⟩

/-- The sharp bound on the mean-field energy, in its dual form. -/
theorem bound {V ρ Ψ : Space → ℝ} (V1 : ContDiff ℝ 1 V) (Vg : Gd V) (Vd : ∀ l, Gd (dd (ee l) V)) (ρg : Gd ρ) (Ψg : Gd Ψ)
    {e r T h : ℝ} (e0 : 0 < e) (h0 : 0 ≤ h) (T0 : 0 < T) (hT : ∀ x, V x < T) (ρ0 : ∀ x, 0 ≤ ρ x) (hr : ∀ x, ρ x ≤ r)
    (out : ∀ x, -Ψ x ≤ h * ρ x) (f : ∀ x, C.Fits (ρ x) 1 (Ψ x)) (mass : ∫ x, ρ x ≤ C.M C.n) (hH : ∀ i, h ≤ C.H i) :
    (∫ x, ρ x * V x - Ψ x) ≤ (∫ x, gr V x) / (8 * π) + C.β C.n + (C.α 0 * yy e + r * e * T) := by
  have r0 := (ρ0 0).trans (hr 0)
  --> r0 : 0 ≤ r
  have gg : Gd (gr V) := .sum _ fun l _ => (Vd l).sq
  let A (t : ℝ) := {x | t ≤ V x}
  let F (t : ℝ) := (∫ x in A t, ρ x * V x - Ψ x) - t * (∫ x in A t, ρ x) - (∫ x in A t, gr V x) / (8 * π)
  have key : ∀ d > 0, ∀ k : ℕ, ∀ t > 0, t ≤ T → T ≤ t + k * d → ∃ i, C.At i (∫ x in A t, ρ x) (volume.real (A t) + e)
      (F t - C.α 0 * yy e - r * (2 * d * volume.real (A t) + e * (T - t))) := by
    intro d d0 k
    --> d : ℝ;  d0 : d > 0;  k : ℕ
    induction k with
    | zero =>
      --> ⊢ ∀ t > 0, t ≤ T → T ≤ t + ↑0 * d → …
      intro t _ h1 h2
      --> t : ℝ;  a✝ : t > 0;  h1 : t ≤ T;  h2 : T ≤ t + ↑0 * d
      obtain rfl : t = T := le_antisymm h1 (by simpa using h2)
      --> ⊢ ∃ i, C.At i (∫ (x : Space) in A t, ρ x) (volume.real (A t) + e) (F t - C.α 0 * yy e - r * (2 * d * volume.real (A t) + e * (t - t)))
      have : A t = ∅ := eq_empty_of_forall_notMem fun x => (hT x).not_ge
      exact ⟨0, by simpa [At, F, this, C.n0, C.M0, C.β0] using (C.inc 0 C.n0).le⟩
    | succ k ih =>
      --> ih : ∀ t > 0, t ≤ T → T ≤ t + ↑k * d → ∃ i, C.At i (∫ (x : Space) in A t, ρ x) (volume.real (A t) + e) (F t - C.α 0 * yy e - r * (2 * d * volume.real (A t) + e * (T - t)))
      --> ⊢ ∀ t > 0, t ≤ T → T ≤ t + ↑(k + 1) * d → …
      intro t t0 h1 h2
      --> t : ℝ;  t0 : t > 0;  h1 : t ≤ T;  h2 : T ≤ t + ↑(k + 1) * d
      obtain ⟨t', tt, td, h3, h4⟩ : ∃ t', t ≤ t' ∧ t' - t ≤ d ∧ t' ≤ T ∧ T ≤ t' + k * d := by
        rcases le_total T (t + d) with h | h
        --> h0 : 0 ≤ h✝;  out : ∀ (x : Space), -Ψ x ≤ h✝ * ρ x;  hH : ∀ (i : ℕ), h✝ ≤ C.H i;  h : T ≤ t + d
        · exact ⟨T, h1, by linarith, le_rfl, le_add_of_nonneg_right (by positivity)⟩
        --> h0 : 0 ≤ h✝;  out : ∀ (x : Space), -Ψ x ≤ h✝ * ρ x;  hH : ∀ (i : ℕ), h✝ ≤ C.H i;  h : t + d ≤ T
        · exact ⟨t + d, by linarith, by linarith, h, by push_cast at h2; /-> h2 : T ≤ t + (↑k + 1) * d  ⊢ T ≤ t + d + ↑k * d -/ linarith⟩
      obtain ⟨i, hi⟩ := ih t' (t0.trans_le tt) h3 h4
      --> i : ℕ
      --> hi : C.At i (∫ (x : Space) in A t', ρ x) (volume.real (A t') + e) (F t' - C.α 0 * yy e - r * (2 * d * volume.real (A t') + e * (T - t')))
      have c := Vg.level t0; have c' := Vg.level (t0.trans_le tt)
      --> c : IsCompact {x | t ≤ V x};  c' : IsCompact {x | t' ≤ V x}
      have sub : A t' ⊆ A t := fun x hx => tt.trans hx
      let S := A t \ A t'
      have Sm : MeasurableSet S := c.measurableSet.diff c'.measurableSet
      have : CS (volume.restrict S) :=
        { toIsFiniteMeasure := isFiniteMeasure_restrict.2 (measure_ne_top_of_subset diff_subset c.measure_ne_top)
          ex := ⟨_, c, (ae_restrict_mem Sm).mono fun x hx => hx.1⟩ }
      have : CS (volume.restrict (A t')) := CS.restrict _ c'
      have sp : ∀ f : Space → ℝ, Gd f → ∫ x in A t, f x = (∫ x in A t', f x) + ∫ x in S, f x := fun f hf => by
        --> f : Space → ℝ;  hf : Gd f
        --> ⊢ ∫ (x : Space) in A t, f x = (∫ (x : Space) in A t', f x) + ∫ (x : Space) in S, f x
        rw [setIntegral_diff c'.measurableSet hf.i.integrableOn sub]; /-> ⊢ ∫ (x : Space) in A t, f x = (∫ (x : Space) in A t', f x) + (∫ (x : Space) in A t, f x ∂volume - ∫ (x : Space) in {x | t' ≤ V x}, f x ∂volume) -/ ring
      have sv : volume.real (A t) = volume.real (A t') + volume.real S := by
        rw [measureReal_diff sub c'.measurableSet c.measure_ne_top]; /-> ⊢ volume.real (A t) = volume.real (A t') + (volume.real (A t) - volume.real (A t')) -/ ring
      have Vc := Vg.c; have ρc := ρg.c; have Ψc := Ψg.c
      --> Vc : Continuous V;  ρc : Continuous ρ;  Ψc : Continuous Ψ
      have M0 : 0 ≤ ∫ x in A t', ρ x := integral_nonneg ρ0
      have w0 : 0 < volume.real (A t') + e := by positivity
      have a0 : 0 ≤ volume.real S := measureReal_nonneg
      obtain ⟨j, hj⟩ := C.step (m := ∫ x in S, ρ x) (P := ∫ x in S, Ψ x) hi M0 w0 (integral_nonneg ρ0) a0 (fun i hi y hy => by
        --> hi✝ : C.At i✝ (∫ (x : Space) in A t', ρ x) (volume.real (A t') + e) (F t' - C.α 0 * yy e - r * (2 * d * volume.real (A t') + e * (T - t')))
        --> hi : i < C.n;  y : ℝ;  hy : y ≥ 0
        --> ⊢ (C.M (i + 1) + C.s i) * y * ∫ (x : Space) in S, ρ x ≤ ((∫ (x : Space) in S, Ψ x) + C.H i * ∫ (x : Space) in S, ρ x) + volume.real S * (min (C.α i) (C.α (i + 1)) * y ^ 4 / (4 * π))
        have := cmono (μ := volume.restrict S) fun x => f x i hi y hy
        --> this : ∫ (y_1 : Space) in S, (C.M (i + 1) + C.s i) * y * ρ y_1 ≤ ∫ (y_1 : Space) in S, Ψ y_1 + C.H i * ρ y_1 + 1 * (min (C.α i) (C.α (i + 1)) * y ^ 4 / (4 * π))
        rwa [cadd (by fun_prop) (by fun_prop), setIntegral_const, cadd Ψc (by fun_prop), integral_const_mul, integral_const_mul, one_mul] at this)
        (by rw [← sp ρ ρg]; /-> ⊢ ∫ (x : Space) in A t, ρ x ≤ C.M C.n -/ exact (setIntegral_le_integral ρg.i (.of_forall ρ0)).trans mass)
      --> j : ℕ
      --> hj : C.At j ((∫ (x : Space) in A t', ρ x) + ∫ (x : Space) in S, ρ x) (volume.real (A t') + e + volume.real S) (F t' - C.α 0 * yy e - r * (2 * d * volume.real (A t') + e * (T - t')) + (∫ (x : Space) in A t', ρ x) ^ 2 * (yy (volume.real (A t') + e) - yy (volume.real (A t') + e + volume.real S)) / 2 - ∫ (x : Space) in S, Ψ x)
      refine ⟨j, ?_⟩
      --> ⊢ C.At j (∫ (x : Space) in A t, ρ x) (volume.real (A t) + e) …
      rw [sp ρ ρg, sv, add_right_comm _ _ e]
      --> ⊢ C.At j ((∫ (x : Space) in A t', ρ x) + ∫ (x : Space) in S, ρ x) (volume.real (A t') + e + volume.real S) (F t - C.α 0 * yy e - r * (2 * d * (volume.real (A t') + volume.real S) + e * (T - t)))
      refine hj.mono ?_
      --> ⊢ F t - C.α 0 * yy e - … ≤ F t' - C.α 0 * yy e - r * (2 * d * volume.real (A t') + e * (T - t')) + (∫ (x : Space) in A t', ρ x) ^ 2 * (yy (volume.real (A t') + e) - yy (volume.real (A t') + e + volume.real S)) / 2 - ∫ (x : Space) in S, Ψ x
      obtain ⟨R, R0, hR⟩ : ∃ R ≥ 0, volume.real (A t') = 4 * π / 3 * R ^ 3 :=
        ⟨cbr (3 * volume.real (A t') / (4 * π)), cbr_nn (by positivity), by rw [cbr_cube (by positivity)]; /-> ⊢ volume.real (A t') = 4 * π / 3 * (3 * volume.real (A t') / (4 * π)) -/ field_simp⟩
      have i1 : _ ≤ ∫ x in S, _ := shell_iso V1 Vg Vd t0 tt R0 hR.ge
      --> i1 : 4 * π * R ^ 2 * (t' - t) ≤ ∫ (x : Space) in S, √(gr V x)
      have i2 := cmono (μ := volume.restrict S) hr
      --> i2 : ∫ (y : Space) in S, ρ y ≤ ∫ (y : Space) in S, r
      have i3 := cmono (μ := volume.restrict (A t')) hr
      --> i3 : ∫ (y : Space) in A t', ρ y ≤ ∫ (y : Space) in A t', r
      have i4 := setIntegral_mono_on (μ := volume) (f := fun x => ρ x * V x) (g := fun x => ρ x * t') cint cint Sm
        fun x hx => mul_le_mul_of_nonneg_left (le_of_not_ge hx.2) (ρ0 x)
      --> i4 : ∫ (x : Space) in S, ρ x * V x ≤ ∫ (x : Space) in S, ρ x * t'
      have i5 := yy_step w0 a0
      --> i5 : volume.real S * yy (volume.real (A t') + e + volume.real S) ^ 4 / (4 * π) ≤ yy (volume.real (A t') + e) - yy (volume.real (A t') + e + volume.real S)
      obtain ⟨y0, i6⟩ := yy_spec (add_pos_of_pos_of_nonneg w0 a0)
      --> y0 : 0 < yy (volume.real (A t') + e + volume.real S)
      --> i6 : volume.real (A t') + e + volume.real S = 4 * π / (3 * yy (volume.real (A t') + e + volume.real S) ^ 3)
      simp only [setIntegral_const, smul_eq_mul, integral_mul_const] at i2 i3 i4
      --> i2 : ∫ (y : Space) in S, ρ y ≤ volume.real S * r
      --> i3 : ∫ (y : Space) in A t', ρ y ≤ volume.real (A t') * r
      --> i4 : ∫ (x : Space) in S, ρ x * V x ≤ (∫ (a : Space) in S, ρ a) * t'
      simp only [F]
      --> ⊢ ((∫ (x : Space) in A t, ρ x * V x - Ψ x) - t * ∫ (x : Space) in A t, ρ x) - (∫ (x : Space) in A t, gr V x) / (8 * π) - C.α 0 * yy e - … ≤ ((∫ (x : Space) in A t', ρ x * V x - Ψ x) - t' * ∫ (x : Space) in A t', ρ x) - (∫ (x : Space) in A t', gr V x) / (8 * π) - C.α 0 * yy e - … + … - ∫ (x : Space) in S, Ψ x
      rw [sp _ (by fun_prop), sp ρ ρg, sp _ gg, csub (μ := volume.restrict S) (by fun_prop) Ψc]
      --> ⊢ … + ((∫ (y : Space) in S, ρ y * V y) - ∫ (y : Space) in S, Ψ y) - t * ((∫ (x : Space) in A t', ρ x) + ∫ (x : Space) in S, ρ x) - ((∫ (x : Space) in A t', gr V x) + ∫ (x : Space) in S, gr V x) / (8 * π) - C.α 0 * yy e - r * (2 * d * (volume.real (A t') + volume.real S) + e * (T - t)) ≤ ((∫ (x : Space) in A t', ρ x * V x - Ψ x) - t' * ∫ (x : Space) in A t', ρ x) - … - C.α 0 * yy e - … + … - ∫ (x : Space) in S, Ψ x
      generalize yy (volume.real (A t') + e + volume.real S) = y at *
      --> y : ℝ
      --> hj : C.At j … … (… + (∫ (x : Space) in A t', ρ x) ^ 2 * (yy (volume.real (A t') + e) - y) / 2 - ∫ (x : Space) in S, Ψ x)
      --> i5 : volume.real S * y ^ 4 / (4 * π) ≤ yy (volume.real (A t') + e) - y;  y0 : 0 < y
      --> i6 : volume.real (A t') + e + volume.real S = 4 * π / (3 * y ^ 3)
      --> ⊢ … ≤ … + (∫ (x : Space) in A t', ρ x) ^ 2 * (yy (volume.real (A t') + e) - y) / 2 - ∫ (x : Space) in S, Ψ x
      generalize ∫ x in A t', ρ x = M at *
      --> M : ℝ
      --> hi : C.At i M (volume.real (A t') + e) (F t' - C.α 0 * yy e - r * (2 * d * volume.real (A t') + e * (T - t')))
      --> M0 : 0 ≤ M;  i3 : M ≤ volume.real (A t') * r
      --> hj : C.At j (M + ∫ (x : Space) in S, ρ x) … (… + M ^ 2 * (yy (volume.real (A t') + e) - y) / 2 - ∫ (x : Space) in S, Ψ x)
      --> ⊢ … - t * (M + ∫ (x : Space) in S, ρ x) - … - C.α 0 * yy e - … ≤ … - t' * M - … - C.α 0 * yy e - … + M ^ 2 * (yy (volume.real (A t') + e) - y) / 2 - ∫ (x : Space) in S, Ψ x
      have i7 := cmono (μ := volume.restrict S) (f := fun x => 2 * M * y ^ 2 * √(gr V x) - (M * y ^ 2) ^ 2) (g := gr V)
        fun x => by linarith [sq_nonneg (√(gr V x) - M * y ^ 2), Real.sq_sqrt (gr_nn V x)]
      --> i7 : ∫ (y_1 : Space) in S, 2 * M * y ^ 2 * √(gr V y_1) - (M * y ^ 2) ^ 2 ≤ ∫ (y : Space) in S, gr V y
      grw [csub (by fun_prop) (by fun_prop), setIntegral_const, integral_const_mul, ← i1, smul_eq_mul] at i7
      --> i7 : 2 * M * y ^ 2 * (4 * π * R ^ 2 * (t' - t)) - volume.real S * (M * y ^ 2) ^ 2 ≤ ∫ (y : Space) in S, gr V y
      generalize volume.real S = a at *
      --> a : ℝ;  sv : volume.real (A t) = volume.real (A t') + a;  a0 : 0 ≤ a
      --> i2 : ∫ (y : Space) in S, ρ y ≤ a * r;  i5 : a * y ^ 4 / (4 * π) ≤ yy (volume.real (A t') + e) - y
      --> i6 : volume.real (A t') + e + a = 4 * π / (3 * y ^ 3)
      --> hj : C.At j (M + ∫ (x : Space) in S, ρ x) (volume.real (A t') + e + a) …
      --> i7 : 2 * M * y ^ 2 * (4 * π * R ^ 2 * (t' - t)) - a * (M * y ^ 2) ^ 2 ≤ ∫ (y : Space) in S, gr V y
      --> ⊢ … - r * (2 * d * (volume.real (A t') + a) + e * (T - t)) ≤ …
      have i8 : M * (1 - (y * R) ^ 2) ≤ r * (a + e) := by
        have q : a + e = 4 * π / (3 * y ^ 3) * (1 - (y * R) ^ 3) := by rw [hR] at i6; field_simp at i6 ⊢; /-> i6 : (4 * π * R ^ 3 + 3 * e + 3 * a) * y ^ 3 = 4 * π  ⊢ 3 * y ^ 3 * (a + e) = 4 * π * (1 - R ^ 3 * y ^ 3) -/ linarith
        have u : 0 ≤ 1 - y * R := sub_nonneg.2 ((pow_le_one_iff_of_nonneg (by positivity) three_ne_zero).1
          (sub_nonneg.1 (nonneg_of_mul_nonneg_right (q ▸ add_nonneg a0 e0.le) (by positivity))))
        rw [show 1 - (y * R) ^ 2 = (1 - y * R) * (1 + y * R) by ring]
        --> ⊢ M * ((1 - y * R) * (1 + y * R)) ≤ r * (a + e)
        grw [i3]; rw [q, hR]
        --> ⊢ 4 * π / 3 * R ^ 3 * r * ((1 - y * R) * (1 + y * R)) ≤ r * (4 * π / (3 * y ^ 3) * (1 - (y * R) ^ 3))
        have : 0 ≤ r * (1 - y * R) * ((y * R) ^ 2 + (1 + y * R) * (1 - y * R) * (1 + y * R + (y * R) ^ 2)) := by positivity
        field_simp; /-> ⊢ R ^ 3 * r * y ^ 3 * (1 - R * y) * (1 + R * y) ≤ r * (1 - R ^ 3 * y ^ 3) -/ linarith
      have i9 : M * (y * R) ^ 2 * (t' - t) - M ^ 2 / 2 * (a * y ^ 4 / (4 * π)) ≤ (∫ x in S, gr V x) / (8 * π) := by
        grw [← i7]; apply le_of_eq; field_simp; /-> ⊢ M * (R ^ 2 * (t' - t) * 2 * 4 * π - M * y ^ 2 * a) * 8 = M * 2 * 4 * (R ^ 2 * (t' - t) * 2 * 4 * π - M * y ^ 2 * a) -/ ring
      have tt := sub_nonneg.2 tt
      --> tt : 0 ≤ t' - t
      linear_combination i4 + i9 + M ^ 2 / 2 * i5 + (t' - t) * (i8 + i2) + 2 * r * a * td
  have fin : ∀ t > 0, t ≤ T → (∫ x, ρ x * V x - Ψ x) - t * (∫ x, ρ x) ≤
      (∫ x, gr V x) / (8 * π) + C.β C.n + (C.α 0 * yy e + r * e * T) := fun t t0 h1 => by
    --> t : ℝ;  t0 : t > 0;  h1 : t ≤ T  ⊢ (∫ (x : Space), ρ x * V x - Ψ x) - t * ∫ (x : Space), ρ x ≤ …
    suffices ∀ d > 0, (∫ x, ρ x * V x - Ψ x) - t * (∫ x, ρ x) ≤
      (∫ x, gr V x) / (8 * π) + C.β C.n + (C.α 0 * yy e + r * e * T) + r * (2 * d * volume.real (A t)) by simpa using le_at_zero this
    intro d d0
    --> d : ℝ;  d0 : d > 0
    obtain ⟨k, hk⟩ := exists_nat_ge (T / d)
    --> k : ℕ;  hk : T / d ≤ ↑k
    obtain ⟨i, hi, a, b, c⟩ := key d d0 k t t0 h1 (by rw [div_le_iff₀ d0] at hk; /-> hk : T ≤ ↑k * d  ⊢ T ≤ t + ↑k * d -/ linarith)
    --> i : ℕ;  hi : i < C.n;  a : C.M i ≤ ∫ (x : Space) in A t, ρ x
    --> b : ∫ (x : Space) in A t, ρ x ≤ C.M (i + 1)
    --> c : F t - C.α 0 * yy e - r * (2 * d * volume.real (A t) + e * (T - t)) + (∫ (x : Space) in A t, ρ x) ^ 2 * yy (volume.real (A t) + e) / 2 ≤ C.β i + C.H i * ((∫ (x : Space) in A t, ρ x) - C.M i) - (C.α i + C.s i * ((∫ (x : Space) in A t, ρ x) - C.M i)) * yy (volume.real (A t) + e)
    have g : Gd fun x => ρ x * V x - Ψ x := by fun_prop
    have o := setIntegral_nonpos (μ := volume) (f := fun x => ρ x * V x - Ψ x - (t + h) * ρ x) (Vg.level t0).measurableSet.compl
      fun x hx => by linear_combination out x + mul_le_mul_of_nonneg_left (le_of_not_ge (a := t) (b := V x) hx) (ρ0 x)
    --> o : ∫ (x : Space) in {x | t ≤ V x}ᶜ, ρ x * V x - Ψ x - (t + h) * ρ x ≤ 0
    rw [setIntegral_compl (Vg.level t0).measurableSet (g.sub (ρg.cmul _)).i, gsub g (ρg.cmul _),
      integral_sub g.i.restrict (ρg.cmul _).i.restrict, integral_const_mul, integral_const_mul] at o
    --> o : ((∫ (x : Space), ρ x * V x - Ψ x) - (t + h) * ∫ (a : Space), ρ a) - ((∫ (a : Space) in {x | t ≤ V x}, ρ a * V a - Ψ a) - (t + h) * ∫ (a : Space) in {x | t ≤ V x}, ρ a) ≤ 0
    have rest : ∀ j ≤ C.n, C.β j + h * (C.M C.n - C.M j) ≤ C.β C.n := fun j hj => by
      --> j : ℕ;  hj : j ≤ C.n  ⊢ C.β j + h * (C.M C.n - C.M j) ≤ C.β C.n
      induction hj using Nat.decreasingInduction with
      --> ⊢ C.β C.n + h * (C.M C.n - C.M C.n) ≤ C.β C.n
      | self => simp
      --> hj : j < C.n;  ih : C.β (j + 1) + h * (C.M C.n - C.M (j + 1)) ≤ C.β C.n
      | of_succ j hj ih => linarith [C.βs j hj, mul_le_mul_of_nonneg_right (hH j) (sub_pos.2 (C.inc j hj)).le]
    simp only [F, A] at a b c
    --> a : C.M i ≤ ∫ (x : Space) in {x | t ≤ V x}, ρ x
    --> b : ∫ (x : Space) in {x | t ≤ V x}, ρ x ≤ C.M (i + 1)
    grw [setIntegral_le_integral gg.i (.of_forall (gr_nn V))] at c
    have y0 := (yy_spec (w := volume.real {x | t ≤ V x} + e) (by positivity)).1
    --> y0 : 0 < yy (volume.real {x | t ≤ V x} + e)
    have m := C.min_le hi a b
    --> m : 0 ≤ min (C.α i) (C.α (i + 1)) ∧ min (C.α i) (C.α (i + 1)) ≤ C.α i + C.s i * ((∫ (x : Space) in {x | t ≤ V x}, ρ x) - C.M i)
    linarith [rest _ hi, C.βs i hi, mul_le_mul_of_nonneg_right (hH i) (sub_nonneg.2 b), mul_nonneg (m.1.trans m.2) y0.le,
      mul_le_mul_of_nonneg_left mass h0, mul_nonneg (sq_nonneg (∫ x in {x | t ≤ V x}, ρ x)) y0.le, (by positivity : 0 ≤ r * e * t)]
  simpa [T0.le] using le_at_zero (g := fun _ => _) fun t (t0 : 0 < t) => fin (min t T) (by positivity) (by simp)

end Cal
end
end

section
/-! # From finitely many numbers to inequalities between functions -/
open MeasureTheory Set Filter Topology Function
open scoped Real
noncomputable section

structure Grid where
  n : ℕ
  x : ℕ → ℝ

lemma grid_cover (T : ℕ → ℝ) {n : ℕ} {x : ℝ} (h0 : T 0 ≤ x) (h1 : x < T n) : ∃ i < n, T i ≤ x ∧ x < T (i + 1) := by
  induction n with
  | zero => linarith
  | succ n ih =>
    rcases le_or_gt (T n) x with h | h
    exacts [⟨n, by omega, h, h1⟩, (ih h).imp fun i hi => ⟨by omega, hi.2⟩]

lemma exp_taylor (m : ℕ) {x : ℝ} (hx : 0 ≤ x) : |Real.exp (-x) - ∑ j ∈ Finset.range m, (-x) ^ j / j.factorial| ≤ x ^ m / m.factorial := …  -- left out, as it's proved elsewhere

namespace Mix
/-- A lower bound, on `[t, t + h]`, for `M` less the line from `L` to `R`. -/
def slack (M : Mix) (t h L R : ℝ) : ℝ :=
  let e (i : ℕ) := M.c i * Real.exp (-M.a i * t)
  let d (j : ℕ) := (∑ i ∈ Finset.range M.n, e i * (-M.a i) ^ j) * h ^ j / j.factorial
  d 0 - max (d 2) 0 / 4 + min (-L) (d 1 + d 2 + ∑ j ∈ Finset.range 9, min (d (3 + j)) 0 -
    (∑ i ∈ Finset.range M.n, |e i| * (-M.a i) ^ 12) * h ^ 12 / (12 : ℕ).factorial - R)

lemma slack_le {M : Mix} (hM : M.Pos) {t h L R θ : ℝ} (h0 : 0 ≤ h) (θ0 : 0 ≤ θ) (θ1 : θ ≤ 1) (H : 0 ≤ M.slack t h L R) :
    (1 - θ) * L + θ * R ≤ M.ev (t + θ * h) := by
  unfold slack at H; extract_lets e d at H
  --> e d : ℕ → ℝ
  --> H : 0 ≤ d 0 - max (d 2) 0 / 4 + min (-L) (d 1 + d 2 + ∑ j ∈ Finset.range 9, min (d (3 + j)) 0 - (∑ i ∈ Finset.range M.n, |e i| * (-M.a i) ^ 12) * h ^ 12 / ↑(Nat.factorial 12) - R)
  have a : ∑ j ∈ Finset.range (3 + 9), d j * θ ^ j - θ * ((∑ i ∈ Finset.range M.n, |e i| * (-M.a i) ^ 12) * h ^ 12 / (12 : ℕ).factorial) ≤ M.ev (t + θ * h) := by
    simp only [d, Finset.sum_mul, Finset.sum_div, Finset.mul_sum]
    --> ⊢ ∑ x ∈ Finset.range (3 + 9), ∑ i ∈ Finset.range M.n, e i * (-M.a i) ^ x * h ^ x / ↑x.factorial * θ ^ x - ∑ i ∈ Finset.range M.n, θ * (|e i| * (-M.a i) ^ 12 * h ^ 12 / ↑(Nat.factorial 12)) ≤ M.ev (t + θ * h)
    rw [Finset.sum_comm, ← Finset.sum_sub_distrib]
    --> ⊢ ∑ x ∈ Finset.range M.n, (∑ x_1 ∈ Finset.range (3 + 9), e x * (-M.a x) ^ x_1 * h ^ x_1 / ↑x_1.factorial * θ ^ x_1 - θ * (|e x| * (-M.a x) ^ 12 * h ^ 12 / ↑(Nat.factorial 12))) ≤ M.ev (t + θ * h)
    refine Finset.sum_le_sum fun i hi => ?_
    --> i : ℕ;  hi : i ∈ Finset.range M.n
    --> ⊢ ∑ x ∈ Finset.range (3 + 9), e i * (-M.a i) ^ x * h ^ x / ↑x.factorial * θ ^ x - θ * (|e i| * (-M.a i) ^ 12 * h ^ 12 / ↑(Nat.factorial 12)) ≤ M.c i * rexp (-M.a i * (t + θ * h))
    have a0 := hM.mem hi
    --> a0 : 0 < M.a i
    have := mul_le_mul_of_nonneg_left (exp_taylor 12 (x := M.a i * h * θ) (by positivity)) (abs_nonneg (e i))
    --> this : |e i| * |rexp (-(M.a i * h * θ)) - ∑ j ∈ Finset.range 12, (-(M.a i * h * θ)) ^ j / ↑j.factorial| ≤ |e i| * ((M.a i * h * θ) ^ 12 / ↑(Nat.factorial 12))
    grw [← abs_mul, mul_pow _ θ 12, pow_le_of_le_one θ0 θ1 (by norm_num : 12 ≠ 0), mul_sub, Finset.mul_sum] at this
    --> this : |e i * rexp (-(M.a i * h * θ)) - ∑ i_1 ∈ Finset.range 12, e i * ((-(M.a i * h * θ)) ^ i_1 / ↑i_1.factorial)| ≤ |e i| * ((M.a i * h) ^ 12 * θ / ↑(Nat.factorial 12))
    have x : M.c i * Real.exp (-M.a i * (t + θ * h)) = e i * Real.exp (-(M.a i * h * θ)) := by
      simp only [e, mul_assoc, ← Real.exp_add]; /-> ⊢ M.c i * rexp (-M.a i * (t + θ * h)) = M.c i * rexp (-M.a i * t + -(M.a i * (h * θ))) -/ ring_nf
    have y : ∀ j : ℕ, e i * (-M.a i) ^ j * h ^ j / j.factorial * θ ^ j = e i * ((-(M.a i * h * θ)) ^ j / j.factorial) := fun j => by ring
    simp only [x, y]; /-> ⊢ ∑ x ∈ Finset.range (3 + 9), e i * ((-(M.a i * h * θ)) ^ x / ↑x.factorial) - … ≤ e i * rexp (-(M.a i * h * θ)) -/ linear_combination (abs_le.1 this).1
  have b : θ * ∑ j ∈ Finset.range 9, min (d (3 + j)) 0 ≤ ∑ j ∈ Finset.range 9, d (3 + j) * θ ^ (3 + j) := by
    rw [Finset.mul_sum]; refine Finset.sum_le_sum fun j _ => ?_
    --> j : ℕ;  x✝ : j ∈ Finset.range 9  ⊢ θ * min (d (3 + j)) 0 ≤ d (3 + j) * θ ^ (3 + j)
    linear_combination mul_le_mul_of_nonpos_left (pow_le_of_le_one θ0 θ1 (by omega : 3 + j ≠ 0)) (min_le_right (d (3 + j)) 0) +
      θ ^ (3 + j) * min_le_left (d (3 + j)) 0
  rw [Finset.sum_range_add, Finset.sum_range_succ, Finset.sum_range_succ, Finset.sum_range_one] at a
  --> a : d 0 * θ ^ 0 + d 1 * θ ^ 1 + d 2 * θ ^ 2 + ∑ x ∈ Finset.range 9, d (3 + x) * θ ^ (3 + x) - … ≤ M.ev (t + θ * h)
  rw [add_min, le_min_iff] at H
  --> H : 0 ≤ d 0 - max (d 2) 0 / 4 + -L ∧ 0 ≤ d 0 - max (d 2) 0 / 4 + …
  have := sub_nonneg.2 θ1
  --> this : 0 ≤ 1 - θ
  linear_combination a + b + (1 - θ) * H.1 + θ * H.2 + θ * (1 - θ) * le_max_left (d 2) 0 + (θ - 1 / 2) ^ 2 * le_max_right (d 2) 0

/-- The check that `M` is at least `(A - A') / √(r ^ 2 + η ^ 2) - B`. -/
def Chk (M : Mix) (G : Grid) (η A A' B : ℝ) : Prop := M.Pos ∧ G.x 0 = 0 ∧
  (∀ i < G.n, 0 ≤ G.x i ∧ 0 ≤ M.slack (G.x i) (G.x (i + 1) - G.x i) (A / √(G.x i + η ^ 2) - A' / √(G.x (i + 1) + η ^ 2) - B)
    (A / √(G.x (i + 1) + η ^ 2) - A' / √(G.x (i + 1) + η ^ 2) - B)) ∧ 0 ≤ G.x G.n ∧
  A / √(G.x G.n + η ^ 2) - B ≤ ∑ i ∈ Finset.range M.n, min (M.c i) 0 * Real.exp (-M.a i * G.x G.n)

lemma Chk.le {M : Mix} {G : Grid} {η A A' B t : ℝ} (H : M.Chk G η A A' B) (η0 : 0 < η) (A0 : 0 ≤ A) (A1 : 0 ≤ A') (t0 : 0 ≤ t) :
    A / √(t + η ^ 2) - A' / √(t + η ^ 2) - B ≤ M.ev t := by
  obtain ⟨hM, z, c, n0, far⟩ := H
  --> hM : M.Pos;  z : G.x 0 = 0
  --> c : ∀ i < G.n, 0 ≤ G.x i ∧ 0 ≤ M.slack (G.x i) (G.x (i + 1) - G.x i) (A / √(G.x i + η ^ 2) - A' / √(G.x (i + 1) + η ^ 2) - B) (A / √(G.x (i + 1) + η ^ 2) - A' / √(G.x (i + 1) + η ^ 2) - B)
  --> n0 : 0 ≤ G.x G.n
  --> far : A / √(G.x G.n + η ^ 2) - B ≤ ∑ i ∈ Finset.range M.n, min (M.c i) 0 * rexp (-M.a i * G.x G.n)
  rcases le_or_gt (G.x G.n) t with h | h
  --> h : G.x G.n ≤ t
  · refine le_trans (by grw [sub_le_self (A / _) (by positivity)]; gcongr) (far.trans (Finset.sum_le_sum fun i hi => ?_))
    --> i : ℕ;  hi : i ∈ Finset.range M.n
    --> ⊢ min (M.c i) 0 * rexp (-M.a i * G.x G.n) ≤ M.c i * rexp (-M.a i * t)
    exact (mul_le_mul_of_nonpos_left (Real.exp_le_exp.2 (by nlinarith [hM.mem hi])) (min_le_right _ _)).trans
      (mul_le_mul_of_nonneg_right (min_le_left _ _) (Real.exp_pos _).le)
  --> h : t < G.x G.n
  obtain ⟨i, hi, l, u⟩ := grid_cover G.x (z.trans_le t0) h
  --> i : ℕ;  hi : i < G.n;  l : G.x i ≤ t;  u : t < G.x (i + 1)
  obtain ⟨x0, c⟩ := c i hi
  --> x0 : 0 ≤ G.x i
  --> c : 0 ≤ M.slack (G.x i) (G.x (i + 1) - G.x i) (A / √(G.x i + η ^ 2) - A' / √(G.x (i + 1) + η ^ 2) - B) (A / √(G.x (i + 1) + η ^ 2) - A' / √(G.x (i + 1) + η ^ 2) - B)
  generalize G.x i = x at *; generalize G.x (i + 1) = y at *
  --> x : ℝ;  l : x ≤ t;  x0 : 0 ≤ x;  y : ℝ;  u : t < y
  --> c : 0 ≤ M.slack x (y - x) (A / √(x + η ^ 2) - A' / √(y + η ^ 2) - B) (A / √(y + η ^ 2) - A' / √(y + η ^ 2) - B)
  have d : 0 < y - x := by linarith
  obtain ⟨θ, θ0, θ1, e⟩ : ∃ θ, 0 ≤ θ ∧ θ ≤ 1 ∧ x + θ * (y - x) = t :=
    ⟨(t - x) / (y - x), div_nonneg (by linarith) d.le, (div_le_one d).2 (by linarith), by field_simp; /-> ⊢ x + (t - x) = t -/ ring⟩
  have tan : ∀ x ≥ 0, 1 / √(t + η ^ 2) - (x - t) / (2 * √(t + η ^ 2) ^ 3) ≤ 1 / √(x + η ^ 2) := fun x x0 => by
    --> l : x✝ ≤ t;  x0✝ : 0 ≤ x✝
    --> c : 0 ≤ M.slack x✝ (y - x✝) (A / √(x✝ + η ^ 2) - A' / √(y + η ^ 2) - B) (A / √(y + η ^ 2) - A' / √(y + η ^ 2) - B)
    --> d : 0 < y - x✝;  e : x✝ + θ * (y - x✝) = t;  x0 : x ≥ 0
    --> ⊢ 1 / √(t + η ^ 2) - (x - t) / (2 * √(t + η ^ 2) ^ 3) ≤ 1 / √(x + η ^ 2)
    rw [show x - t = √(x + η ^ 2) ^ 2 - √(t + η ^ 2) ^ 2 by rw [Real.sq_sqrt (by positivity), Real.sq_sqrt (by positivity)]; /-> ⊢ x - t = x + η ^ 2 - (t + η ^ 2) -/ ring]
    --> ⊢ 1 / √(t + η ^ 2) - (√(x + η ^ 2) ^ 2 - √(t + η ^ 2) ^ 2) / (2 * √(t + η ^ 2) ^ 3) ≤ 1 / √(x + η ^ 2)
    have a : 0 < √(x + η ^ 2) := by positivity
    have b : 0 < √(t + η ^ 2) := by positivity
    generalize √(x + η ^ 2) = p at a ⊢; generalize √(t + η ^ 2) = q at b ⊢
    --> p : ℝ;  a : 0 < p;  q : ℝ;  b : 0 < q  ⊢ 1 / q - (p ^ 2 - q ^ 2) / (2 * q ^ 3) ≤ 1 / p
    field_simp; /-> ⊢ p * (q ^ 2 * 2 - (p ^ 2 - q ^ 2)) ≤ q ^ 3 * 2 -/ linarith [(by positivity : 0 ≤ (p - q) ^ 2 * (p + 2 * q))]
  have k : A' / √(y + η ^ 2) ≤ A' / √(t + η ^ 2) := by gcongr
  have := sub_nonneg.2 θ1
  --> this : 0 ≤ 1 - θ
  have sl := slack_le hM d.le θ0 θ1 c
  --> sl : (1 - θ) * (A / √(x + η ^ 2) - A' / √(y + η ^ 2) - B) + θ * (A / √(y + η ^ 2) - A' / √(y + η ^ 2) - B) ≤ M.ev (x + θ * (y - x))
  rw [e] at sl
  --> sl : (1 - θ) * (A / √(x + η ^ 2) - A' / √(y + η ^ 2) - B) + θ * (A / √(y + η ^ 2) - A' / √(y + η ^ 2) - B) ≤ M.ev t
  linear_combination sl + k + A * ((1 - θ) * tan x x0 + θ * tan y (by linarith)) + A / (2 * √(t + η ^ 2) ^ 3) * e

/-- The check that `M ≤ K + B`. -/
def Below (M K : Mix) (G : Grid) (B : ℝ) : Prop := (K.add (M.sc (-1))).Chk G 1 0 0 B

lemma Below.le {M K : Mix} {G : Grid} {B : ℝ} (H : M.Below K G B) (x y : Space) : M.k x y ≤ K.k x y + B := by
  have := Chk.le H one_pos le_rfl le_rfl (sq_nonneg ‖y - x‖)
  --> this : 0 / √(‖y - x‖ ^ 2 + 1 ^ 2) - 0 / √(‖y - x‖ ^ 2 + 1 ^ 2) - B ≤ (K.add (M.sc (-1))).ev (‖y - x‖ ^ 2)
  simp only [ev_add, ev_sc, zero_div] at this; unfold k; /-> this : 0 - 0 - B ≤ K.ev (‖y - x‖ ^ 2) + -1 * M.ev (‖y - x‖ ^ 2)  ⊢ M.ev (‖y - x‖ ^ 2) ≤ K.ev (‖y - x‖ ^ 2) + B -/ linarith

lemma halo {M : Mix} (hM : M.Pos) {A e t : ℝ} (A0 : 0 ≤ A) (h : ∀ r > 0, M.ev (r ^ 2) ≤ A / r + e) {N : ℕ} (N0 : 0 < N) (e0 : 0 ≤ e)
    (t0 : e < t / N) (X : Fin N → Space) : ∫ y, pp (M.fld X y - t) ≤ N * (2 * π * A ^ 3 / (3 * (t / N - e) ^ 2)) := by
  obtain ⟨τ, τ0, hτ⟩ : ∃ τ > 0, t / N = τ + e := ⟨t / N - e, by linarith, by ring⟩
  have g := fun j => (hM.gd (X j)).ramp (e0.trans_lt t0)
  --> g : ∀ (j : Fin N), Gd fun x => pp (M.k (X j) x - t / ↑N)
  calc _ ≤ ∫ y, ∑ j, pp (M.k (X j) y - t / N) := integral_mono_of_nonneg (.of_forall fun _ => pp_nn _) (Gd.sum _ fun j _ => g j).i
        (.of_forall fun y => pp_le (le_trans (by simp [fld, mul_div_cancel₀, N0.ne']) (Finset.sum_le_sum fun j _ => le_pp _)) (by positivity))
    _ ≤ ∑ j : Fin N, 4 * π * ∫ r in Icc 0 (A / τ), A * r - τ * r ^ 2 := by
      rw [gsum _ g, hτ]; gcongr with j
      --> j : Fin N;  a✝ : j ∈ Finset.univ
      --> ⊢ ∫ (x : Space), pp (M.k (X j) x - (τ + e)) ≤ 4 * π * ∫ (r : ℝ) in Icc 0 (A / τ), A * r - τ * r ^ 2
      refine (integral_sub_right_eq_self (fun y : Space => pp (M.ev (‖y‖ ^ 2) - (τ + e))) _).trans_le ?_
      --> ⊢ ∫ (x : Space), pp (M.ev (‖x‖ ^ 2) - (τ + e)) ∂volume ≤ 4 * π * ∫ (r : ℝ) in Icc 0 (A / τ), A * r - τ * r ^ 2
      rw [radial (fun r => pp (M.ev (r ^ 2) - (τ + e))) (R := A / τ) fun r hr => pp_neg (by
        --> r : ℝ;  hr : A / τ < r  ⊢ M.ev (r ^ 2) - (τ + e) ≤ 0
        have r0 : 0 < r := lt_of_le_of_lt (by positivity) hr
        linarith [h r r0, (div_lt_comm₀ τ0 r0).1 hr])]
      --> ⊢ 4 * π * ∫ (r : ℝ) in Icc 0 (A / τ), r ^ 2 * pp (M.ev (r ^ 2) - (τ + e)) ≤ …
      refine mul_le_mul_of_nonneg_left (setIntegral_mono_on (cint (by unfold ev; fun_prop)) cint measurableSet_Icc fun r hr => ?_) (by positivity)
      --> r : ℝ;  hr : r ∈ Icc 0 (A / τ)  ⊢ r ^ 2 * pp (M.ev (r ^ 2) - (τ + e)) ≤ A * r - τ * r ^ 2
      rcases hr.1.eq_or_lt with rfl | r0
      --> hr : 0 ∈ Icc 0 (A / τ)  ⊢ 0 ^ 2 * pp (M.ev (0 ^ 2) - (τ + e)) ≤ A * 0 - τ * 0 ^ 2
      · simp
      --> r0 : 0 < r
      grw [pp_le (y := A / r - τ) (by linarith [h r r0]) (sub_nonneg.2 ((le_div_comm₀ r0 τ0).1 hr.2))]; apply le_of_eq; /-> ⊢ r ^ 2 * (A / r - τ) = A * r - τ * r ^ 2 -/ field_simp
    _ = _ := by
      lin; rw [integral_const_mul]; simp only [integral_Icc_eq_integral_Ioc, ← intervalIntegral.integral_of_le (by positivity : 0 ≤ A / τ)]
      --> ⊢ ∑ x, 4 * π * ((A * ∫ (a : ℝ) in 0..A / τ, a) - τ * ∫ (a : ℝ) in 0..A / τ, a ^ 2) = …
      rw [integral_id, integral_pow, hτ, add_sub_cancel_right, Finset.sum_const, Finset.card_fin, nsmul_eq_mul]; simp only [div_pow]; field_simp; /-> ⊢ 4 * (A * (A ^ 2 - τ ^ 2 * 0 ^ 2) * τ ^ (2 + 1) * (↑2 + 1) - τ ^ 3 * 2 * (A ^ (2 + 1) - τ ^ (2 + 1) * 0 ^ (2 + 1))) * 3 = A ^ 3 * 2 ^ 2 * τ ^ (2 + 1) * (↑2 + 1) -/ ring

/-- An increasing piecewise linear function. -/
def cl (M : Mix) (v : ℝ) : ℝ := ∑ i ∈ Finset.range M.n, M.c i * min (pp (v - M.a i)) (pp (M.a (i + 1) - M.a i))
@[fun_prop] lemma cl_cont (M : Mix) : Continuous M.cl := by unfold cl; /-> ⊢ Continuous fun v => ∑ i ∈ Finset.range M.n, M.c i * min (pp (v - M.a i)) (pp (M.a (i + 1) - M.a i)) -/ fun_prop
lemma NN.cl_mono {M : Mix} (h : M.NN) : Monotone M.cl := fun a b hab => Finset.sum_le_sum fun i hi => by have := h.c hi; /-> this : 0 ≤ M.c i  ⊢ M.c i * min (pp (a - M.a i)) (pp (M.a (i + 1) - M.a i)) ≤ M.c i * min (pp (b - M.a i)) (pp (M.a (i + 1) - M.a i)) -/ gcongr
lemma NN.cl_nn {M : Mix} (h : M.NN) (v : ℝ) : 0 ≤ M.cl v := Finset.sum_nonneg fun i hi => by have := h.c hi; /-> this : 0 ≤ M.c i  ⊢ 0 ≤ M.c i * min (pp (v - M.a i)) (pp (M.a (i + 1) - M.a i)) -/ positivity
lemma NN.cl_zero {M : Mix} (h : M.NN) {v : ℝ} (hv : v ≤ 0) : M.cl v = 0 :=
  Finset.sum_eq_zero fun i hi => by rw [pp_neg (x := v - _) (by linarith [h.a hi])]; /-> ⊢ M.c i * min 0 (pp (M.a (i + 1) - M.a i)) = 0 -/ simp [pp_nn]
end Mix

/-- The certificate for the radial problem, at unit mass. -/
structure Shape where
  n : ℕ
  (m a w : ℕ → ℝ)

def Shape.Ok (S : Shape) : Prop := 0 < S.n ∧ S.m 0 = 0 ∧ S.m S.n = 1 ∧ 0 ≤ S.a S.n ∧ ∀ i < S.n, S.m i < S.m (i + 1) ∧ 0 ≤ S.a i ∧
  0 < S.w i ∧ S.w i ≤ S.w S.n ∧
  108 * π * pp (S.m (i + 1) + (S.a (i + 1) - S.a i) / (S.m (i + 1) - S.m i)) ^ 4 ≤ 256 * min (S.a i) (S.a (i + 1)) * S.w i ^ 3

def Shape.val (S : Shape) (H : ℝ → ℝ) (y μ : ℝ) : ℝ :=
  μ ^ 3 * ∑ i ∈ Finset.range S.n, (S.m (i + 1) - S.m i) * H (μ ^ 2 * S.w i) + μ ^ 6 * S.a 0 * y

theorem Shape.bound {S : Shape} (ok : S.Ok) {V k Ψ : Space → ℝ} {H : ℝ → ℝ} (V1 : ContDiff ℝ 1 V) (Vg : Gd V) (Vd : ∀ l, Gd (dd (ee l) V))
    (kg : Gd k) (Ψg : Gd Ψ) {y r T h μ W : ℝ} (y0 : 0 < y) (h0 : 0 ≤ h) (T0 : 0 < T) (μ0 : 0 < μ) (hT : ∀ x, V x < T) (k0 : ∀ x, 0 ≤ k x)
    (hr : ∀ x, k x ≤ r) (out : ∀ x, -Ψ x ≤ h * k x ^ 3) (hH : ∀ w, h ≤ H w) (hW : μ ^ 2 * S.w S.n ≤ W)
    (f : ∀ x, ∀ w ∈ Icc 0 W, k x ^ 3 * (w * k x - H w) ≤ Ψ x) (mass : ∫ x, k x ^ 3 ≤ μ ^ 3) :
    (∫ x, k x ^ 3 * V x - Ψ x) ≤ (∫ x, gr V x) / (8 * π) + S.val H y μ + r ^ 3 * (4 * π / (3 * y ^ 3)) * T := by
  obtain ⟨n0, m0, m1, an, c⟩ := ok
  --> n0 : 0 < S.n;  m0 : S.m 0 = 0;  m1 : S.m S.n = 1;  an : 0 ≤ S.a S.n
  --> c : ∀ i < S.n, S.m i < S.m (i + 1) ∧ 0 ≤ S.a i ∧ 0 < S.w i ∧ S.w i ≤ S.w S.n ∧ 108 * π * pp (S.m (i + 1) + (S.a (i + 1) - S.a i) / (S.m (i + 1) - S.m i)) ^ 4 ≤ 256 * min (S.a i) (S.a (i + 1)) * S.w i ^ 3
  let C : Cal :=
    { n := S.n, M i := μ ^ 3 * S.m i, α i := μ ^ 6 * S.a i, H i := H (μ ^ 2 * S.w i), n0, M0 := by simp [m0], β0 := by simp
      β j := μ ^ 3 * ∑ i ∈ Finset.range j, (S.m (i + 1) - S.m i) * H (μ ^ 2 * S.w i)
      inc i hi := by gcongr; /-> i : ℕ;  hi : i < S.n  ⊢ S.m i < S.m (i + 1) -/ exact (c i hi).1
      α0 i hi := mul_nonneg (by positivity) (hi.eq_or_lt.elim (· ▸ an) fun h => (c i h).2.1)
      H0 i _ := h0.trans (hH _)
      βs i _ := by rw [Finset.sum_range_succ]; ring }
  have := C.bound (e := 4 * π / (3 * y ^ 3)) (r := r ^ 3) V1 Vg Vd kg.cube Ψg (by positivity) h0 T0 hT (fun x => pow_nonneg (k0 x) 3)
    (fun x => pow_le_pow_left₀ (k0 x) (hr x) 3) out (fun x i hi z z0 => by
      --> x : Space;  i : ℕ;  hi : i < C.n;  z : ℝ;  z0 : z ≥ 0
      --> ⊢ (C.M (i + 1) + C.s i) * z * k x ^ 3 ≤ Ψ x + C.H i * k x ^ 3 + 1 * (min (C.α i) (C.α (i + 1)) * z ^ 4 / (4 * π))
      obtain ⟨d, -, w0, w1, le⟩ := c i hi
      --> d : S.m i < S.m (i + 1);  w0 : 0 < S.w i;  w1 : S.w i ≤ S.w S.n
      --> le : 108 * π * pp (S.m (i + 1) + (S.a (i + 1) - S.a i) / (S.m (i + 1) - S.m i)) ^ 4 ≤ 256 * min (S.a i) (S.a (i + 1)) * S.w i ^ 3
      have d := sub_pos.2 d
      --> d : 0 < S.m (i + 1) - S.m i
      have e : C.M (i + 1) + C.s i = μ ^ 3 * (S.m (i + 1) + (S.a (i + 1) - S.a i) / (S.m (i + 1) - S.m i)) := by
        simp only [Cal.s, C, ← mul_sub]; /-> ⊢ μ ^ 3 * S.m (i + 1) + μ ^ 6 * (S.a (i + 1) - S.a i) / (μ ^ 3 * (S.m (i + 1) - S.m i)) = … -/ field_simp
      have := k0 x
      --> this : 0 ≤ k x
      grw [e, le_pp (S.m (i + 1) + _), ← f x (μ ^ 2 * S.w i) ⟨by positivity, by grw [w1, hW]⟩]
      --> ⊢ μ ^ 3 * pp (S.m (i + 1) + (S.a (i + 1) - S.a i) / (S.m (i + 1) - S.m i)) * z * k x ^ 3 ≤ k x ^ 3 * (μ ^ 2 * S.w i * k x - H (μ ^ 2 * S.w i)) + C.H i * k x ^ 3 + …
      simp only [C, ← mul_min_of_nonneg _ _ (pow_pos μ0 6).le]
      --> ⊢ … ≤ … + H (μ ^ 2 * S.w i) * k x ^ 3 + 1 * (μ ^ 6 * min (S.a i) (S.a (i + 1)) * z ^ 4 / (4 * π))
      generalize pp _ = p at le ⊢; generalize min (S.a i) _ = a at le ⊢
      --> p a : ℝ;  le : 108 * π * p ^ 4 ≤ 256 * a * S.w i ^ 3
      --> ⊢ μ ^ 3 * p * z * k x ^ 3 ≤ … + 1 * (μ ^ 6 * a * z ^ 4 / (4 * π))
      grw [← (div_le_iff₀ (by positivity : 0 < 256 * S.w i ^ 3)).2 (by linarith : 108 * π * p ^ 4 ≤ a * _)]
      --> ⊢ μ ^ 3 * p * z * k x ^ 3 ≤ … + 1 * (μ ^ 6 * (108 * π * p ^ 4 / (256 * S.w i ^ 3)) * z ^ 4 / (4 * π))
      field_simp
      --> ⊢ μ ^ 3 * p * z * k x ^ 3 * S.w i ^ 3 * 256 * 4 ≤ k x ^ 3 * S.w i ^ 3 * (μ ^ 2 * k x * S.w i - H (μ ^ 2 * S.w i) + H (μ ^ 2 * S.w i)) * 256 * 4 + μ ^ 6 * p ^ 4 * z ^ 4 * 108
      linarith [(by positivity : 0 ≤ μ ^ 2 * (3 * p * z * μ - 4 * S.w i * k x) ^ 2 * ((3 * p * z * μ + 4 * S.w i * k x) ^ 2 + 2 * (4 * S.w i * k x) ^ 2))])
    (by simpa [C, m1]) fun _ => hH _
  --> this : ∫ (x : Space), k x ^ 3 * V x - Ψ x ≤ (∫ (x : Space), gr V x) / (8 * π) + C.β C.n + (C.α 0 * yy (4 * π / (3 * y ^ 3)) + r ^ 3 * (4 * π / (3 * y ^ 3)) * T)
  rw [yy, show 4 * π / (3 * (4 * π / (3 * y ^ 3))) = y ^ 3 by field_simp, cbr, Real.pow_rpow_inv_natCast y0.le (by norm_num)] at this
  --> this : ∫ (x : Space), k x ^ 3 * V x - Ψ x ≤ … + (C.α 0 * y + r ^ 3 * (4 * π / (3 * y ^ 3)) * T)
  simp only [C, Shape.val] at this ⊢; /-> this : ∫ (x : Space), k x ^ 3 * V x - Ψ x ≤ (∫ (x : Space), gr V x) / (8 * π) + μ ^ 3 * ∑ i ∈ Finset.range S.n, (S.m (i + 1) - S.m i) * H (μ ^ 2 * S.w i) + (μ ^ 6 * S.a 0 * y + r ^ 3 * (4 * π / (3 * y ^ 3)) * T)  ⊢ ∫ (x : Space), k x ^ 3 * V x - Ψ x ≤ (∫ (x : Space), gr V x) / (8 * π) + (μ ^ 3 * ∑ i ∈ Finset.range S.n, (S.m (i + 1) - S.m i) * H (μ ^ 2 * S.w i) + μ ^ 6 * S.a 0 * y) + r ^ 3 * (4 * π / (3 * y ^ 3)) * T -/ linarith

end
end

section
/-! # The certificates, and what they prove -/
open MeasureTheory Set Filter Topology Function
open scoped Real
noncomputable section

lemma Mix.Pos.abs_le {M : Mix} (h : M.Pos) (x y : Space) : |M.k x y| ≤ ∑ i ∈ Finset.range M.n, |M.c i| := by
  grw [Mix.k, Mix.ev, Finset.abs_sum_le_sum_abs]; gcongr 1 with i hi
  --> i : ℕ;  hi : i ∈ Finset.range M.n  ⊢ |M.c i * rexp (-M.a i * ‖y - x‖ ^ 2)| ≤ |M.c i|
  have := h.mem hi
  --> this : 0 < M.a i
  rw [abs_mul]; /-> ⊢ |M.c i| * |rexp (-M.a i * ‖y - x‖ ^ 2)| ≤ |M.c i| -/ exact mul_le_of_le_one_right (abs_nonneg _) (by simp; /-> ⊢ 0 ≤ M.a i * ‖y - x‖ ^ 2 -/ positivity)

/-- The certificate for one range of the crowding `Z`. -/
structure Win extends Par where
  (kf Hs : Mix)
  (env : ℕ → Mix)
  (off Kc : ℕ → ℝ)
  (gp gc ge gv gm : Grid)
  (a3 slope j H0 wmax y0 A eA x1 x2 bx fl fl2 lam lo hi wk we : ℝ)

namespace Win
variable (W : Win) (N : ℕ) (az : ℝ) (Sh : Shape)
def H (w : ℝ) : ℝ := W.H0 + W.Hs.sp 1 w
def conj (k : ℝ) : ℝ := W.wmax * pp (k - ∑ i ∈ Finset.range W.Hs.n, min (W.Hs.c i) (pp (k - W.Kc i))) +
  ∑ i ∈ Finset.range W.Hs.n, min (W.Hs.c i) (pp (k - W.Kc i)) * W.Hs.a i - W.H0
def nuf (M : ℝ) : ℝ := W.nu1 + (W.nu2 - W.nu1) * M / N
def Fup (x y : ℝ) : ℝ := W.q * W.C * (pp y ^ 3 + 3 * W.sig ^ 2 * pp y) +
  W.q * LL * (1 / W.c * W.S.sp 3 y - (1 + 1 / W.c) * W.S.sp 3 (x - 22 * W.hs)) +
  W.kg * (pp y ^ 3 + 9 * pp y ^ 4 / (4 * (W.Xg + 3 * pp (W.vc - pp y)))) + (3 * W.q * LL * (pp y ^ 2 / W.k - W.S.sp 2 x)) ^ 2 / (4 * W.X0)
def loc (x y : ℝ) : ℝ :=
  let k := W.kf.cl (y + W.a2)
  let z := x - W.j * pp y ^ 2 - k ^ 3 / (4 * W.X2) - W.conj k
  min (W.kf.cl (x + W.a2) ^ 3 * z) (k ^ 3 * z) + W.slope * pp (x + W.a3) - W.Fup x y -
    W.q * W.C * (1.25 * cher W.sig ((pp (-y) + √(pp (-y) ^ 2 + 12 * W.sig ^ 2)) / (2 * W.sig ^ 2)) (pp (-y)))
def steep (x y : ℝ) : ℝ :=
  let d := 6 * W.q * LL * (pp y / W.k - W.S.sp 1 x)
  min (d ^ 2 - 4 * W.Xb * W.gG * pp x) (d * (6 * W.q * LL / W.k) - 4 * W.Xb * W.gG)
def E (m : ℕ) : Mix := (Mix.one (2 * az)).conv (W.env m)
def top (m : ℕ) : ℝ := N * W.off m + √(((W.env m).conv (W.env m)).ev 0 * (√(π / (4 * az)) ^ 3 * W.hi))

structure Valid : Prop where
  ok : W.Ok
  nn : W.kf.NN ∧ W.Hs.NN ∧ ∀ m < 6, (W.env m).Pos
  yp : W.y.Pos
  sign : 0 ≤ W.slope ∧ 0 ≤ W.j ∧ 0 ≤ W.gG ∧ 0 ≤ W.H0 ∧ 0 ≤ W.wmax ∧ 0 < W.y0 ∧ 0 ≤ W.A ∧ 0 ≤ W.eA ∧ 0 ≤ W.Bx ∧ W.nu1 < W.nu2 ∧
    W.a2 ≤ W.a3 ∧ W.eA < (W.nu1 - W.a3) / N ∧ 0 < W.X2 ∧ 10 * W.j * (W.Vmax - W.nu1) ≤ 8 * π * W.X3 ∧ 8 * π * W.gG ≤ 4 * W.j * (0.9 - W.j * (W.Vmax - W.nu1))
  spline : 0 < W.S.n ∧ W.S.a 0 = 0 ∧ W.ge.x 0 ≤ 0 ∧ W.Vmax + W.c * W.pmax < W.ge.x W.ge.n ∧ ∀ i < W.ge.n,
    W.S.rt (W.ge.x (i + 1) - 20 * W.hs) ≤ GG W.k (W.ge.x i) ∧
    (W.ge.x (i + 1) ≤ min (W.k ^ 2) (5 * W.k ^ 3 * W.S.c 0) ∨ GG W.k (W.ge.x (i + 1)) ≤ W.S.rt (W.ge.x i))
  loc : W.gv.x 0 ≤ -W.a2 ∧ W.Vmax - W.nu1 < W.gv.x W.gv.n ∧ ∀ i < W.gv.n,
    0 ≤ W.loc (W.gv.x i) (W.gv.x (i + 1)) ∧ W.steep (W.gv.x i) (W.gv.x (i + 1)) ≤ 0
  mass : W.gm.x 0 = 0 ∧ N < W.gm.x W.gm.n ^ 3 ∧ ∀ i < W.gm.n, 0 ≤ W.gm.x i ∧ W.gm.x (i + 1) ^ 2 * Sh.w Sh.n ≤ W.wmax ∧
    Sh.val W.H W.y0 (W.gm.x (i + 1)) + W.kf.cl W.Vmax ^ 3 * (4 * π / (3 * W.y0 ^ 3)) * (W.Vmax + 1 + N * ∑ i ∈ Finset.range W.y.n, |W.y.c i|) +
      (N - W.gm.x i ^ 3) * W.nuf N (W.gm.x (i + 1) ^ 3) + W.Bx * pp (W.nu2 - W.nuf N (W.gm.x i ^ 3)) +
      W.slope * (N * (2 * π * W.A ^ 3 / (3 * ((W.nuf N (W.gm.x i ^ 3) - W.a3) / N - W.eA) ^ 2))) ≤ W.Cmf
  tail : (W.U.sc (-1)).Chk W.gc W.eps 0 W.A W.eA
  b0 : W.U.Below (W.E az 0) W.gc (W.off 0)
  b1 : W.g.Below (W.E az 1) W.gc (W.off 1)
  b2 : (W.r.sc (-1)).Below (W.E az 2) W.gc (W.off 2)
  b3 : (Mix.one W.an).Below (W.E az 3) W.gc (W.off 3)
  b4 : (W.w.sc (-1)).Below (W.E az 4) W.gc (W.off 4)
  b5 : ((W.s.add (W.t.sc (-1))).add (W.w.sc (-1))).Below (W.E az 4) W.gc (W.off 4)
  b6 : (Mix.one az).Below (W.E az 5) W.gc (W.off 5)
  b7 : W.Kx.Below ((Mix.one az).sc W.x1) W.gc W.bx
  b8 : W.ss.Below ((Mix.one az).sc W.x2) W.gc W.bx
  b9 : (W.ss.sc (-1)).Below ((Mix.one az).sc W.x2) W.gc W.bx
  tops : W.top N az 0 ≤ W.Vmax ∧ W.top N az 1 ≤ W.gmax ∧ W.top N az 2 ≤ W.pmax ∧ W.top N az 3 ≤ W.ng ∧ W.top N az 4 ≤ W.dmax ∧
    0 ≤ W.x1 ∧ 0 ≤ W.x2 ∧ (W.x1 + 3 * W.C * W.x2) * W.hi + (1 + 3 * W.C) * W.bx * N * N ≤ W.Bx

variable {W N az Sh} {X : Cf N}

set_option hygiene false in
macro "unpack'" : tactic => `(tactic| (
  have ok := va.ok
  obtain ⟨q0, k0, h0, c0, c10, Xg0, X00, Xb0, s0, a0, l0, e0, vc0, g0, d0, p0, an0, sg0, sd0⟩ := ok.pos
  obtain ⟨sg1, sd1, an1, Sk, eh⟩ := ok.small
  obtain ⟨sl0, j0, G0, H00, wm0, y00, A0, eA0, Bx0, n12, a23, eA1, X20, j1, j2⟩ := va.sign
  have L0 := LL_pos
  have C0 : 0 < W.C := by unfold Par.C; positivity
  have kg0 : 0 < W.kg := by unfold Par.kg; positivity))

lemma sum_le_top (va : W.Valid N az Sh) (az0 : 0 < az) (hZ : (Mix.one az).prs X ≤ W.hi) (m : ℕ) (y : Space) {f : Fin N → ℝ}
    (h : ∀ j, f j ≤ (W.E az m).k (X j) y + W.off m) (hm : m < 6 := by omega) : ∑ j, f j ≤ W.top N az m := by
  have p := va.nn.2.2 m hm
  --> p : (W.env m).Pos
  have o : (Mix.one (2 * az)).Pos := fun _ _ => mul_pos two_pos az0
  have g1 := o.fld X; have g2 := p.gd y
  --> g1 : Gd fun y => (Mix.one (2 * az)).fld X y;  g2 : Gd fun y_1 => (W.env m).k y y_1
  have e1 : ∑ j, (W.E az m).k (X j) y = ∫ c, (Mix.one (2 * az)).fld X c * (W.env m).k y c := by
    simp only [Mix.fld, Finset.sum_mul]; rw [gsum _ fun j => (o.gd _).mul g2]; /-> ⊢ ∑ j, (W.E az m).k (X j) y = ∑ i, ∫ (x : Space), (Mix.one (2 * az)).k (X i) x * (W.env m).k y x -/ simp only [Mix.k_conv o p, E]
  have e2 : ∫ c, (Mix.one (2 * az)).fld X c ^ 2 ≤ √(π / (4 * az)) ^ 3 * W.hi := by
    grw [Mix.fld_sq o, ← hZ]; apply le_of_eq
    --> ⊢ ((Mix.one (2 * az)).conv (Mix.one (2 * az))).prs X = √(π / (4 * az)) ^ 3 * (Mix.one az).prs X
    have : 2 * az * (2 * az) / (4 * az) = az := by field_simp; /-> ⊢ 2 ^ 2 = 4 -/ ring
    simp [Mix.prs, Mix.k, Mix.ev, Mix.conv, Mix.one, Finset.mul_sum, show 2 * az + 2 * az = 4 * az by ring, this]
  grw [Finset.sum_le_sum fun j _ => h j, Finset.sum_add_distrib, e1, top, add_comm]
  --> ⊢ ∑ x, W.off m + ∫ (c : Space), (Mix.one (2 * az)).fld X c * (W.env m).k y c ≤ ↑N * W.off m + √(((W.env m).conv (W.env m)).ev 0 * (√(π / (4 * az)) ^ 3 * W.hi))
  refine add_le_add (by simp) (Real.le_sqrt_of_sq_le ?_)
  --> ⊢ (∫ (c : Space), …) ^ 2 ≤ ((W.env m).conv (W.env m)).ev 0 * (√(π / (4 * az)) ^ 3 * W.hi)
  have := discrim_le_zero (a := ((W.env m).conv (W.env m)).ev 0) (b := 2 * ∫ c, (Mix.one (2 * az)).fld X c * (W.env m).k y c)
    (c := √(π / (4 * az)) ^ 3 * W.hi) fun t => by
      --> t : ℝ
      --> ⊢ 0 ≤ ((W.env m).conv (W.env m)).ev 0 * (t * t) + (2 * ∫ (c : Space), …) * t + √(π / (4 * az)) ^ 3 * W.hi
      have : 0 ≤ ∫ c, t * t * ((W.env m).k y c * (W.env m).k y c) + 2 * t * ((Mix.one (2 * az)).fld X c * (W.env m).k y c) +
        (Mix.one (2 * az)).fld X c ^ 2 := integral_nonneg fun c => (sq_nonneg (t * (W.env m).k y c + (Mix.one (2 * az)).fld X c)).trans_eq (by ring)
      rw [gadd (((g2.mul g2).cmul _).add ((g1.mul g2).cmul _)) g1.sq, gadd ((g2.mul g2).cmul _) ((g1.mul g2).cmul _), integral_const_mul,
        integral_const_mul, Mix.k_conv p p, Mix.k_self] at this
      --> this : 0 ≤ (t * t * ((W.env m).conv (W.env m)).ev 0 + 2 * t * ∫ (a : Space), (Mix.one (2 * az)).fld X a * (W.env m).k y a) + ∫ (x : Space), (Mix.one (2 * az)).fld X x ^ 2
      linarith
  --> this : discrim (((W.env m).conv (W.env m)).ev 0) (2 * ∫ (c : Space), (Mix.one (2 * az)).fld X c * (W.env m).k y c) (√(π / (4 * az)) ^ 3 * W.hi) ≤ 0
  unfold discrim at this; /-> this : … ^ 2 - 4 * ((W.env m).conv (W.env m)).ev 0 * (√(π / (4 * az)) ^ 3 * W.hi) ≤ 0 -/ linarith

set_option maxHeartbeats 1000000 in
lemma mean_field (va : W.Valid N az Sh) (sh : Sh.Ok) (N0 : 0 < N) (hU : ∀ y, W.U.fld X y ≤ W.Vmax) :
    ∃ ν ≥ W.nu1, ∃ T : ℝ → ℝ, Continuous T ∧ (∀ v ≤ -W.a2, 0 ≤ T v) ∧ (∃ a < ν, ∀ v ≤ -a, T v = 0) ∧
    (∀ v ∈ Icc (-W.a2) (W.Vmax - W.nu1), ∃ l > 0, 1.25 * cher W.sig l (pp (-v)) ≤ T v) ∧
    (∫ y, W.Fm (W.U.fld X y - ν) + W.q * W.C * T (W.U.fld X y - ν)) + W.gG * (∫ y, pp (W.U.fld X y - ν) * gr (W.U.fld X) y) +
      N * ν + W.Bx * pp (W.nu2 - ν) ≤ W.Kd.prs X + W.Cmf := by
  unpack'
  --> ok : W.Ok;  q0 : 0 < W.q;  k0 : 0 < W.k;  h0 : 0 < W.hs;  c0 : 0 < W.c;  c10 : 0 < W.c1
  --> Xg0 : 0 < W.Xg;  X00 : 0 < W.X0;  Xb0 : 0 < W.Xb;  s0 : 0 < W.sig;  a0 : 0 < W.a2;  l0 : 0 < W.l
  --> e0 : 0 < W.eps;  vc0 : 0 < W.vc;  g0 : 0 < W.gmax;  d0 : 0 < W.dmax;  p0 : 0 < W.pmax;  an0 : 0 ≤ W.an
  --> sg0 : 0 < W.sg;  sd0 : 0 < W.sd;  sg1 : W.sg < 1;  sd1 : W.sd < 1;  an1 : W.a2 < W.nu1
  --> Sk : W.S.sp 0 0 ≤ 1 / W.k;  eh : rexp (W.sig ^ 2 * W.l ^ 2 / 2 - W.l * W.a2) / W.l ≤ W.hs
  --> sl0 : 0 ≤ W.slope;  j0 : 0 ≤ W.j;  G0 : 0 ≤ W.gG;  H00 : 0 ≤ W.H0;  wm0 : 0 ≤ W.wmax;  y00 : 0 < W.y0
  --> A0 : 0 ≤ W.A;  eA0 : 0 ≤ W.eA;  Bx0 : 0 ≤ W.Bx;  n12 : W.nu1 < W.nu2;  a23 : W.a2 ≤ W.a3
  --> eA1 : W.eA < (W.nu1 - W.a3) / ↑N;  X20 : 0 < W.X2;  j1 : 10 * W.j * (W.Vmax - W.nu1) ≤ 8 * π * W.X3
  --> j2 : 8 * π * W.gG ≤ 4 * W.j * (0.9 - W.j * (W.Vmax - W.nu1));  L0 : 0 < LL;  C0 : 0 < W.C
  --> kg0 : 0 < W.kg
  obtain ⟨kn, Hn, -⟩ := va.nn
  --> kn : W.kf.NN;  Hn : W.Hs.NN
  have Np : (0 : ℝ) < N := by positivity
  have a3 : W.a3 < W.nu1 := sub_pos.1 ((div_pos_iff_of_pos_right Np).1 (eA0.trans_lt eA1))
  have dn := sub_pos.2 n12
  --> dn : 0 < W.nu2 - W.nu1
  have Ug : Gd (W.U.fld X) := ok.U.fld X
  have Ud : ∀ l, Gd (dd (ee l) (W.U.fld X)) := ok.U.fldd X
  have U1 : ContDiff ℝ 1 (W.U.fld X) := by fun_prop
  have halo := fun t ht => Mix.halo (t := t) ok.U A0 (fun r r0 => by
    --> t : ℝ;  ht : W.eA < t / ↑N;  r : ℝ;  r0 : r > 0  ⊢ W.U.ev (r ^ 2) ≤ W.A / r + W.eA
    have := va.tail.le e0 le_rfl A0 (sq_nonneg r)
    --> this : 0 / √(r ^ 2 + W.eps ^ 2) - W.A / √(r ^ 2 + W.eps ^ 2) - W.eA ≤ (W.U.sc (-1)).ev (r ^ 2)
    have k : W.A / √(r ^ 2 + W.eps ^ 2) ≤ W.A / r := by gcongr; /-> ⊢ r ≤ √(r ^ 2 + W.eps ^ 2) -/ exact Real.le_sqrt_of_sq_le (le_add_of_nonneg_right (sq_nonneg _))
    simp only [Mix.ev_sc, zero_div] at this; linarith only [this, k]) N0 eA0 ht X
  --> halo : ∀ (t : ℝ), W.eA < t / ↑N → ∫ (y : Space), pp (W.U.fld X y - t) ≤ ↑N * (2 * π * W.A ^ 3 / (3 * (t / ↑N - W.eA) ^ 2))
  have dir := Mix.fld_dir (ok.U.add (va.yp.sc (-1))) sd0 sd1 X
  --> dir : ∫ (y : Space), gr ((W.U.add (W.y.sc (-1))).fld X) y ≤ ((W.U.add (W.y.sc (-1))).dir W.sd).prs X
  rw [show (W.U.add (W.y.sc (-1))).fld X = fun y => W.U.fld X y - W.y.fld X y by ext; simp [sub_eq_add_neg]] at dir
  --> dir : ∫ (y : Space), gr (fun y => W.U.fld X y - W.y.fld X y) y ≤ ((W.U.add (W.y.sc (-1))).dir W.sd).prs X
  have Yg : Gd (W.y.fld X) := va.yp.fld X
  have Yd : ∀ l, Gd (dd (ee l) (W.y.fld X)) := va.yp.fldd X
  have Y1 : ContDiff ℝ 1 (W.y.fld X) := by fun_prop
  have dirY := Mix.fld_dir va.yp sg0 sg1 X
  --> dirY : ∫ (y : Space), gr (W.y.fld X) y ≤ (W.y.dir W.sg).prs X
  simp only [Par.Kd, Mix.prs_add, Mix.prs_sc, ← Mix.fld_sq va.yp]
  --> ⊢ ∃ ν ≥ W.nu1, ∃ T, Continuous T ∧ (∀ v ≤ -W.a2, 0 ≤ T v) ∧ (∃ a < ν, ∀ v ≤ -a, T v = 0) ∧ … ∧ … ≤ (W.X2 * ∫ (y : Space), W.y.fld X y ^ 2) + W.X3 * (W.y.dir W.sg).prs X + 1 / (8 * π) * ((W.U.add (W.y.sc (-1))).dir W.sd).prs X + W.Cmf
  have Yb : ∀ y, -W.y.fld X y ≤ N * ∑ i ∈ Finset.range W.y.n, |W.y.c i| := fun y => (neg_le_abs _).trans
    (((Finset.abs_sum_le_sum_abs _ _).trans (Finset.sum_le_sum fun j _ => va.yp.abs_le (X j) y)).trans (by simp))
  generalize W.y.fld X = Y at Yb Yg Yd Y1 dirY dir ⊢
  --> Y : Space → ℝ;  Yb : ∀ (y : Space), -Y y ≤ ↑N * ∑ i ∈ Finset.range W.y.n, |W.y.c i|;  Yg : Gd Y
  --> Yd : ∀ (l : Fin 3), Gd (dd (ee l) Y);  Y1 : ContDiff ℝ 1 Y
  --> dirY : ∫ (y : Space), gr Y y ≤ (W.y.dir W.sg).prs X
  --> dir : ∫ (y : Space), gr (fun y => W.U.fld X y - Y y) y ≤ ((W.U.add (W.y.sc (-1))).dir W.sd).prs X
  --> ⊢ ∃ ν ≥ W.nu1, ∃ T, Continuous T ∧ (∀ v ≤ -W.a2, 0 ≤ T v) ∧ (∃ a < ν, ∀ v ≤ -a, T v = 0) ∧ … ∧ … ≤ (W.X2 * ∫ (y : Space), Y y ^ 2) + W.X3 * (W.y.dir W.sg).prs X + … + W.Cmf
  generalize W.U.fld X = U at hU Ug Ud U1 halo dir ⊢
  --> U : Space → ℝ;  hU : ∀ (y : Space), U y ≤ W.Vmax;  Ug : Gd U;  Ud : ∀ (l : Fin 3), Gd (dd (ee l) U)
  --> U1 : ContDiff ℝ 1 U
  --> halo : ∀ (t : ℝ), W.eA < t / ↑N → ∫ (y : Space), pp (U y - t) ≤ ↑N * (2 * π * W.A ^ 3 / (3 * (t / ↑N - W.eA) ^ 2))
  --> dir : ∫ (y : Space), gr (fun y => U y - Y y) y ≤ ((W.U.add (W.y.sc (-1))).dir W.sd).prs X
  --> ⊢ ∃ ν ≥ W.nu1, ∃ T, Continuous T ∧ (∀ v ≤ -W.a2, 0 ≤ T v) ∧ (∃ a < ν, ∀ v ≤ -a, T v = 0) ∧ … ∧ ((∫ (y : Space), W.Fm (U y - ν) + W.q * W.C * T (U y - ν)) + W.gG * ∫ (y : Space), pp (U y - ν) * gr U y) + ↑N * ν + W.Bx * pp (W.nu2 - ν) ≤ …
  have Uc := Ug.c
  --> Uc : Continuous U
  obtain ⟨ν, ⟨hν, -⟩, hM⟩ := intermediate_value_Icc' (a := W.nu1) (b := W.Vmax + W.a2) (by unfold Par.vc at vc0; /-> vc0 : 0 < W.Vmax - W.nu2  ⊢ W.nu1 ≤ W.Vmax + W.a2 -/ linarith)
    (f := fun ν => (∫ y, W.kf.cl (U y - ν + W.a2) ^ 3) - N * min 1 ((ν - W.nu1) / (W.nu2 - W.nu1)))
    ((continuousOn_integral_of_compact_support (Ug.level (sub_pos.2 an1)) (Continuous.continuousOn (by unfold uncurry; fun_prop)) fun ν y hν hy => by
      --> ν : ℝ;  y : Space;  hν : ν ∈ Icc W.nu1 (W.Vmax + W.a2);  hy : y ∉ {x | W.nu1 - W.a2 ≤ U x}
      --> ⊢ W.kf.cl (U y - ν + W.a2) ^ 3 = 0
      rw [kn.cl_zero (by linarith [hν.1, lt_of_not_ge (a := U y) hy])]; simp).sub (by fun_prop))
    (show (0 : ℝ) ∈ _ from ⟨by
      --> ⊢ (∫ (y : Space), W.kf.cl (U y - (W.Vmax + W.a2) + W.a2) ^ 3) - ↑N * min 1 ((W.Vmax + W.a2 - W.nu1) / (W.nu2 - W.nu1)) ≤ 0
      simp only [fun y => kn.cl_zero (v := U y - (W.Vmax + W.a2) + W.a2) (by linarith [hU y])]
      --> ⊢ (∫ (y : Space), 0 ^ 3) - ↑N * min 1 ((W.Vmax + W.a2 - W.nu1) / (W.nu2 - W.nu1)) ≤ 0
      have : 0 ≤ W.Vmax + W.a2 - W.nu1 := by unfold Par.vc at vc0; /-> vc0 : 0 < W.Vmax - W.nu2 -/ linarith
      simp; positivity, by simpa using integral_nonneg fun y => pow_nonneg (kn.cl_nn _) 3⟩)
  --> ν : ℝ
  --> hM : (fun ν => (∫ (y : Space), W.kf.cl (U y - ν + W.a2) ^ 3) - ↑N * min 1 ((ν - W.nu1) / (W.nu2 - W.nu1))) ν = 0
  --> hν : W.nu1 ≤ ν
  have ν0 : 0 < ν := by linarith
  let Ψ (k : ℝ) := sSup ((fun w => k ^ 3 * (w * k - W.H w)) '' Icc 0 W.wmax)
  have Ψc : Continuous Ψ := isCompact_Icc.continuous_sSup (f := fun k w => k ^ 3 * (w * k - W.H w)) (by unfold H; /-> ⊢ Continuous ↿fun k w => k ^ 3 * (w * k - (W.H0 + W.Hs.sp 1 w)) -/ fun_prop)
  have Ψ0 : Ψ 0 = 0 := by simp [Ψ, wm0]
  have Ψ1 : ∀ k, ∀ w ∈ Icc 0 W.wmax, k ^ 3 * (w * k - W.H w) ≤ Ψ k := fun k w hw =>
    le_csSup (isCompact_Icc.bddAbove_image (by unfold H; fun_prop)) ⟨w, hw, rfl⟩
  have Ψ2 : ∀ k k', 0 ≤ k → k ≤ k' → Ψ k ≤ k ^ 3 * W.conj k' := fun k k' k0 kk => csSup_le (by simpa) (by
    --> k k' : ℝ;  k0 : 0 ≤ k;  kk : k ≤ k'
    --> ⊢ ∀ b ∈ (fun w => k ^ 3 * (w * k - W.H w)) '' Icc 0 W.wmax, b ≤ k ^ 3 * W.conj k'
    rintro _ ⟨w, ⟨w0, w1⟩, rfl⟩
    --> w : ℝ;  w0 : 0 ≤ w;  w1 : w ≤ W.wmax  ⊢ (fun w => k ^ 3 * (w * k - W.H w)) w ≤ k ^ 3 * W.conj k'
    refine mul_le_mul_of_nonneg_left ?_ (by positivity)
    --> ⊢ w * k - W.H w ≤ W.conj k'
    have a : ∑ i ∈ Finset.range W.Hs.n, min (W.Hs.c i) (pp (k' - W.Kc i)) * (w - W.Hs.a i) ≤ W.Hs.sp 1 w := Finset.sum_le_sum fun i hi => by
      --> i : ℕ;  hi : i ∈ Finset.range W.Hs.n
      --> ⊢ min (W.Hs.c i) (pp (k' - W.Kc i)) * (w - W.Hs.a i) ≤ W.Hs.c i * pp (w - W.Hs.a i) ^ 1
      have := Hn.c hi
      --> this : 0 ≤ W.Hs.c i
      rw [pow_one]; /-> ⊢ min (W.Hs.c i) (pp (k' - W.Kc i)) * (w - W.Hs.a i) ≤ W.Hs.c i * pp (w - W.Hs.a i) -/ exact mul_le_mul_of_nonneg (min_le_left _ _) (le_pp _) (by positivity) (pp_nn _)
    simp only [mul_sub, Finset.sum_sub_distrib, ← Finset.sum_mul] at a
    --> a : (∑ i ∈ Finset.range W.Hs.n, min (W.Hs.c i) (pp (k' - W.Kc i))) * w - ∑ x ∈ Finset.range W.Hs.n, min (W.Hs.c x) (pp (k' - W.Kc x)) * W.Hs.a x ≤ W.Hs.sp 1 w
    unfold conj H
    --> ⊢ w * k - (W.H0 + W.Hs.sp 1 w) ≤ W.wmax * pp (k' - ∑ i ∈ Finset.range W.Hs.n, min (W.Hs.c i) (pp (k' - W.Kc i))) + ∑ i ∈ Finset.range W.Hs.n, min (W.Hs.c i) (pp (k' - W.Kc i)) * W.Hs.a i - W.H0
    linear_combination a + w * kk + mul_le_mul_of_nonneg w1 (le_pp (k' - ∑ i ∈ Finset.range W.Hs.n, min (W.Hs.c i) (pp (k' - W.Kc i)))) w0 (pp_nn _))
  clear_value Ψ
  have Fc := Par.Fm_cont ok
  --> Fc : Continuous W.Fm
  refine ⟨ν, hν, fun v => (W.kf.cl (v + W.a2) ^ 3 * (v - W.j * pp v ^ 2 - W.kf.cl (v + W.a2) ^ 3 / (4 * W.X2)) - Ψ (W.kf.cl (v + W.a2)) + W.slope * pp (v + W.a3) - W.Fm v) / (W.q * W.C),
    by fun_prop, fun v hv => ?_, ⟨W.a3, by linarith, fun v hv => ?_⟩, fun v hv => ?_, ?_⟩
  --> v : ℝ;  hv : v ≤ -W.a2
  --> ⊢ 0 ≤ (fun v => (W.kf.cl (v + W.a2) ^ 3 * (v - W.j * pp v ^ 2 - W.kf.cl (v + W.a2) ^ 3 / (4 * W.X2)) - Ψ (W.kf.cl (v + W.a2)) + W.slope * pp (v + W.a3) - W.Fm v) / (W.q * W.C)) v
  · simp [kn.cl_zero (v := v + W.a2) (by linarith), Par.Fm_zero ok (v := v) (by linarith), Ψ0]; /-> ⊢ 0 ≤ W.slope * pp (v + W.a3) / (W.q * W.C) -/ positivity
  --> v : ℝ;  hv : v ≤ -W.a3
  --> ⊢ (fun v => (W.kf.cl (v + W.a2) ^ 3 * (v - W.j * pp v ^ 2 - W.kf.cl (v + W.a2) ^ 3 / (4 * W.X2)) - Ψ (W.kf.cl (v + W.a2)) + W.slope * pp (v + W.a3) - W.Fm v) / (W.q * W.C)) v = 0
  · simp [kn.cl_zero (v := v + W.a2) (by linarith), Par.Fm_zero ok (v := v) (by linarith), Ψ0, pp_neg (x := v + W.a3) (by linarith)]
  --> v : ℝ;  hv : v ∈ Icc (-W.a2) (W.Vmax - W.nu1)
  --> ⊢ ∃ l > 0, 1.25 * cher W.sig l (pp (-v)) ≤ (fun v => (W.kf.cl (v + W.a2) ^ 3 * (v - W.j * pp v ^ 2 - W.kf.cl (v + W.a2) ^ 3 / (4 * W.X2)) - Ψ (W.kf.cl (v + W.a2)) + W.slope * pp (v + W.a3) - W.Fm v) / (W.q * W.C)) v
  · obtain ⟨i, hi, l, u⟩ := grid_cover W.gv.x (va.loc.1.trans hv.1) (hv.2.trans_lt va.loc.2.1)
    --> i : ℕ;  hi : i < W.gv.n;  l : W.gv.x i ≤ v;  u : v < W.gv.x (i + 1)
    have c := (va.loc.2.2 i hi).1
    --> c : 0 ≤ W.loc (W.gv.x i) (W.gv.x (i + 1))
    generalize W.gv.x i = x at l c; generalize W.gv.x (i + 1) = y at u c
    --> x : ℝ;  l : x ≤ v;  y : ℝ;  u : v < y;  c : 0 ≤ W.loc x y
    refine ⟨(pp (-y) + √(pp (-y) ^ 2 + 12 * W.sig ^ 2)) / (2 * W.sig ^ 2), by positivity, ?_⟩
    --> ⊢ 1.25 * cher W.sig ((pp (-y) + √(pp (-y) ^ 2 + 12 * W.sig ^ 2)) / (2 * W.sig ^ 2)) (pp (-v)) ≤ …
    rw [le_div_iff₀' (by positivity), ← sub_nonneg]
    --> ⊢ 0 ≤ … - W.Fm v - W.q * W.C * (1.25 * cher W.sig ((pp (-y) + √(pp (-y) ^ 2 + 12 * W.sig ^ 2)) / (2 * W.sig ^ 2)) (pp (-v)))
    refine c.trans (sub_le_sub (sub_le_sub (add_le_add ?_ (by gcongr)) ?_) (by unfold cher; gcongr))
    --> ⊢ min (W.kf.cl (x + W.a2) ^ 3 * (x - W.j * pp y ^ 2 - W.kf.cl (y + W.a2) ^ 3 / (4 * W.X2) - W.conj (W.kf.cl (y + W.a2)))) (W.kf.cl (y + W.a2) ^ 3 * (x - W.j * pp y ^ 2 - W.kf.cl (y + W.a2) ^ 3 / (4 * W.X2) - W.conj (W.kf.cl (y + W.a2)))) ≤ …
    · have n := kn.cl_nn (v + W.a2)
      --> n : 0 ≤ W.kf.cl (v + W.a2)
      have m := kn.cl_mono (by linarith : v + W.a2 ≤ y + W.a2)
      --> m : W.kf.cl (v + W.a2) ≤ W.kf.cl (y + W.a2)
      grw [Ψ2 _ _ n m, ← mul_sub]
      --> ⊢ … ≤ W.kf.cl (v + W.a2) ^ 3 * (v - W.j * pp v ^ 2 - W.kf.cl (v + W.a2) ^ 3 / (4 * W.X2) - W.conj (W.kf.cl (y + W.a2)))
      trans W.kf.cl (v + W.a2) ^ 3 * (x - W.j * pp y ^ 2 - W.kf.cl (y + W.a2) ^ 3 / (4 * W.X2) - W.conj (W.kf.cl (y + W.a2)))
      swap; /-> ⊢ W.kf.cl (v + W.a2) ^ 3 * … ≤ … -/ gcongr
      --> ⊢ … ≤ W.kf.cl (v + W.a2) ^ 3 * (x - W.j * pp y ^ 2 - W.kf.cl (y + W.a2) ^ 3 / (4 * W.X2) - W.conj (W.kf.cl (y + W.a2)))
      rcases le_total 0 (x - W.j * pp y ^ 2 - W.kf.cl (y + W.a2) ^ 3 / (4 * W.X2) - W.conj (W.kf.cl (y + W.a2))) with z | z
      --> z : 0 ≤ x - W.j * pp y ^ 2 - W.kf.cl (y + W.a2) ^ 3 / (4 * W.X2) - W.conj (W.kf.cl (y + W.a2))
      · exact min_le_of_left_le (mul_le_mul_of_nonneg_right (pow_le_pow_left₀ (kn.cl_nn _) (kn.cl_mono (by linarith)) 3) z)
      --> z : x - W.j * pp y ^ 2 - W.kf.cl (y + W.a2) ^ 3 / (4 * W.X2) - W.conj (W.kf.cl (y + W.a2)) ≤ 0
      · exact min_le_of_right_le (mul_le_mul_of_nonpos_right (pow_le_pow_left₀ n m 3) z)
    --> ⊢ W.Fm v ≤ W.Fup x y
    · unfold Par.Fm Fup
      refine add_le_add (by gcongr <;> exact ok.S.mono 3 (by linarith)) ?_
      --> ⊢ W.vr v ^ 2 / (4 * W.X0) ≤ (3 * W.q * LL * (pp y ^ 2 / W.k - W.S.sp 2 x)) ^ 2 / (4 * W.X0)
      gcongr
      --> ⊢ 0 ≤ W.vr v
      · exact Par.vr_nn ok v
      --> ⊢ W.vr v ≤ 3 * W.q * LL * (pp y ^ 2 / W.k - W.S.sp 2 x)
      · unfold Par.vr; gcongr; /-> ⊢ W.S.sp 2 x ≤ W.S.sp 2 v -/ exact ok.S.mono 2 l
  --> ⊢ ((∫ (y : Space), W.Fm (U y - ν) + W.q * W.C * (fun v => (W.kf.cl (v + W.a2) ^ 3 * (v - W.j * pp v ^ 2 - W.kf.cl (v + W.a2) ^ 3 / (4 * W.X2)) - Ψ (W.kf.cl (v + W.a2)) + W.slope * pp (v + W.a3) - W.Fm v) / (W.q * W.C)) (U y - ν)) + …) + ↑N * ν + W.Bx * pp (W.nu2 - ν) ≤ …
  have ug := Ug.ramp ν0
  --> ug : Gd fun x => pp (U x - ν)
  have uv : ∀ y, pp (U y - ν) ≤ W.Vmax - W.nu1 := fun y => pp_le (by linarith [hU y]) (by unfold Par.vc at vc0; /-> vc0 : 0 < W.Vmax - W.nu2;  y : Space  ⊢ 0 ≤ W.Vmax - W.nu1 -/ linarith)
  have d := fun x => (hasDerivAt_id' x).fun_sub ((pp_sq_shift ν x).const_mul W.j)
  --> d : ∀ (x : ℝ), HasDerivAt (fun i => i - W.j * pp (i - ν) ^ 2) (1 - W.j * (2 * pp (x - ν))) x
  have V1 : ContDiff ℝ 1 fun y => U y - W.j * pp (U y - ν) ^ 2 := (c1_of d (by fun_prop)).comp U1
  have e : ∀ l, dd (ee l) (fun y => U y - W.j * pp (U y - ν) ^ 2 - Y y) =
      fun y => dd (ee l) U y - 2 * W.j * pp (U y - ν) * dd (ee l) U y - dd (ee l) Y y :=
    fun l => funext fun y => by rw [dd_sub V1 Y1, dd_comp U1 (d _)]; /-> l : Fin 3;  y : Space  ⊢ (1 - W.j * (2 * pp (U y - ν))) * dd (ee l) U y - dd (ee l) Y y = dd (ee l) U y - 2 * W.j * pp (U y - ν) * dd (ee l) U y - dd (ee l) Y y -/ ring
  have νa : 0 < ν - W.a2 := by linarith
  have kg : Gd fun y => W.kf.cl (U y - ν + W.a2) := Ug.of νa fun y h => kn.cl_zero (by linarith)
  have Ψg : Gd fun y => Ψ (W.kf.cl (U y - ν + W.a2)) := Ug.of νa fun y h => by rw [kn.cl_zero (by linarith), Ψ0]
  have rg := Ug.ramp (by linarith : 0 < ν - W.a3)
  --> rg : Gd fun x => pp (U x - (ν - W.a3))
  have gg : Gd (gr U) := .sum _ fun l _ => (Ud l).sq
  have Vd : ∀ l, Gd (dd (ee l) fun y => U y - W.j * pp (U y - ν) ^ 2 - Y y) := fun l => by rw [e]; /-> l : Fin 3  ⊢ Gd fun y => dd (ee l) U y - 2 * W.j * pp (U y - ν) * dd (ee l) U y - dd (ee l) Y y -/ exact ((Ud l).sub ((ug.cmul _).mul (Ud l))).sub (Yd l)
  have Vg := (Ug.sub (ug.sq.cmul W.j)).sub Yg
  --> Vg : Gd fun x => U x - W.j * pp (U x - ν) ^ 2 - Y x
  obtain ⟨M, eM⟩ : ∃ M, ∫ y, W.kf.cl (U y - ν + W.a2) ^ 3 = M := ⟨_, rfl⟩
  have M0 : 0 ≤ M := eM ▸ integral_nonneg fun y => pow_nonneg (kn.cl_nn _) 3
  simp only [eM, sub_eq_zero] at hM
  --> hM : M = ↑N * min 1 ((ν - W.nu1) / (W.nu2 - W.nu1))
  obtain ⟨MN, n1, n2⟩ : M ≤ N ∧ W.nuf N M ≤ ν ∧ (N - M) * ν = (N - M) * W.nuf N M := by
    rcases le_total 1 ((ν - W.nu1) / (W.nu2 - W.nu1)) with h | h
    --> h : 1 ≤ (ν - W.nu1) / (W.nu2 - W.nu1)
    · rw [hM, min_eq_left h, mul_one, nuf, mul_div_cancel_right₀ _ Np.ne']
      --> ⊢ ↑N ≤ ↑N ∧ W.nu1 + (W.nu2 - W.nu1) ≤ ν ∧ (↑N - ↑N) * ν = (↑N - ↑N) * (W.nu1 + (W.nu2 - W.nu1))
      exact ⟨le_rfl, by linarith [(one_le_div dn).1 h], by simp⟩
    --> h : (ν - W.nu1) / (W.nu2 - W.nu1) ≤ 1
    · rw [min_eq_right h] at hM
      --> hM : M = ↑N * ((ν - W.nu1) / (W.nu2 - W.nu1))
      have : W.nuf N M = ν := by rw [hM, nuf]; field_simp; /-> ⊢ W.nu1 + (ν - W.nu1) = ν -/ ring
      exact ⟨hM.trans_le (mul_le_of_le_one_right Np.le h), this.le, by rw [this]⟩
  obtain ⟨i, hi, l, u⟩ := grid_cover (W.gm.x · ^ 3) (x := M) (by simpa [va.mass.1]) (MN.trans_lt va.mass.2.1)
  --> i : ℕ;  hi : i < W.gm.n;  l : W.gm.x i ^ 3 ≤ M;  u : M < W.gm.x (i + 1) ^ 3
  obtain ⟨x0, hw, fin⟩ := va.mass.2.2 i hi
  --> x0 : 0 ≤ W.gm.x i;  hw : W.gm.x (i + 1) ^ 2 * Sh.w Sh.n ≤ W.wmax
  --> fin : Sh.val W.H W.y0 (W.gm.x (i + 1)) + W.kf.cl W.Vmax ^ 3 * (4 * π / (3 * W.y0 ^ 3)) * (W.Vmax + 1 + ↑N * ∑ i ∈ Finset.range W.y.n, |W.y.c i|) + (↑N - W.gm.x i ^ 3) * W.nuf N (W.gm.x (i + 1) ^ 3) + W.Bx * pp (W.nu2 - W.nuf N (W.gm.x i ^ 3)) + W.slope * (↑N * (2 * π * W.A ^ 3 / (3 * ((W.nuf N (W.gm.x i ^ 3) - W.a3) / ↑N - W.eA) ^ 2))) ≤ W.Cmf
  generalize W.gm.x i = x at l x0 fin; generalize W.gm.x (i + 1) = μ at u hw fin
  --> x : ℝ;  l : x ^ 3 ≤ M;  x0 : 0 ≤ x;  μ : ℝ;  u : M < μ ^ 3;  hw : μ ^ 2 * Sh.w Sh.n ≤ W.wmax
  --> fin : Sh.val W.H W.y0 μ + … + (↑N - x ^ 3) * W.nuf N (μ ^ 3) + W.Bx * pp (W.nu2 - W.nuf N (x ^ 3)) + W.slope * (↑N * (2 * π * W.A ^ 3 / (3 * ((W.nuf N (x ^ 3) - W.a3) / ↑N - W.eA) ^ 2))) ≤ W.Cmf
  have key := Shape.bound sh (V := fun y => U y - W.j * pp (U y - ν) ^ 2 - Y y) (T := W.Vmax + 1 + N * ∑ i ∈ Finset.range W.y.n, |W.y.c i|) (r := W.kf.cl W.Vmax) (H := W.H)
    (V1.sub Y1) Vg Vd kg Ψg y00 H00 (by unfold Par.vc at vc0; linarith [(by positivity : 0 ≤ N * ∑ i ∈ Finset.range W.y.n, |W.y.c i|)]) ((Odd.pow_pos_iff (by decide)).1 (M0.trans_lt u))
    (fun y => by linarith [hU y, Yb y, (by positivity : 0 ≤ W.j * pp (U y - ν) ^ 2)]) (fun _ => kn.cl_nn _) (fun y => kn.cl_mono (by linarith [hU y]))
    (fun y => by grw [← Ψ1 _ 0 ⟨le_rfl, wm0⟩, H, Hn.zero 0 le_rfl]; /-> y : Space  ⊢ -(W.kf.cl (U y - ν + W.a2) ^ 3 * (0 * W.kf.cl (U y - ν + W.a2) - (W.H0 + 0))) ≤ W.H0 * W.kf.cl (U y - ν + W.a2) ^ 3 -/ linarith only [])
    (fun w => le_add_of_nonneg_right (Hn.nn 1 w)) hw (fun y => Ψ1 _) (eM.trans_le u.le)
  --> key : ∫ (x : Space), W.kf.cl (U x - ν + W.a2) ^ 3 * (U x - W.j * pp (U x - ν) ^ 2 - Y x) - Ψ (W.kf.cl (U x - ν + W.a2)) ≤ (∫ (x : Space), gr (fun y => U y - W.j * pp (U y - ν) ^ 2 - Y y) x) / (8 * π) + Sh.val W.H W.y0 μ + W.kf.cl W.Vmax ^ 3 * (4 * π / (3 * W.y0 ^ 3)) * (W.Vmax + 1 + ↑N * ∑ i ∈ Finset.range W.y.n, |W.y.c i|)
  have X30 : 0 ≤ W.X3 := nonneg_of_mul_nonneg_right (le_trans (by have := (pp_nn _).trans (uv 0); positivity) j1) (by positivity)
  have gY : Gd (gr Y) := .sum _ fun l _ => (Yd l).sq
  have gD : Gd (gr fun y => U y - Y y) := by unfold gr; simp only [dd_sub U1 Y1]; /-> ⊢ Gd fun x => ∑ x_1, (dd (ee x_1) U x - dd (ee x_1) Y x) ^ 2 -/ exact .sum _ fun l _ => ((Ud l).sub (Yd l)).sq
  have gl : ∫ y, gr (fun y => U y - W.j * pp (U y - ν) ^ 2 - Y y) y ≤
      ∫ y, gr (fun y => U y - Y y) y + 8 * π * (W.X3 * gr Y y - W.gG * (pp (U y - ν) * gr U y)) := gmono (fun y => by
    --> y : Space
    --> ⊢ gr (fun y => U y - W.j * pp (U y - ν) ^ 2 - Y y) y ≤ gr (fun y => U y - Y y) y + 8 * π * (W.X3 * gr Y y - W.gG * (pp (U y - ν) * gr U y))
    simp only [gr, e, dd_sub U1 Y1, Finset.mul_sum, ← Finset.sum_sub_distrib, ← Finset.sum_add_distrib]
    --> ⊢ ∑ x, (dd (ee x) U y - 2 * W.j * pp (U y - ν) * dd (ee x) U y - dd (ee x) Y y) ^ 2 ≤ ∑ x, ((dd (ee x) U y - dd (ee x) Y y) ^ 2 + 8 * π * (W.X3 * dd (ee x) Y y ^ 2 - W.gG * (pp (U y - ν) * dd (ee x) U y ^ 2)))
    exact Finset.sum_le_sum fun l _ => by
      --> l : Fin 3;  x✝ : l ∈ Finset.univ
      --> ⊢ (dd (ee l) U y - 2 * W.j * pp (U y - ν) * dd (ee l) U y - dd (ee l) Y y) ^ 2 ≤ (dd (ee l) U y - dd (ee l) Y y) ^ 2 + 8 * π * (W.X3 * dd (ee l) Y y ^ 2 - W.gG * (pp (U y - ν) * dd (ee l) U y ^ 2))
      linear_combination pp (U y - ν) * dd (ee l) U y ^ 2 * (j2 + 4 * W.j ^ 2 * uv y) + dd (ee l) Y y ^ 2 * (j1 + 10 * W.j * uv y) +
        10 * W.j * pp (U y - ν) * sq_nonneg (dd (ee l) Y y - dd (ee l) U y / 5))
    (.sum _ fun l _ => (Vd l).sq) (gD.add (((gY.cmul _).sub ((ug.mul gg).cmul _)).cmul _))
  grw [gadd gD (((gY.cmul _).sub ((ug.mul gg).cmul _)).cmul _), integral_const_mul, gsub (gY.cmul _) ((ug.mul gg).cmul _), integral_const_mul,
    integral_const_mul, dir, dirY] at gl
  --> gl : … ≤ ((W.U.add (W.y.sc (-1))).dir W.sd).prs X + 8 * π * (W.X3 * (W.y.dir W.sg).prs X - W.gG * ∫ (a : Space), pp (U a - ν) * gr U a)
  grw [gl, add_div, mul_div_cancel_left₀ _ (by positivity)] at key
  --> key : … ≤ ((W.U.add (W.y.sc (-1))).dir W.sd).prs X / (8 * π) + (W.X3 * (W.y.dir W.sg).prs X - W.gG * ∫ (a : Space), pp (U a - ν) * gr U a) + Sh.val W.H W.y0 μ + …
  have al : ∀ F k p y z, F + W.q * W.C * ((k * (U y - ν - z - k / (4 * W.X2)) - p + W.slope * pp (U y - ν + W.a3) - F) / (W.q * W.C)) =
      k * (U y - z - Y y) - p - ν * k + W.slope * pp (U y - (ν - W.a3)) + W.X2 * Y y ^ 2 - W.X2 * (Y y - (2 * W.X2)⁻¹ * k) ^ 2 := by
    intros; rw [sub_add _ ν]; field_simp; /-> y✝ : Space  ⊢ (F✝ * 4 * W.X2 + (k✝ * ((U y✝ - ν - z✝) * 4 * W.X2 - k✝) - 4 * W.X2 * p✝ + 4 * W.X2 * W.slope * pp (U y✝ - (ν - W.a3)) - F✝ * 4 * W.X2)) * 2 ^ 2 = 4 * (W.X2 * (k✝ * (U y✝ - z✝ - Y y✝) - p✝ - k✝ * ν + W.slope * pp (U y✝ - (ν - W.a3)) + W.X2 * Y y✝ ^ 2) * 2 ^ 2 - (W.X2 * Y y✝ * 2 - k✝) ^ 2) -/ ring
  simp only [al]
  --> ⊢ ((∫ (y : Space), W.kf.cl (U y - ν + W.a2) ^ 3 * (U y - W.j * pp (U y - ν) ^ 2 - Y y) - Ψ (W.kf.cl (U y - ν + W.a2)) - ν * W.kf.cl (U y - ν + W.a2) ^ 3 + W.slope * pp (U y - (ν - W.a3)) + W.X2 * Y y ^ 2 - W.X2 * (Y y - (2 * W.X2)⁻¹ * W.kf.cl (U y - ν + W.a2) ^ 3) ^ 2) + …) + ↑N * ν + W.Bx * pp (W.nu2 - ν) ≤ …
  have G1 := (kg.cube.mul Vg).sub Ψg
  --> G1 : Gd fun x => W.kf.cl (U x - ν + W.a2) ^ 3 * (U x - W.j * pp (U x - ν) ^ 2 - Y x) - Ψ (W.kf.cl (U x - ν + W.a2))
  have G2 := G1.sub (kg.cube.cmul ν)
  --> G2 : Gd fun x => W.kf.cl (U x - ν + W.a2) ^ 3 * (U x - W.j * pp (U x - ν) ^ 2 - Y x) - Ψ (W.kf.cl (U x - ν + W.a2)) - ν * W.kf.cl (U x - ν + W.a2) ^ 3
  have G3 := G2.add (rg.cmul W.slope)
  --> G3 : Gd fun x => W.kf.cl (U x - ν + W.a2) ^ 3 * (U x - W.j * pp (U x - ν) ^ 2 - Y x) - Ψ (W.kf.cl (U x - ν + W.a2)) - ν * W.kf.cl (U x - ν + W.a2) ^ 3 + W.slope * pp (U x - (ν - W.a3))
  have sq0 : 0 ≤ W.X2 * ∫ y, (Y y - (2 * W.X2)⁻¹ * W.kf.cl (U y - ν + W.a2) ^ 3) ^ 2 := by positivity
  rw [gsub (G3.add (Yg.sq.cmul _)) ((Yg.sub (kg.cube.cmul _)).sq.cmul _), gadd G3 (Yg.sq.cmul _), gadd G2 (rg.cmul _), gsub G1 (kg.cube.cmul _)]
  --> ⊢ ((((((∫ (x : Space), W.kf.cl (U x - ν + W.a2) ^ 3 * (U x - W.j * pp (U x - ν) ^ 2 - Y x) - Ψ (W.kf.cl (U x - ν + W.a2))) - ∫ (x : Space), ν * W.kf.cl (U x - ν + W.a2) ^ 3) + ∫ (x : Space), W.slope * pp (U x - (ν - W.a3))) + ∫ (x : Space), W.X2 * Y x ^ 2) - ∫ (x : Space), W.X2 * (Y x - (2 * W.X2)⁻¹ * W.kf.cl (U x - ν + W.a2) ^ 3) ^ 2) + …) + ↑N * ν + W.Bx * pp (W.nu2 - ν) ≤ …
  simp only [integral_const_mul, eM]
  --> ⊢ ((((… - ν * M + W.slope * ∫ (a : Space), pp (U a - (ν - W.a3))) + W.X2 * ∫ (a : Space), Y a ^ 2) - W.X2 * ∫ (a : Space), (Y a - (2 * W.X2)⁻¹ * W.kf.cl (U a - ν + W.a2) ^ 3) ^ 2) + …) + ↑N * ν + W.Bx * pp (W.nu2 - ν) ≤ (W.X2 * ∫ (a : Space), Y a ^ 2) + W.X3 * (W.y.dir W.sg).prs X + … + W.Cmf
  have n3 : W.nuf N (x ^ 3) ≤ ν := le_trans (by unfold nuf; gcongr) n1
  have n4 : W.eA < (W.nuf N (x ^ 3) - W.a3) / N := eA1.trans_le (by gcongr; /-> ⊢ W.nu1 ≤ W.nuf N (x ^ 3) -/ exact le_add_of_nonneg_right (by positivity))
  have n5 : (N - M) * W.nuf N M ≤ (N - x ^ 3) * W.nuf N (μ ^ 3) := by
    have := a0.trans an1; unfold nuf; gcongr; /-> this : 0 < W.nu1  ⊢ 0 ≤ ↑N - x ^ 3 -/ linarith
  have n6 : W.Bx * pp (W.nu2 - ν) ≤ W.Bx * pp (W.nu2 - W.nuf N (x ^ 3)) := by gcongr
  have n7 : ∫ y, pp (U y - (ν - W.a3)) ≤ N * (2 * π * W.A ^ 3 / (3 * ((W.nuf N (x ^ 3) - W.a3) / N - W.eA) ^ 2)) :=
    (halo _ (n4.trans_le (by gcongr))).trans (by have := sub_pos.2 n4; /-> this : 0 < (W.nuf N (x ^ 3) - W.a3) / ↑N - W.eA  ⊢ ↑N * (2 * π * W.A ^ 3 / (3 * ((ν - W.a3) / ↑N - W.eA) ^ 2)) ≤ ↑N * (2 * π * W.A ^ 3 / (3 * ((W.nuf N (x ^ 3) - W.a3) / ↑N - W.eA) ^ 2)) -/ gcongr)
  linear_combination sq0 + key + fin + n2 + n5 + n6 + W.slope * n7

lemma good (va : W.Valid N az Sh) (sh : Sh.Ok) (N0 : 0 < N) (az0 : 0 < az) (hZ : (Mix.one az).prs X ≤ W.hi) : W.Good X := by
  unpack'
  --> ok : W.Ok;  q0 : 0 < W.q;  k0 : 0 < W.k;  h0 : 0 < W.hs;  c0 : 0 < W.c;  c10 : 0 < W.c1
  --> Xg0 : 0 < W.Xg;  X00 : 0 < W.X0;  Xb0 : 0 < W.Xb;  s0 : 0 < W.sig;  a0 : 0 < W.a2;  l0 : 0 < W.l
  --> e0 : 0 < W.eps;  vc0 : 0 < W.vc;  g0 : 0 < W.gmax;  d0 : 0 < W.dmax;  p0 : 0 < W.pmax;  an0 : 0 ≤ W.an
  --> sg0 : 0 < W.sg;  sd0 : 0 < W.sd;  sg1 : W.sg < 1;  sd1 : W.sd < 1;  an1 : W.a2 < W.nu1
  --> Sk : W.S.sp 0 0 ≤ 1 / W.k;  eh : rexp (W.sig ^ 2 * W.l ^ 2 / 2 - W.l * W.a2) / W.l ≤ W.hs
  --> sl0 : 0 ≤ W.slope;  j0 : 0 ≤ W.j;  G0 : 0 ≤ W.gG;  H00 : 0 ≤ W.H0;  wm0 : 0 ≤ W.wmax;  y00 : 0 < W.y0
  --> A0 : 0 ≤ W.A;  eA0 : 0 ≤ W.eA;  Bx0 : 0 ≤ W.Bx;  n12 : W.nu1 < W.nu2;  a23 : W.a2 ≤ W.a3
  --> eA1 : W.eA < (W.nu1 - W.a3) / ↑N;  X20 : 0 < W.X2;  j1 : 10 * W.j * (W.Vmax - W.nu1) ≤ 8 * π * W.X3
  --> j2 : 8 * π * W.gG ≤ 4 * W.j * (0.9 - W.j * (W.Vmax - W.nu1));  L0 : 0 < LL;  C0 : 0 < W.C
  --> kg0 : 0 < W.kg
  obtain ⟨t0, t1, t2, t3, t4, x1, x2, bx⟩ := va.tops
  --> t0 : W.top N az 0 ≤ W.Vmax;  t1 : W.top N az 1 ≤ W.gmax;  t2 : W.top N az 2 ≤ W.pmax
  --> t3 : W.top N az 3 ≤ W.ng;  t4 : W.top N az 4 ≤ W.dmax;  x1 : 0 ≤ W.x1;  x2 : 0 ≤ W.x2
  --> bx : (W.x1 + 3 * W.C * W.x2) * W.hi + (1 + 3 * W.C) * W.bx * ↑N * ↑N ≤ W.Bx
  have hU := fun y => (sum_le_top va az0 hZ 0 y fun j => va.b0.le _ _).trans t0
  --> hU : ∀ (y : Space), ∑ j, W.U.k (X j) y ≤ W.Vmax
  refine ⟨hU, fun y => (sum_le_top va az0 hZ 1 y fun j => va.b1.le _ _).trans t1,
    fun y => by simpa [Mix.fld] using (sum_le_top va az0 hZ 2 y fun j => va.b2.le _ _).trans t2,
    fun y => (sum_le_top va az0 hZ 3 y fun j => va.b3.le _ _).trans t3, fun y => ?_, ?_, fun e he => ?_, fun v hv => ?_, mean_field va sh N0 hU⟩
  --> y : Space  ⊢ ∑ j, pp (W.s.k (X j) y - W.t.k (X j) y) - W.w.fld X y ≤ W.dmax
  · rw [Mix.fld, ← Finset.sum_sub_distrib]
    --> ⊢ ∑ x, (pp (W.s.k (X x) y - W.t.k (X x) y) - W.w.k (X x) y) ≤ W.dmax
    refine (sum_le_top va az0 hZ 4 y fun j => ?_).trans t4
    --> j : Fin N  ⊢ pp (W.s.k (X j) y - W.t.k (X j) y) - W.w.k (X j) y ≤ (W.E az 4).k (X j) y + W.off 4
    have a := va.b4.le (X j) y; have b := va.b5.le (X j) y
    --> a : (W.w.sc (-1)).k (X j) y ≤ (W.E az 4).k (X j) y + W.off 4
    --> b : ((W.s.add (W.t.sc (-1))).add (W.w.sc (-1))).k (X j) y ≤ (W.E az 4).k (X j) y + W.off 4
    simp only [Mix.k_add, Mix.k_sc] at a b
    --> a : -1 * W.w.k (X j) y ≤ (W.E az 4).k (X j) y + W.off 4
    --> b : W.s.k (X j) y + -1 * W.t.k (X j) y + -1 * W.w.k (X j) y ≤ (W.E az 4).k (X j) y + W.off 4
    exact sub_le_iff_le_add.2 (pp_le (by linarith) (by linarith))
  --> ⊢ W.Kx.prs X + 3 * W.C * ∑ i, ∑ j, |W.ss.k (X i) (X j)| ≤ W.Bx
  · have a := Finset.sum_le_sum (s := .univ) fun i _ => Finset.sum_le_sum (s := .univ) fun j _ => va.b7.le (X i) (X j)
    --> a : ∑ i, ∑ i_1, W.Kx.k (X i) (X i_1) ≤ ∑ i, ∑ i_1, (((Mix.one az).sc W.x1).k (X i) (X i_1) + W.bx)
    have b := Finset.sum_le_sum (s := .univ) fun i _ => Finset.sum_le_sum (s := .univ) fun j _ =>
      abs_le'.2 ⟨va.b8.le (X i) (X j), by simpa only [Mix.k_sc, neg_one_mul] using va.b9.le (X i) (X j)⟩
    --> b : ∑ i, ∑ i_1, |W.ss.k (X i) (X i_1)| ≤ ∑ i, ∑ i_1, (((Mix.one az).sc W.x2).k (X i) (X i_1) + W.bx)
    simp only [Mix.k_sc, Finset.sum_add_distrib, ← Finset.mul_sum, Finset.sum_const, Finset.card_fin, nsmul_eq_mul, Mix.prs] at a b hZ ⊢
    --> hZ : ∑ i, ∑ j, (Mix.one az).k (X i) (X j) ≤ W.hi
    --> a : ∑ i, ∑ i_1, W.Kx.k (X i) (X i_1) ≤ W.x1 * ∑ i, ∑ i_1, (Mix.one az).k (X i) (X i_1) + ↑N * (↑N * W.bx)
    --> b : ∑ i, ∑ i_1, |W.ss.k (X i) (X i_1)| ≤ W.x2 * ∑ i, ∑ i_1, (Mix.one az).k (X i) (X i_1) + ↑N * (↑N * W.bx)
    --> ⊢ ∑ i, ∑ j, W.Kx.k (X i) (X j) + 3 * W.C * ∑ i, ∑ j, |W.ss.k (X i) (X j)| ≤ W.Bx
    linear_combination a + 3 * W.C * b + bx + (W.x1 + 3 * W.C * W.x2) * hZ
  --> e : ℝ;  he : e ≤ W.Vmax + W.c * W.pmax  ⊢ W.S.rt (e - 20 * W.hs) ≤ GG W.k e ∧ GG W.k e ≤ W.S.rt e
  · obtain ⟨n0, z0, g0, g1, c⟩ := va.spline
    --> n0 : 0 < W.S.n;  z0 : W.S.a 0 = 0;  g0 : W.ge.x 0 ≤ 0;  g1 : W.Vmax + W.c * W.pmax < W.ge.x W.ge.n
    --> c : ∀ i < W.ge.n, W.S.rt (W.ge.x (i + 1) - 20 * W.hs) ≤ GG W.k (W.ge.x i) ∧ (W.ge.x (i + 1) ≤ min (W.k ^ 2) (5 * W.k ^ 3 * W.S.c 0) ∨ GG W.k (W.ge.x (i + 1)) ≤ W.S.rt (W.ge.x i))
    have T := trapG k0
    --> T : Trap (GG W.k) (fun e => _root_.t1 (e / W.k ^ 2)) fun e => 15 / 16 * √(e / W.k ^ 2) / W.k ^ 2
    have m : Monotone W.S.rt := fun a b h => Finset.sum_le_sum fun i hi => by have := ok.S.c hi; /-> a b : ℝ;  h : a ≤ b;  i : ℕ;  hi : i ∈ Finset.range W.S.n;  this : 0 ≤ W.S.c i  ⊢ W.S.c i * √(a - W.S.a i) ^ 3 ≤ W.S.c i * √(b - W.S.a i) ^ 3 -/ gcongr
    have z : ∀ e ≤ 0, W.S.rt e = 0 := fun e h => Finset.sum_eq_zero fun i hi => by
      --> he : e✝ ≤ W.Vmax + W.c * W.pmax;  h : e ≤ 0;  i : ℕ;  hi : i ∈ Finset.range W.S.n
      --> ⊢ W.S.c i * √(e - W.S.a i) ^ 3 = 0
      rw [Real.sqrt_eq_zero_of_nonpos (by linarith [ok.S.a hi])]; /-> ⊢ W.S.c i * 0 ^ 3 = 0 -/ simp
    rcases le_total e 0 with p | p
    --> p : e ≤ 0
    · simp [z e p, z (e - 20 * W.hs) (by linarith), (T.zero e p).1]
    --> p : 0 ≤ e
    obtain ⟨i, hi, l, u⟩ := grid_cover W.ge.x (g0.trans p) (he.trans_lt g1)
    --> i : ℕ;  hi : i < W.ge.n;  l : W.ge.x i ≤ e;  u : e < W.ge.x (i + 1)
    refine ⟨((m (by linarith)).trans (c i hi).1).trans (T.mono l), (c i hi).2.elim (fun h => ?_) fun h => ((T.mono u.le).trans h).trans (m l)⟩
    --> h : W.ge.x (i + 1) ≤ min (W.k ^ 2) (5 * W.k ^ 3 * W.S.c 0)  ⊢ GG W.k e ≤ W.S.rt e
    obtain ⟨a, b⟩ := lt_min_iff.1 (u.trans_le h)
    --> a : e < W.k ^ 2;  b : e < 5 * W.k ^ 3 * W.S.c 0
    refine le_trans ?_ (Finset.single_le_sum (f := fun i => W.S.c i * √(e - W.S.a i) ^ 3) (fun i hi => by have := ok.S.c hi; positivity) (Finset.mem_range.2 n0))
    --> ⊢ GG W.k e ≤ W.S.c 0 * √(e - W.S.a 0) ^ 3
    rw [GG, G1, if_pos ((div_lt_one (by positivity)).2 a), z0, sub_zero, Real.sqrt_div p, Real.sqrt_sq k0.le]
    --> ⊢ W.k ^ 2 * ((√e / W.k) ^ 5 / 5) ≤ W.S.c 0 * √e ^ 3
    rw [← Real.sq_sqrt p] at b
    --> b : √e ^ 2 < 5 * W.k ^ 3 * W.S.c 0
    have := mul_le_mul_of_nonneg_left b.le (by positivity : 0 ≤ √e ^ 3)
    --> this : √e ^ 3 * √e ^ 2 ≤ √e ^ 3 * (5 * W.k ^ 3 * W.S.c 0)
    generalize √e = x at this ⊢; field_simp; /-> x : ℝ;  this : x ^ 3 * x ^ 2 ≤ x ^ 3 * (5 * W.k ^ 3 * W.S.c 0)  ⊢ x ^ 5 ≤ W.k ^ 3 * x ^ 3 * 5 * W.S.c 0 -/ linarith
  --> v : ℝ;  hv : v ≤ W.Vmax - W.nu1
  --> ⊢ (6 * W.q * LL * (pp v / W.k - W.S.sp 1 v)) ^ 2 ≤ 4 * W.Xb * W.gG * pp v
  · rcases le_total v 0 with p | p
    --> p : v ≤ 0
    · simp [pp_neg p, ok.S.zero 0 p]
    --> p : 0 ≤ v
    obtain ⟨i, hi, l, u⟩ := grid_cover W.gv.x (x := v) (by linarith [va.loc.1]) (hv.trans_lt va.loc.2.1)
    --> i : ℕ;  hi : i < W.gv.n;  l : W.gv.x i ≤ v;  u : v < W.gv.x (i + 1)
    have n : 0 ≤ pp v / W.k - W.S.sp 1 v := by simpa using Par.sp_le ok 1 v
    have a : 6 * W.q * LL * (pp v / W.k - W.S.sp 1 v) ≤ 6 * W.q * LL * (pp (W.gv.x (i + 1)) / W.k - W.S.sp 1 (W.gv.x i)) := by
      gcongr; /-> ⊢ W.S.sp 1 (W.gv.x i) ≤ W.S.sp 1 v -/ exact ok.S.mono 1 l
    rcases min_le_iff.1 (va.loc.2.2 i hi).2 with c | c
    --> c : (6 * W.q * LL * (pp (W.gv.x (i + 1)) / W.k - W.S.sp 1 (W.gv.x i))) ^ 2 - 4 * W.Xb * W.gG * pp (W.gv.x i) ≤ 0
    · exact (pow_le_pow_left₀ (by positivity) a 2).trans ((sub_nonpos.1 c).trans (by gcongr))
    --> c : 6 * W.q * LL * (pp (W.gv.x (i + 1)) / W.k - W.S.sp 1 (W.gv.x i)) * (6 * W.q * LL / W.k) - 4 * W.Xb * W.gG ≤ 0
    · linear_combination pp v * (c + 6 * W.q * LL / W.k * a) + (6 * W.q * LL) ^ 2 * mul_nonneg n (ok.S.nn 1 v)

def kap (W : Win) (s : ℕ) : ℝ := if s = 1 then 1 / W.q else 2 / (W.q + 1)
def tot (W : Win) (az x m : ℝ) : Mix := (W.K.add ((Mix.one az).sc (-W.lam))).add (W.Ks x m)
def cost (W : Win) (N : ℕ) (az : ℝ) : ℝ := W.const N (N * √(π / (W.we * W.wk ^ 2)) ^ 3) + 3 * N * (W.wk ^ 2 / 8 + W.we / W.l) -
  N * (W.tot az 1 1).ev 0 + N * (N * (W.fl + W.fl2)) - W.lam * W.lo

structure Pairs (W : Win) (N s : ℕ) (az η : ℝ) : Prop where
  sign : 0 < W.wk ∧ 0 < W.we ∧ 0 ≤ W.lam ∧ 0 ≤ W.fl ∧ 0 ≤ W.fl2 ∧ 1 ≤ W.q ∧ (s = 1 ∨ W.q = s)
  big : (W.tot az (W.kap s) (W.ng + 2)).Chk W.gp η (1 / (1 - 4 * η * N) / 2) 0 W.fl
  small : (W.Ks (W.kap s) (W.ng + 2)).Below (W.Ks 0 (W.ng + 2)) W.gp W.fl2

def newton (η : ℝ) (X : Cf N) : ℝ := (1 - 4 * η * N)⁻¹ * ∑ i, ∑ j ∈ Finset.Iio i, (√(‖X i - X j‖ ^ 2 + η ^ 2))⁻¹

lemma newton_eq (η : ℝ) (X : Cf N) :
    newton η X = ∑ i, ∑ j, if i = j then 0 else 1 / (1 - 4 * η * N) / 2 / √(‖X j - X i‖ ^ 2 + η ^ 2) := by
  have : newton η X = ∑ i, ∑ j, if j < i then (1 - 4 * η * N)⁻¹ * (√(‖X i - X j‖ ^ 2 + η ^ 2))⁻¹ else 0 := by
    simp only [newton, Finset.mul_sum, ← Finset.mem_Iio, Fintype.sum_ite_mem]
  rw [← add_halves (newton η X)]; nth_rw 1 [this, Finset.sum_comm]
  --> ⊢ (∑ y, ∑ x, if y < x then (1 - 4 * η * ↑N)⁻¹ * (√(‖X x - X y‖ ^ 2 + η ^ 2))⁻¹ else 0) / 2 + newton η X / 2 = …
  simp only [this, Finset.sum_div, ← Finset.sum_add_distrib]; congr! 2 with i _ j
  --> i : Fin N;  a✝¹ : i ∈ Finset.univ;  j : Fin N;  a✝ : j ∈ Finset.univ
  --> ⊢ (if i < j then (1 - 4 * η * ↑N)⁻¹ * (√(‖X j - X i‖ ^ 2 + η ^ 2))⁻¹ else 0) / 2 + (if j < i then (1 - 4 * η * ↑N)⁻¹ * (√(‖X i - X j‖ ^ 2 + η ^ 2))⁻¹ else 0) / 2 = …
  rw [norm_sub_rev (X i)]; /-> ⊢ … + (if j < i then (1 - 4 * η * ↑N)⁻¹ * (√(‖X j - X i‖ ^ 2 + η ^ 2))⁻¹ else 0) / 2 = … -/ split_ifs <;> first | omega | ring

lemma bernoulli (N : ℕ) {q : ℝ} (q1 : 1 ≤ q) : ∃ V : Par.Cover N q (Fin N → Bool), ∀ i j, V.kap i j = if i = j then 1 else 1 / q := by
  have a : 0 ≤ 1 - 1 / q := sub_nonneg.2 (div_le_one_of_le₀ q1 (by linarith))
  have b : 0 < 1 / q := by positivity
  have key : ∀ S : Finset (Fin N), ∑ m : Fin N → Bool, (∏ l, if m l then 1 / q else 1 - 1 / q) * (if ∀ l ∈ S, m l then 1 else 0) = (1 / q) ^ S.card := fun S => by
    --> S : Finset (Fin N)
    --> ⊢ (∑ m, (∏ l, if m l = true then 1 / q else 1 - 1 / q) * if ∀ l ∈ S, m l = true then 1 else 0) = (1 / q) ^ S.card
    have := Fintype.prod_sum fun l (b : Bool) => (if b then 1 / q else 1 - 1 / q) * if l ∈ S then if b then 1 else 0 else 1
    --> this : (∏ i, ∑ j, (if j = true then 1 / q else 1 - 1 / q) * if i ∈ S then if j = true then 1 else 0 else 1) = ∑ x, ∏ i, (if x i = true then 1 / q else 1 - 1 / q) * if i ∈ S then if x i = true then 1 else 0 else 1
    simp only [Finset.prod_mul_distrib, Fintype.prod_ite_mem, Finset.prod_boole] at this
    --> this : … = ∑ x, (∏ x_1, if x x_1 = true then 1 / q else 1 - 1 / q) * if ∀ i ∈ S, x i = true then 1 else 0
    rw [← Finset.prod_const, ← Fintype.prod_ite_mem]; refine Eq.trans (by congr!) (this.symm.trans (Finset.prod_congr rfl fun l _ => ?_))
    --> l : Fin N;  x✝ : l ∈ Finset.univ
    --> ⊢ (∑ j, (if j = true then 1 / q else 1 - 1 / q) * if l ∈ S then if j = true then 1 else 0 else 1) = if l ∈ S then 1 / q else 1
    by_cases e : l ∈ S <;> simp [e]
  refine ⟨⟨fun m => {l | m l}, fun m => q * ∏ l, if m l then 1 / q else 1 - 1 / q, fun i j => if i = j then 1 else 1 / q,
    fun m => by positivity, ?_, fun i j => ?_, by simp, fun i j => ?_⟩, fun _ _ => rfl⟩
  --> ⊢ (∑ m, q * ∏ l, if m l = true then 1 / q else 1 - 1 / q) = q
  · rw [← Finset.mul_sum]; /-> ⊢ (q * ∑ i, ∏ l, if i l = true then 1 / q else 1 - 1 / q) = q -/ simpa using congrArg (q * ·) (key ∅)
  --> i j : Fin N
  --> ⊢ ∑ m, (q * ∏ l, if m l = true then 1 / q else 1 - 1 / q) * ((if i ∈ {l | m l = true} then 1 else 0) * if j ∈ {l | m l = true} then 1 else 0) = if i = j then 1 else 1 / q
  · have := key {i, j}
    --> this : (∑ m, (∏ l, if m l = true then 1 / q else 1 - 1 / q) * if ∀ l ∈ {i, j}, m l = true then 1 else 0) = (1 / q) ^ {i, j}.card
    simp only [Finset.forall_mem_insert, Finset.mem_singleton, forall_eq] at this
    --> this : (∑ x, (∏ l, if x l = true then 1 / q else 1 - 1 / q) * if x i = true ∧ x j = true then 1 else 0) = (1 / q) ^ {i, j}.card
    simp only [mul_assoc, ← Finset.mul_sum, ite_zero_mul_ite_zero, mul_one, Finset.mem_filter_univ, this]
    --> ⊢ q * (1 / q) ^ {i, j}.card = if i = j then 1 else 1 / q
    split_ifs with e <;> simp [e] <;> field_simp
  --> i j : Fin N  ⊢ |(if i = j then 1 else 1 / q) - 1 / q| ≤ 1
  · split_ifs <;> rw [abs_le] <;> constructor <;> linarith

theorem holds (va : W.Valid N az Sh) (sh : Sh.Ok) (N0 : 0 < N) (az0 : 0 < az) {s : ℕ} {η : ℝ} (pa : W.Pairs N s az η) (η0 : 0 < η)
    (η1 : 0 < 1 - 4 * η * N) (c : Fin N → Fin s) :
    Holds c {X | W.lo ≤ (Mix.one az).prs X ∧ (Mix.one az).prs X ≤ W.hi} fun X => newton η X - W.cost N az := by
  unpack'
  --> ok : W.Ok;  q0 : 0 < W.q;  k0 : 0 < W.k;  h0 : 0 < W.hs;  c0 : 0 < W.c;  c10 : 0 < W.c1
  --> Xg0 : 0 < W.Xg;  X00 : 0 < W.X0;  Xb0 : 0 < W.Xb;  s0 : 0 < W.sig;  a0 : 0 < W.a2;  l0 : 0 < W.l
  --> e0 : 0 < W.eps;  vc0 : 0 < W.vc;  g0 : 0 < W.gmax;  d0 : 0 < W.dmax;  p0 : 0 < W.pmax;  an0 : 0 ≤ W.an
  --> sg0 : 0 < W.sg;  sd0 : 0 < W.sd;  sg1 : W.sg < 1;  sd1 : W.sd < 1;  an1 : W.a2 < W.nu1
  --> Sk : W.S.sp 0 0 ≤ 1 / W.k;  eh : rexp (W.sig ^ 2 * W.l ^ 2 / 2 - W.l * W.a2) / W.l ≤ W.hs
  --> sl0 : 0 ≤ W.slope;  j0 : 0 ≤ W.j;  G0 : 0 ≤ W.gG;  H00 : 0 ≤ W.H0;  wm0 : 0 ≤ W.wmax;  y00 : 0 < W.y0
  --> A0 : 0 ≤ W.A;  eA0 : 0 ≤ W.eA;  Bx0 : 0 ≤ W.Bx;  n12 : W.nu1 < W.nu2;  a23 : W.a2 ≤ W.a3
  --> eA1 : W.eA < (W.nu1 - W.a3) / ↑N;  X20 : 0 < W.X2;  j1 : 10 * W.j * (W.Vmax - W.nu1) ≤ 8 * π * W.X3
  --> j2 : 8 * π * W.gG ≤ 4 * W.j * (0.9 - W.j * (W.Vmax - W.nu1));  L0 : 0 < LL;  C0 : 0 < W.C
  --> kg0 : 0 < W.kg
  obtain ⟨wk, we, lam, fl, fl2, q1, qs⟩ := pa.sign
  --> wk : 0 < W.wk;  we : 0 < W.we;  lam : 0 ≤ W.lam;  fl : 0 ≤ W.fl;  fl2 : 0 ≤ W.fl2;  q1 : 1 ≤ W.q
  --> qs : s = 1 ∨ W.q = ↑s
  have : NeZero N := ⟨N0.ne'⟩
  have sp : 0 < s := (c 0).pos
  have Zs : ∀ (p : Equiv.Perm (Fin N)) (X : Cf N), (Mix.one az).prs (X ∘ p) = (Mix.one az).prs X := fun p X =>
    Fintype.sum_equiv p _ _ fun _ => Fintype.sum_equiv p _ _ fun _ => rfl
  have nc : Continuous (newton (N := N) η) := by unfold newton; /-> ⊢ Continuous fun X => (1 - 4 * η * ↑N)⁻¹ * ∑ i, ∑ j < i, (√(‖X i - X j‖ ^ 2 + η ^ 2))⁻¹ -/ fun_prop (disch := intros; positivity)
  set S := {X : Cf N | W.lo ≤ (Mix.one az).prs X ∧ (Mix.one az).prs X ≤ W.hi}
  --> ⊢ Holds c S fun X => newton η X - W.cost N az
  have base := fun {T : Type} [Fintype T] (c : Fin N → Fin s) (V : Par.Cover N W.q T) hc =>
    Holds.window (c := c) (S := S) wk we l0 (by fun_prop) fun ω a b d e => Par.holds ok V hc (fun X hX => good va sh N0 az0 hX.2) a b d e
  --> base : ∀ {T : Type} [inst : Fintype T] (c : Fin N → Fin s) (V : Par.Cover N W.q T), (∀ (m : T), ∀ i ∈ V.A m, ∀ j ∈ V.A m, c i = c j) → Holds c S fun X => W.K.prs X + ∑ i, ∑ j, (W.Ks (V.kap i j) (if i = j then 1 else W.ng + 2)).k (X i) (X j) - W.const N (↑N * √(π / (W.we * W.wk ^ 2)) ^ 3) - 3 * ↑N * (W.wk ^ 2 / 8 + W.we / W.l)
  have aff : ∀ x m (a b : Space), (W.Ks x m).k a b = (W.Ks 0 m).k a b + x * ((W.Ks 1 m).k a b - (W.Ks 0 m).k a b) := by
    intros; simp only [Par.Ks, Mix.k_add, Mix.k_sc]; /-> a✝ b✝ : Space  ⊢ (long) -/ ring
  have le : ∀ (X : Cf N) (k : Fin N → Fin N → ℝ), (∀ i, k i i = 1) → (∀ i j, i ≠ j → k i j ∈ Icc 0 (W.kap s)) →
      newton η X - W.cost N az + W.lam * ((Mix.one az).prs X - W.lo) ≤
      W.K.prs X + ∑ i, ∑ j, (W.Ks (k i j) (if i = j then 1 else W.ng + 2)).k (X i) (X j) - W.const N (N * √(π / (W.we * W.wk ^ 2)) ^ 3) -
        3 * N * (W.wk ^ 2 / 8 + W.we / W.l) := fun X k k1 k2 => by
    --> X : Cf N;  k : Fin N → Fin N → ℝ;  k1 : ∀ (i : Fin N), k i i = 1
    --> k2 : ∀ (i j : Fin N), i ≠ j → k i j ∈ Icc 0 (W.kap s)
    --> ⊢ newton η X - W.cost N az + W.lam * ((Mix.one az).prs X - W.lo) ≤ W.K.prs X + ∑ i, ∑ j, (W.Ks (k i j) (if i = j then 1 else W.ng + 2)).k (X i) (X j) - W.const N (↑N * √(π / (W.we * W.wk ^ 2)) ^ 3) - 3 * ↑N * (W.wk ^ 2 / 8 + W.we / W.l)
    have : ∀ i j, (if i = j then 0 else 1 / (1 - 4 * η * N) / 2 / √(‖X j - X i‖ ^ 2 + η ^ 2)) + (if i = j then (W.tot az 1 1).ev 0 else 0) ≤
        (W.tot az (k i j) (if i = j then 1 else W.ng + 2)).k (X i) (X j) + (W.fl + W.fl2) := fun i j => by
      --> i j : Fin N
      --> ⊢ ((if i = j then 0 else 1 / (1 - 4 * η * ↑N) / 2 / √(‖X j - X i‖ ^ 2 + η ^ 2)) + if i = j then (W.tot az 1 1).ev 0 else 0) ≤ (W.tot az (k i j) (if i = j then 1 else W.ng + 2)).k (X i) (X j) + (W.fl + W.fl2)
      split_ifs with e
      --> e : i = j  ⊢ 0 + (W.tot az 1 1).ev 0 ≤ (W.tot az (k i j) 1).k (X i) (X j) + (W.fl + W.fl2)
      · rw [e, k1, Mix.k_self]; /-> ⊢ 0 + (W.tot az 1 1).ev 0 ≤ (W.tot az 1 1).ev 0 + (W.fl + W.fl2) -/ linarith
      --> e : ¬i = j  ⊢ … + 0 ≤ (W.tot az (k i j) (W.ng + 2)).k (X i) (X j) + (W.fl + W.fl2)
      have a : _ ≤ Mix.k _ (X i) (X j) := pa.big.le η0 (by positivity) le_rfl (sq_nonneg ‖X j - X i‖)
      --> a : 1 / (1 - 4 * η * ↑N) / 2 / √(‖X j - X i‖ ^ 2 + η ^ 2) - 0 / √(‖X j - X i‖ ^ 2 + η ^ 2) - W.fl ≤ (W.tot az (W.kap s) (W.ng + 2)).k (X i) (X j)
      have b := pa.small.le (X i) (X j)
      --> b : (W.Ks (W.kap s) (W.ng + 2)).k (X i) (X j) ≤ (W.Ks 0 (W.ng + 2)).k (X i) (X j) + W.fl2
      simp only [tot, Mix.k_add, zero_div] at a ⊢
      --> a : … - 0 - W.fl ≤ W.K.k (X i) (X j) + ((Mix.one az).sc (-W.lam)).k (X i) (X j) + (W.Ks (W.kap s) (W.ng + 2)).k (X i) (X j)
      --> ⊢ … ≤ W.K.k (X i) (X j) + ((Mix.one az).sc (-W.lam)).k (X i) (X j) + (W.Ks (k i j) (W.ng + 2)).k (X i) (X j) + (W.fl + W.fl2)
      rw [aff] at a b ⊢
      --> b : (W.Ks 0 (W.ng + 2)).k (X i) (X j) + W.kap s * ((W.Ks 1 (W.ng + 2)).k (X i) (X j) - (W.Ks 0 (W.ng + 2)).k (X i) (X j)) ≤ …
      --> a : … ≤ … + ((W.Ks 0 (W.ng + 2)).k (X i) (X j) + W.kap s * ((W.Ks 1 (W.ng + 2)).k (X i) (X j) - (W.Ks 0 (W.ng + 2)).k (X i) (X j)))
      --> ⊢ … ≤ … + ((W.Ks 0 (W.ng + 2)).k (X i) (X j) + k i j * ((W.Ks 1 (W.ng + 2)).k (X i) (X j) - (W.Ks 0 (W.ng + 2)).k (X i) (X j))) + (W.fl + W.fl2)
      rcases le_total 0 ((W.Ks 1 (W.ng + 2)).k (X i) (X j) - (W.Ks 0 (W.ng + 2)).k (X i) (X j)) with z | z
      --> z : 0 ≤ (W.Ks 1 (W.ng + 2)).k (X i) (X j) - (W.Ks 0 (W.ng + 2)).k (X i) (X j)
      · linear_combination a + b + mul_nonneg (k2 i j e).1 z
      --> z : (W.Ks 1 (W.ng + 2)).k (X i) (X j) - (W.Ks 0 (W.ng + 2)).k (X i) (X j) ≤ 0
      · linear_combination a + fl2 + mul_le_mul_of_nonpos_right (k2 i j e).2 z
    have := Finset.sum_le_sum (s := .univ) fun i _ => Finset.sum_le_sum (s := .univ) fun j _ => this i j
    --> this : ∑ i, ∑ i_1, ((if i = i_1 then 0 else 1 / (1 - 4 * η * ↑N) / 2 / √(‖X i_1 - X i‖ ^ 2 + η ^ 2)) + if i = i_1 then (W.tot az 1 1).ev 0 else 0) ≤ ∑ i, ∑ i_1, ((W.tot az (k i i_1) (if i = i_1 then 1 else W.ng + 2)).k (X i) (X i_1) + (W.fl + W.fl2))
    simp only [tot, cost, Mix.k_add, Mix.k_sc, Finset.sum_add_distrib, ← newton_eq, Finset.sum_ite_eq, Finset.mem_univ, if_true,
      Finset.sum_const, Finset.card_fin, nsmul_eq_mul, ← Finset.mul_sum, Mix.prs] at this ⊢
    --> this : newton η X + ↑N * ((W.K.add ((Mix.one az).sc (-W.lam))).add (W.Ks 1 1)).ev 0 ≤ ∑ x, ∑ x_1, W.K.k (X x) (X x_1) + -W.lam * ∑ i, ∑ i_1, (Mix.one az).k (X i) (X i_1) + ∑ x, ∑ x_1, (W.Ks (k x x_1) (if x = x_1 then 1 else W.ng + 2)).k (X x) (X x_1) + (↑N * (↑N * W.fl) + ↑N * (↑N * W.fl2))
    --> ⊢ newton η X - (… + … - ↑N * ((W.K.add ((Mix.one az).sc (-W.lam))).add (W.Ks 1 1)).ev 0 + ↑N * (↑N * (W.fl + W.fl2)) - W.lam * W.lo) + W.lam * (∑ i, ∑ j, (Mix.one az).k (X i) (X j) - W.lo) ≤ ∑ i, ∑ j, W.K.k (X i) (X j) + ∑ i, ∑ j, (W.Ks (k i j) (if i = j then 1 else W.ng + 2)).k (X i) (X j) - W.const N (↑N * √(π / (W.we * W.wk ^ 2)) ^ 3) - 3 * ↑N * (W.wk ^ 2 / 8 + W.we / W.l)
    linear_combination this
  refine Holds.mono (W := fun X => newton η X - W.cost N az + W.lam * ((Mix.one az).prs X - W.lo)) ?_ (by fun_prop) (by fun_prop)
    fun X hX => le_add_of_nonneg_right (mul_nonneg lam (sub_nonneg.2 hX.1))
  --> ⊢ Holds c S fun X => newton η X - W.cost N az + W.lam * ((Mix.one az).prs X - W.lo)
  by_cases s1 : s = 1
  --> s1 : s = 1
  · obtain ⟨V, hV⟩ := bernoulli N q1
    --> V : Par.Cover N W.q (Fin N → Bool);  hV : ∀ (i j : Fin N), V.kap i j = if i = j then 1 else 1 / W.q
    exact (base c V fun _ _ _ _ _ => by omega).mono (by fun_prop) (by fun_prop) fun X _ =>
      le X _ V.k1 fun i j e => by simp [hV, e, kap, s1, q0.le]
  --> s1 : ¬s = 1
  have qs := qs.resolve_left s1
  --> qs : W.q = ↑s
  refine Holds.spin sp (fun p X h => by simpa only [S, mem_setOf, Zs] using h)
    (W0 := fun X => W.K.prs X + ∑ i, ∑ j, (W.Ks 0 (if i = j then 1 else W.ng + 2)).k (X i) (X j) - W.const N (N * √(π / (W.we * W.wk ^ 2)) ^ 3) -
        3 * N * (W.wk ^ 2 / 8 + W.we / W.l))
    (K := fun i j X => (W.Ks 1 (if i = j then 1 else W.ng + 2)).k (X i) (X j) - (W.Ks 0 (if i = j then 1 else W.ng + 2)).k (X i) (X j))
    (by fun_prop) (by fun_prop) (by fun_prop) (fun p X => ?_) (fun c => ?_) (fun X k k1 k2 => ?_) c
  --> p : Equiv.Perm (Fin N);  X : Fin N → Space
  --> ⊢ newton η (X ∘ ⇑p) - W.cost N az + W.lam * ((Mix.one az).prs (X ∘ ⇑p) - W.lo) = …
  · rw [Zs, newton_eq, newton_eq]; congr 2; /-> ⊢ (∑ i, ∑ j, if i = j then 0 else 1 / (1 - 4 * η * ↑N) / 2 / √(‖(X ∘ ⇑p) j - (X ∘ ⇑p) i‖ ^ 2 + η ^ 2)) = ∑ i, ∑ j, if i = j then 0 else 1 / (1 - 4 * η * ↑N) / 2 / √(‖X j - X i‖ ^ 2 + η ^ 2) -/ exact Fintype.sum_equiv p _ _ fun _ => Fintype.sum_equiv p _ _ fun _ => by simp
  --> ⊢ Holds c S fun X => W.K.prs X + ∑ i, ∑ j, (W.Ks 0 (if i = j then 1 else W.ng + 2)).k (X i) (X j) - W.const N (↑N * √(π / (W.we * W.wk ^ 2)) ^ 3) - 3 * ↑N * (W.wk ^ 2 / 8 + W.we / W.l) + ∑ i, ∑ j, (if c i = c j then 1 else 0) * ((W.Ks 1 (if i = j then 1 else W.ng + 2)).k (X i) (X j) - (W.Ks 0 (if i = j then 1 else W.ng + 2)).k (X i) (X j))
  · refine (base c ⟨fun m : Fin s => {i | c i = m}, 1, fun i j => if c i = c j then 1 else 0, by simp, by simp [qs], by simp, by simp, fun i j => ?_⟩
      (by simp +contextual)).mono (by fun_prop) (by fun_prop) fun X _ => ?_
    --> i j : Fin N  ⊢ |(if c i = c j then 1 else 0) - 1 / W.q| ≤ 1
    · have a := div_le_one_of_le₀ q1 q0.le
      --> a : 1 / W.q ≤ 1
      have b : 0 < 1 / W.q := by positivity
      split_ifs <;> rw [abs_le] <;> constructor <;> linarith
    --> X : Cf N;  x✝ : X ∈ S
    --> ⊢ … ≤ W.K.prs X + ∑ i, ∑ j, (W.Ks ({ A := fun m => {i | c i = m}, wt := 1, kap := fun i j => if c i = c j then 1 else 0, w0 := ⋯, w1 := ⋯, w2 := ⋯, k1 := ⋯, kb := ⋯ }.kap i j) (if i = j then 1 else W.ng + 2)).k (X i) (X j) - W.const N (↑N * √(π / (W.we * W.wk ^ 2)) ^ 3) - 3 * ↑N * (W.wk ^ 2 / 8 + W.we / W.l)
    · simp only [aff (ite _ _ _), Finset.sum_add_distrib]; /-> ⊢ … ≤ W.K.prs X + (∑ i, ∑ j, (W.Ks 0 (if i = j then 1 else W.ng + 2)).k (X i) (X j) + ∑ i, ∑ j, (if c i = c j then 1 else 0) * ((W.Ks 1 (if i = j then 1 else W.ng + 2)).k (X i) (X j) - (W.Ks 0 (if i = j then 1 else W.ng + 2)).k (X i) (X j))) - … - … -/ linarith
  --> X : Cf N;  k : Fin N → Fin N → ℝ;  k1 : ∀ (i : Fin N), k i i = 1
  --> k2 : ∀ (i j : Fin N), i ≠ j → k i j ∈ Icc 0 (2 / (↑s + 1))
  --> ⊢ … ≤ W.K.prs X + ∑ i, ∑ j, (W.Ks 0 (if i = j then 1 else W.ng + 2)).k (X i) (X j) - W.const N (↑N * √(π / (W.we * W.wk ^ 2)) ^ 3) - 3 * ↑N * (W.wk ^ 2 / 8 + W.we / W.l) + ∑ i, ∑ j, k i j * ((W.Ks 1 (if i = j then 1 else W.ng + 2)).k (X i) (X j) - (W.Ks 0 (if i = j then 1 else W.ng + 2)).k (X i) (X j))
  · refine (le X k k1 (by simpa only [kap, if_neg s1, qs] using k2)).trans ?_
    --> ⊢ W.K.prs X + ∑ i, ∑ j, (W.Ks (k i j) (if i = j then 1 else W.ng + 2)).k (X i) (X j) - … - … ≤ W.K.prs X + ∑ i, ∑ j, … - W.const N (↑N * √(π / (W.we * W.wk ^ 2)) ^ 3) - 3 * ↑N * (W.wk ^ 2 / 8 + W.we / W.l) + ∑ i, ∑ j, k i j * ((W.Ks 1 (if i = j then 1 else W.ng + 2)).k (X i) (X j) - (W.Ks 0 (if i = j then 1 else W.ng + 2)).k (X i) (X j))
    simp only [aff (k _ _), Finset.sum_add_distrib]; linarith

lemma grad_le (va : W.Valid N az Sh) (az0 : 0 < az) (t0 : 0 ≤ W.top N az 5) (hZ : (Mix.one az).prs X ≤ W.hi) :
    ∑ i, gri i (Mix.one az).prs X ≤ 5.89 * az * W.top N az 5 * W.hi := by
  grw [← hZ, Mix.prs, Finset.sum_comm, Finset.mul_sum]
  --> ⊢ ∑ i, gri i (Mix.one az).prs X ≤ ∑ i, 5.89 * az * W.top N az 5 * ∑ x, (Mix.one az).k (X x) (X i)
  refine Finset.sum_le_sum fun i _ => ?_
  --> i : Fin N;  x✝ : i ∈ Finset.univ
  --> ⊢ gri i (Mix.one az).prs X ≤ 5.89 * az * W.top N az 5 * ∑ x, (Mix.one az).k (X x) (X i)
  have d : ∀ l, dd (Pi.single i (ee l)) (Mix.one az).prs X = -4 * az * ∑ j, (X i - X j) l * (Mix.one az).k (X j) (X i) := fun l => by
    --> l : Fin 3
    --> ⊢ dd (Pi.single i (ee l)) (Mix.one az).prs X = -4 * az * ∑ j, (X i - X j).ofLp l * (Mix.one az).k (X j) (X i)
    have : ∀ a b, dd (Pi.single i (ee l)) (fun X : Cf N => (Mix.one az).k (X a) (X b)) X =
        ((if b = i then 1 else 0) - if a = i then 1 else 0) * (-2 * az * ((X b - X a) l * (Mix.one az).k (X a) (X b))) := fun a b => by
      --> a b : Fin N
      --> ⊢ dd (Pi.single i (ee l)) (fun X => (Mix.one az).k (X a) (X b)) X = ((if b = i then 1 else 0) - if a = i then 1 else 0) * (-2 * az * ((X b - X a).ofLp l * (Mix.one az).k (X a) (X b)))
      have h := dd_aff (f := fun y => (Mix.one az).k 0 y) (A := fun X : Cf N => X b - X a) (y := X) (w := Pi.single i (ee l))
        (v := ((if b = i then 1 else 0) - if a = i then 1 else 0 : ℝ) • ee l) (by fun_prop) (by fun_prop) fun t => by
          --> t : ℝ  ⊢ (X + t • Pi.single i (ee l)) b - (X + t • Pi.single i (ee l)) a = X b - X a + t • … • ee l
          simp only [Pi.add_apply, Pi.smul_apply, Pi.single_apply]; /-> ⊢ (X b + t • if b = i then ee l else 0) - (X a + t • if a = i then ee l else 0) = … -/ split_ifs <;> module
      --> h : dd (Pi.single i (ee l)) (fun y => (Mix.one az).k 0 (y b - y a)) X = dd (((if b = i then 1 else 0) - if a = i then 1 else 0) • ee l) (fun y => (Mix.one az).k 0 y) (X b - X a)
      have k := Mix.k_dd (M := .one az) (x := 0) (y := X b - X a) l
      --> k : dd (ee l) (fun y => (Mix.one az).k 0 y) (X b - X a) = 2 * ((X b - X a - 0).ofLp l * (Mix.one az).der.k 0 (X b - X a))
      unfold dd at h k; rw [map_smul, k] at h
      --> h : (fderiv ℝ … X) (Pi.single i (ee l)) = … • (2 * ((X b - X a - 0).ofLp l * (Mix.one az).der.k 0 (X b - X a)))
      --> k : (fderiv ℝ (fun y => (Mix.one az).k 0 y) (X b - X a)) (ee l) = …
      simp only [Mix.k, sub_zero] at h
      --> h : (fderiv ℝ (fun y => (Mix.one az).ev (‖y b - y a‖ ^ 2)) X) (Pi.single i (ee l)) = … • (2 * ((X b - X a).ofLp l * (Mix.one az).der.ev (‖X b - X a‖ ^ 2)))
      refine h.trans ?_
      --> ⊢ … • (2 * ((X b - X a).ofLp l * (Mix.one az).der.ev (‖X b - X a‖ ^ 2))) = ((if b = i then 1 else 0) - if a = i then 1 else 0) * …
      rw [smul_eq_mul]; congr 1; simp [Mix.k, Mix.ev, Mix.one, Mix.der]; /-> ⊢ 2 * (((X b).ofLp l - (X a).ofLp l) * (az * rexp (-(az * ‖X b - X a‖ ^ 2)))) = 2 * az * (((X b).ofLp l - (X a).ofLp l) * rexp (-(az * ‖X b - X a‖ ^ 2))) -/ ring
    unfold Mix.prs; dsimp'
    --> ⊢ ∑ x, ∑ i_1, dd (Pi.single i (ee l)) (fun x_1 => (Mix.one az).k (x_1 x) (x_1 i_1)) X = -4 * az * ∑ x, (X i - X x).ofLp l * (Mix.one az).k (X x) (X i)
    simp only [this, sub_mul, ite_mul, one_mul, zero_mul, Finset.sum_sub_distrib, Finset.sum_ite_eq', Finset.mem_univ, if_true, Finset.sum_ite_irrel, Finset.sum_const_zero]
    --> ⊢ ∑ x, -2 * az * ((X i - X x).ofLp l * (Mix.one az).k (X x) (X i)) - ∑ x, -2 * az * ((X x - X i).ofLp l * (Mix.one az).k (X i) (X x)) = …
    rw [← Finset.sum_sub_distrib, Finset.mul_sum]; congr! 1; simp [Mix.k_symm _ (X i)]; /-> a✝ : x✝ ∈ Finset.univ  ⊢ -(2 * az * (((X i).ofLp l - (X x✝).ofLp l) * (Mix.one az).k (X x✝) (X i))) + 2 * az * (((X x✝).ofLp l - (X i).ofLp l) * (Mix.one az).k (X x✝) (X i)) = -(4 * az * (((X i).ofLp l - (X x✝).ofLp l) * (Mix.one az).k (X x✝) (X i))) -/ ring
  have k0 : ∀ j, 0 < (Mix.one az).k (X j) (X i) := fun j => by rw [Mix.k_one]; /-> j : Fin N  ⊢ 0 < rexp (-az * ‖X i - X j‖ ^ 2) -/ positivity
  have p := Finset.sum_pos (s := .univ) (fun j _ => k0 j) ⟨i, by simp⟩
  --> p : 0 < ∑ i_1, (Mix.one az).k (X i_1) (X i)
  obtain ⟨m, hm⟩ : ∃ m : Space, ∀ l, ∑ j, (X i - X j) l * (Mix.one az).k (X j) (X i) = m l * ∑ j, (Mix.one az).k (X j) (X i) :=
    ⟨.toLp 2 fun l => (∑ j, (X i - X j) l * (Mix.one az).k (X j) (X i)) / ∑ j, (Mix.one az).k (X j) (X i), fun l => (div_mul_cancel₀ _ p.ne').symm⟩
  have t := sum_le_top va az0 hZ 5 (X i - m)
    (f := fun j => Real.exp 1 * az * ∑ l, (2 * m l * ((X i - X j) l * (Mix.one az).k (X j) (X i)) - m l ^ 2 * (Mix.one az).k (X j) (X i))) fun j => le_trans (by
      --> j : Fin N
      --> ⊢ rexp 1 * az * ∑ l, (2 * m.ofLp l * ((X i - X j).ofLp l * (Mix.one az).k (X j) (X i)) - m.ofLp l ^ 2 * (Mix.one az).k (X j) (X i)) ≤ (Mix.one az).k (X j) (X i - m)
      rw [Mix.k_one (y := X i - m), show -az * ‖X i - m - X j‖ ^ 2 = 1 + (az * ∑ l, (2 * m l * (X i - X j) l - m l ^ 2) - 1) + -az * ‖X i - X j‖ ^ 2 by
        simp [EuclideanSpace.real_norm_sq_eq, Fin.sum_univ_three]; ring, Real.exp_add, Real.exp_add, ← Mix.k_one]
      --> ⊢ … ≤ rexp 1 * rexp (az * ∑ l, (2 * m.ofLp l * (X i - X j).ofLp l - m.ofLp l ^ 2) - 1) * (Mix.one az).k (X j) (X i)
      have := k0 j
      --> this : 0 < (Mix.one az).k (X j) (X i)
      grw [← Real.add_one_le_exp (_ - 1)]; simp only [Fin.sum_univ_three]; linarith only []) (va.b6.le _ _)
  --> t : ∑ j, rexp 1 * az * ∑ l, (2 * m.ofLp l * ((X i - X j).ofLp l * (Mix.one az).k (X j) (X i)) - m.ofLp l ^ 2 * (Mix.one az).k (X j) (X i)) ≤ W.top N az 5
  rw [← Finset.mul_sum, Finset.sum_comm] at t
  --> t : rexp 1 * az * ∑ y, ∑ x, (2 * m.ofLp y * ((X i - X x).ofLp y * (Mix.one az).k (X x) (X i)) - m.ofLp y ^ 2 * (Mix.one az).k (X x) (X i)) ≤ W.top N az 5
  simp only [Finset.sum_sub_distrib, ← Finset.mul_sum, hm, gri, d] at t ⊢
  --> t : rexp 1 * az * (∑ x, 2 * m.ofLp x * (m.ofLp x * ∑ j, (Mix.one az).k (X j) (X i)) - ∑ x, m.ofLp x ^ 2 * ∑ j, (Mix.one az).k (X j) (X i)) ≤ W.top N az 5
  --> ⊢ ∑ x, (-4 * az * (m.ofLp x * ∑ j, (Mix.one az).k (X j) (X i))) ^ 2 ≤ 5.89 * az * W.top N az 5 * ∑ j, (Mix.one az).k (X j) (X i)
  simp only [Fin.sum_univ_three] at t ⊢
  --> t : rexp 1 * az * (2 * m.ofLp 0 * (m.ofLp 0 * ∑ j, (Mix.one az).k (X j) (X i)) + 2 * m.ofLp 1 * (m.ofLp 1 * ∑ j, (Mix.one az).k (X j) (X i)) + 2 * m.ofLp 2 * (m.ofLp 2 * ∑ j, (Mix.one az).k (X j) (X i)) - (m.ofLp 0 ^ 2 * ∑ j, (Mix.one az).k (X j) (X i) + m.ofLp 1 ^ 2 * ∑ j, (Mix.one az).k (X j) (X i) + m.ofLp 2 ^ 2 * ∑ j, (Mix.one az).k (X j) (X i))) ≤ W.top N az 5
  --> ⊢ (-4 * az * (m.ofLp 0 * ∑ j, (Mix.one az).k (X j) (X i))) ^ 2 + (-4 * az * (m.ofLp 1 * ∑ j, (Mix.one az).k (X j) (X i))) ^ 2 + (-4 * az * (m.ofLp 2 * ∑ j, (Mix.one az).k (X j) (X i))) ^ 2 ≤ …
  generalize ∑ j, (Mix.one az).k (X j) (X i) = φ at t p ⊢
  --> φ : ℝ
  --> t : rexp 1 * az * (2 * m.ofLp 0 * (m.ofLp 0 * φ) + 2 * m.ofLp 1 * (m.ofLp 1 * φ) + 2 * m.ofLp 2 * (m.ofLp 2 * φ) - (m.ofLp 0 ^ 2 * φ + m.ofLp 1 ^ 2 * φ + m.ofLp 2 ^ 2 * φ)) ≤ W.top N az 5
  --> p : 0 < φ
  --> ⊢ (-4 * az * (m.ofLp 0 * φ)) ^ 2 + (-4 * az * (m.ofLp 1 * φ)) ^ 2 + (-4 * az * (m.ofLp 2 * φ)) ^ 2 ≤ 5.89 * az * W.top N az 5 * φ
  linear_combination 5.89 * az * φ * t + (az * φ) ^ 2 * (m 0 ^ 2 + m 1 ^ 2 + m 2 ^ 2) * (by linarith [Real.exp_one_gt_d9] : 16 ≤ 5.89 * Real.exp 1)

end Win

/-- The ranges of the crowding cover all configurations, and `E i` pays for all ranges from number `i` on. -/
def Ladder (W : ℕ → Win) (n N : ℕ) (az η : ℝ) (E : ℕ → ℝ) : Prop := 0 < az ∧ 0 < η ∧ 0 < 1 - 4 * η * N ∧ 0 ≤ E 0 ∧
  (W 0).lo ≤ 0 ∧ (N : ℝ) * N ≤ (W n).hi ∧ (W n).cost N az ≤ E n ∧ ∀ i < n, 0 ≤ (W i).top N az 5 ∧ 0 ≤ (W i).hi ∧ (W (i + 1)).lo < (W i).hi ∧
    max ((W i).cost N az) (E (i + 1)) + 1.26 * (5.89 * az * (W i).top N az 5 * (W i).hi) / ((W i).hi - (W (i + 1)).lo) ^ 2 ≤ E i

lemma IsState.adm {ψ : Cf fermions → ℝ} (h : IsState fermions ψ) : Adm (fun i : Fin fermions => Fin.ofNat spins i) ψ :=
  ⟨h.1.of_le (by simp), h.2.1, fun i j a b => h.2.2.1 i j a (congrArg Fin.val b)⟩

theorem lower_bound {W : ℕ → Win} {n : ℕ} {az η b : ℝ} {E : ℕ → ℝ} {Sh : ℕ → Shape} (sh : ∀ i < n + 1, (Sh i).Ok) (la : Ladder W n fermions az η E)
    (va : ∀ i < n + 1, (W i).Valid fermions az (Sh i)) (pa : ∀ i < n + 1, (W i).Pairs fermions spins az η) (hb : b ≤ -E 0) : Claim b := by
  obtain ⟨az0, η0, η1, E0, lo, hi, last, st⟩ := la
  --> az0 : 0 < az;  η0 : 0 < η;  η1 : 0 < 1 - 4 * η * ↑fermions;  E0 : 0 ≤ E 0;  lo : (W 0).lo ≤ 0
  --> hi : ↑fermions * ↑fermions ≤ (W n).hi;  last : (W n).cost fermions az ≤ E n
  --> st : ∀ i < n, 0 ≤ (W i).top fermions az 5 ∧ 0 ≤ (W i).hi ∧ (W (i + 1)).lo < (W i).hi ∧ max ((W i).cost fermions az) (E (i + 1)) + 1.26 * (5.89 * az * (W i).top fermions az 5 * (W i).hi) / ((W i).hi - (W (i + 1)).lo) ^ 2 ≤ E i
  refine fun ψ hψ => hb.trans (Holds.energy η0 η1 E0 ?_ hψ.adm hψ.2.2.2)
  --> ψ : (Fin fermions → Space) → ℝ;  hψ : IsState fermions ψ
  --> ⊢ Holds (fun i => Fin.ofNat spins ↑i) univ fun X => (1 - 4 * η * ↑fermions)⁻¹ * ∑ i, ∑ j < i, (√(‖X i - X j‖ ^ 2 + η ^ 2))⁻¹ - E 0
  generalize (fun i : Fin fermions => Fin.ofNat spins i) = c
  --> c : Fin fermions → Fin spins
  --> ⊢ Holds c univ fun X => (1 - 4 * η * ↑fermions)⁻¹ * ∑ i, ∑ j < i, (√(‖X i - X j‖ ^ 2 + η ^ 2))⁻¹ - E 0
  have N0 : 0 < fermions := by decide
  clear hψ ψ
  generalize fermions = N at *
  --> N : ℕ;  va : ∀ i < n + 1, (W i).Valid N az (Sh i);  pa : ∀ i < n + 1, (W i).Pairs N spins az η
  --> η1 : 0 < 1 - 4 * η * ↑N;  hi : ↑N * ↑N ≤ (W n).hi;  last : (W n).cost N az ≤ E n
  --> st : ∀ i < n, 0 ≤ (W i).top N az 5 ∧ 0 ≤ (W i).hi ∧ (W (i + 1)).lo < (W i).hi ∧ max ((W i).cost N az) (E (i + 1)) + 1.26 * (5.89 * az * (W i).top N az 5 * (W i).hi) / ((W i).hi - (W (i + 1)).lo) ^ 2 ≤ E i
  --> c : Fin N → Fin spins;  N0 : 0 < N
  --> ⊢ Holds c univ fun X => (1 - 4 * η * ↑N)⁻¹ * ∑ i, ∑ j < i, (√(‖X i - X j‖ ^ 2 + η ^ 2))⁻¹ - E 0
  have nc : Continuous (Win.newton (N := N) η) := by unfold Win.newton; fun_prop (disch := intros; positivity)
  have H := fun i (h : i < n + 1) => Win.holds (va i h) (sh i h) N0 az0 (pa i h) η0 η1 c
  --> H : ∀ i < n + 1, Holds c {X | (W i).lo ≤ (Mix.one az).prs X ∧ (Mix.one az).prs X ≤ (W i).hi} fun X => Win.newton η X - (W i).cost N az
  have weak : ∀ {S a b}, Holds c S (fun X => Win.newton η X - a) → a ≤ b → Holds c S fun X => Win.newton η X - b :=
    fun h l => h.mono (by fun_prop) (by fun_prop) fun X _ => by linarith
  have : ∀ i ≤ n, Holds c {X | (W i).lo ≤ (Mix.one az).prs X} fun X => Win.newton η X - E i := fun i h => by
    --> i : ℕ;  h : i ≤ n  ⊢ Holds c {X | (W i).lo ≤ (Mix.one az).prs X} fun X => Win.newton η X - E i
    induction h using Nat.decreasingInduction with
    --> ⊢ Holds c {X | (W n).lo ≤ (Mix.one az).prs X} fun X => Win.newton η X - E n
    | self => exact fun ψ a b => weak (H n (by omega)) last ψ a fun X hX => b X fun h => hX ⟨h, le_trans
        ((Finset.sum_le_sum fun i _ => Finset.sum_le_sum (g := fun _ => (1 : ℝ)) fun j _ => by
          --> hb : b✝ ≤ -E 0;  ψ : Cf N → ℝ;  a : Adm c ψ;  b : ∀ X ∉ {X | (W n).lo ≤ (Mix.one az).prs X}, ψ X = 0
          --> X : Cf N;  hX : X ∉ {X | (W n).lo ≤ (Mix.one az).prs X ∧ (Mix.one az).prs X ≤ (W n).hi}
          --> h : X ∈ {X | (W n).lo ≤ (Mix.one az).prs X};  i : Fin N;  x✝¹ : i ∈ Finset.univ;  j : Fin N
          --> x✝ : j ∈ Finset.univ  ⊢ (Mix.one az).k (X i) (X j) ≤ 1
          rw [Mix.k_one, Real.exp_le_one_iff, neg_mul, neg_nonpos]; positivity).trans (by simp)) hi⟩
    | of_succ i h ih =>
      --> h : i < n;  ih : Holds c {X | (W (i + 1)).lo ≤ (Mix.one az).prs X} fun X => Win.newton η X - E (i + 1)
      obtain ⟨t0, h0, l, e⟩ := st i h
      --> t0 : 0 ≤ (W i).top N az 5;  h0 : 0 ≤ (W i).hi;  l : (W (i + 1)).lo < (W i).hi
      --> e : max ((W i).cost N az) (E (i + 1)) + 1.26 * (5.89 * az * (W i).top N az 5 * (W i).hi) / ((W i).hi - (W (i + 1)).lo) ^ 2 ≤ E i
      have := Holds.ims Mix.prs_smooth (fun p X => Fintype.sum_equiv p _ _ fun _ => Fintype.sum_equiv p _ _ fun _ => rfl) l (by positivity)
        (fun X => Win.grad_le (va i (by omega)) az0 t0) (by fun_prop) (weak (H i (by omega)) (le_max_left _ (E (i + 1)))) (weak ih (le_max_right _ _))
      --> this : Holds c {X | (W i).lo ≤ (Mix.one az).prs X} fun X => Win.newton η X - max ((W i).cost N az) (E (i + 1)) - 1.26 * (5.89 * az * (W i).top N az 5 * (W i).hi) / ((W i).hi - (W (i + 1)).lo) ^ 2
      simp only [sub_sub] at this
      --> this : Holds c {X | (W i).lo ≤ (Mix.one az).prs X} fun X => Win.newton η X - (max ((W i).cost N az) (E (i + 1)) + …)
      exact weak this e
  exact fun ψ a _ => this 0 (by omega) ψ a fun X hX => (hX (lo.trans (by simp only [Mix.prs, Mix.k_one]; positivity))).elim

end
end

section
/-! # The upper bound: Slater determinants -/
open MeasureTheory Set Filter Topology Function
open scoped Real
noncomputable section

variable {N : ℕ}

lemma Adm.gravity_int {κ : Type} {c : Fin N → κ} {ψ : Cf N → ℝ} (h : Adm c ψ) : Integrable fun X => gravity X * ψ X ^ 2 := by
  have ψc := h.d.continuous
  --> ψc : Continuous ψ
  have iw : ∀ w : Cf N → ℝ, Continuous w → Integrable fun X => w X * ψ X ^ 2 := fun w hw =>
    int_of h.s fun X hX => by simp [image_eq_zero_of_notMem_tsupport hX]
  simp only [gravity, neg_mul, Finset.sum_mul]
  --> ⊢ Integrable (fun X => -∑ x, ∑ i < x, 1 / ‖X x - X i‖ * ψ X ^ 2) volume
  refine (integrable_finset_sum _ fun i _ => integrable_finset_sum _ fun j hj => ?_).neg
  --> i : Fin N;  x✝ : i ∈ Finset.univ;  j : Fin N;  hj : j ∈ Finset.Iio i
  --> ⊢ Integrable (fun a => 1 / ‖a i - a j‖ * ψ a ^ 2) volume
  have i1 := fun n : ℕ => iw (fun X => ‖X i - X j‖ / (‖X i - X j‖ ^ 2 + 1 / (n + 1))) (by fun_prop (disch := intros; /-> n : ℕ;  x✝ : Cf N  ⊢ ‖x✝ i - x✝ j‖ ^ 2 + 1 / (↑n + 1) ≠ 0 -/ positivity))
  --> i1 : ∀ (n : ℕ), Integrable (fun X => ‖X i - X j‖ / (‖X i - X j‖ ^ 2 + 1 / (↑n + 1)) * ψ X ^ 2) volume
  have fatou : ∀ {G : ℕ → Cf N → ℝ} {f : Cf N → ℝ}, (∀ n, AEStronglyMeasurable (G n)) → (∀ X, Tendsto (G · X) atTop (𝓝 (f X))) →
      liminf (fun n => ∫⁻ X, ‖G n X‖ₑ) atTop ≠ ⊤ → Integrable f := fun m t l => ⟨aestronglyMeasurable_of_tendsto_ae _ m (.of_forall t),
    ((lintegral_congr fun X => (t X).enorm.liminf_eq).ge.trans (lintegral_liminf_le' fun n => (m n).enorm)).trans_lt l.lt_top⟩
  refine fatou (fun n => (i1 n).1) (fun X => Tendsto.mul_const _ ?_)
    (ne_top_of_le_ne_top (ENNReal.ofReal_ne_top (r := (∫ X, 1 * ψ X ^ 2) + 4 * ∫ X, gri i ψ X)) (liminf_le_of_frequently_le' (.of_forall fun n => ?_)))
  --> X : Cf N
  --> ⊢ Tendsto (fun x => ‖X i - X j‖ / (‖X i - X j‖ ^ 2 + 1 / (↑x + 1))) atTop (𝓝 (1 / ‖X i - X j‖))
  · rcases (norm_nonneg (X i - X j)).eq_or_lt with z | z
    --> z : 0 = ‖X i - X j‖
    · simp [← z]
    --> z : 0 < ‖X i - X j‖
    · rw [show 1 / ‖X i - X j‖ = ‖X i - X j‖ / (‖X i - X j‖ ^ 2 + 0) by field_simp; ring]
      --> ⊢ Tendsto … atTop (𝓝 (‖X i - X j‖ / (‖X i - X j‖ ^ 2 + 0)))
      exact tendsto_const_nhds.div (tendsto_one_div_add_atTop_nhds_zero_nat.const_add _) (by positivity)
  --> n : ℕ
  --> ⊢ ∫⁻ (X : Cf N), ‖‖X i - X j‖ / (‖X i - X j‖ ^ 2 + 1 / (↑n + 1)) * ψ X ^ 2‖ₑ ≤ ENNReal.ofReal ((∫ (X : Cf N), 1 * ψ X ^ 2) + 4 * ∫ (X : Cf N), gri i ψ X)
  have e0 : (0 : ℝ) < 1 / (n + 1) := by positivity
  have i2 := iw (fun X => (‖X i - X j‖ ^ 2 + 1 / (n + 1))⁻¹) (by fun_prop (disch := intros; /-> x✝ : Cf N  ⊢ ‖x✝ i - x✝ j‖ ^ 2 + 1 / (↑n + 1) ≠ 0 -/ positivity))
  --> i2 : Integrable (fun X => (‖X i - X j‖ ^ 2 + 1 / (↑n + 1))⁻¹ * ψ X ^ 2) volume
  rw [← ofReal_integral_norm_eq_lintegral_enorm (i1 n)]; apply ENNReal.ofReal_le_ofReal
  --> ⊢ ∫ (x : Cf N), ‖‖x i - x j‖ / (‖x i - x j‖ ^ 2 + 1 / (↑n + 1)) * ψ x ^ 2‖ ∂volume ≤ (∫ (X : Cf N), 1 * ψ X ^ 2) + 4 * ∫ (X : Cf N), gri i ψ X
  grw [← hardy h e0 (Finset.mem_Iio.1 hj).ne, ← integral_add (iw _ continuous_const) i2]
  --> ⊢ … ≤ ∫ (a : Cf N), 1 * ψ a ^ 2 + (‖a i - a j‖ ^ 2 + 1 / (↑n + 1))⁻¹ * ψ a ^ 2 ∂volume
  refine integral_mono (i1 n).norm ((iw _ continuous_const).add i2) fun X => ?_
  --> X : Cf N
  --> ⊢ ‖‖X i - X j‖ / (‖X i - X j‖ ^ 2 + 1 / (↑n + 1)) * ψ X ^ 2‖ ≤ 1 * ψ X ^ 2 + (‖X i - X j‖ ^ 2 + 1 / (↑n + 1))⁻¹ * ψ X ^ 2
  generalize (1 : ℝ) / (n + 1) = e at e0 ⊢
  --> e : ℝ;  e0 : 0 < e
  --> ⊢ ‖‖X i - X j‖ / (‖X i - X j‖ ^ 2 + e) * ψ X ^ 2‖ ≤ 1 * ψ X ^ 2 + (‖X i - X j‖ ^ 2 + e)⁻¹ * ψ X ^ 2
  beta_reduce; rw [Real.norm_of_nonneg (by positivity), ← add_mul]; gcongr
  --> ⊢ ‖X i - X j‖ / (‖X i - X j‖ ^ 2 + e) ≤ 1 + (‖X i - X j‖ ^ 2 + e)⁻¹
  field_simp; /-> ⊢ ‖X i - X j‖ ≤ ‖X i - X j‖ ^ 2 + e + 1 -/ nlinarith [sq_nonneg (‖X i - X j‖ - 1)]

/-- The claim, for any numbers of particles and of spin states. -/
def ClaimN (N q : ℕ) (b : ℝ) : Prop := ∀ ψ : Cf N → ℝ, ContDiff ℝ (⊤ : ℕ∞) ψ ∧ HasCompactSupport ψ ∧
  (∀ i j : Fin N, i ≠ j → i.val % q = j.val % q → ∀ x, ψ (x ∘ Equiv.swap i j) = -ψ x) ∧ ∫ x, ψ x ^ 2 = 1 → b ≤ energy gravity ψ

lemma ClaimN.extend {q : ℕ} {b C : ℝ} (H : ClaimN N q b) {w ψ : Cf N → ℝ} (wc : Continuous w) (wb : ∀ X, |w X| ≤ C)
    (wl : ∀ X : Cf N, Injective X → gravity X ≤ -w X) (ψs : ContDiff ℝ (⊤ : ℕ∞) ψ)
    (ψa : ∀ i j : Fin N, i ≠ j → i.val % q = j.val % q → ∀ x, ψ (x ∘ Equiv.swap i j) = -ψ x) (i0 : Integrable fun X => ψ X ^ 2)
    (i1 : ∀ i k, Integrable fun X => dd (Pi.single i (ee k)) ψ X ^ 2) : ∫ X, en (fun X => b + w X) ψ X ≤ 0 := by
  have inj : ∀ᵐ X : Cf N, Injective X := ae_all_iff.2 fun i => ae_all_iff.2 fun j => by
    --> i j : Fin N  ⊢ ∀ᵐ (a : Cf N), a i = a j → i = j
    by_cases e : i = j
    --> e : i = j
    · simp [e]
    --> e : ¬i = j
    refine measure_mono_null (fun X hX => ?_) (Measure.addHaar_submodule volume
      (LinearMap.ker ((LinearMap.proj i : Cf N →ₗ[ℝ] Space) - (LinearMap.proj j : Cf N →ₗ[ℝ] Space))) fun h => ?_)
    --> X : Cf N;  hX : X ∈ {x | (fun a => a i = a j → i = j) x}ᶜ
    --> ⊢ X ∈ ↑(LinearMap.proj i - LinearMap.proj j).ker
    · simp_all
    --> h : (LinearMap.proj i - LinearMap.proj j).ker = ⊤  ⊢ False
    · simpa [Ne.symm e, ee] using Submodule.eq_top_iff'.1 h (Pi.single i (ee 0))
  have cpt : ∀ ψ, ContDiff ℝ (⊤ : ℕ∞) ψ → Adm (fun i : Fin N => i.val % q) ψ → ∫ X, en (fun X => b + w X) ψ X ≤ 0 := fun ψ sm h => by
    --> ψs : ContDiff ℝ (↑⊤) ψ✝
    --> ψa : ∀ (i j : Fin N), i ≠ j → ↑i % q = ↑j % q → ∀ (x : Fin N → Space), ψ✝ (x ∘ ⇑(Equiv.swap i j)) = -ψ✝ x
    --> i0 : Integrable (fun X => ψ✝ X ^ 2) volume
    --> i1 : ∀ (i : Fin N) (k : Fin 3), Integrable (fun X => dd (Pi.single i (ee k)) ψ✝ X ^ 2) volume
    --> sm : ContDiff ℝ (↑⊤) ψ;  h : Adm (fun i => ↑i % q) ψ
    have ψc := h.d.continuous
    --> ψc : Continuous ψ
    have iw : ∀ {ψ} (_ : Adm (fun i : Fin N => i.val % q) ψ) (w : Cf N → ℝ), Continuous w → Integrable fun X => w X * ψ X ^ 2 := fun h w hw =>
      int_of h.s (fun X hX => by simp [image_eq_zero_of_notMem_tsupport hX]) (hw.mul (h.d.continuous.pow 2))
    --> iw : ∀ {ψ : Cf N → ℝ}, Adm (fun i => ↑i % q) ψ → ∀ (w : Cf N → ℝ), Continuous w → Integrable (fun X => w X * ψ X ^ 2) volume
    rcases (by positivity : 0 ≤ ∫ X, ψ X ^ 2).eq_or_lt with z | z
    --> z : 0 = ∫ (X : Cf N), ψ X ^ 2
    · refine integral_nonpos_of_ae (((integral_eq_zero_iff_of_nonneg (fun X => sq_nonneg (ψ X)) (by simpa using iw h 1 continuous_const)).1 z.symm).mono fun X hX => ?_)
      --> X : Cf N;  hX : (fun X => ψ X ^ 2) X = 0 X  ⊢ en (fun X => b + w X) ψ X ≤ 0 X
      simp only [Pi.zero_apply] at hX
      --> hX : ψ X ^ 2 = 0
      simp only [en, hX, gri, Pi.zero_apply, mul_zero, sub_nonpos]; /-> ⊢ 0 ≤ 1 / 2 * ∑ i, ∑ k, dd (Pi.single i (ee k)) ψ X ^ 2 -/ positivity
    --> z : 0 < ∫ (X : Cf N), ψ X ^ 2
    obtain ⟨t, t0, ht⟩ : ∃ t > 0, t ^ 2 * ∫ X, ψ X ^ 2 = 1 := ⟨√(∫ X, ψ X ^ 2)⁻¹, by positivity, by rw [Real.sq_sqrt (by positivity), inv_mul_cancel₀ z.ne']⟩
    have A := h.mul (contDiff_const (c := t)) fun _ _ => rfl
    --> A : Adm (fun i => ↑i % q) fun X => t * ψ X
    have n : ∫ X, (t * ψ X) ^ 2 = 1 := by simpa only [mul_pow, integral_const_mul]
    have e : ∀ X, t ^ 2 * en (fun X => b + w X) ψ X = en (fun X => b + w X) (fun X => t * ψ X) X := fun X => by
      --> X : Cf N  ⊢ t ^ 2 * en (fun X => b + w X) ψ X = en (fun X => b + w X) (fun X => t * ψ X) X
      simp only [en, gri, dd_mul contDiff_const h.d, dd_const, zero_mul, zero_add, mul_pow, ← Finset.mul_sum]; /-> ⊢ t ^ 2 * ((b + w X) * ψ X ^ 2 - 1 / 2 * ∑ i, ∑ k, dd (Pi.single i (ee k)) ψ X ^ 2) = (b + w X) * (t ^ 2 * ψ X ^ 2) - 1 / 2 * (t ^ 2 * ∑ i, ∑ i_1, dd (Pi.single i (ee i_1)) ψ X ^ 2) -/ ring
    refine nonpos_of_mul_nonpos_right ?_ (pow_pos t0 2)
    --> ⊢ t ^ 2 * ∫ (X : Cf N), en (fun X => b + w X) ψ X ≤ 0
    have k : b ≤ 1 / 2 * (∫ X, ∑ i, gri i _ X) + _ := H _ ⟨contDiff_const.mul sm, A.s, A.a, n⟩
    --> k : b ≤ (1 / 2 * ∫ (X : Cf N), ∑ i, gri i (fun x => t * ψ x) X) + ∫ (x : Fin N → Space), gravity x * (t * ψ x) ^ 2
    have l := integral_mono_ae A.gravity_int (iw A w wc).neg (inj.mono fun X hX => by
      --> X : Cf N;  hX : Injective X
      --> ⊢ (fun X => gravity X * (t * ψ X) ^ 2) X ≤ (-fun X => w X * (t * ψ X) ^ 2) X
      simp only [Pi.neg_apply, ← neg_mul]; gcongr; /-> ⊢ gravity X ≤ -w X -/ exact wl X hX)
    --> l : ∫ (x : Fin N → Space), gravity x * (t * ψ x) ^ 2 ≤ ∫ (x : Fin N → Space), (-fun X => w X * (t * ψ X) ^ 2) x
    rw [← integral_const_mul]; simp only [e]; simp only [en, add_mul]
    --> ⊢ ∫ (a : Cf N), b * (t * ψ a) ^ 2 + w a * (t * ψ a) ^ 2 - 1 / 2 * ∑ i, gri i (fun X => t * ψ X) a ≤ 0
    rw [integral_sub ((iw A _ continuous_const).fun_add (iw A w wc)) ((integrable_finset_sum _ fun i _ => int_of A.s (fun _ => gri_out) (gri_cont i A.d)).const_mul _),
      integral_add (iw A _ continuous_const) (iw A w wc), integral_const_mul, integral_const_mul, n]
    --> ⊢ b * 1 + ∫ (a : Cf N), w a * (t * ψ a) ^ 2 ∂volume - 1 / 2 * ∫ (a : Cf N), ∑ i, gri i (fun X => t * ψ X) a ∂volume ≤ 0
    rw [integral_neg'] at l; /-> l : ∫ (x : Fin N → Space), gravity x * (t * ψ x) ^ 2 ≤ -∫ (a : Fin N → Space), w a * (t * ψ a) ^ 2 -/ linarith
  let β : ContDiffBump (0 : Space) := ⟨1, 2, one_pos, one_lt_two⟩
  obtain ⟨χ, χs, χc, χp, χ0⟩ : ∃ χ : Cf N → ℝ, ContDiff ℝ (⊤ : ℕ∞) χ ∧ HasCompactSupport χ ∧ (∀ (p : Equiv.Perm (Fin N)) X, χ (X ∘ p) = χ X) ∧ χ 0 = 1 :=
    ⟨fun X => ∏ i, β (X i), contDiff_prod fun i _ => β.contDiff.comp (contDiff_apply _ _ i),
      .intro (isCompact_univ_pi fun _ => β.hasCompactSupport) fun X hX => by_contra fun h => hX fun i _ => subset_tsupport _ (Finset.prod_ne_zero_iff.1 h i (by simp)),
      fun p X => Equiv.prod_comp p fun i => β (X i), by simp [β.one_of_mem_closedBall (x := 0) (by simp [β])]⟩
  have χ1 : ContDiff ℝ 1 χ := χs.of_le (by simp)
  have ψ1 : ContDiff ℝ 1 ψ := ψs.of_le (by simp)
  have χ2 := χ1.continuous; have ψ2 := ψ1.continuous
  --> χ2 : Continuous χ;  ψ2 : Continuous ψ
  obtain ⟨A, hA⟩ := χ2.bounded_above_of_compact_support χc
  --> A : ℝ;  hA : ∀ (x : Cf N), ‖χ x‖ ≤ A
  choose B hB using fun v => (dd_cont (v := v) χ1 continuous_id).bounded_above_of_compact_support (dd_cs χc)
  --> B : Cf N → ℝ;  hB : ∀ (v x : Cf N), ‖dd v χ (id x)‖ ≤ B v
  simp only [Real.norm_eq_abs, id] at hA hB
  --> hA : ∀ (x : Cf N), |χ x| ≤ A;  hB : ∀ (v x : Cf N), |dd v χ x| ≤ B v
  have := le_at_zero (g := fun _ => 0) (f := fun c => ∫ X, ((b + w X) * (χ (c • X) * ψ X) ^ 2 -
      1 / 2 * ∑ i, ∑ k, (c * dd (Pi.single i (ee k)) χ (c • X) * ψ X + χ (c • X) * dd (Pi.single i (ee k)) ψ X) ^ 2)) (fun c c0 => by
    --> c : ℝ;  c0 : 0 < c
    --> ⊢ ∫ (X : Cf N), (b + w X) * (χ (c • X) * ψ X) ^ 2 - 1 / 2 * ∑ i, ∑ k, (c * dd (Pi.single i (ee k)) χ (c • X) * ψ X + χ (c • X) * dd (Pi.single i (ee k)) ψ X) ^ 2 ≤ 0
    have d : ContDiff ℝ 1 fun X => χ (c • X) := χ1.comp (by fun_prop)
    have e : ∀ v X, dd v (fun X => χ (c • X)) X = c * dd v χ (c • X) := fun v X => by
      --> v X : Cf N  ⊢ dd v (fun X => χ (c • X)) X = c * dd v χ (c • X)
      rw [dd_aff (v := c • v) χ1 (by fun_prop) (fun t => by module)]; /-> ⊢ dd (c • v) χ (c • X) = c * dd v χ (c • X) -/ simp [dd]
    simpa only [en, gri, dd_mul d ψ1, e] using cpt (fun X => χ (c • X) * ψ X) ((χs.comp (by fun_prop)).mul ψs)
      ⟨d.mul ψ1, (χc.comp_smul c0.ne').mul_right, fun i j a b X => by rw [ψa i j a b, mul_neg, ← χp (Equiv.swap i j) (c • X)]; /-> H : ClaimN N q b✝;  cpt : ∀ (ψ : Cf N → ℝ), ContDiff ℝ (↑⊤) ψ → Adm (fun i => ↑i % q) ψ → ∫ (X : Cf N), en (fun X => b✝ + w X) ψ X ≤ 0;  i j : Fin N;  a : i ≠ j;  b : ↑i % q = ↑j % q;  X : Fin N → Space  ⊢ -(χ (c • X ∘ ⇑(Equiv.swap i j)) * ψ X) = -(χ ((c • X) ∘ ⇑(Equiv.swap i j)) * ψ X) -/ rfl⟩)
    (continuousAt_of_dominated (.of_forall fun c => Continuous.aestronglyMeasurable (by fun_prop))
      ((eventually_abs_sub_lt 0 one_pos).mono fun c hc => .of_forall fun X => (norm_sub_le _ _).trans (add_le_add (by
        --> c : ℝ;  hc : |c - 0| < 1;  X : Cf N
        --> ⊢ ‖(b + w X) * (χ (c • X) * ψ X) ^ 2‖ ≤ (|b| + C) * A ^ 2 * ψ X ^ 2
        rw [Real.norm_eq_abs, abs_mul, abs_sq, mul_pow, ← sq_abs (χ _), ← mul_assoc]; beta_reduce; grw [hA, abs_add_le, wb]) (by
        --> c : ℝ;  hc : |c - 0| < 1;  X : Cf N
        --> ⊢ ‖1 / 2 * ∑ i, ∑ k, (c * dd (Pi.single i (ee k)) χ (c • X) * ψ X + χ (c • X) * dd (Pi.single i (ee k)) ψ X) ^ 2‖ ≤ 1 / 2 * ∑ i, ∑ i_1, 2 * (B (Pi.single i (ee i_1)) ^ 2 * ψ X ^ 2 + A ^ 2 * dd (Pi.single i (ee i_1)) ψ X ^ 2)
        rw [Real.norm_of_nonneg (by positivity)]; beta_reduce; gcongr with i _ k
        --> i : Fin N;  a✝¹ : i ∈ Finset.univ;  k : Fin 3;  a✝ : k ∈ Finset.univ
        --> ⊢ … ≤ 2 * (B (Pi.single i (ee k)) ^ 2 * ψ X ^ 2 + A ^ 2 * dd (Pi.single i (ee k)) ψ X ^ 2)
        rw [sub_zero] at hc
        --> hc : |c| < 1
        grw [add_sq_le, mul_pow, mul_pow, mul_pow, ← sq_abs c, ← sq_abs (χ _), ← sq_abs (dd _ χ _), hA, hB, hc.le]; /-> ⊢ 2 * (1 ^ 2 * B (Pi.single i (ee k)) ^ 2 * ψ X ^ 2 + …) ≤ 2 * (B (Pi.single i (ee k)) ^ 2 * ψ X ^ 2 + A ^ 2 * dd (Pi.single i (ee k)) ψ X ^ 2) -/ simp)))
      ((i0.const_mul ((|b| + C) * A ^ 2)).fun_add ((integrable_finset_sum .univ fun i _ => integrable_finset_sum .univ fun k _ =>
        ((i0.const_mul (B (Pi.single i (ee k)) ^ 2)).fun_add ((i1 i k).const_mul (A ^ 2))).const_mul 2).const_mul (1 / 2)))
      (.of_forall fun X => Continuous.continuousAt (by fun_prop)))
  --> this : ∫ (X : Cf N), (b + w X) * (χ (0 • X) * ψ X) ^ 2 - 1 / 2 * ∑ i, ∑ k, (0 * dd (Pi.single i (ee k)) χ (0 • X) * ψ X + χ (0 • X) * dd (Pi.single i (ee k)) ψ X) ^ 2 ≤ 0
  simpa [en, gri, χ0] using this

lemma int_pair {i j : Fin N} (ij : i ≠ j) {K : Space → Space → ℝ} (f : Fin N → Space → ℝ) :
    ∫ X : Cf N, K (X i) (X j) * ∏ l, f l (X l) = (∫ z : Space × Space, K z.1 z.2 * (f i z.1 * f j z.2)) * ∏ l ∈ {i, j}ᶜ, ∫ x, f l x := by
  obtain ⟨e, e0, e1, e2⟩ : ∃ e : Fin 2 ⊕ ({i, j}ᶜ : Finset (Fin N)) ≃ Fin N, e (.inl 0) = i ∧ e (.inl 1) = j ∧ ∀ l, e (.inr l) = l :=
    ⟨.ofBijective (Sum.elim ![i, j] Subtype.val) ⟨Injective.sumElim (by simp [Injective, ij, ij.symm]) Subtype.val_injective
      (by simp; grind), fun l => by simp; grind⟩, rfl, rfl, fun _ => rfl⟩
  have m := ((volume_preserving_finTwoArrow Space).prod (.id volume)).comp ((volume_measurePreserving_sumPiEquivProdPi _).comp
    (volume_measurePreserving_piCongrLeft (fun _ => Space) e).symm)
  --> m : MeasurePreserving (Prod.map (⇑MeasurableEquiv.finTwoArrow) id ∘ ⇑(MeasurableEquiv.sumPiEquivProdPi fun i => Space) ∘ ⇑(MeasurableEquiv.piCongrLeft (fun x => Space) e).symm) volume (volume.prod volume)
  rw [← Finset.prod_coe_sort, ← integral_fintype_prod_volume_eq_prod, ← integral_prod_mul,
    ← m.integral_comp (((MeasurableEquiv.measurableEmbedding _).prodMap .id).comp ((MeasurableEquiv.measurableEmbedding _).comp (MeasurableEquiv.measurableEmbedding _)))]
  congr 1; ext1 X
  --> X : Cf N  ⊢ (long)
  change _ = K (X (e (.inl 0))) (X (e (.inl 1))) * (f i (X (e (.inl 0))) * f j (X (e (.inl 1)))) * ∏ l : ({i, j}ᶜ : Finset (Fin N)), f l (X (e (.inr l)))
  --> ⊢ K (X i) (X j) * ∏ l, f l (X l) = K (X (e (Sum.inl 0))) (X (e (Sum.inl 1))) * (f i (X (e (Sum.inl 0))) * f j (X (e (Sum.inl 1)))) * ∏ l, f (↑l) (X (e (Sum.inr l)))
  rw [← e.prod_comp]; /-> ⊢ K (X i) (X j) * ∏ i_1, f (e i_1) (X (e i_1)) = … -/ simp only [Fintype.prod_sum_type, Fin.prod_univ_two, e0, e1, e2, mul_assoc]

lemma perm_two {p p' : Equiv.Perm (Fin N)} {i j : Fin N} (h : ∀ l, l ≠ i → l ≠ j → p l = p' l) : p' = p ∨ p' = p * Equiv.swap i j := by
  obtain ⟨a, ha⟩ := p.surjective (p' i); obtain ⟨b, hb⟩ := p.surjective (p' j)
  have := p'.injective (a₁ := a) (a₂ := i); have := p'.injective (a₁ := b) (a₂ := j); have := p'.injective (a₁ := i) (a₂ := j)
  have := h a; have := h b
  by_cases e : p' i = p i
  · left; ext1 l; have := h l; grind
  · right; ext1 l; have := h l; simp only [Equiv.Perm.mul_apply, Equiv.swap_apply_def]; grind

/-- A smooth function in the Sobolev space. -/
structure Orb (f : Space → ℝ) : Prop where
  s : ContDiff ℝ (⊤ : ℕ∞) f
  m : MemLp f 2
  d : ∀ k, MemLp (dd (ee k) f) 2

lemma Orb.c1 {f : Space → ℝ} (h : Orb f) : ContDiff ℝ 1 f := h.s.of_le (by simp)

lemma Mix.NN.bd {K : Mix} (h : K.NN) (x y : Space) : |K.k x y| ≤ K.ev 0 := by
  rw [abs_of_nonneg (Mix.k_nn fun i hi => (h i hi).1)]
  --> ⊢ K.k x y ≤ K.ev 0
  exact Finset.sum_le_sum fun i hi => mul_le_mul_of_nonneg_left (Real.exp_le_exp.2 (by nlinarith [h.a hi, sq_nonneg ‖y - x‖])) (h.c hi)

lemma Mix.NN.int {K : Mix} (h : K.NN) {a b c d : Space → ℝ} (ha : Orb a) (hb : Orb b) (hc : Orb c) (hd : Orb d) :
    Integrable fun z : Space × Space => K.k z.1 z.2 * (a z.1 * b z.1 * (c z.2 * d z.2)) :=
  ((ha.m.integrable_mul hb.m).mul_prod (hc.m.integrable_mul hd.m)).bdd_mul (Continuous.aestronglyMeasurable (by fun_prop)) (.of_forall fun z => h.bd _ _)

set_option maxHeartbeats 1000000 in
lemma ClaimN.slater {q : ℕ} {b B : ℝ} [NeZero N] (H : ClaimN N q b) {K : Mix} (Kn : K.NN) (B0 : 0 ≤ B) (Kl : ∀ x y, x ≠ y → K.k x y ≤ 1 / ‖y - x‖ + B)
    (f : Fin N → Space → ℝ) (hf : ∀ m, Orb (f m)) (orth : ∀ m n : Fin N, m.val % q = n.val % q → ∫ x, f m x * f n x = if m = n then 1 else 0) :
    2 * b + ∑ m : Fin N, ∑ n : Fin N, ((∫ z : Space × Space, K.k z.1 z.2 * (f m z.1 * f m z.1 * (f n z.2 * f n z.2))) -
      if m.val % q = n.val % q then ∫ z : Space × Space, K.k z.1 z.2 * (f m z.1 * f n z.1 * (f n z.2 * f m z.2)) else 0) ≤
      ∑ m, ∑ k, (∫ x, dd (ee k) (f m) x ^ 2) + N * (N * B) := by
  obtain ⟨c, hc⟩ : ∃ c : Fin N → ℕ, ∀ i : Fin N, i.val % q = c i := ⟨_, fun _ => rfl⟩
  simp only [hc] at orth ⊢
  --> orth : ∀ (m n : Fin N), c m = c n → ∫ (x : Space), f m x * f n x = if m = n then 1 else 0
  --> ⊢ 2 * b + ∑ x, ∑ x_1, ((∫ (z : Space × Space), K.k z.1 z.2 * (f x z.1 * f x z.1 * (f x_1 z.2 * f x_1 z.2))) - if c x = c x_1 then ∫ (z : Space × Space), K.k z.1 z.2 * (f x z.1 * f x_1 z.1 * (f x_1 z.2 * f x z.2)) else 0) ≤ …
  obtain ⟨s, s0, s1, s2⟩ : ∃ s : Equiv.Perm (Fin N) → ℝ, s 1 = 1 ∧ (∀ p, s p ≠ 0 → ∀ l, c (p l) = c l) ∧ ∀ p i j, i ≠ j → c i = c j → s (p * Equiv.swap i j) = -s p := by
    refine ⟨fun p => if ∀ l, c (p l) = c l then (p.sign : ℤ) else 0, by simp, fun p h => by_contra fun k => h (if_neg k), fun p i j ij e => ?_⟩
    --> p : Equiv.Perm (Fin N);  i j : Fin N;  ij : i ≠ j;  e : c i = c j
    --> ⊢ (fun p => if ∀ (l : Fin N), c (p l) = c l then ↑↑(Equiv.Perm.sign p) else 0) (p * Equiv.swap i j) = -(fun p => if ∀ (l : Fin N), c (p l) = c l then ↑↑(Equiv.Perm.sign p) else 0) p
    have : (∀ l, c (p (Equiv.swap i j l)) = c l) ↔ ∀ l, c (p l) = c l := (Equiv.swap i j).forall_congr fun l => by rw [Equiv.apply_swap_eq_self e]
    simp only [Equiv.Perm.mul_apply, this]; /-> ⊢ (if ∀ (l : Fin N), c (p l) = c l then ↑↑(Equiv.Perm.sign (p * Equiv.swap i j)) else 0) = -… -/ split_ifs <;> simp [ij]
  have ov : ∀ p p' l, s p ≠ 0 → s p' ≠ 0 → ∫ x, f (p l) x * f (p' l) x = if p l = p' l then 1 else 0 := fun p p' l a b => orth _ _ ((s1 p a l).trans (s1 p' b l).symm)
  have expand : ∀ (A : Fin N → Fin N → Space → ℝ) (w : Cf N → ℝ) (C : ℝ), (∀ l m, MemLp (A l m) 2) → Continuous w → (∀ X, |w X| ≤ C) →
      Integrable (fun X => w X * (∑ p, s p * ∏ l, A l (p l) (X l)) ^ 2) ∧ ∫ X, w X * (∑ p, s p * ∏ l, A l (p l) (X l)) ^ 2 =
        ∑ p, ∑ p', s p * s p' * ∫ X, w X * ∏ l, A l (p l) (X l) * A l (p' l) (X l) := fun A w C hA wc wb => by
    --> A : Fin N → Fin N → Space → ℝ;  w : Cf N → ℝ;  C : ℝ;  hA : ∀ (l m : Fin N), MemLp (A l m) 2 volume
    --> wc : Continuous w;  wb : ∀ (X : Cf N), |w X| ≤ C
    --> ⊢ Integrable (fun X => w X * (∑ p, s p * ∏ l, A l (p l) (X l)) ^ 2) volume ∧ ∫ (X : Cf N), w X * (∑ p, s p * ∏ l, A l (p l) (X l)) ^ 2 = ∑ p, ∑ p', s p * s p' * ∫ (X : Cf N), w X * ∏ l, A l (p l) (X l) * A l (p' l) (X l)
    have i : ∀ p p' : Equiv.Perm (Fin N), Integrable fun X => s p * s p' * (w X * ∏ l, A l (p l) (X l) * A l (p' l) (X l)) := fun p p' =>
      ((Integrable.fintype_prod fun l => (hA l (p l)).integrable_mul (hA l (p' l))).bdd_mul wc.aestronglyMeasurable (.of_forall wb)).const_mul _
    simp only [sq, Finset.sum_mul_sum, mul_mul_mul_comm (s _), ← Finset.prod_mul_distrib]; simp only [Finset.mul_sum, mul_left_comm (w _)]
    --> ⊢ Integrable (fun X => ∑ x, ∑ x_1, s x * s x_1 * (w X * ∏ x_2, A x_2 (x x_2) (X x_2) * A x_2 (x_1 x_2) (X x_2))) volume ∧ ∫ (X : Cf N), ∑ x, ∑ x_1, s x * s x_1 * (w X * ∏ x_2, A x_2 (x x_2) (X x_2) * A x_2 (x_1 x_2) (X x_2)) = …
    have j := fun p => integrable_finset_sum .univ fun p' _ => i p p'
    --> j : ∀ (p : Equiv.Perm (Fin N)), Integrable (fun a => ∑ i, s p * s i * (w a * ∏ l, A l (p l) (a l) * A l (i l) (a l))) volume
    refine ⟨integrable_finset_sum _ fun p _ => j p, ?_⟩
    --> ⊢ ∫ (X : Cf N), ∑ x, ∑ x_1, s x * s x_1 * (w X * ∏ x_2, A x_2 (x x_2) (X x_2) * A x_2 (x_1 x_2) (X x_2)) = ∑ p, ∑ p', s p * s p' * ∫ (X : Cf N), w X * ∏ l, A l (p l) (X l) * A l (p' l) (X l)
    simp only [integral_finset_sum _ fun p _ => j p, integral_finset_sum _ fun p' _ => i _ p', integral_const_mul]
  have one : ∀ i (g : Fin N → Space → ℝ), (∀ m, MemLp (g m) 2) → Integrable (fun X : Cf N => (∑ p, s p * ∏ l, (if l = i then g else f) (p l) (X l)) ^ 2) ∧
      ∫ X : Cf N, (∑ p, s p * ∏ l, (if l = i then g else f) (p l) (X l)) ^ 2 = ∑ p, s p ^ 2 * ∫ x, g (p i) x ^ 2 := fun i g hg => by
    --> i : Fin N;  g : Fin N → Space → ℝ;  hg : ∀ (m : Fin N), MemLp (g m) 2 volume
    --> ⊢ Integrable (fun X => (∑ p, s p * ∏ l, (if l = i then g else f) (p l) (X l)) ^ 2) volume ∧ ∫ (X : Cf N), (∑ p, s p * ∏ l, (if l = i then g else f) (p l) (X l)) ^ 2 = ∑ p, s p ^ 2 * ∫ (x : Space), g (p i) x ^ 2
    have := expand (fun l => if l = i then g else f) (fun _ => 1) 1 (fun l m => by split_ifs; exacts [hg m, (hf m).m]) continuous_const (by simp)
    --> this : Integrable (fun X => 1 * (∑ p, s p * ∏ l, (if l = i then g else f) (p l) (X l)) ^ 2) volume ∧ ∫ (X : Cf N), 1 * (∑ p, s p * ∏ l, (if l = i then g else f) (p l) (X l)) ^ 2 = ∑ p, ∑ p', s p * s p' * ∫ (X : Cf N), 1 * ∏ l, (if l = i then g else f) (p l) (X l) * (if l = i then g else f) (p' l) (X l)
    simp only [one_mul] at this
    --> this : Integrable (fun X => …) volume ∧ ∫ (X : Cf N), … = ∑ x, ∑ x_1, s x * s x_1 * ∫ (X : Cf N), ∏ l, (if l = i then g else f) (x l) (X l) * (if l = i then g else f) (x_1 l) (X l)
    refine ⟨this.1, this.2.trans (Finset.sum_congr rfl fun p _ => ?_)⟩
    --> p : Equiv.Perm (Fin N);  x✝ : p ∈ Finset.univ
    --> ⊢ ∑ x, s p * s x * ∫ (X : Cf N), ∏ l, … * (if l = i then g else f) (x l) (X l) = …
    by_cases a : s p = 0; /-> a : s p = 0 -/ simp [a]
    --> a : ¬s p = 0
    simp only [fun p' : Equiv.Perm (Fin N) => integral_fintype_prod_volume_eq_prod fun l x => (if l = i then g else f) (p l) x * (if l = i then g else f) (p' l) x]
    --> ⊢ ∑ x, s p * s x * ∏ i_1, ∫ (x_1 : Space), (if i_1 = i then g else f) (p i_1) x_1 * (if i_1 = i then g else f) (x i_1) x_1 = …
    rw [Fintype.sum_eq_single p, Fintype.prod_eq_single i fun l hl => by simp [hl, ov p p l a a]]
    --> ⊢ s p * s p * ∫ (x : Space), (if i = i then g else f) (p i) x * (if i = i then g else f) (p i) x = …
    · simp [sq]
    --> ⊢ ∀ (x : Equiv.Perm (Fin N)), x ≠ p → … = 0
    intro p' ne; by_contra h
    --> p' : Equiv.Perm (Fin N);  ne : p' ≠ p
    --> h : ¬s p * s p' * ∏ i_1, ∫ (x : Space), (if i_1 = i then g else f) (p i_1) x * (if i_1 = i then g else f) (p' i_1) x = 0
    --> ⊢ False
    simp only [mul_eq_zero, not_or, Finset.prod_eq_zero_iff, not_exists] at h
    --> h : (¬s p = 0 ∧ ¬s p' = 0) ∧ ∀ (x : Fin N), ¬(x ∈ Finset.univ ∧ ∫ (x_1 : Space), (if x = i then g else f) (p x) x_1 * (if x = i then g else f) (p' x) x_1 = 0)
    simpa [ne, ← Equiv.Perm.one_def] using perm_two (p := p) (p' := p') (i := i) (j := i) fun l hl _ => by simpa [hl, ov p p' l a h.1.2] using h.2 l
  obtain ⟨ψ, hψ⟩ : ∃ ψ : Cf N → ℝ, ∀ X : Cf N, ∑ p, s p * ∏ l, f (p l) (X l) = ψ X := ⟨_, fun _ => rfl⟩
  have Ps : ∀ p : Equiv.Perm (Fin N), ContDiff ℝ (⊤ : ℕ∞) fun X : Cf N => ∏ l, f (p l) (X l) := fun p => contDiff_prod fun l _ => (hf _).s.comp (contDiff_apply _ _ l)
  have ψs : ContDiff ℝ (⊤ : ℕ∞) ψ := by rw [← funext hψ]; /-> ⊢ ContDiff ℝ ↑⊤ fun x => ∑ p, s p * ∏ l, f (p l) (x l) -/ exact .sum fun p _ => contDiff_const.mul (Ps p)
  have nrm := one 0 f fun m => (hf m).m
  --> nrm : Integrable (fun X => (∑ p, s p * ∏ l, (if l = 0 then f else f) (p l) (X l)) ^ 2) volume ∧ ∫ (X : Cf N), (∑ p, s p * ∏ l, (if l = 0 then f else f) (p l) (X l)) ^ 2 = ∑ p, s p ^ 2 * ∫ (x : Space), f (p 0) x ^ 2
  simp only [ite_self, hψ, sq (f _ _), orth _ _ rfl, if_true, mul_one] at nrm
  --> nrm : Integrable (fun X => ψ X ^ 2) volume ∧ ∫ (X : Cf N), ψ X ^ 2 = ∑ x, s x ^ 2
  have kin := fun i k => one i (fun m => dd (ee k) (f m)) fun m => (hf m).d k
  --> kin : ∀ (i : Fin N) (k : Fin 3), Integrable (fun X => (∑ p, s p * ∏ l, (if l = i then fun m => dd (ee k) (f m) else f) (p l) (X l)) ^ 2) volume ∧ ∫ (X : Cf N), (∑ p, s p * ∏ l, (if l = i then fun m => dd (ee k) (f m) else f) (p l) (X l)) ^ 2 = ∑ p, s p ^ 2 * ∫ (x : Space), dd (ee k) (f (p i)) x ^ 2
  have dψ : ∀ i k (X : Cf N), ∑ p, s p * ∏ l, (if l = i then fun m => dd (ee k) (f m) else f) (p l) (X l) = dd (Pi.single i (ee k)) ψ X := fun i k X => by
    --> i : Fin N;  k : Fin 3;  X : Cf N
    --> ⊢ ∑ p, s p * ∏ l, (if l = i then fun m => dd (ee k) (f m) else f) (p l) (X l) = dd (Pi.single i (ee k)) ψ X
    refine (dd_eq (ψs.of_le (by simp)) ?_).symm
    --> ⊢ HasDerivAt (fun t => ψ (X + t • Pi.single i (ee k))) (∑ p, …) 0
    simp only [← hψ]
    --> ⊢ HasDerivAt (fun t => ∑ p, s p * ∏ l, f (p l) ((X + t • Pi.single i (ee k)) l)) … 0
    refine .fun_sum fun p _ => .const_mul _ ?_
    --> p : Equiv.Perm (Fin N);  x✝ : p ∈ Finset.univ  ⊢ HasDerivAt (fun t => …) (∏ l, …) 0
    simp only [← Finset.mul_prod_erase _ _ (Finset.mem_univ i)]
    --> ⊢ HasDerivAt (fun t => f (p i) ((X + t • Pi.single i (ee k)) i) * ∏ l ∈ Finset.univ.erase i, …) ((if True then fun m => dd (ee k) (f m) else f) (p i) (X i) * ∏ l ∈ Finset.univ.erase i, …) 0
    convert! (dd_line (hf (p i)).c1 (X i) (ee k) 0).mul_const (∏ l ∈ Finset.univ.erase i, f (p l) (X l)) using 1
    --> ⊢ … = fun y => f (p i) (X i + y • ee k) * ∏ l ∈ Finset.univ.erase i, f (p l) (X l)
    · ext1 t; /-> t : ℝ  ⊢ … = f (p i) (X i + t • ee k) * … -/ exact congrArg₂ _ (by simp) (Finset.prod_congr rfl (by simp +contextual))
    --> ⊢ … * … = dd (ee k) (f (p i)) (X i + 0 • ee k) * ∏ l ∈ Finset.univ.erase i, f (p l) (X l)
    · exact congrArg₂ _ (by simp) (Finset.prod_congr rfl (by simp +contextual))
  simp only [dψ] at kin
  --> kin : ∀ (i : Fin N) (k : Fin 3), Integrable (fun X => dd (Pi.single i (ee k)) ψ X ^ 2) volume ∧ ∫ (X : Cf N), dd (Pi.single i (ee k)) ψ X ^ 2 = …
  obtain ⟨D, hD⟩ : ∃ D : Fin N → Fin N → ℝ, ∀ m n, ((∫ z : Space × Space, K.k z.1 z.2 * (f m z.1 * f m z.1 * (f n z.2 * f n z.2))) -
      if c m = c n then ∫ z : Space × Space, K.k z.1 z.2 * (f m z.1 * f n z.1 * (f n z.2 * f m z.2)) else 0) = D m n := ⟨_, fun _ _ => rfl⟩
  obtain ⟨k, hk⟩ : ∃ k : Fin N → Fin N → Cf N → ℝ, ∀ i j, k i j = fun X => if i = j then 0 else K.k (X i) (X j) := ⟨_, fun _ _ => rfl⟩
  have two : ∀ i j, Integrable (fun X => k i j X * ψ X ^ 2) ∧ ∫ X, k i j X * ψ X ^ 2 = ∑ p, s p ^ 2 * D (p i) (p j) := fun i j => by
    --> i j : Fin N
    --> ⊢ Integrable (fun X => k i j X * ψ X ^ 2) volume ∧ ∫ (X : Cf N), k i j X * ψ X ^ 2 = ∑ p, s p ^ 2 * D (p i) (p j)
    by_cases ij : i = j; /-> ij : i = j -/ simp [hk, ij, ← hD]
    --> ij : ¬i = j
    have := expand (fun _ => f) (fun X => K.k (X i) (X j)) _ (fun _ m => (hf m).m) (by fun_prop) fun X => Kn.bd _ _
    --> this : Integrable (fun X => K.k (X i) (X j) * (∑ p, s p * ∏ l, f (p l) (X l)) ^ 2) volume ∧ ∫ (X : Cf N), K.k (X i) (X j) * (∑ p, s p * ∏ l, f (p l) (X l)) ^ 2 = ∑ p, ∑ p', s p * s p' * ∫ (X : Cf N), K.k (X i) (X j) * ∏ l, f (p l) (X l) * f (p' l) (X l)
    simp only [hψ, hk, if_neg ij] at this ⊢
    --> this : Integrable (fun X => K.k (X i) (X j) * ψ X ^ 2) volume ∧ ∫ (X : Cf N), K.k (X i) (X j) * ψ X ^ 2 = …
    --> ⊢ Integrable (fun X => K.k (X i) (X j) * ψ X ^ 2) volume ∧ ∫ (X : Cf N), K.k (X i) (X j) * ψ X ^ 2 = ∑ p, s p ^ 2 * D (p i) (p j)
    refine ⟨this.1, this.2.trans (Finset.sum_congr rfl fun p _ => ?_)⟩
    --> p : Equiv.Perm (Fin N);  x✝ : p ∈ Finset.univ
    --> ⊢ ∑ p', s p * s p' * ∫ (X : Cf N), K.k (X i) (X j) * ∏ l, f (p l) (X l) * f (p' l) (X l) = s p ^ 2 * D (p i) (p j)
    by_cases a : s p = 0; simp [a]
    --> a : ¬s p = 0
    simp only [fun p' : Equiv.Perm (Fin N) => int_pair (K := K.k) ij fun l x => f (p l) x * f (p' l) x]
    --> ⊢ ∑ x, s p * s x * ((∫ (z : Space × Space), K.k z.1 z.2 * (f (p i) z.1 * f (x i) z.1 * (f (p j) z.2 * f (x j) z.2))) * ∏ l ∈ {i, j}ᶜ, ∫ (x_1 : Space), f (p l) x_1 * f (x l) x_1) = s p ^ 2 * D (p i) (p j)
    rw [Fintype.sum_eq_add p (p * Equiv.swap i j) (by simpa), Finset.prod_eq_one fun l _ => by simp [orth],
      Finset.prod_eq_one fun l hl => by simp at hl; simp [Equiv.swap_apply_of_ne_of_ne hl.1 hl.2, orth], ← hD, s1 p a, s1 p a]
    · split_ifs with e
      --> e : c i = c j  ⊢ (long)
      · simp [s2 p i j ij e]; ring
      --> e : ¬c i = c j
      --> ⊢ s p * s p * ((∫ (z : Space × Space), K.k z.1 z.2 * (f (p i) z.1 * f (p i) z.1 * (f (p j) z.2 * f (p j) z.2))) * 1) + s p * s (p * Equiv.swap i j) * ((∫ (z : Space × Space), K.k z.1 z.2 * (f (p i) z.1 * f ((p * Equiv.swap i j) i) z.1 * (f (p j) z.2 * f ((p * Equiv.swap i j) j) z.2))) * 1) = s p ^ 2 * ((∫ (z : Space × Space), K.k z.1 z.2 * (f (p i) z.1 * f (p i) z.1 * (f (p j) z.2 * f (p j) z.2))) - 0)
      · rw [show s (p * Equiv.swap i j) = 0 from by_contra fun h => e (by simpa [s1 p a] using s1 _ h j)]; /-> ⊢ … + s p * 0 * … = … -/ ring
    --> ⊢ ∀ (x : Equiv.Perm (Fin N)), x ≠ p ∧ x ≠ p * Equiv.swap i j → … = 0
    intro p' ne; by_contra h
    --> p' : Equiv.Perm (Fin N);  ne : p' ≠ p ∧ p' ≠ p * Equiv.swap i j
    --> h : ¬s p * s p' * ((∫ (z : Space × Space), K.k z.1 z.2 * (f (p i) z.1 * f (p' i) z.1 * (f (p j) z.2 * f (p' j) z.2))) * ∏ l ∈ {i, j}ᶜ, ∫ (x : Space), f (p l) x * f (p' l) x) = 0
    --> ⊢ False
    simp only [mul_eq_zero, not_or, Finset.prod_eq_zero_iff, not_exists] at h
    --> h : (¬s p = 0 ∧ ¬s p' = 0) ∧ ¬∫ (z : Space × Space), … = 0 ∧ ∀ (x : Fin N), ¬(x ∈ {i, j}ᶜ ∧ ∫ (x_1 : Space), f (p x) x_1 * f (p' x) x_1 = 0)
    simpa [ne] using perm_two (p := p) (p' := p') (i := i) (j := j) fun l x y => by simpa [x, y, ov p p' l a h.1.2] using h.2.2 l
  have kc : ∀ i j, Continuous (k i j) := fun i j => by rw [hk]; /-> i j : Fin N  ⊢ Continuous fun X => if i = j then 0 else K.k (X i) (X j) -/ split_ifs <;> fun_prop
  have key := H.extend (w := fun X => 1 / 2 * ∑ i, ∑ j, (k i j X - B)) (C := |1 / 2| * ∑ i : Fin N, ∑ j : Fin N, (K.ev 0 + |B|)) (by fun_prop)
    (fun X => by
      --> X : Cf N  ⊢ |1 / 2 * ∑ i, ∑ j, (k i j X - B)| ≤ |1 / 2| * ∑ i, ∑ j, (K.ev 0 + |B|)
      grw [abs_mul, Finset.abs_sum_le_sum_abs]; gcongr with i; grw [Finset.abs_sum_le_sum_abs]; gcongr with j
      --> i : Fin N;  a✝¹ : i ∈ Finset.univ;  j : Fin N;  a✝ : j ∈ Finset.univ  ⊢ |k i j X - B| ≤ K.ev 0 + |B|
      grw [abs_sub, hk, ← Kn.bd (X i) (X j)]; /-> ⊢ |(fun X => if i = j then 0 else K.k (X i) (X j)) X| + |B| ≤ |K.k (X i) (X j)| + |B| -/ split_ifs <;> simp)
    (fun X hX => by
      --> X : Cf N;  hX : Injective X  ⊢ gravity X ≤ -(1 / 2 * ∑ i, ∑ j, (k i j X - B))
      have : ∀ i j, k i j X - B ≤ (if j ∈ Finset.Iio i then 1 / ‖X i - X j‖ else 0) + if i ∈ Finset.Iio j then 1 / ‖X j - X i‖ else 0 := fun i j => by
        --> i j : Fin N
        --> ⊢ k i j X - B ≤ (if j ∈ Finset.Iio i then 1 / ‖X i - X j‖ else 0) + if i ∈ Finset.Iio j then 1 / ‖X j - X i‖ else 0
        rcases lt_trichotomy i j with h | h | h
        --> h : i < j
        · simpa [hk, h, h.ne, h.not_gt] using Kl _ _ (hX.ne h.ne)
        --> h : i = j
        · simpa [hk, h]
        --> h : j < i
        · simpa [hk, h, h.ne', h.not_gt, norm_sub_rev] using Kl _ _ (hX.ne h.ne')
      grw [Finset.sum_le_sum fun i _ => Finset.sum_le_sum fun j _ => this i j]
      --> ⊢ gravity X ≤ -(1 / 2 * ∑ i, ∑ i_1, ((if i_1 ∈ Finset.Iio i then 1 / ‖X i - X i_1‖ else 0) + if i ∈ Finset.Iio i_1 then 1 / ‖X i_1 - X i‖ else 0))
      simp only [Finset.sum_add_distrib]; nth_rw 2 [Finset.sum_comm]; simp only [Fintype.sum_ite_mem, gravity]; /-> ⊢ -∑ i, ∑ j < i, 1 / ‖X i - X j‖ ≤ -(1 / 2 * (∑ i, ∑ j < i, 1 / ‖X i - X j‖ + ∑ i, ∑ j < i, 1 / ‖X i - X j‖)) -/ linarith)
    ψs (fun i j ij e X => by
      --> i j : Fin N;  ij : i ≠ j;  e : ↑i % q = ↑j % q;  X : Fin N → Space
      --> ⊢ ψ (X ∘ ⇑(Equiv.swap i j)) = -ψ X
      rw [← hψ, ← hψ, ← Finset.sum_neg_distrib]
      --> ⊢ ∑ p, s p * ∏ l, f (p l) ((X ∘ ⇑(Equiv.swap i j)) l) = ∑ x, -(s x * ∏ l, f (x l) (X l))
      refine Fintype.sum_equiv (Equiv.mulRight (Equiv.swap i j)) _ _ fun p => ?_
      --> p : Equiv.Perm (Fin N)
      --> ⊢ … = -(s ((Equiv.mulRight (Equiv.swap i j)) p) * ∏ l, f (((Equiv.mulRight (Equiv.swap i j)) p) l) (X l))
      rw [Equiv.coe_mulRight, s2 p i j ij (by simpa only [hc] using e), neg_mul, neg_neg]; congr 1
      --> ⊢ ∏ l, f (p l) ((X ∘ ⇑(Equiv.swap i j)) l) = ∏ l, f (((fun x => x * Equiv.swap i j) p) l) (X l)
      exact Fintype.prod_equiv (Equiv.swap i j) _ _ (by simp)) nrm.1 fun i k => (kin i k).1
  --> key : ∫ (X : Cf N), en (fun X => b + 1 / 2 * ∑ i, ∑ j, (k i j X - B)) ψ X ≤ 0
  have e : ∀ X, en (fun X => b + 1 / 2 * ∑ i, ∑ j, (k i j X - B)) ψ X =
      1 / 2 * ((2 * b - N * (N * B)) * ψ X ^ 2 + ∑ i, (∑ j, k i j X * ψ X ^ 2 - ∑ l, dd (Pi.single i (ee l)) ψ X ^ 2)) := fun X => by
    --> X : Cf N
    --> ⊢ en (fun X => b + 1 / 2 * ∑ i, ∑ j, (k i j X - B)) ψ X = 1 / 2 * ((2 * b - ↑N * (↑N * B)) * ψ X ^ 2 + ∑ i, (∑ j, k i j X * ψ X ^ 2 - ∑ l, dd (Pi.single i (ee l)) ψ X ^ 2))
    simp [en, gri, ← Finset.sum_mul]; /-> ⊢ (b + 2⁻¹ * (∑ x, ∑ x_1, k x x_1 X - ↑N * (↑N * B))) * ψ X ^ 2 - 2⁻¹ * ∑ i, ∑ k, dd (Pi.single i (ee k)) ψ X ^ 2 = 2⁻¹ * ((2 * b - ↑N * (↑N * B)) * ψ X ^ 2 + ((∑ i, ∑ i_1, k i i_1 X) * ψ X ^ 2 - ∑ i, ∑ k, dd (Pi.single i (ee k)) ψ X ^ 2)) -/ ring
  have j1 := fun i => integrable_finset_sum .univ fun j _ => (two i j).1
  --> j1 : ∀ (i : Fin N), Integrable (fun a => ∑ i_1, k i i_1 a * ψ a ^ 2) volume
  have j2 := fun i => integrable_finset_sum .univ fun j _ => (kin i j).1
  --> j2 : ∀ (i : Fin N), Integrable (fun a => ∑ i_1, dd (Pi.single i (ee i_1)) ψ a ^ 2) volume
  have j3 := fun i => (j1 i).sub' (j2 i)
  --> j3 : ∀ (i : Fin N), Integrable (fun a => ∑ i_1, k i i_1 a * ψ a ^ 2 - ∑ i_1, dd (Pi.single i (ee i_1)) ψ a ^ 2) volume
  simp only [e] at key
  --> key : ∫ (X : Cf N), 1 / 2 * ((2 * b - ↑N * (↑N * B)) * ψ X ^ 2 + ∑ i, (∑ j, k i j X * ψ X ^ 2 - ∑ l, dd (Pi.single i (ee l)) ψ X ^ 2)) ≤ 0
  rw [integral_const_mul, integral_add (nrm.1.const_mul _) (integrable_finset_sum _ fun i _ => j3 i), integral_finset_sum _ fun i _ => j3 i] at key
  --> key : 1 / 2 * (∫ (a : Cf N), (2 * b - ↑N * (↑N * B)) * ψ a ^ 2 ∂volume + ∑ i, ∫ (a : Cf N), ∑ i_1, k i i_1 a * ψ a ^ 2 - ∑ i_1, dd (Pi.single i (ee i_1)) ψ a ^ 2 ∂volume) ≤ 0
  simp only [integral_sub (j1 _) (j2 _), integral_finset_sum _ fun j _ => (two _ j).1, integral_finset_sum _ fun j _ => (kin _ j).1,
    (two _ _).2, (kin _ _).2, integral_const_mul, nrm.2, Finset.sum_sub_distrib, Finset.sum_comm (α := Equiv.Perm (Fin N)), ← Finset.mul_sum] at key
  --> key : 1 / 2 * ((2 * b - ↑N * (↑N * B)) * ∑ x, s x ^ 2 + (∑ x, s x ^ 2 * ∑ i, ∑ i_1, D (x i) (x i_1) - ∑ x, s x ^ 2 * ∑ i, ∑ i_1, ∫ (x_1 : Space), dd (ee i_1) (f (x i)) x_1 ^ 2)) ≤ 0
  have r1 : ∀ p : Equiv.Perm (Fin N), ∑ i, ∑ j, D (p i) (p j) = ∑ i, ∑ j, D i j := fun p => Fintype.sum_equiv p _ _ fun _ => Fintype.sum_equiv p _ _ fun _ => rfl
  simp only [r1, fun p : Equiv.Perm (Fin N) => Equiv.sum_comp p fun m => ∑ k, ∫ x, dd (ee k) (f m) x ^ 2, ← Finset.sum_mul] at key
  --> key : 1 / 2 * (… + ((∑ x, s x ^ 2) * ∑ i, ∑ j, D i j - (∑ x, s x ^ 2) * ∑ i, ∑ k, ∫ (x : Space), dd (ee k) (f i) x ^ 2)) ≤ 0
  simp only [hD]
  --> ⊢ 2 * b + ∑ x, ∑ x_1, D x x_1 ≤ (∑ m, ∑ k, ∫ (x : Space), dd (ee k) (f m) x ^ 2) + ↑N * (↑N * B)
  exact le_of_mul_le_mul_left (a := ∑ p, s p ^ 2) (by linarith) (Finset.sum_pos' (fun _ _ => sq_nonneg _) ⟨1, by simp [s0]⟩)

lemma spectral {n : ℕ} (G : Fin n → Fin n → ℝ) (h : ∀ i j, G i j = G j i) : ∃ (O : Fin n → Fin n → ℝ) (d : Fin n → ℝ),
    (∀ i j, ∑ e, O i e * O j e = if i = j then 1 else 0) ∧ (∀ i, ∑ e, O e i * O e i = 1) ∧
      ∀ i j, ∑ a, ∑ b, O a i * G a b * O b j = if i = j then d i else 0 := by
  have hG : (Matrix.of G).IsHermitian := by ext i j; /-> i j : Fin n  ⊢ (Matrix.of G).conjTranspose i j = Matrix.of G i j -/ exact h j i
  have o : ∀ i j, ∑ e, hG.eigenvectorBasis i e * hG.eigenvectorBasis j e = if i = j then 1 else 0 := congrFun₂ hG.eigenvectorUnitary.2.1
  refine ⟨fun i j => hG.eigenvectorBasis j i, hG.eigenvalues, congrFun₂ hG.eigenvectorUnitary.2.2, by simp [o], fun i j => ?_⟩
  --> i j : Fin n
  --> ⊢ ∑ a, ∑ b, (fun i j => (hG.eigenvectorBasis j).ofLp i) a i * G a b * (fun i j => (hG.eigenvectorBasis j).ofLp i) b j = if i = j then hG.eigenvalues i else 0
  have : ∀ a, ∑ b, G a b * hG.eigenvectorBasis j b = hG.eigenvalues j * hG.eigenvectorBasis j a := congrFun (hG.mulVec_eigenvectorBasis j)
  simp only [mul_assoc, ← Finset.mul_sum, this, mul_left_comm _ (hG.eigenvalues j), o]
  --> ⊢ (hG.eigenvalues j * if i = j then 1 else 0) = if i = j then hG.eigenvalues i else 0
  split_ifs with e <;> simp [e]

/-- The Hartree-Fock bound, for orbitals that are nearly orthonormal. -/
lemma ClaimN.hartree_fock {n q : ℕ} {b B lo hi : ℝ} (n0 : 0 < n) (q0 : 0 < q) (H : ClaimN (n * q) q b) {K : Mix} (Kn : K.NN) (B0 : 0 ≤ B)
    (Kl : ∀ x y, x ≠ y → K.k x y ≤ 1 / ‖y - x‖ + B) (f : Fin n → Space → ℝ) (hf : ∀ m, Orb (f m)) (lo0 : 0 < lo)
    (hG : ∀ v : Fin n → ℝ, ∑ a, v a * v a = 1 → ∑ a, ∑ b, v a * (∫ x, f a x * f b x) * v b ∈ Icc lo hi) :
    2 * b + (q * (q * (∫ z : Space × Space, K.k z.1 z.2 * ((∑ a, f a z.1 * f a z.1) * ∑ a, f a z.2 * f a z.2)) -
      ∫ z : Space × Space, K.k z.1 z.2 * ((∑ a, f a z.1 * f a z.2) * ∑ a, f a z.1 * f a z.2))) / hi ^ 2 ≤
      q * (∑ a, ∑ k, ∫ x, dd (ee k) (f a) x ^ 2) / lo + (n * q) ^ 2 * B := by
  have : NeZero (n * q) := ⟨by positivity⟩
  obtain ⟨O, d, O1, O2, O3⟩ := spectral (fun a b => ∫ x, f a x * f b x) (by simp [mul_comm])
  --> O : Fin n → Fin n → ℝ;  d : Fin n → ℝ
  --> O1 : ∀ (i j : Fin n), ∑ e, O i e * O j e = if i = j then 1 else 0
  --> O2 : ∀ (i : Fin n), ∑ e, O e i * O e i = 1
  --> O3 : ∀ (i j : Fin n), ∑ a, ∑ b, (O a i * ∫ (x : Space), f a x * f b x) * O b j = if i = j then d i else 0
  have dI : ∀ i, d i ∈ Icc lo hi := fun i => by simpa only [O3, if_true] using hG (O · i) (O2 i)
  have d0 := fun i => lo0.trans_le (dI i).1
  --> d0 : ∀ (i : Fin n), 0 < d i
  obtain ⟨g, hg⟩ : ∃ g : Fin n → Space → ℝ, ∀ e, g e = fun x => √(d e)⁻¹ * ∑ a, O a e * f a x := ⟨_, fun _ => rfl⟩
  have f1 := fun a => (hf a).c1
  --> f1 : ∀ (a : Fin n), ContDiff ℝ 1 (f a)
  have gd : ∀ e k, dd (ee k) (g e) = fun x => √(d e)⁻¹ * ∑ a, O a e * dd (ee k) (f a) x := fun e k => by ext x; rw [hg]; /-> e : Fin n;  k : Fin 3;  x : Space  ⊢ dd (ee k) (fun x => √(d e)⁻¹ * ∑ a, O a e * f a x) x = √(d e)⁻¹ * ∑ a, O a e * dd (ee k) (f a) x -/ dsimp'
  have go : ∀ e, Orb (g e) := fun e => ⟨by rw [hg]; /-> e : Fin n  ⊢ ContDiff ℝ ↑⊤ fun x => √(d e)⁻¹ * ∑ a, O a e * f a x -/ exact contDiff_const.mul (.sum fun a _ => contDiff_const.mul (hf a).s),
    by rw [hg]; /-> e : Fin n  ⊢ MemLp (fun x => √(d e)⁻¹ * ∑ a, O a e * f a x) 2 volume -/ exact (memLp_finset_sum _ fun a _ => (hf a).m.const_mul _).const_mul _,
    fun k => by rw [gd]; /-> e : Fin n;  k : Fin 3  ⊢ MemLp (fun x => √(d e)⁻¹ * ∑ a, O a e * dd (ee k) (f a) x) 2 volume -/ exact (memLp_finset_sum _ fun a _ => ((hf a).d k).const_mul _).const_mul _⟩
  have dd2 : ∀ e, √(d e)⁻¹ * √(d e)⁻¹ = (d e)⁻¹ := fun e => Real.mul_self_sqrt (inv_pos.2 (d0 e)).le
  have rot : ∀ u v : Fin n → ℝ, ∑ a, u a * v a = ∑ e, d e * ((√(d e)⁻¹ * ∑ a, O a e * u a) * (√(d e)⁻¹ * ∑ a, O a e * v a)) := fun u v => by
    --> u v : Fin n → ℝ
    --> ⊢ ∑ a, u a * v a = ∑ e, d e * ((√(d e)⁻¹ * ∑ a, O a e * u a) * (√(d e)⁻¹ * ∑ a, O a e * v a))
    simp only [mul_mul_mul_comm √_, dd2, mul_inv_cancel_left₀ (d0 _).ne', Finset.sum_mul_sum, mul_mul_mul_comm _ (u _)]
    --> ⊢ ∑ a, u a * v a = ∑ x, ∑ x_1, ∑ x_2, O x_1 x * O x_2 x * (u x_1 * v x_2)
    rw [Finset.sum_comm]; congr! 1; rw [Finset.sum_comm]; /-> x✝ : Fin n;  a✝ : x✝ ∈ Finset.univ  ⊢ u x✝ * v x✝ = ∑ y, ∑ x, O x✝ x * O y x * (u x✝ * v y) -/ simp [← Finset.sum_mul, O1]
  have orth : ∀ a b, ∫ x, g a x * g b x = if a = b then 1 else 0 := fun a b => by
    --> H : ClaimN (n * q) q b✝;  a b : Fin n  ⊢ ∫ (x : Space), g a x * g b x = if a = b then 1 else 0
    have i : ∀ c d, Integrable fun x => O c a * O d b * (f c x * f d x) := fun c d => ((hf c).m.integrable_mul (hf d).m).const_mul _
    simp only [hg, mul_mul_mul_comm _ (∑ _, _), Finset.sum_mul_sum, mul_mul_mul_comm _ (f _ _), integral_const_mul]
    --> ⊢ √(d a)⁻¹ * √(d b)⁻¹ * ∫ (a_1 : Space), ∑ x, ∑ x_1, O x a * O x_1 b * (f x a_1 * f x_1 a_1) = if a = b then 1 else 0
    rw [integral_finset_sum _ fun c _ => integrable_finset_sum _ fun d _ => i c d]
    --> ⊢ √(d a)⁻¹ * √(d b)⁻¹ * ∑ i, ∫ (a_1 : Space), ∑ i_1, O i a * O i_1 b * (f i a_1 * f i_1 a_1) ∂volume = if a = b then 1 else 0
    simp only [integral_finset_sum _ fun d _ => i _ d, integral_const_mul, mul_right_comm _ (O _ _) (∫ _, _), O3]
    --> ⊢ (√(d a)⁻¹ * √(d b)⁻¹ * if a = b then d a else 0) = if a = b then 1 else 0
    split_ifs with e; rw [e, dd2, inv_mul_cancel₀ (d0 b).ne']; /-> e : ¬a = b  ⊢ √(d a)⁻¹ * √(d b)⁻¹ * 0 = 0 -/ simp
  have key := H.slater Kn B0 Kl (fun m => g (finProdFinEquiv.symm m).1) (fun m => go _) fun a b h => (orth _ _).trans (if_congr
    ⟨fun e => finProdFinEquiv.symm.injective (Prod.ext e (Fin.ext h)), fun e => e ▸ rfl⟩ rfl rfl)
  have md : ∀ (a : Fin n) (s : Fin q), (finProdFinEquiv (a, s)).val % q = s := by simp [Nat.mod_eq_of_lt]
  simp only [← finProdFinEquiv.sum_comp, Equiv.symm_apply_apply, Fintype.sum_prod_type, md, Fin.val_inj, Finset.sum_sub_distrib,
    Finset.sum_ite_eq, Finset.mem_univ, if_true, Finset.sum_const, Finset.card_fin, nsmul_eq_mul, ← Finset.mul_sum, Nat.cast_mul] at key
  --> key : 2 * b + (↑q * (↑q * ∑ i, ∑ x, ∫ (z : Space × Space), K.k z.1 z.2 * (g i z.1 * g i z.1 * (g x z.2 * g x z.2))) - ↑q * ∑ i, ∑ x, ∫ (z : Space × Space), K.k z.1 z.2 * (g i z.1 * g x z.1 * (g x z.2 * g i z.2))) ≤ (↑q * ∑ i, ∑ x, ∫ (x_1 : Space), dd (ee x) (g i) x_1 ^ 2) + ↑n * ↑q * (↑n * ↑q * B)
  have kin : ∑ a, ∑ k, ∫ x, dd (ee k) (g a) x ^ 2 ≤ (∑ a, ∑ k, ∫ x, dd (ee k) (f a) x ^ 2) / lo := by
    rw [Finset.sum_comm, Finset.sum_comm (γ := Fin n), Finset.sum_div]; gcongr with k
    --> k : Fin 3;  a✝ : k ∈ Finset.univ
    --> ⊢ ∑ x, ∫ (x_1 : Space), dd (ee k) (g x) x_1 ^ 2 ≤ (∑ x, ∫ (x_1 : Space), dd (ee k) (f x) x_1 ^ 2) / lo
    rw [← integral_finset_sum _ fun a _ => ((go a).d k).integrable_sq, ← integral_finset_sum _ fun a _ => ((hf a).d k).integrable_sq, ← integral_div]
    --> ⊢ ∫ (a : Space), ∑ i, dd (ee k) (g i) a ^ 2 ∂volume ≤ ∫ (a : Space), (∑ i, dd (ee k) (f i) a ^ 2) / lo ∂volume
    refine integral_mono (integrable_finset_sum _ fun a _ => ((go a).d k).integrable_sq) ((integrable_finset_sum _ fun a _ => ((hf a).d k).integrable_sq).div_const _) fun x => ?_
    --> x : Space  ⊢ ∑ i, dd (ee k) (g i) x ^ 2 ≤ (∑ i, dd (ee k) (f i) x ^ 2) / lo
    simp only [sq]; rw [le_div_iff₀' lo0, rot (fun a => dd (ee k) (f a) x), Finset.mul_sum]
    --> ⊢ ∑ i, lo * (dd (ee k) (g i) x * dd (ee k) (g i) x) ≤ ∑ e, d e * ((√(d e)⁻¹ * ∑ a, O a e * dd (ee k) (f a) x) * (√(d e)⁻¹ * ∑ a, O a e * dd (ee k) (f a) x))
    exact Finset.sum_le_sum fun e _ => by rw [gd]; /-> e : Fin n;  x✝ : e ∈ Finset.univ  ⊢ lo * ((fun x => √(d e)⁻¹ * ∑ a, O a e * dd (ee k) (f a) x) x * (fun x => √(d e)⁻¹ * ∑ a, O a e * dd (ee k) (f a) x) x) ≤ … -/ exact mul_le_mul_of_nonneg_right (dI e).1 (mul_self_nonneg _)
  obtain ⟨I, hI⟩ : ∃ I : Fin n → Fin n → Fin n → Fin n → ℝ, ∀ a b c d, ∫ z : Space × Space, K.k z.1 z.2 * (g a z.1 * g b z.1 * (g c z.2 * g d z.2)) = I a b c d :=
    ⟨_, fun _ _ _ _ => rfl⟩
  have ii := fun a b c d => Kn.int (go a) (go b) (go c) (go d)
  --> ii : ∀ (a b c d : Fin n), Integrable (fun z => K.k z.1 z.2 * (g a z.1 * g b z.1 * (g c z.2 * g d z.2))) volume
  have γ : ∀ x y, ∑ a, f a x * f a y = ∑ e, d e * (g e x * g e y) := fun x y => by simp only [hg]; /-> x y : Space  ⊢ ∑ a, f a x * f a y = ∑ x_1, d x_1 * ((√(d x_1)⁻¹ * ∑ a, O a x_1 * f a x) * (√(d x_1)⁻¹ * ∑ a, O a x_1 * f a y)) -/ exact rot _ _
  have ex : ∀ p : Fin n → Fin n → Fin n × Fin n, ∫ z : Space × Space, ∑ a, ∑ b, d a * d b * (K.k z.1 z.2 * (g a z.1 * g (p a b).1 z.1 * (g b z.2 * g (p a b).2 z.2))) =
      ∑ a, ∑ b, d a * d b * I a (p a b).1 b (p a b).2 := fun p => by
    --> p : Fin n → Fin n → Fin n × Fin n
    --> ⊢ ∫ (z : Space × Space), ∑ a, ∑ b, d a * d b * (K.k z.1 z.2 * (g a z.1 * g (p a b).1 z.1 * (g b z.2 * g (p a b).2 z.2))) = ∑ a, ∑ b, d a * d b * I a (p a b).1 b (p a b).2
    rw [integral_finset_sum _ fun a _ => integrable_finset_sum _ fun b _ => (ii _ _ _ _).const_mul _]; congr! 1
    --> x✝ : Fin n;  a✝ : x✝ ∈ Finset.univ
    --> ⊢ ∫ (a : Space × Space), ∑ i, d x✝ * d i * (K.k a.1 a.2 * (g x✝ a.1 * g (p x✝ i).1 a.1 * (g i a.2 * g (p x✝ i).2 a.2))) = ∑ b, d x✝ * d b * I x✝ (p x✝ b).1 b (p x✝ b).2
    rw [integral_finset_sum _ fun b _ => (ii _ _ _ _).const_mul _]; /-> ⊢ ∑ i, ∫ (a : Space × Space), … = … -/ simp only [integral_const_mul, hI]
  rw [Eq.trans (a := ∫ z : Space × Space, K.k z.1 z.2 * ((∑ a, f a z.1 * f a z.1) * ∑ a, f a z.2 * f a z.2)) ?_ (ex fun a b => (a, b)),
    Eq.trans (a := ∫ z : Space × Space, K.k z.1 z.2 * ((∑ a, f a z.1 * f a z.2) * ∑ a, f a z.1 * f a z.2)) ?_ (ex fun a b => (b, a))]
  rotate_left
  --> ⊢ … = ∫ (z : Space × Space), ∑ a, ∑ b, d a * d b * (K.k z.1 z.2 * (g a z.1 * g (b, a).1 z.1 * (g b z.2 * g (b, a).2 z.2)))
  iterate 2 (congr 1; ext1 z; simp only [γ, Finset.sum_mul_sum]; simp only [Finset.mul_sum]; congr! 2; ring)
  --> ⊢ 2 * b + ↑q * (↑q * ∑ a, ∑ b, d a * d b * I a (a, b).1 b (a, b).2 - ∑ a, ∑ b, d a * d b * I a (b, a).1 b (b, a).2) / hi ^ 2 ≤ …
  have p : ∀ a b, 0 ≤ (hi ^ 2 - d a * d b) * (q * I a a b b - I a b b a) + (hi ^ 2 - d b * d a) * (q * I b b a a - I b a a b) := fun a b => by
    --> H : ClaimN (n * q) q b✝;  key : 2 * b✝ + … ≤ …;  a b : Fin n
    --> ⊢ 0 ≤ (hi ^ 2 - d a * d b) * (↑q * I a a b b - I a b b a) + (hi ^ 2 - d b * d a) * (↑q * I b b a a - I b a a b)
    have q1 : (0 : ℝ) ≤ q - 1 := by rw [sub_nonneg]; /-> ⊢ 1 ≤ ↑q -/ exact_mod_cast q0
    have := integral_mono ((ii a b b a).add (ii b a a b)) (((ii a a b b).add (ii b b a a)).const_mul q) fun z => by
      --> z : Space × Space
      --> ⊢ ((fun z => K.k z.1 z.2 * (g a z.1 * g b z.1 * (g b z.2 * g a z.2))) + fun z => K.k z.1 z.2 * (g b z.1 * g a z.1 * (g a z.2 * g b z.2))) z ≤ ↑q * ((fun z => K.k z.1 z.2 * (g a z.1 * g a z.1 * (g b z.2 * g b z.2))) + fun z => K.k z.1 z.2 * (g b z.1 * g b z.1 * (g a z.2 * g a z.2))) z
      have : 0 ≤ K.k z.1 z.2 := Mix.k_nn fun i hi => (Kn i hi).1
      simp only [Pi.add_apply]
      --> ⊢ … + … ≤ ↑q * (… + …)
      linarith [(by positivity : 0 ≤ K.k z.1 z.2 * ((q - 1) * ((g a z.1 * g b z.2) ^ 2 + (g b z.1 * g a z.2) ^ 2) + (g a z.1 * g b z.2 - g b z.1 * g a z.2) ^ 2))]
    --> this : ∫ (x : Space × Space), ((fun z => K.k z.1 z.2 * (g a z.1 * g b z.1 * (g b z.2 * g a z.2))) + fun z => K.k z.1 z.2 * (g b z.1 * g a z.1 * (g a z.2 * g b z.2))) x ≤ ∫ (x : Space × Space), ↑q * ((fun z => K.k z.1 z.2 * (g a z.1 * g a z.1 * (g b z.2 * g b z.2))) + fun z => K.k z.1 z.2 * (g b z.1 * g b z.1 * (g a z.2 * g a z.2))) x
    simp only [integral_const_mul, integral_add' (ii _ _ _ _) (ii _ _ _ _), hI] at this
    --> this : I a b b a + I b a a b ≤ ↑q * (I a a b b + I b b a a)
    rw [mul_comm (d b), ← mul_add]
    --> ⊢ 0 ≤ (hi ^ 2 - d a * d b) * (↑q * I a a b b - I a b b a + (↑q * I b b a a - I b a a b))
    exact mul_nonneg (by nlinarith [(dI a).2, (dI b).2, d0 a, d0 b]) (by linarith)
  have p := Finset.sum_nonneg (s := .univ) fun a _ => Finset.sum_nonneg (s := .univ) fun b _ => p a b
  --> p : 0 ≤ ∑ i, ∑ i_1, ((hi ^ 2 - d i * d i_1) * (↑q * I i i i_1 i_1 - I i i_1 i_1 i) + (hi ^ 2 - d i_1 * d i) * (↑q * I i_1 i_1 i i - I i_1 i i i_1))
  simp only [Finset.sum_add_distrib] at p; nth_rw 2 [Finset.sum_comm] at p
  --> p : 0 ≤ ∑ x, ∑ x_1, (hi ^ 2 - d x * d x_1) * (↑q * I x x x_1 x_1 - I x x_1 x_1 x) + ∑ y, ∑ x, (hi ^ 2 - d y * d x) * (↑q * I y y x x - I y x x y)
  simp only [sub_mul, mul_sub, Finset.sum_sub_distrib, mul_left_comm _ (q : ℝ), ← Finset.mul_sum, hI] at p key ⊢
  --> p : 0 ≤ ↑q * (hi ^ 2 * ∑ i, ∑ i_1, I i i i_1 i_1) - ↑q * ∑ i, ∑ i_1, d i * d i_1 * I i i i_1 i_1 - (hi ^ 2 * ∑ i, ∑ i_1, I i i_1 i_1 i - ∑ x, ∑ x_1, d x * d x_1 * I x x_1 x_1 x) + (↑q * (hi ^ 2 * ∑ i, ∑ i_1, I i i i_1 i_1) - ↑q * ∑ i, ∑ i_1, d i * d i_1 * I i i i_1 i_1 - (hi ^ 2 * ∑ i, ∑ i_1, I i i_1 i_1 i - ∑ x, ∑ x_1, d x * d x_1 * I x x_1 x_1 x))
  --> key : 2 * b + (↑q * (↑q * ∑ x, ∑ x_1, I x x x_1 x_1) - ↑q * ∑ x, ∑ x_1, I x x_1 x_1 x) ≤ …
  --> ⊢ 2 * b + (↑q * (↑q * ∑ x, ∑ x_1, d x * d x_1 * I x x x_1 x_1) - ↑q * ∑ x, ∑ x_1, d x * d x_1 * I x x_1 x_1 x) / hi ^ 2 ≤ …
  have h0 := (d0 ⟨0, n0⟩).trans_le (dI _).2
  --> h0 : 0 < hi
  have : (q * ∑ a, ∑ b, d a * d b * I a a b b - ∑ a, ∑ b, d a * d b * I a b b a) / hi ^ 2 ≤ q * ∑ a, ∑ b, I a a b b - ∑ a, ∑ b, I a b b a := by
    rw [div_le_iff₀ (by positivity)]; /-> ⊢ … - ∑ a, ∑ b, d a * d b * I a b b a ≤ (↑q * ∑ a, ∑ b, I a a b b - ∑ a, ∑ b, I a b b a) * hi ^ 2 -/ linarith
  linear_combination key + (q : ℝ) * (this + kin)

end
end

section
/-! # The upper bound: the integrals of an explicit trial state -/
open MeasureTheory Filter Topology Function
open Finset (range)
open scoped Real
noncomputable section

def ten (n : ℕ) (C : ℕ → ℕ → ℕ → ℝ) (u : Fin 3 → ℕ → ℝ) : ℝ := ∑ a ∈ range n, ∑ b ∈ range n, ∑ c ∈ range n, C a b c * (u 0 a * u 1 b * u 2 c)
/-- Multiplies the last index by a matrix, and moves it to the front. -/
def turn (n : ℕ) (I : ℕ → ℕ → ℝ) (C : ℕ → ℕ → ℕ → ℝ) (a b c : ℕ) : ℝ := ∑ d ∈ range n, I a d * C b c d
def tri (n : ℕ) (C D : ℕ → ℕ → ℕ → ℝ) (I J K : ℕ → ℕ → ℝ) : ℝ :=
  ∑ a ∈ range n, ∑ b ∈ range n, ∑ c ∈ range n, C a b c * turn n I (turn n J (turn n K D)) a b c

/-- `f` is integrable, with the integral `r`. -/
def HasInt {Ω : Type} [MeasureSpace Ω] (f : Ω → ℝ) (r : ℝ) : Prop := Integrable f ∧ ∫ x, f x = r

section
variable {Ω Z : Type} [MeasureSpace Ω] [MeasureSpace Z] [SigmaFinite (volume : Measure Z)] {f g : Ω → ℝ} {r s : ℝ}
lemma HasInt.comb (n : ℕ) (c : ℕ → ℝ) {f : ℕ → Ω → ℝ} {r : ℕ → ℝ} (h : ∀ i ∈ range n, HasInt (f i) (r i)) :
    HasInt (fun x => ∑ i ∈ range n, c i * f i x) (∑ i ∈ range n, c i * r i) :=
  ⟨integrable_finset_sum _ fun i hi => (h i hi).1.const_mul _, (integral_finset_sum _ fun i hi => (h i hi).1.const_mul _).trans
    (Finset.sum_congr rfl fun i hi => by rw [integral_const_mul, (h i hi).2])⟩
lemma HasInt.congr (h : HasInt f r) (e : ∀ x, f x = g x) (k : r = s) : HasInt g s := by rwa [← funext e, ← k]

lemma ten_int (T : Ω ≃ᵐ (Fin 3 → Z)) (hT : MeasurePreserving T) (n : ℕ) (C D : ℕ → ℕ → ℕ → ℝ) (w : Z → ℝ) (u v : Fin 3 → ℕ → Z → ℝ)
    (I : Fin 3 → ℕ → ℕ → ℝ) (h : ∀ k a b, HasInt (fun z => w z * (u k a z * v k b z)) (I k a b)) :
    HasInt (fun x => (∏ k, w (T x k)) * (ten n C (fun k a => u k a (T x k)) * ten n D fun k a => v k a (T x k))) (tri n C D (I 0) (I 1) (I 2)) := by
  have p : ∀ a b : Fin 3 → ℕ, HasInt (fun x => ∏ k, w (T x k) * (u k (a k) (T x k) * v k (b k) (T x k))) (∏ k, I k (a k) (b k)) := fun a b =>
    ⟨hT.integrable_comp_of_integrable (Integrable.fintype_prod fun k => (h k (a k) (b k)).1), by
      --> a b : Fin 3 → ℕ
      --> ⊢ ∫ (x : Ω), (fun x => ∏ k, w (T x k) * (u k (a k) (T x k) * v k (b k) (T x k))) x = ∏ k, I k (a k) (b k)
      simp only [← (h _ _ _).2, ← integral_fintype_prod_volume_eq_prod]; /-> ⊢ ∫ (x : Ω), … = ∫ (x : Fin 3 → Z), ∏ i, w (x i) * (u i (a i) (x i) * v i (b i) (x i)) -/ rw [← hT.integral_comp']⟩
  refine (HasInt.comb n 1 fun a _ => .comb n 1 fun b _ => .comb n (C a b) fun c _ =>
    .comb n 1 fun a' _ => .comb n 1 fun b' _ => .comb n (D a' b') fun c' _ => p ![a, b, c] ![a', b', c']).congr (fun x => ?_) ?_
  --> x : Ω
  --> ⊢ ∑ i ∈ range n, 1 i * ∑ i_1 ∈ range n, 1 i_1 * ∑ i_2 ∈ range n, C i i_1 i_2 * ∑ i_3 ∈ range n, 1 i_3 * ∑ i_4 ∈ range n, 1 i_4 * ∑ i_5 ∈ range n, D i_3 i_4 i_5 * ∏ k, w (T x k) * (u k (![i, i_1, i_2] k) (T x k) * v k (![i_3, i_4, i_5] k) (T x k)) = …
  · simp only [ten, Finset.sum_mul]; simp only [Finset.mul_sum]; congr! 6; simp [Fin.prod_univ_three]; ring
  --> ⊢ ∑ i ∈ range n, 1 i * ∑ i_1 ∈ range n, 1 i_1 * ∑ i_2 ∈ range n, C i i_1 i_2 * ∑ i_3 ∈ range n, 1 i_3 * ∑ i_4 ∈ range n, 1 i_4 * ∑ i_5 ∈ range n, D i_3 i_4 i_5 * ∏ k, I k (![i, i_1, i_2] k) (![i_3, i_4, i_5] k) = tri n C D (I 0) (I 1) (I 2)
  · simp only [tri, turn, Finset.mul_sum]; congr! 6; simp only [Fin.prod_univ_three, Matrix.cons_val, Pi.one_apply]; /-> a✝⁵ : x✝⁵ ∈ range n;  a✝⁴ : x✝⁴ ∈ range n;  a✝³ : x✝³ ∈ range n;  a✝² : x✝² ∈ range n;  a✝¹ : x✝¹ ∈ range n;  a✝ : x✝ ∈ range n  ⊢ 1 * (1 * (C x✝⁵ x✝⁴ x✝³ * (1 * (1 * (D x✝² x✝¹ x✝ * (I 0 x✝⁵ x✝² * I 1 x✝⁴ x✝¹ * I 2 x✝³ x✝)))))) = C x✝⁵ x✝⁴ x✝³ * (I 0 x✝⁵ x✝² * (I 1 x✝⁴ x✝¹ * (I 2 x✝³ x✝ * D x✝² x✝¹ x✝))) -/ ring
end

lemma gauss_line {a : ℝ} (ha : 0 < a) (m c : ℝ) : HasInt (fun x => Real.exp (c + -a * (x - m) ^ 2)) (Real.exp c * √(π / a)) := by
  simp only [Real.exp_add]
  --> ⊢ HasInt (fun x => rexp c * rexp (-a * (x - m) ^ 2)) (rexp c * √(π / a))
  exact ⟨((integrable_exp_neg_mul_sq ha).comp_sub_right m).const_mul _, by
    --> ⊢ ∫ (x : ℝ), (fun x => rexp c * rexp (-a * (x - m) ^ 2)) x = rexp c * √(π / a)
    rw [integral_const_mul, integral_sub_right_eq_self (fun x => Real.exp (-a * x ^ 2)), integral_gaussian]⟩

/-- Orbitals that are sums of products of contracted Gaussians on a line. -/
structure Trial where
  (n m J P : ℕ)
  (al lo hi fl eta : ℝ)
  X : ℕ → ℝ
  B : ℕ → ℕ → ℝ
  C : ℕ → ℕ → ℕ → ℕ → ℝ
  (pa pb par : ℕ → ℕ)
  (idx sym : ℕ → ℕ → ℕ)
  K : Mix
  G : Grid

namespace Trial
variable (T : Trial)
def g (j : ℕ) (x : ℝ) : ℝ := Real.exp (-T.al * (x - T.X j) ^ 2)
def e (a : ℕ) (x : ℝ) : ℝ := ∑ j ∈ range T.J, T.B a j * T.g j x
def e' (a : ℕ) (x : ℝ) : ℝ := ∑ j ∈ range T.J, T.B a j * (-2 * T.al * (x - T.X j) * T.g j x)
def ov (j l : ℕ) : ℝ := Real.exp (-T.al / 2 * (T.X j - T.X l) ^ 2) * √(π / (2 * T.al))
def S (a b : ℕ) : ℝ := ∑ j ∈ range T.J, T.B a j * ∑ l ∈ range T.J, T.B b l * T.ov j l
def D (a b : ℕ) : ℝ := ∑ j ∈ range T.J, T.B a j * ∑ l ∈ range T.J, T.B b l * (T.al * (1 - T.al * (T.X j - T.X l) ^ 2) * T.ov j l)
def four (t : ℝ) (i j k l : ℕ) : ℝ :=
  T.ov i j * T.ov k l * √(T.al / (T.al + t)) * Real.exp (-(T.al * t / (T.al + t) / 4) * (T.X i + T.X j - T.X k - T.X l) ^ 2)
def V (t : ℝ) (a b c d : ℕ) : ℝ := ∑ i ∈ range T.J, T.B a i * ∑ j ∈ range T.J, T.B b j * ∑ k ∈ range T.J, T.B c k *
  ∑ l ∈ range T.J, T.B d l * T.four t i j k l
def Gam (p q r : ℕ) : ℝ := ∑ i ∈ range T.n, T.C i (T.pa p) (T.pa q) (T.pa r) * T.C i (T.pb p) (T.pb q) (T.pb r)
def gram (i j : ℕ) : ℝ := tri T.m (T.C i) (T.C j) T.S T.S T.S
def kin : ℝ := ∑ i ∈ range T.n, (tri T.m (T.C i) (T.C i) T.D T.S T.S + tri T.m (T.C i) (T.C i) T.S T.D T.S + tri T.m (T.C i) (T.C i) T.S T.S T.D)
def pot (I : ℝ → ℕ → ℕ → ℝ) : ℝ := ∑ k ∈ range T.K.n, T.K.c k * tri T.P T.Gam T.Gam (I (T.K.a k)) (I (T.K.a k)) (I (T.K.a k))
def energy (q : ℕ) : ℝ := (q * T.kin / T.lo + (T.n * q) ^ 2 * T.fl -
  q * (q * T.pot (fun t p r => T.V t (T.pa p) (T.pb p) (T.pa r) (T.pb r)) - T.pot fun t p r => T.V t (T.pa p) (T.pa r) (T.pb p) (T.pb r)) / T.hi ^ 2) / 2
def orb (i : ℕ) (x : Space) : ℝ := ten T.m (T.C i) fun k a => T.e a (x k)

structure Ok : Prop where
  pos : 0 < T.n ∧ 0 < T.al ∧ 0 < T.lo ∧ 0 ≤ T.fl ∧ 0 < T.eta ∧ T.K.NN
  ker : (T.K.sc (-1)).Chk T.G T.eta 0 1 T.fl
  p1 : ∀ p < T.P, T.pa p < T.m ∧ T.pb p < T.m ∧ T.idx (T.pa p) (T.pb p) = p
  p2 : ∀ a < T.m, ∀ b < T.m, T.par a ≠ T.par b ∨ T.idx a b < T.P ∧ T.pa (T.idx a b) = a ∧ T.pb (T.idx a b) = b
  p3 : ∀ i < T.n, ∀ a < T.m, ∀ b < T.m, ∀ c < T.m, T.C i a b c = 0 ∨ T.par a = T.sym i 0 ∧ T.par b = T.sym i 1 ∧ T.par c = T.sym i 2
  g1 : ∀ x : ℕ → ℝ, 0 ≤ ∑ i ∈ range T.n, ∑ j ∈ range T.n, x i * (T.gram i j - if i = j then T.lo else 0) * x j
  g2 : ∀ x : ℕ → ℝ, 0 ≤ ∑ i ∈ range T.n, ∑ j ∈ range T.n, x i * ((if i = j then T.hi else 0) - T.gram i j) * x j

variable {T}
lemma gg (j l : ℕ) (x : ℝ) : Real.exp (-T.al / 2 * (T.X j - T.X l) ^ 2 + -(2 * T.al) * (x - (T.X j + T.X l) / 2) ^ 2) = T.g j x * T.g l x := by
  simp only [g, ← Real.exp_add]; congr 1; /-> ⊢ -T.al / 2 * (T.X j - T.X l) ^ 2 + … = -T.al * (x - T.X j) ^ 2 + -T.al * (x - T.X l) ^ 2 -/ ring

lemma S_int (h : 0 < T.al) (a b : ℕ) : HasInt (fun x => 1 * (T.e a x * T.e b x)) (T.S a b) :=
  (HasInt.comb _ _ fun j _ => .comb _ _ fun l _ => (gauss_line (by positivity) _ _).congr (gg j l) rfl).congr
    (fun x => by simp only [e, Finset.sum_mul]; simp only [Finset.mul_sum]; congr! 2; ring) rfl

lemma D_int (h : 0 < T.al) (a b : ℕ) : HasInt (fun x => 1 * (T.e' a x * T.e' b x)) (T.D a b) := by
  have h2 : 0 < 2 * T.al := by positivity
  have i0 := integrable_exp_neg_mul_sq h2
  --> i0 : Integrable (fun x => rexp (-(2 * T.al) * x ^ 2)) volume
  have i2 := i0.sub' ((integrable_rpow_mul_exp_neg_mul_sq h2 (s := 2) (by norm_num)).const_mul (4 * T.al))
  --> i2 : Integrable (fun a => rexp (-(2 * T.al) * a ^ 2) - 4 * T.al * (a ^ 2 * rexp (-(2 * T.al) * a ^ 2))) volume
  have z := integral_eq_zero_of_hasDerivAt_of_integrable (fun x => ((hasDerivAt_id' x).fun_mul ((hasDerivAt_pow 2 x).const_mul (-(2 * T.al))).exp).congr_deriv
    (by simp; ring)) i2 (integrable_mul_exp_neg_mul_sq h2)
  --> z : ∫ (x : ℝ), rexp (-(2 * T.al) * x ^ 2) - 4 * T.al * (x ^ 2 * rexp (-(2 * T.al) * x ^ 2)) = 0
  have : ∀ j l, HasInt (fun x => 4 * T.al ^ 2 * (x - T.X j) * (x - T.X l) * (T.g j x * T.g l x)) (T.al * (1 - T.al * (T.X j - T.X l) ^ 2) * T.ov j l) := fun j l => by
    --> j l : ℕ
    --> ⊢ HasInt (fun x => 4 * T.al ^ 2 * (x - T.X j) * (x - T.X l) * (T.g j x * T.g l x)) (T.al * (1 - T.al * (T.X j - T.X l) ^ 2) * T.ov j l)
    have k := ((i0.const_mul (1 - T.al * (T.X j - T.X l) ^ 2)).sub' i2).const_mul (T.al * Real.exp (-T.al / 2 * (T.X j - T.X l) ^ 2))
    --> k : Integrable (fun x => T.al * rexp (-T.al / 2 * (T.X j - T.X l) ^ 2) * ((1 - T.al * (T.X j - T.X l) ^ 2) * rexp (-(2 * T.al) * x ^ 2) - (rexp (-(2 * T.al) * x ^ 2) - 4 * T.al * (x ^ 2 * rexp (-(2 * T.al) * x ^ 2))))) volume
    refine HasInt.congr ⟨k.comp_sub_right ((T.X j + T.X l) / 2), rfl⟩ (fun x => by rw [← gg, Real.exp_add, Real.rpow_two]; ring) ?_
    --> ⊢ ∫ (x : ℝ), T.al * rexp (-T.al / 2 * (T.X j - T.X l) ^ 2) * ((1 - T.al * (T.X j - T.X l) ^ 2) * rexp (-(2 * T.al) * (x - (T.X j + T.X l) / 2) ^ 2) - (rexp (-(2 * T.al) * (x - (T.X j + T.X l) / 2) ^ 2) - 4 * T.al * ((x - (T.X j + T.X l) / 2) ^ 2 * rexp (-(2 * T.al) * (x - (T.X j + T.X l) / 2) ^ 2)))) = … * T.ov j l
    rw [← integral_add_right_eq_self _ ((T.X j + T.X l) / 2)]; simp only [add_sub_cancel_right]
    --> ⊢ ∫ (x : ℝ), … * ((1 - T.al * (T.X j - T.X l) ^ 2) * rexp (-(2 * T.al) * x ^ 2) - (rexp (-(2 * T.al) * x ^ 2) - 4 * T.al * (x ^ 2 * rexp (-(2 * T.al) * x ^ 2)))) ∂volume = …
    rw [integral_const_mul, integral_sub (i0.const_mul _) i2, z, integral_const_mul, integral_gaussian, ov]; /-> ⊢ … * ((1 - T.al * (T.X j - T.X l) ^ 2) * √(π / (2 * T.al)) - 0) = … * (rexp (-T.al / 2 * (T.X j - T.X l) ^ 2) * √(π / (2 * T.al))) -/ ring
  exact (HasInt.comb _ _ fun j _ => .comb _ _ fun l _ => this j l).congr
    (fun x => by simp only [e', Finset.sum_mul]; simp only [Finset.mul_sum]; congr! 2; ring) rfl

lemma V_int (h : 0 < T.al) {t : ℝ} (t0 : 0 ≤ t) (a b c d : ℕ) :
    HasInt (fun z : ℝ × ℝ => Real.exp (-t * (z.2 - z.1) ^ 2) * (T.e a z.1 * T.e b z.1 * (T.e c z.2 * T.e d z.2))) (T.V t a b c d) := by
  have : ∀ i j k l, HasInt (fun z : ℝ × ℝ => Real.exp (-t * (z.2 - z.1) ^ 2) * (T.g i z.1 * T.g j z.1 * (T.g k z.2 * T.g l z.2))) (T.four t i j k l) := fun i j k l => by
    --> i j k l : ℕ
    --> ⊢ HasInt (fun z => rexp (-t * (z.2 - z.1) ^ 2) * (T.g i z.1 * T.g j z.1 * (T.g k z.2 * T.g l z.2))) (T.four t i j k l)
    have o := fun j l => ((gauss_line (by positivity : 0 < 2 * T.al) _ _).congr (gg j l) rfl).1
    --> o : ∀ (j l : ℕ), Integrable (fun x => T.g j x * T.g l x) volume
    have I := ((o i j).mul_prod (o k l)).bdd_mul (f := fun z => Real.exp (-t * (z.2 - z.1) ^ 2)) (c := 1) (Continuous.aestronglyMeasurable (by fun_prop))
      (.of_forall fun z => by simp; /-> z : ℝ × ℝ  ⊢ 0 ≤ t * (z.2 - z.1) ^ 2 -/ positivity)
    --> I : Integrable (fun x => rexp (-t * (x.2 - x.1) ^ 2) * (T.g i x.1 * T.g j x.1 * (T.g k x.2 * T.g l x.2))) (volume.prod volume)
    refine ⟨I, (integral_prod _ I).trans ?_⟩
    --> ⊢ ∫ (x : ℝ) (y : ℝ), rexp (-t * ((x, y).2 - (x, y).1) ^ 2) * (T.g i (x, y).1 * T.g j (x, y).1 * (T.g k (x, y).2 * T.g l (x, y).2)) = T.four t i j k l
    have e : ∀ x y, Real.exp (-t * (y - x) ^ 2) * (T.g i x * T.g j x * (T.g k y * T.g l y)) =
        Real.exp ((-T.al / 2 * (T.X i - T.X j) ^ 2 + -T.al / 2 * (T.X k - T.X l) ^ 2 + -(T.al * t / (T.al + t) / 4) * (T.X i + T.X j - T.X k - T.X l) ^ 2 +
          -(4 * T.al * (T.al + t) / (2 * T.al + t)) * (x - ((2 * T.al + t) * (T.X i + T.X j) + t * (T.X k + T.X l)) / (4 * (T.al + t))) ^ 2) +
          -(2 * T.al + t) * (y - (t * x + T.al * (T.X k + T.X l)) / (2 * T.al + t)) ^ 2) := fun x y => by
      --> x y : ℝ  ⊢ (long)
      simp only [g, ← Real.exp_add]; congr 1; field_simp; ring
    simp only [e, (gauss_line (by positivity : 0 < 2 * T.al + t) _ _).2, integral_mul_const]
    --> ⊢ (∫ (a : ℝ), rexp (-T.al / 2 * (T.X i - T.X j) ^ 2 + -T.al / 2 * (T.X k - T.X l) ^ 2 + -(T.al * t / (T.al + t) / 4) * (T.X i + T.X j - T.X k - T.X l) ^ 2 + -(4 * T.al * (T.al + t) / (2 * T.al + t)) * (a - ((2 * T.al + t) * (T.X i + T.X j) + t * (T.X k + T.X l)) / (4 * (T.al + t))) ^ 2)) * √(π / (2 * T.al + t)) = T.four t i j k l
    rw [(gauss_line (by positivity) _ _).2, mul_assoc, show √_ * √_ = √(π / (2 * T.al)) * √(π / (2 * T.al)) * √(T.al / (T.al + t)) by
      repeat rw [← Real.sqrt_mul (by positivity)]
      --> ⊢ √(π / … * (π / (2 * T.al + t))) = √(π / (2 * T.al) * (π / (2 * T.al)) * (T.al / (T.al + t)))
      congr 1; field_simp; ring]
    --> ⊢ rexp (… + …) * (√(π / (2 * T.al)) * √(π / (2 * T.al)) * √(T.al / (T.al + t))) = T.four t i j k l
    simp only [four, ov, Real.exp_add]; /-> ⊢ rexp (-T.al / 2 * (T.X i - T.X j) ^ 2) * rexp (-T.al / 2 * (T.X k - T.X l) ^ 2) * rexp (-(T.al * t / (T.al + t) / 4) * (T.X i + T.X j - T.X k - T.X l) ^ 2) * … = rexp (-T.al / 2 * (T.X i - T.X j) ^ 2) * √(π / (2 * T.al)) * (rexp (-T.al / 2 * (T.X k - T.X l) ^ 2) * √(π / (2 * T.al))) * √(T.al / (T.al + t)) * rexp (-(T.al * t / (T.al + t) / 4) * (T.X i + T.X j - T.X k - T.X l) ^ 2) -/ ring
  refine (HasInt.comb _ _ fun i _ => .comb _ _ fun j _ => .comb _ _ fun k _ => .comb _ _ fun l _ => this i j k l).congr (fun z => ?_) rfl
  --> z : ℝ × ℝ
  --> ⊢ ∑ i ∈ range T.J, T.B a i * ∑ i_1 ∈ range T.J, T.B b i_1 * ∑ i_2 ∈ range T.J, T.B c i_2 * ∑ i_3 ∈ range T.J, T.B d i_3 * (rexp (-t * (z.2 - z.1) ^ 2) * (T.g i z.1 * T.g i_1 z.1 * (T.g i_2 z.2 * T.g i_3 z.2))) = …
  have : ∀ a b c d w p q r s : ℝ, a * (b * (c * (d * (w * (p * q * (r * s)))))) = w * (a * p * (b * q) * (c * r * (d * s))) := by intros; /-> ⊢ a✝ * (b✝ * (c✝ * (d✝ * (w✝ * (p✝ * q✝ * (r✝ * s✝)))))) = w✝ * (a✝ * p✝ * (b✝ * q✝) * (c✝ * r✝ * (d✝ * s✝))) -/ ring
  simp only [Finset.mul_sum, this]; /-> ⊢ ∑ x ∈ range T.J, ∑ x_1 ∈ range T.J, ∑ x_2 ∈ range T.J, ∑ x_3 ∈ range T.J, rexp (-t * (z.2 - z.1) ^ 2) * (T.B a x * T.g x z.1 * (T.B b x_1 * T.g x_1 z.1) * (T.B c x_2 * T.g x_2 z.2 * (T.B d x_3 * T.g x_3 z.2))) = … -/ simp only [← Finset.mul_sum, ← Finset.sum_mul, e]

lemma space_int (n : ℕ) (C D : ℕ → ℕ → ℕ → ℝ) (u : Fin 3 → ℕ → ℝ → ℝ) (I : Fin 3 → ℕ → ℕ → ℝ) (h : ∀ k a b, HasInt (fun z => 1 * (u k a z * u k b z)) (I k a b)) :
    HasInt (fun x : Space => ten n C (fun k a => u k a (x k)) * ten n D fun k a => u k a (x k)) (tri n C D (I 0) (I 1) (I 2)) :=
  (ten_int (MeasurableEquiv.toLp 2 _).symm (PiLp.volume_preserving_ofLp _) n C D (fun _ => 1) u u I h).congr (by simp) rfl

lemma orb_ok (h : 0 < T.al) (i : ℕ) : Orb (T.orb i) ∧ ∑ k, ∫ x, dd (ee k) (T.orb i) x ^ 2 =
    tri T.m (T.C i) (T.C i) T.D T.S T.S + tri T.m (T.C i) (T.C i) T.S T.D T.S + tri T.m (T.C i) (T.C i) T.S T.S T.D := by
  have s : ContDiff ℝ (⊤ : ℕ∞) (T.orb i) := by unfold orb ten e g; /-> ⊢ ContDiff ℝ ↑⊤ fun x => ∑ a ∈ range T.m, ∑ b ∈ range T.m, ∑ c ∈ range T.m, T.C i a b c * ((fun k a => ∑ j ∈ range T.J, T.B a j * rexp (-T.al * (x.ofLp k - T.X j) ^ 2)) 0 a * (fun k a => ∑ j ∈ range T.J, T.B a j * rexp (-T.al * (x.ofLp k - T.X j) ^ 2)) 1 b * (fun k a => ∑ j ∈ range T.J, T.B a j * rexp (-T.al * (x.ofLp k - T.X j) ^ 2)) 2 c) -/ fun_prop
  have s1 : ContDiff ℝ 1 (T.orb i) := s.of_le (by simp)
  have de : ∀ a x, HasDerivAt (T.e a) (T.e' a x) x := fun a x => .fun_sum fun j _ => .const_mul _
    (((((hasDerivAt_id' x).sub_const _).fun_pow 2).const_mul _).exp.congr_deriv (by simp [g]; /-> a : ℕ;  x : ℝ;  j : ℕ;  x✝ : j ∈ range T.J  ⊢ rexp (-(T.al * (x - T.X j) ^ 2)) * (T.al * (2 * (x - T.X j))) = 2 * T.al * (x - T.X j) * rexp (-(T.al * (x - T.X j) ^ 2)) -/ ring))
  have k : ∀ l, HasInt (fun x => dd (ee l) (T.orb i) x ^ 2) _ := fun l => (space_int T.m (T.C i) (T.C i) (fun k => if k = l then T.e' else T.e)
    (fun k => if k = l then T.D else T.S) fun k => by split_ifs; exacts [D_int h, S_int h]).congr (fun x => by
      --> l : Fin 3;  x : Space
      --> ⊢ ((ten T.m (T.C i) fun k a => (if k = l then T.e' else T.e) a (x.ofLp k)) * ten T.m (T.C i) fun k a => (if k = l then T.e' else T.e) a (x.ofLp k)) = dd (ee l) (T.orb i) x ^ 2
      have d := fun a k => (de a _).comp (0 : ℝ) ((hasDerivAt_mul_const (ee l k)).const_add (x k))
      --> d : ∀ (a : ℕ) (k : Fin 3), HasDerivAt (T.e a ∘ fun x_1 => x.ofLp k + x_1 * (ee l).ofLp k) (T.e' a (x.ofLp k + 0 * (ee l).ofLp k) * (ee l).ofLp k) 0
      rw [← sq]; congr 1
      --> ⊢ (ten T.m (T.C i) fun k a => (if k = l then T.e' else T.e) a (x.ofLp k)) = dd (ee l) (T.orb i) x
      refine (dd_eq s1 ?_).symm
      --> ⊢ HasDerivAt (fun t => T.orb i (x + t • ee l)) … 0
      unfold orb ten
      refine .fun_sum fun a _ => .fun_sum fun b _ => .fun_sum fun c _ => .const_mul _ ((((d a 0).fun_mul (d b 1)).fun_mul (d c 2)).congr_deriv ?_)
      --> a : ℕ;  x✝² : a ∈ range T.m;  b : ℕ;  x✝¹ : b ∈ range T.m;  c : ℕ;  x✝ : c ∈ range T.m  ⊢ (long)
      fin_cases l <;> simp) rfl
  --> k : ∀ (l : Fin 3), HasInt (fun x => dd (ee l) (T.orb i) x ^ 2) (tri T.m (T.C i) (T.C i) (if 0 = l then T.D else T.S) (if 1 = l then T.D else T.S) (if 2 = l then T.D else T.S))
  refine ⟨⟨s, (memLp_two_iff_integrable_sq s.continuous.aestronglyMeasurable).2 ?_,
    fun l => (memLp_two_iff_integrable_sq (dd_cont s1 continuous_id).aestronglyMeasurable).2 (k l).1⟩, by simp [(k _).2, Fin.sum_univ_three]⟩
  --> ⊢ Integrable (fun x => T.orb i x ^ 2) volume
  simp only [sq]; /-> ⊢ Integrable (fun x => T.orb i x * T.orb i x) volume -/ exact (space_int _ _ _ (fun _ => T.e) _ fun _ => S_int h).1

lemma density (ok : T.Ok) (x y : Space) : ∑ i ∈ range T.n, T.orb i x * T.orb i y = ten T.P T.Gam fun k p => T.e (T.pa p) (x k) * T.e (T.pb p) (y k) := by
  have pr : ∀ (s : ℕ) (f g : ℕ → ℝ), (∀ a < T.m, T.par a ≠ s → f a = 0 ∧ g a = 0) →
      (∑ a ∈ range T.m, f a) * ∑ a ∈ range T.m, g a = ∑ p ∈ range T.P, f (T.pa p) * g (T.pb p) := fun s f g h => by
    --> s : ℕ;  f g : ℕ → ℝ;  h : ∀ a < T.m, T.par a ≠ s → f a = 0 ∧ g a = 0
    --> ⊢ (∑ a ∈ range T.m, f a) * ∑ a ∈ range T.m, g a = ∑ p ∈ range T.P, f (T.pa p) * g (T.pb p)
    have p1 := ok.p1
    --> p1 : ∀ p < T.P, T.pa p < T.m ∧ T.pb p < T.m ∧ T.idx (T.pa p) (T.pb p) = p
    rw [Finset.sum_mul_sum, ← Finset.sum_product']
    --> ⊢ ∑ x ∈ range T.m ×ˢ range T.m, f x.1 * g x.2 = ∑ p ∈ range T.P, f (T.pa p) * g (T.pb p)
    refine (Finset.sum_of_injOn (fun p => (T.pa p, T.pb p)) (fun p hp q hq e => by grind) (fun p hp => by grind) (fun ⟨a, b⟩ hab n => ?_) fun _ _ => rfl).symm
    --> x✝ : ℕ × ℕ;  a b : ℕ;  hab : (a, b) ∈ range T.m ×ˢ range T.m
    --> n : (a, b) ∉ (fun p => (T.pa p, T.pb p)) '' ↑(range T.P)  ⊢ f (a, b).1 * g (a, b).2 = 0
    simp only [Finset.mem_product, Finset.mem_range] at hab
    --> hab : a < T.m ∧ b < T.m
    rcases ok.p2 a hab.1 b hab.2 with k | k
    --> k : T.par a ≠ T.par b
    · have := h a hab.1; have := h b hab.2; /-> this✝ : T.par a ≠ s → f a = 0 ∧ g a = 0;  this : T.par b ≠ s → f b = 0 ∧ g b = 0 -/ grind
    --> k : T.idx a b < T.P ∧ T.pa (T.idx a b) = a ∧ T.pb (T.idx a b) = b
    · exact (n ⟨T.idx a b, by simp [k]⟩).elim
  simp only [ten, Gam, Finset.sum_mul, Finset.sum_comm (t := range T.n)]
  --> ⊢ … = ∑ y_1 ∈ range T.n, ∑ x_1 ∈ range T.P, ∑ x_2 ∈ range T.P, ∑ x_3 ∈ range T.P, T.C y_1 (T.pa x_1) (T.pa x_2) (T.pa x_3) * T.C y_1 (T.pb x_1) (T.pb x_2) (T.pb x_3) * (T.e (T.pa x_1) (x.ofLp 0) * T.e (T.pb x_1) (y.ofLp 0) * (T.e (T.pa x_2) (x.ofLp 1) * T.e (T.pb x_2) (y.ofLp 1)) * (T.e (T.pa x_3) (x.ofLp 2) * T.e (T.pb x_3) (y.ofLp 2)))
  refine Finset.sum_congr rfl fun i hi => ?_
  --> i : ℕ;  hi : i ∈ range T.n
  --> ⊢ T.orb i x * T.orb i y = ∑ x_1 ∈ range T.P, ∑ x_2 ∈ range T.P, ∑ x_3 ∈ range T.P, T.C i (T.pa x_1) (T.pa x_2) (T.pa x_3) * T.C i (T.pb x_1) (T.pb x_2) (T.pb x_3) * …
  have z := ok.p3 i (Finset.mem_range.1 hi)
  --> z : ∀ a < T.m, ∀ b < T.m, ∀ c < T.m, T.C i a b c = 0 ∨ T.par a = T.sym i 0 ∧ T.par b = T.sym i 1 ∧ T.par c = T.sym i 2
  simp only [orb, ten]
  --> ⊢ (∑ x_1 ∈ range T.m, ∑ x_2 ∈ range T.m, ∑ x_3 ∈ range T.m, T.C i x_1 x_2 x_3 * (T.e x_1 (x.ofLp 0) * T.e x_2 (x.ofLp 1) * T.e x_3 (x.ofLp 2))) * ∑ x ∈ range T.m, ∑ x_1 ∈ range T.m, ∑ x_2 ∈ range T.m, T.C i x x_1 x_2 * (T.e x (y.ofLp 0) * T.e x_1 (y.ofLp 1) * T.e x_2 (y.ofLp 2)) = …
  rw [pr (T.sym i 0)]; refine Finset.sum_congr rfl fun p hp => ?_; have := ok.p1 p (Finset.mem_range.1 hp)
  --> p : ℕ;  hp : p ∈ range T.P;  this : T.pa p < T.m ∧ T.pb p < T.m ∧ T.idx (T.pa p) (T.pb p) = p
  --> ⊢ (long)
  rw [pr (T.sym i 1)]; refine Finset.sum_congr rfl fun q hq => ?_; have := ok.p1 q (Finset.mem_range.1 hq)
  --> q : ℕ;  hq : q ∈ range T.P;  this : T.pa q < T.m ∧ T.pb q < T.m ∧ T.idx (T.pa q) (T.pb q) = q
  --> ⊢ (long)
  rw [pr (T.sym i 2)]; exact Finset.sum_congr rfl fun r _ => by ring
  --> ⊢ ∀ a < T.m, T.par a ≠ T.sym i 2 → T.C i (T.pa p) (T.pa q) a * (T.e (T.pa p) (x.ofLp 0) * T.e (T.pa q) (x.ofLp 1) * T.e a (x.ofLp 2)) = 0 ∧ T.C i (T.pb p) (T.pb q) a * (T.e (T.pb p) (y.ofLp 0) * T.e (T.pb q) (y.ofLp 1) * T.e a (y.ofLp 2)) = 0
  all_goals
    intro a ha n; constructor <;> (repeat refine Finset.sum_eq_zero fun _ _ => ?_) <;>
      exact mul_eq_zero_of_left ((z _ (by grind) _ (by grind) _ (by grind)).resolve_right (by tauto)) _

lemma pot_eq (ok : T.Ok) (u v : ℕ → ℝ × ℝ → ℝ) (I : ℝ → ℕ → ℕ → ℝ)
    (h : ∀ t ≥ 0, ∀ p r, HasInt (fun z : ℝ × ℝ => Real.exp (-t * (z.2 - z.1) ^ 2) * (u p z * v r z)) (I t p r)) :
    ∫ z : Space × Space, T.K.k z.1 z.2 * (ten T.P T.Gam (fun k p => u p (z.1 k, z.2 k)) * ten T.P T.Gam fun k p => v p (z.1 k, z.2 k)) = T.pot I := by
  let E : Space × Space ≃ᵐ (Fin 3 → ℝ × ℝ) := ((MeasurableEquiv.toLp 2 _).symm.prodCongr (MeasurableEquiv.toLp 2 _).symm).trans
    (MeasurableEquiv.arrowProdEquivProdArrow ℝ ℝ (Fin 3)).symm
  have m : MeasurePreserving E := (volume_measurePreserving_arrowProdEquivProdArrow ℝ ℝ (Fin 3)).symm.comp
    ((PiLp.volume_preserving_ofLp _).prod (PiLp.volume_preserving_ofLp _))
  refine ((HasInt.comb T.K.n T.K.c fun k hk => ten_int E m T.P T.Gam T.Gam _ (fun _ => u) (fun _ => v) _
    fun _ => h _ (ok.pos.2.2.2.2.2.a hk)).congr (fun z => ?_) rfl).2
  --> z : Space × Space
  --> ⊢ ∑ i ∈ range T.K.n, T.K.c i * ((∏ k, rexp (-T.K.a i * ((E z k).2 - (E z k).1) ^ 2)) * ((ten T.P T.Gam fun k a => u a (E z k)) * ten T.P T.Gam fun k a => v a (E z k))) = …
  rw [Mix.k, Mix.ev, Finset.sum_mul]; congr! 1
  --> x✝ : ℕ;  a✝ : x✝ ∈ range T.K.n
  --> ⊢ T.K.c x✝ * ((∏ k, rexp (-T.K.a x✝ * ((E z k).2 - (E z k).1) ^ 2)) * …) = T.K.c x✝ * rexp (-T.K.a x✝ * ‖z.2 - z.1‖ ^ 2) * …
  rw [mul_assoc, EuclideanSpace.real_norm_sq_eq, Finset.mul_sum, Real.exp_sum]; /-> ⊢ … = T.K.c x✝ * ((∏ x, rexp (-T.K.a x✝ * (z.2 - z.1).ofLp x ^ 2)) * …) -/ rfl

theorem bound (ok : T.Ok) {N q : ℕ} {b : ℝ} (q0 : 0 < q) (hN : T.n * q = N) (hb : T.energy q < b) : ¬ClaimN N q b := fun H => by
  --> ⊢ False
  obtain ⟨n0, al, lo, fl, eta, Kn⟩ := ok.pos
  --> n0 : 0 < T.n;  al : 0 < T.al;  lo : 0 < T.lo;  fl : 0 ≤ T.fl;  eta : 0 < T.eta;  Kn : T.K.NN
  subst hN
  --> H : ClaimN (T.n * q) q b
  have := H.hartree_fock (hi := T.hi) n0 q0 Kn fl (fun x y ne => by
    --> x y : Space;  ne : x ≠ y  ⊢ T.K.k x y ≤ 1 / ‖y - x‖ + T.fl
    have a := ok.ker.le eta le_rfl zero_le_one (sq_nonneg ‖y - x‖)
    --> a : 0 / √(‖y - x‖ ^ 2 + T.eta ^ 2) - 1 / √(‖y - x‖ ^ 2 + T.eta ^ 2) - T.fl ≤ (T.K.sc (-1)).ev (‖y - x‖ ^ 2)
    have b : 1 / √(‖y - x‖ ^ 2 + T.eta ^ 2) ≤ 1 / ‖y - x‖ :=
      one_div_le_one_div_of_le (norm_sub_pos_iff.2 ne.symm) (Real.le_sqrt_of_sq_le (le_add_of_nonneg_right (sq_nonneg _)))
    simp only [Mix.ev_sc, zero_div] at a; unfold Mix.k; linarith) (fun i => T.orb i) (fun i => (orb_ok al i).1) lo fun v hv => by
      --> v : Fin T.n → ℝ;  hv : ∑ a, v a * v a = 1
      --> ⊢ ∑ a, ∑ b, (v a * ∫ (x : Space), T.orb (↑a) x * T.orb (↑b) x) * v b ∈ Set.Icc T.lo T.hi
      have e : ∀ i j, ∫ x, T.orb i x * T.orb j x = T.gram i j := fun i j => (space_int _ _ _ (fun _ => T.e) _ fun _ => S_int al).2
      have a := ok.g1 fun i => if h : i < T.n then v ⟨i, h⟩ else 0
      --> a : 0 ≤ ∑ i ∈ range T.n, ∑ j ∈ range T.n, (if h : i < T.n then v ⟨i, h⟩ else 0) * (T.gram i j - if i = j then T.lo else 0) * if h : j < T.n then v ⟨j, h⟩ else 0
      have b := ok.g2 fun i => if h : i < T.n then v ⟨i, h⟩ else 0
      --> hb : T.energy q < b✝;  H : ClaimN (T.n * q) q b✝
      --> b : 0 ≤ ∑ i ∈ range T.n, ∑ j ∈ range T.n, (if h : i < T.n then v ⟨i, h⟩ else 0) * ((if i = j then T.hi else 0) - T.gram i j) * if h : j < T.n then v ⟨j, h⟩ else 0
      simp only [Finset.sum_range, Fin.val_inj] at a b
      --> a : 0 ≤ ∑ x, ∑ x_1, (if h : ↑x < T.n then v ⟨↑x, h⟩ else 0) * (T.gram ↑x ↑x_1 - if x = x_1 then T.lo else 0) * if h : ↑x_1 < T.n then v ⟨↑x_1, h⟩ else 0
      --> b : 0 ≤ ∑ x, ∑ x_1, (if h : ↑x < T.n then v ⟨↑x, h⟩ else 0) * ((if x = x_1 then T.hi else 0) - T.gram ↑x ↑x_1) * if h : ↑x_1 < T.n then v ⟨↑x_1, h⟩ else 0
      simp [mul_sub, sub_mul, mul_right_comm _ T.lo, mul_right_comm _ T.hi, ← Finset.sum_mul, hv] at a b
      --> a : T.lo ≤ ∑ x, ∑ x_1, v x * T.gram ↑x ↑x_1 * v x_1
      --> b : ∑ x, ∑ x_1, v x * T.gram ↑x ↑x_1 * v x_1 ≤ T.hi
      simp only [e]; /-> ⊢ ∑ x, ∑ x_1, v x * T.gram ↑x ↑x_1 * v x_1 ∈ Set.Icc T.lo T.hi -/ exact ⟨a, b⟩
  --> this : 2 * b + ↑q * ((↑q * ∫ (z : Space × Space), T.K.k z.1 z.2 * ((∑ a, T.orb (↑a) z.1 * T.orb (↑a) z.1) * ∑ a, T.orb (↑a) z.2 * T.orb (↑a) z.2)) - ∫ (z : Space × Space), T.K.k z.1 z.2 * ((∑ a, T.orb (↑a) z.1 * T.orb (↑a) z.2) * ∑ a, T.orb (↑a) z.1 * T.orb (↑a) z.2)) / T.hi ^ 2 ≤ (↑q * ∑ a, ∑ k, ∫ (x : Space), dd (ee k) (T.orb ↑a) x ^ 2) / T.lo + (↑T.n * ↑q) ^ 2 * T.fl
  simp only [(orb_ok al _).2, ← fun x y => Finset.sum_range (n := T.n) fun i => T.orb i x * T.orb i y, density ok] at this
  have a := pot_eq ok (fun p z => T.e (T.pa p) z.1 * T.e (T.pb p) z.1) (fun p z => T.e (T.pa p) z.2 * T.e (T.pb p) z.2) _ fun t t0 p r => V_int al t0 _ _ _ _
  --> a : ∫ (z : Space × Space), T.K.k z.1 z.2 * ((ten T.P T.Gam fun k p => T.e (T.pa p) (z.1.ofLp k, z.2.ofLp k).1 * T.e (T.pb p) (z.1.ofLp k, z.2.ofLp k).1) * ten T.P T.Gam fun k p => T.e (T.pa p) (z.1.ofLp k, z.2.ofLp k).2 * T.e (T.pb p) (z.1.ofLp k, z.2.ofLp k).2) = T.pot fun t p r => T.V t (T.pa p) (T.pb p) (T.pa r) (T.pb r)
  have b := pot_eq ok (fun p z => T.e (T.pa p) z.1 * T.e (T.pb p) z.2) (fun p z => T.e (T.pa p) z.1 * T.e (T.pb p) z.2) _ fun t t0 p r =>
    (V_int al t0 (T.pa p) (T.pa r) (T.pb p) (T.pb r)).congr (fun z => by ring) rfl
  --> hb : T.energy q < b✝;  H : ClaimN (T.n * q) q b✝
  --> b : ∫ (z : Space × Space), T.K.k z.1 z.2 * ((ten T.P T.Gam fun k p => T.e (T.pa p) (z.1.ofLp k, z.2.ofLp k).1 * T.e (T.pb p) (z.1.ofLp k, z.2.ofLp k).2) * ten T.P T.Gam fun k p => T.e (T.pa p) (z.1.ofLp k, z.2.ofLp k).1 * T.e (T.pb p) (z.1.ofLp k, z.2.ofLp k).2) = T.pot fun t p r => T.V t (T.pa p) (T.pa r) (T.pb p) (T.pb r)
  rw [a, b] at this
  --> this : 2 * b✝ + ↑q * ((↑q * T.pot fun t p r => T.V t (T.pa p) (T.pb p) (T.pa r) (T.pb r)) - T.pot fun t p r => T.V t (T.pa p) (T.pa r) (T.pb p) (T.pb r)) / T.hi ^ 2 ≤ (↑q * ∑ x, (tri T.m (T.C ↑x) (T.C ↑x) T.D T.S T.S + tri T.m (T.C ↑x) (T.C ↑x) T.S T.D T.S + tri T.m (T.C ↑x) (T.C ↑x) T.S T.S T.D)) / T.lo + (↑T.n * ↑q) ^ 2 * T.fl
  rw [energy, kin, Finset.sum_range] at hb
  --> hb : ((↑q * ∑ i, (tri T.m (T.C ↑i) (T.C ↑i) T.D T.S T.S + tri T.m (T.C ↑i) (T.C ↑i) T.S T.D T.S + tri T.m (T.C ↑i) (T.C ↑i) T.S T.S T.D)) / T.lo + (↑T.n * ↑q) ^ 2 * T.fl - ↑q * ((↑q * T.pot fun t p r => T.V t (T.pa p) (T.pb p) (T.pa r) (T.pb r)) - T.pot fun t p r => T.V t (T.pa p) (T.pa r) (T.pb p) (T.pb r)) / T.hi ^ 2) / 2 < b✝
  linarith

end Trial
end
end

set_option maxHeartbeats 20000000
noncomputable def window (W : ℕ) : Win :=
  ⟨⟨⟨Numerics.f_n, Numerics.f_c W, Numerics.f_a W⟩, ⟨Numerics.h_n, Numerics.h_c W, Numerics.h_a W⟩, ⟨Numerics.w_n, Numerics.w_c W, Numerics.w_a W⟩, ⟨Numerics.s_n, Numerics.s_c W, Numerics.s_a W⟩, ⟨Numerics.t_n, Numerics.t_c W, Numerics.t_a W⟩, … (the rest restates the numerics in Lean)

theorem main : Facts → Claim (-996024.56) ∧ ¬Claim (-933686.94) := by
  rintro ⟨h0, h1, h2, h3, h4, h5, h6, h7, h8, h9, h10, h11, h12, h13, h14, h15, h16, h17, h18, h19, h20, h21, h22, h23, h24, h25, h26, h27, h28, h29, h30, h31, h32, h33, sh, la, hb, u0, u1, u2, u3, u4, u5, u6, u7, u8, -⟩
  --> h0 : ∀ W < Numerics.windows + 1, ∀ i < Numerics.f_n, 0 < Numerics.f_a W i
  --> h1 : ∀ W < Numerics.windows + 1, ∀ i < Numerics.h_n, 0 < Numerics.h_a W i
  --> h2 : ∀ W < Numerics.windows + 1, ∀ i < Numerics.w_n, 0 < Numerics.w_a W i
  --> h3 : ∀ W < Numerics.windows + 1, ∀ i < Numerics.s_n, 0 < Numerics.s_a W i
  --> h4 : ∀ W < Numerics.windows + 1, ∀ i < Numerics.t_n, 0 < Numerics.t_a W i
  --> h5 : ∀ W < Numerics.windows + 1, ∀ i < Numerics.b_n, 0 < Numerics.b_a W i
  --> h6 : ∀ W < Numerics.windows + 1, ∀ i < Numerics.n_2, 0 < Numerics.a_2 W i
  --> h7 : ∀ W < Numerics.windows + 1, ∀ i < Numerics.n_53, 0 < Numerics.a_53 W i
  --> h8 : ∀ W < Numerics.windows + 1, ∀ i < Numerics.t_n, 0 ≤ Numerics.t_c W i ∧ 0 ≤ Numerics.t_a W i
  --> h9 : ∀ W < Numerics.windows + 1, ∀ i < Numerics.S_n, 0 ≤ Numerics.S_c W i ∧ 0 ≤ Numerics.S_a W i
  --> h10 : ∀ W < Numerics.windows + 1, 0 < Numerics.q W ∧ 0 < Numerics.k W ∧ 0 < Numerics.hs W ∧ 0 < Numerics.c W ∧ 0 < Numerics.c1 W ∧ 0 < Numerics.Xg W ∧ 0 < Numerics.X0 W ∧ 0 < Numerics.Xb W ∧ 0 < Numerics.sig W ∧ 0 < Numerics.a2 W ∧ 0 < Numerics.l W ∧ 0 < Numerics.eps W ∧ 0 < Numerics.vc W ∧ 0 < Numerics.gmax W ∧ 0 < Numerics.dmax W ∧ 0 < Numerics.pmax W ∧ 0 ≤ Numerics.an W ∧ 0 < Numerics.sg W ∧ 0 < Numerics.sd W
  --> h11 : ∀ W < Numerics.windows + 1, ∑ i ∈ Finset.range Numerics.n_51, Numerics.c_51 W i * Real.exp (-Numerics.a_51 W i * 0) < Numerics.sig W ^ 2 ∧ ∑ i ∈ Finset.range Numerics.n_38, Numerics.c_38 W i * Real.exp (-Numerics.a_38 W i * 0) < Numerics.J W
  --> h12 : ∀ W < Numerics.windows + 1, Numerics.sg W < 1 ∧ Numerics.sd W < 1 ∧ Numerics.a2 W < Numerics.nu1 W ∧ Numerics.sp W 0 0 ≤ 1 / Numerics.k W ∧ Real.exp (Numerics.sig W ^ 2 * Numerics.l W ^ 2 / 2 - Numerics.l W * Numerics.a2 W) / Numerics.l W ≤ Numerics.hs W
  --> h13 : ∀ W < Numerics.windows + 1, (∀ i < Numerics.kf_n, 0 ≤ Numerics.kf_c W i ∧ 0 ≤ Numerics.kf_a W i) ∧ (∀ i < Numerics.Hs_n, 0 ≤ Numerics.Hs_c W i ∧ 0 ≤ Numerics.Hs_a W i) ∧ ∀ m < 6, ∀ i < Numerics.env_n, 0 < Numerics.env_a W m i
  --> h14 : ∀ W < Numerics.windows + 1, ∀ i < Numerics.y_n, 0 < Numerics.y_a W i
  --> h17 : ∀ W < Numerics.windows + 1, Numerics.gv W 0 ≤ -Numerics.a2 W ∧ Numerics.Vmax W - Numerics.nu1 W < Numerics.gv W (Numerics.gv_n W) ∧ ∀ i < Numerics.gv_n W, 0 ≤ Numerics.loc W (Numerics.gv W i) (Numerics.gv W (i + 1)) ∧ Numerics.steep W (Numerics.gv W i) (Numerics.gv W (i + 1)) ≤ 0
  --> h30 : ∀ W < Numerics.windows + 1, Numerics.top W 0 ≤ Numerics.Vmax W ∧ Numerics.top W 1 ≤ Numerics.gmax W ∧ Numerics.top W 2 ≤ Numerics.pmax W ∧ Numerics.top W 3 ≤ Numerics.ng W ∧ Numerics.top W 4 ≤ Numerics.dmax W ∧ 0 ≤ Numerics.x1 W ∧ 0 ≤ Numerics.x2 W ∧ (Numerics.x1 W + 3 * Numerics.C W * Numerics.x2 W) * Numerics.hi W + (1 + 3 * Numerics.C W) * Numerics.bx W * ↑Numerics.N * ↑Numerics.N ≤ Numerics.Bx W
  --> h31 : ∀ W < Numerics.windows + 1, 0 < Numerics.wk W ∧ 0 < Numerics.we W ∧ 0 ≤ Numerics.lam W ∧ 0 ≤ Numerics.fl W ∧ 0 ≤ Numerics.fl2 W ∧ 1 ≤ Numerics.q W ∧ (Numerics.spin_states = 1 ∨ Numerics.q W = ↑Numerics.spin_states)
  --> hb : -996024.56 ≤ -Numerics.budget 0
  --> u0 : 0 < Numerics.un ∧ 0 < Numerics.ual ∧ 0 < Numerics.ulo ∧ 0 ≤ Numerics.ufl ∧ 0 < Numerics.eta ∧ ∀ i < Numerics.uKn, 0 ≤ Numerics.uKc i ∧ 0 ≤ Numerics.uKa i
  --> u2 : ∀ i < Numerics.uP, Numerics.upa i < Numerics.um ∧ Numerics.upb i < Numerics.um ∧ Numerics.uidx (Numerics.upa i) (Numerics.upb i) = i
  --> u3 : ∀ a < Numerics.um, ∀ b < Numerics.um, Numerics.upar a ≠ Numerics.upar b ∨ Numerics.uidx a b < Numerics.uP ∧ Numerics.upa (Numerics.uidx a b) = a ∧ Numerics.upb (Numerics.uidx a b) = b
  --> u4 : ∀ i < Numerics.un, ∀ x < Numerics.um, ∀ y < Numerics.um, ∀ z < Numerics.um, Numerics.uC i x y z = 0 ∨ Numerics.upar x = Numerics.usym i 0 ∧ Numerics.upar y = Numerics.usym i 1 ∧ Numerics.upar z = Numerics.usym i 2
  --> u5 : Numerics.psd Numerics.un fun a b => Numerics.ugram a b - if a = b then Numerics.ulo else 0
  --> u6 : Numerics.psd Numerics.un fun a b => (if a = b then Numerics.uhi else 0) - Numerics.ugram a b
  --> u7 : Numerics.un * Numerics.spin_states = Numerics.N
  --> u8 : (↑Numerics.spin_states * Numerics.ukin / Numerics.ulo + (↑Numerics.un * ↑Numerics.spin_states) ^ 2 * Numerics.ufl - ↑Numerics.spin_states * (↑Numerics.spin_states * Numerics.udirect - Numerics.uexchange) / Numerics.uhi ^ 2) / 2 < -933686.94
  refine ⟨?_, Trial.bound (T := ⟨Numerics.un, Numerics.um, Numerics.uJ, Numerics.uP, Numerics.ual, Numerics.ulo, Numerics.uhi, Numerics.ufl, Numerics.eta,
    Numerics.uX, Numerics.uB, Numerics.uC, Numerics.upa, Numerics.upb, Numerics.upar, Numerics.uidx, Numerics.usym,
    ⟨Numerics.uKn, Numerics.uKc, Numerics.uKa⟩, ⟨Numerics.uG_n 0, Numerics.uG 0⟩⟩) (N := fermions) (q := spins)
    ⟨u0, u1, u2, u3, u4, u5, u6⟩ (by decide) u7 u8⟩
  --> ⊢ Claim (-996024.56)
  exact lower_bound (W := window) (n := Numerics.windows) (az := Numerics.az) (η := Numerics.eta) (E := Numerics.budget)
    (Sh := fun W => ⟨Numerics.shape_n W, Numerics.shape_m W, Numerics.shape_a W, Numerics.shape_w W⟩) sh la
    (fun W hW => ⟨⟨h0 W hW, h1 W hW, h2 W hW, h3 W hW, h4 W hW, h5 W hW, h6 W hW, h7 W hW, h8 W hW, h9 W hW, h10 W hW, h11 W hW, h12 W hW⟩,
      h13 W hW, h14 W hW, h15 W hW, h16 W hW, h17 W hW, h18 W hW, h19 W hW, h20 W hW, h21 W hW, h22 W hW, h23 W hW, h24 W hW, h25 W hW, h26 W hW, h27 W hW, h28 W hW, h29 W hW, h30 W hW⟩)
    (fun W hW => ⟨h31 W hW, h32 W hW, h33 W hW⟩) hb
```
